# Gap of the two-dimensional Ising model in a transverse field: bounds proved in Lean

## Problem

Qubits on an L by L torus, with Pauli matrices X and Z, have the Hamiltonian

H = −Σ over sites x of [ X(x) + (23/100) Z(x) Z(x+(1,0)) + (17/100) Z(x) Z(x+(0,1)) ].

The number is the gap: the lowest energy of a state that is odd under flipping every spin, minus that of a state that is even, as L goes to infinity.

## Result

The exact value is between 1.085204973679999991276190 and 1.085204974059999996072179. The gap is 3.5e-10 of its size. This result is probabilistic: some of the numerical facts use random numbers, and the proof shows that the chance of a false bound passing is at most 10⁻⁹.

## The claim in Lean 4

```lean
import Mathlib

namespace Problem

noncomputable section

abbrev Site (L : ℕ) := ZMod L × ZMod L

variable (L : ℕ) [NeZero L]

/-- The value of `Z(x) Z(y)` when `S` is the set of up spins. -/
def aligned (S : Finset (Site L)) (x y : Site L) : ℝ := if (x ∈ S ↔ y ∈ S) then 1 else -1

/-- The Hamiltonian is real, so real amplitudes suffice. -/
def energy (ψ : Finset (Site L) → ℝ) : ℝ :=
  -∑ x : Site L, ∑ S, ψ S * (ψ (symmDiff S {x})
    + (23 / 100 * aligned L S x (x + (1, 0)) + 17 / 100 * aligned L S x (x + (0, 1))) * ψ S)

def lowest (parity : ℝ) : ℝ :=
  sInf (energy L '' {ψ | ∑ S, ψ S ^ 2 = 1 ∧ ∀ S, ψ Sᶜ = parity * ψ S})

end

end Problem

noncomputable def value : ℝ :=
  Filter.limsup (fun n : ℕ => Problem.lowest (n + 1) (-1) - Problem.lowest (n + 1) 1) Filter.atTop

def Lower (b : ℝ) : Prop := b ≤ value

def Upper (b : ℝ) : Prop := value ≤ b
```

## Numerical facts for the lower bound

The proof assumes some finite numerical facts, as the proposition `Facts`, with their definitions in the namespace `Numerics`. They were checked in ball arithmetic by a generated program, which isn't shown.

Some assertions are random. `Passes d` says that those hold for a draw `d` of independent uniform numbers, whose law is `Chance.law`. Of them, `Facts` says only that they hold with probability above 10⁻⁹.

## Proof for the lower bound

Comments that start with `-->` or `/->` are Lean's own output: what is new in the first goal and its hypotheses before the next tactic, apart from very long entries. In them, … is a subterm that hasn't changed since that goal or hypothesis was last shown.

```lean
run_cmd Lean.Elab.Command.lintersRef.set #[]
section -- G.Seal

namespace Pg
/-! Each function `Numerics.f` gets an opaque alias `Pg.f`, so that no kernel evaluates it. Its equation `Pg.f.eq_1` is free of
the local copies and the flattened tables, which are only there for speed. -/
export Numerics (hP hQ hK)
variable {K L M a b : ℕ} {F : ℕ → ℕ}
lemma zigzag {α : Type} {a b c d : α} (h : a = b) (u : c = b) (e : c = d) : a = d := h.trans (u ▸ e)
lemma unflat (h : b < K) : (a * K + b) / K = a ∧ (a * K + b) % K = b := (Nat.div_mod_unique h.pos).2 ⟨by ring, h⟩
lemma flat2 {f x : ℕ → ℕ → ℕ} (e : ∀ a b, x a b = if b < K then F (a * K + b) else f (a+0) (b+0)) (h : ∀ i, F i = f (i / K) (i % K)) : x = f := by
  ext; /-> ⊢ x x✝¹ x✝ = f x✝¹ x✝ -/ simp +contextual [e, h, ↓unflat]
lemma flat3 {f x : ℕ → ℕ → ℕ → ℕ} (e : ∀ a b c, x a b c = if b < K ∧ c < L then F ((a * K + b) * L + c) else f (a+0) (b+0) (c+0))
    (h : ∀ i, F i = f (i / L / K) (i / L % K) (i % L)) : x = f := by
  ext; /-> ⊢ x x✝² x✝¹ x✝ = f x✝² x✝¹ x✝ -/ simp +contextual only [e, h, unflat, add_zero, ite_self]
lemma flat4 {f x : ℕ → ℕ → ℕ → ℕ → ℕ} (e : ∀ a b c d, x a b c d = if b < K ∧ c < L ∧ d < M then F (((a * K + b) * L + c) * M + d) else f (a+0) (b+0) (c+0) (d+0))
    (h : ∀ i, F i = f (i / M / L / K) (i / M / L % K) (i / M % L) (i % M)) : x = f := by
  ext; /-> ⊢ x x✝³ x✝² x✝¹ x✝ = f x✝³ x✝² x✝¹ x✝ -/ simp +contextual only [e, h, unflat, add_zero, ite_self]
lemma flatSum {f g x : ℕ → ℕ → ℕ} {Z : ℕ → Prop} {_ : DecidablePred Z} (e : ∀ a b, x a b = if b < K then F (a * K + b) else f (a+0) (b+0))
    (r : ∀ a b, f a b = if Z b then 0 else f a (b-1) / L * L + g a (b-1))
    (h : ∀ i, F i = if i = 0 ∨ Z (i % K) then 0 else F (i-1) / L * L + g (i / K) (i % K - 1)) (z : Z 0) : x = f := by
  ext a b
  --> a b : ℕ  ⊢ x a b = f a b
  refine (e a b).trans (ite_eq_right_iff.2 fun l => ?_)
  --> l : b < K  ⊢ F (a * K + b) = f (a + 0) (b + 0)
  induction' b with b ih <;> rw [h, r] <;> simp only [unflat l]
  --> l : 0 < K
  --> ⊢ (if a * K + 0 = 0 ∨ Z 0 then 0 else F (a * K + 0 - 1) / L * L + g a (0 - 1)) = if Z (0 + 0) then 0 else f (a + 0) (0 + 0 - 1) / L * L + g (a + 0) (0 + 0 - 1)
  exacts [by simp [z], by simp [ih (by omega)]]
open Lean Meta Elab
def hidden := "lgt ex kt kin dsu qimg qshift NC NCE NKC NIT cs lc mx plT lone so7 ceW kmask kb mv ma mK gt pdel fbit hidx hsrc vord vQ qid iword kw want bexp tstep vio kio pio ceV btilt ishift kshift iexp ftop lower lbase bwide back".splitOn " "
def own (n : Name) : Bool := n == ``Passes || n.getPrefix == `Numerics && n ∉ [``hP, ``hQ, ``hK]
def atom (n : Name) : Name := n.updatePrefix `Pg ++ if n.getString!.endsWith "_x" then `is else `eq
def eqn (n : Name) (a : Array Expr) : Expr := mkAppN (mkConst n [1]) a
def thm (name : Name) (type value : Expr) : MetaM Unit := addDecl (.thmDecl {name, levelParams := [], type, value})
/-- The free variables of `e : t` name equations. Returns both sides and a proof. -/
def rewriteAll (t e : Expr) : MetaM (Expr × Expr × Expr) := do
  let e := e.replace fun | .const c _ => if own c then some (.fvar ⟨atom c⟩) else none | _ => none
  let xs := (collectFVars {} e).fvarIds
  let A ← xs.mapM fun x => return (← getConstVal x.name).type.getAppArgs.push (mkConst x.name)
  let b := e.abstract (xs.map .fvar)
  let m := A.foldr (mkLambda `x .default ·[0]!) b
  let t := A.foldr (mkForall `x .default ·[0]!) t
  let r := A.foldl (init := (eqn ``Eq.refl #[t, m], t, m, m)) fun (h, t, f, g) a =>
    (mkAppN (mkConst ``congr [1, 1]) #[a[0]!, t.bindingBody!, f, g, a[1]!, a[2]!, h, a[3]!], t.bindingBody!, f.app a[1]!, g.app a[2]!)
  return (b.instantiateRev (A.map (·[1]!)), b.instantiateRev (A.map (·[2]!)), r.1)
def unwrap (need : Expr → TermElabM Unit) (p : Name) : ℕ → Expr → TermElabM Expr
  | n+1, .lam x t b i => return .lam x t (← unwrap need p n b) i
  | n+1, e@(.letE x t v b _) => do
    let [a, k] := x.toString.splitOn "__" | return e
    if k == "" then return ← unwrap need p n (b.instantiate1 v)
    let f := mkConst (.str `Numerics a)
    let w ← unwrap need p n v
    need (f.app w)
    let (r, c, h) ← rewriteAll t w
    let e := mkConst (atom f.constName!)
    let g := (← inferType e).appArg!
    thm (p ++ x) (eqn ``Eq #[t, v, g]) <| mkAppN (mkConst ``zigzag) <| if v.bindingName! == `I
      then #[t, r, c, g, g, h, eqn ``Eq.refl #[t, g], eqn ``Eq.refl #[t, g]] else #[t, r, c, f, g, h, mkConst (.mkStr3 "Pg" a "unf"), e]
    unwrap need p n (b.instantiate1 (.fvar ⟨p ++ x⟩))
  | _, e => return e
def mkAlias (need : Expr → TermElabM Unit) (n p : Name) : TermElabM Unit := do
  let i ← getConstInfo n
  let (t, f, g, e, s) := (i.type, mkConst n, mkConst p, mkConst (p ++ `eq), n.getString!)
  if t.isProp then
    need i.value!
    let (_, value, h) ← rewriteAll t i.value!
    addDecl <| .defnDecl {name := p, levelParams := [], type := t, value, hints := .regular 1, safety := .safe}
    enableRealizationsForConst p
    return ← thm (p ++ `eq) (eqn ``Eq #[t, f, g]) h
  let P := #[t, eqn ``Eq #[t, f]]
  addDecl <| .opaqueDecl {name := p ++ `box, levelParams := [], type := eqn ``Subtype P, value := eqn ``Subtype.mk (P ++ #[f, eqn ``Eq.refl #[t, f]]), isUnsafe := false}
  let P := P.push (mkConst (p ++ `box))
  addDecl <| .defnDecl {name := p, levelParams := [], type := t, value := eqn ``Subtype.val P, hints := .opaque, safety := .safe}
  setIrreducibleAttribute p
  modifyEnv (addNoncomputable · p)
  thm (p ++ `eq) (eqn ``Eq #[t, f, g]) (mkAppN (mkConst `Pg.unbox) #[t, f, g, P[2]!, eqn ``Eq.refl #[t, g]])
  if hidden.contains s || t.isConstOf ``Nat || !i.isDefinition then return
  let (v, u) ← if let some u ← getUnfoldEqnFor? n then forallTelescope (← getConstVal u).type fun xs b =>
      return (← mkLambdaFVars xs b.appArg!, ← xs.foldrM (fun x h => do
        let a := (← inferType h).getAppArgs.push h
        return mkAppN (mkConst ``funext [1, 1]) (#[← inferType x] ++ (← a.mapM (mkLambdaFVars #[x] ·)).modify 1 (·.bindingBody!.appFn!))) (mkAppN (mkConst u) xs))
    else pure (i.value!, eqn ``Eq.refl #[t, f])
  let w ← unwrap need p 999 v
  need w
  let (r, c, h) ← rewriteAll t w
  thm (p ++ `unf) (eqn ``Eq #[t, f, c]) (mkAppN (mkConst ``zigzag) #[t, f, v, r, c, u, eqn ``Eq.refl #[t, r], h])
  lambdaTelescope c fun xs b => do
    let q ← mkForallFVars xs (← mkEq (mkAppN g xs) b)
    let z := mkAppN (mkConst ``zigzag) #[t, g, g, f, c, eqn ``Eq.refl #[t, g], e, mkConst (p ++ `unf)]
    thm (p ++ `eq_1) q <| ← mkLambdaFVars xs <| mkAppN (mkConst ``congrArg [1, 1]) #[t, t.getForallBody, g, c, mkLambda `f .default t (mkAppN (.bvar 0) xs), z]
    if u.isAppOf ``Eq.refl && t.getUsedConstants.contains ``Chance.Draw then thm (p ++ `eq_def) (← mkEq g c) z else thm (p ++ `eq_def) q (mkConst (p ++ `eq_1))
  let [a, ""] := s.splitOn "_x" | return
  let q s := mkIdent (.mkStr3 "Pg" s "eq_1")
  let h ← Term.elabTermAndSynthesize (← if ["vc", "acu", "jcu", "pcu"].contains a then `(flatSum $(q s) $(q a) $(q (a ++ "F")) (by simp))
    else `($(mkIdent (.str `Pg s!"flat{t.getForallArity}")) $(q s) $(q (a ++ "F")))) (some (eqn ``Eq #[t, g, mkConst (.str `Pg a)]))
  thm (p ++ `is) (eqn ``Eq #[t, f, mkConst (.str `Pg a)]) (eqn ``Eq.trans #[t, f, g, mkConst (.str `Pg a), e, h])
lemma unbox {α : Type} {a b : α} (w : Subtype (Eq a)) (h : w.1 = b) : a = b := w.2.trans h
def mkAliases : ℕ → Expr → TermElabM Unit
  | 0, _ => failure
  | k+1, e => e.getUsedConstants.forM fun n => do
    let p := n.updatePrefix `Pg
    if own n && !(← getEnv).containsOnBranch p then mkAlias (mkAliases k) n p
macro (priority := high) "unfold" x:(ppSpace colGt ident)+ : tactic => `(tactic| (unfold $x*; beta_reduce))
run_elab mkAlias (mkAliases 999) ``Facts `Pg.Facts

end Pg
end

section -- G.Alg

noncomputable section
namespace Pg
open Chance Finset
open NormedSpace
section
variable {𝔸 : Type} [NormedRing 𝔸] [NormedAlgebra ℝ 𝔸] [CompleteSpace 𝔸] {u v r A B : 𝔸} {k : ℕ}

def ad : 𝔸 →L[ℝ] 𝔸 →L[ℝ] 𝔸 := (ContinuousLinearMap.mul ℝ 𝔸).flip - ContinuousLinearMap.mul ℝ 𝔸

lemma ad_eq : ad u A = A * u - u * A := rfl

lemma ad_comm (h : Commute u v) : ad u (ad v A) = ad v (ad u A) := by
  simp only [ad_eq, mul_sub, sub_mul, mul_assoc, h.eq, h.left_comm]
  --> ⊢ A * (v * u) - v * (A * u) - (u * (A * v) - v * (u * A)) = A * (v * u) - u * (A * v) - (v * (A * u) - v * (u * A))
  abel

lemma ad_semi (h : SemiconjBy r u v) (g : SemiconjBy r A B) : SemiconjBy r (ad u A) (ad v B) :=
  (g.mul_right h).sub_right (h.mul_right g)

lemma tay_summable (u : 𝔸) (k : ℕ) : Summable fun j : ℕ => (k.factorial / (k + j).factorial : ℝ) • u ^ j := by
  refine (norm_expSeries_summable' (𝕂 := ℝ) u).of_norm_bounded fun j => ?_
  --> j : ℕ  ⊢ ‖(↑k.factorial / ↑(k + j).factorial) • u ^ j‖ ≤ ‖(↑j.factorial)⁻¹ • u ^ j‖
  simp only [norm_smul, norm_div, norm_inv, Real.norm_natCast]
  --> ⊢ ↑k.factorial / ↑(k + j).factorial * ‖u ^ j‖ ≤ (↑j.factorial)⁻¹ * ‖u ^ j‖
  gcongr
  --> ⊢ ↑k.factorial / ↑(k + j).factorial ≤ (↑j.factorial)⁻¹
  field_simp
  --> ⊢ ↑k.factorial * ↑j.factorial ≤ ↑(k + j).factorial
  exact_mod_cast Nat.le_of_dvd (by positivity) (Nat.factorial_mul_factorial_dvd_factorial_add k j)

/-- What is left of the exponential series of `ad u` after `k` terms. -/
def tay (u : 𝔸) (k : ℕ) : 𝔸 →L[ℝ] 𝔸 := ∑' j : ℕ, (k.factorial / (k + j).factorial : ℝ) • ad u ^ j

lemma tay_sum (u A : 𝔸) (k : ℕ) : HasSum (fun j : ℕ => (k.factorial / (k + j).factorial : ℝ) • (ad u ^ j) A) (tay u k A) :=
  (ContinuousLinearMap.apply ℝ 𝔸 A).hasSum (tay_summable (ad u) k).hasSum

lemma tay_rec : tay u k A = A + (k + 1 : ℝ)⁻¹ • tay u (k+1) (ad u A) := by
  have := (hasSum_nat_add_iff' 1).2 (tay_sum u A k)
  --> this : HasSum (fun n => (↑k.factorial / ↑(k + (n + 1)).factorial) • (ad u ^ (n + 1)) A) ((tay u k) A - ∑ i ∈ range 1, (↑k.factorial / ↑(k + i).factorial) • (ad u ^ i) A)
  rw [((tay_sum u (ad u A) (k+1)).const_smul _).unique (this.congr_fun fun j => ?_)]
  --> ⊢ (tay u k) A = A + ((tay u k) A - ∑ i ∈ range 1, (↑k.factorial / ↑(k + i).factorial) • (ad u ^ i) A)
  · simp [Nat.factorial_ne_zero]
  --> j : ℕ
  --> ⊢ (↑k + 1)⁻¹ • (↑(k + 1).factorial / ↑(k + 1 + j).factorial) • (ad u ^ j) ((ad u) A) = (↑k.factorial / ↑(k + (j + 1)).factorial) • (ad u ^ (j + 1)) A
  rw [smul_smul, add_right_comm, Nat.factorial_succ k]
  --> ⊢ ((↑k + 1)⁻¹ * (↑((k + 1) * k.factorial) / ↑(k + j + 1).factorial)) • (ad u ^ j) ((ad u) A) = …
  congr 1
  --> ⊢ (↑k + 1)⁻¹ * (↑((k + 1) * k.factorial) / ↑(k + j + 1).factorial) = ↑k.factorial / ↑(k + (j + 1)).factorial
  push_cast
  --> ⊢ (↑k + 1)⁻¹ * ((↑k + 1) * ↑k.factorial / ↑(k + j + 1).factorial) = ↑k.factorial / ↑(k + (j + 1)).factorial
  field_simp
  --> ⊢ ↑(k + (j + 1)).factorial = ↑(k + j + 1).factorial
  rfl

lemma tay_semi (h : Commute r u) (g : SemiconjBy r A B) : SemiconjBy r (tay u k A) (tay u k B) := by
  refine ((tay_sum u A k).mul_left r).unique (((tay_sum u B k).mul_right r).congr_fun fun j => SemiconjBy.smul_right ?_ _)
  --> j : ℕ  ⊢ SemiconjBy r ((ad u ^ j) A) ((ad u ^ j) B)
  induction' j with j ih generalizing A B
  --> ⊢ SemiconjBy r ((ad u ^ 0) A) ((ad u ^ 0) B)
  exacts [g, ih (ad_semi h g)]

lemma tay_fix (h : Commute A u) : tay u k A = A := by rw [tay_rec, ad_eq, h.eq]; /-> ⊢ A + (↑k + 1)⁻¹ • (tay u (k + 1)) (u * A - u * A) = A -/ simp

@[simp] lemma tay_zero : tay 0 k A = A := tay_fix (by simp)

lemma exp_addc (h : Commute u v) : exp (u + v) = exp u * exp v :=
  let _ := NormedAlgebra.restrictScalars ℚ ℝ 𝔸; exp_add_of_commute h

@[simp] lemma exp_mul_neg : exp u * exp (-u) = 1 := by rw [← exp_addc (by simp)]; /-> ⊢ exp (u + -u) = 1 -/ simp
@[simp] lemma exp_neg_mul : exp (-u) * exp u = 1 := by rw [← exp_addc (by simp)]; /-> ⊢ exp (-u + u) = 1 -/ simp

lemma tay_conj : tay u 0 A = exp (-u) * A * exp u := by
  have s (f : 𝔸 →L[ℝ] 𝔸) (A) := (ContinuousLinearMap.apply ℝ 𝔸 A).hasSum (exp_series_hasSum_exp' (𝕂 := ℝ) f)
  --> s : ∀ (f : 𝔸 →L[ℝ] 𝔸) (A : 𝔸), HasSum (fun b => ((ContinuousLinearMap.apply ℝ 𝔸) A) ((↑b.factorial)⁻¹ • f ^ b)) (((ContinuousLinearMap.apply ℝ 𝔸) A) (exp f))
  have e : tay u 0 = exp (ContinuousLinearMap.mul ℝ 𝔸 (-u)) * exp ((ContinuousLinearMap.mul ℝ 𝔸).flip u) := by
    rw [← exp_addc (by ext; simp [mul_assoc]), exp_eq_tsum ℝ]
    --> ⊢ tay u 0 = (fun x => ∑' (n : ℕ), (↑n.factorial)⁻¹ • x ^ n) ((ContinuousLinearMap.mul ℝ 𝔸) (-u) + (ContinuousLinearMap.mul ℝ 𝔸).flip u)
    simp [tay, ad, neg_add_eq_sub]
  have r : exp ((ContinuousLinearMap.mul ℝ 𝔸).flip u) A = A * exp u := by
    refine (s _ _).unique (((exp_series_hasSum_exp' (𝕂 := ℝ) u).mul_left A).congr_fun fun j => ?_)
    --> j : ℕ
    --> ⊢ ((ContinuousLinearMap.apply ℝ 𝔸) A) ((↑j.factorial)⁻¹ • (ContinuousLinearMap.mul ℝ 𝔸).flip u ^ j) = A * (↑j.factorial)⁻¹ • u ^ j
    rw [map_smul, mul_smul_comm]
    --> ⊢ (↑j.factorial)⁻¹ • ((ContinuousLinearMap.apply ℝ 𝔸) A) (… ^ j) = (↑j.factorial)⁻¹ • (A * u ^ j)
    congr 1
    --> ⊢ ((ContinuousLinearMap.apply ℝ 𝔸) A) ((ContinuousLinearMap.mul ℝ 𝔸).flip u ^ j) = A * u ^ j
    induction' j with j ih generalizing A
    --> ⊢ ((ContinuousLinearMap.apply ℝ 𝔸) A) ((ContinuousLinearMap.mul ℝ 𝔸).flip u ^ 0) = A * u ^ 0
    exacts [by simp, (@ih (A * u)).trans (by rw [pow_succ', mul_assoc])]
  rw [e, ContinuousLinearMap.mul_apply, r, mul_assoc]
  --> ⊢ (exp ((ContinuousLinearMap.mul ℝ 𝔸) (-u))) (A * exp u) = exp (-u) * (A * exp u)
  generalize A * exp u = B
  --> B : 𝔸  ⊢ (exp ((ContinuousLinearMap.mul ℝ 𝔸) (-u))) B = exp (-u) * B
  refine (s _ _).unique (((exp_series_hasSum_exp' (𝕂 := ℝ) (-u)).mul_right B).congr_fun fun j => ?_)
  --> j : ℕ
  --> ⊢ ((ContinuousLinearMap.apply ℝ 𝔸) B) ((↑j.factorial)⁻¹ • (ContinuousLinearMap.mul ℝ 𝔸) (-u) ^ j) = (↑j.factorial)⁻¹ • (-u) ^ j * B
  rw [map_smul, smul_mul_assoc]
  --> ⊢ (↑j.factorial)⁻¹ • ((ContinuousLinearMap.apply ℝ 𝔸) B) ((ContinuousLinearMap.mul ℝ 𝔸) (-u) ^ j) = (↑j.factorial)⁻¹ • ((-u) ^ j * B)
  congr 1
  --> ⊢ ((ContinuousLinearMap.apply ℝ 𝔸) B) ((ContinuousLinearMap.mul ℝ 𝔸) (-u) ^ j) = (-u) ^ j * B
  induction' j with j ih generalizing B
  --> ⊢ ((ContinuousLinearMap.apply ℝ 𝔸) B) ((ContinuousLinearMap.mul ℝ 𝔸) (-u) ^ 0) = (-u) ^ 0 * B
  exacts [by simp, (ih (-u * B)).trans (by rw [pow_succ, mul_assoc])]

lemma tay_add (h : Commute u v) : tay (u + v) 0 A = tay v 0 (tay u 0 A) := by
  simp only [tay_conj, neg_add_rev, exp_addc h, exp_addc h.symm.neg_left.neg_right, mul_assoc]

lemma tay_mul : tay u 0 (A * B) = tay u 0 A * tay u 0 B := by
  simp only [tay_conj, mul_assoc]
  --> ⊢ exp (-u) * (A * (B * exp u)) = exp (-u) * (A * (exp u * (exp (-u) * (B * exp u))))
  rw [← mul_assoc (exp u), exp_mul_neg, one_mul]

lemma exp_tay : exp u * tay u 0 A = A * exp u := by simp [tay_conj, ← mul_assoc]

lemma tay_comm (h : Commute u v) : tay v k (tay u 0 A) = tay u 0 (tay v k A) := by
  rw [tay_conj (A := tay v k A), mul_assoc, ← tay_semi h.exp_left exp_tay, ← mul_assoc, exp_neg_mul, one_mul]

lemma tay_ad (h : Commute u v) : tay v k (ad u A) = ad u (tay v k A) := by
  refine (tay_sum _ _ _).unique (((ad u).hasSum (tay_sum _ _ _)).congr_fun fun j => ?_)
  --> j : ℕ
  --> ⊢ (↑k.factorial / ↑(k + j).factorial) • (ad v ^ j) ((ad u) A) = (ad u) ((↑k.factorial / ↑(k + j).factorial) • (ad v ^ j) A)
  rw [map_smul]
  --> ⊢ … = (↑k.factorial / ↑(k + j).factorial) • (ad u) ((ad v ^ j) A)
  congr 1
  --> ⊢ (ad v ^ j) ((ad u) A) = (ad u) ((ad v ^ j) A)
  exact congr($((show Commute (ad v) (ad u) from ContinuousLinearMap.ext fun _ => ad_comm h.symm).pow_left j |>.eq) A)

lemma tay_deriv (u A : 𝔸) : HasDerivAt (fun t : ℝ => tay (t • u) 0 A) (ad u A) 0 := by
  simpa [tay_conj, ad_eq, neg_add_eq_sub] using
    ((hasDerivAt_exp_smul_const (-u) (0:ℝ)).mul_const A).fun_mul (hasDerivAt_exp_smul_const u (0:ℝ))
end

class Torus where
  L : ℕ
  big : 999 ≤ L
variable [Torus]
instance torus_pos : NeZero Torus.L := ⟨by have := Torus.big; /-> this : 999 ≤ Torus.L  ⊢ Torus.L ≠ 0 -/ omega⟩
def Pt := ZMod Torus.L × ZMod Torus.L
deriving AddCommGroup, Fintype, DecidableEq
abbrev Cfg := Finset Pt
abbrev Vec := Cfg → ℝ
abbrev Op := Vec →L[ℝ] Vec
variable {g g' n k : ℕ} {a a' x y : Pt} {m s P Q : Cfg} {u v Y : Vec} {A B : Op}

def rf (g : ℕ) : Pt →+ Pt := (AddMonoidHom.prodMap (if g % 2 = 1 then -.id _ else .id _) (if g / 2 % 2 = 1 then -.id _ else .id _) :
  ZMod Torus.L × ZMod Torus.L →+ ZMod Torus.L × ZMod Torus.L)
def pt (x y : ℤ) : Pt := (x, y)
lemma pt_surj (a : Pt) : ∃ x y, a = pt x y := ⟨a.1.val, a.2.val, by simp [pt]; /-> ⊢ a = (a.1, a.2) -/ rfl⟩
@[simp] lemma pt_add {a b c d} : pt a b + pt c d = pt (a + c) (b + d) := by simp only [pt, Int.cast_add]; /-> ⊢ (↑a, ↑b) + (↑c, ↑d) = (↑a + ↑c, ↑b + ↑d) -/ rfl
@[simp] lemma pt_neg {a b} : -pt a b = pt (-a) (-b) := by simp only [pt, Int.cast_neg]; /-> ⊢ -(↑a, ↑b) = (-↑a, -↑b) -/ rfl
@[simp] lemma pt_sub {a b c d} : pt a b - pt c d = pt (a - c) (b - d) := by simp [sub_eq_add_neg]
lemma pt_zero : pt 0 0 = 0 := by simp only [pt, Int.cast_zero]; /-> ⊢ (0, 0) = 0 -/ rfl
lemma pt_inj {a b c d} (h : a - c < 999 ∧ c - a < 999 ∧ b - d < 999 ∧ d - b < 999) : pt a b = pt c d ↔ a = c ∧ b = d := by
  have f (a c : ℤ) (x : a - c < 999) (y : c - a < 999) (h : (a : ZMod Torus.L) = c) : a = c := by
    have := Int.eq_zero_of_dvd_of_natAbs_lt_natAbs ((ZMod.intCast_eq_intCast_iff_dvd_sub _ _ _).1 h) (by have := Torus.big; /-> this : 999 ≤ Torus.L  ⊢ (c - a).natAbs < (↑Torus.L).natAbs -/ omega)
    --> this : c - a = 0
    omega
  exact ⟨fun e => ⟨f _ _ h.1 h.2.1 congr($e.1), f _ _ h.2.2.1 h.2.2.2 congr($e.2)⟩, by simp +contextual⟩
lemma rf_pt {a b} : rf g (pt a b) = pt (if g % 2 = 1 then -a else a) (if g / 2 % 2 = 1 then -b else b) := by
  unfold rf pt
  --> ⊢ ((if g % 2 = 1 then -AddMonoidHom.id (ZMod Torus.L) else AddMonoidHom.id (ZMod Torus.L)).prodMap (if g / 2 % 2 = 1 then -AddMonoidHom.id (ZMod Torus.L) else AddMonoidHom.id (ZMod Torus.L))) (↑a, ↑b) = (↑(if g % 2 = 1 then -a else a), ↑(if g / 2 % 2 = 1 then -b else b))
  split_ifs <;> push_cast <;> rfl
def gx (g g' : ℕ) := (g + g') % 2 + 2 * ((g / 2 + g' / 2) % 2)
lemma rf_comp : rf g (rf g' a) = rf (gx g g') a := by
  obtain ⟨x, y, rfl⟩ := pt_surj a
  --> x y : ℤ  ⊢ (rf g) ((rf g') (pt x y)) = (rf (gx g g')) (pt x y)
  simp only [rf_pt, gx]
  --> ⊢ pt (if g % 2 = 1 then -if g' % 2 = 1 then -x else x else if g' % 2 = 1 then -x else x) (if g / 2 % 2 = 1 then -if g' / 2 % 2 = 1 then -y else y else if g' / 2 % 2 = 1 then -y else y) = pt (if ((g + g') % 2 + 2 * ((g / 2 + g' / 2) % 2)) % 2 = 1 then -x else x) (if ((g + g') % 2 + 2 * ((g / 2 + g' / 2) % 2)) / 2 % 2 = 1 then -y else y)
  congr 1 <;> omega
@[simp] lemma rf_zero : rf 0 a = a := rfl
@[simp] lemma gx_self : gx g g = 0 := by unfold gx; /-> ⊢ (g + g) % 2 + 2 * ((g / 2 + g / 2) % 2) = 0 -/ omega
@[simp] lemma rf_rf : rf g (rf g a) = a := by simp [rf_comp]

def mov (g : ℕ) (a : Pt) (m : Cfg) : Cfg := m.map ⟨(rf g · + a), fun x y h => by simpa using congr(rf g ($h - a))⟩
lemma mem_mov : x ∈ mov g a m ↔ rf g (x - a) ∈ m :=
  mem_map.trans ⟨by rintro ⟨y, h, rfl⟩; show rf g (rf g y + a - a) ∈ m; simpa, fun h => ⟨_, h, show rf g _ + a = x by simp⟩⟩
lemma mov_mov : mov g a (mov g' a' m) = mov (gx g g') (rf g a' + a) m := by
  ext
  --> ⊢ a✝ ∈ mov g a (mov g' a' m) ↔ a✝ ∈ mov (gx g g') ((rf g) a' + a) m
  simp [mem_mov, show gx g g' = gx g' g by simp [gx, add_comm], ← rf_comp, sub_sub, add_comm]
@[simp] lemma mov_id : mov 0 0 m = m := by ext; /-> a✝ : Pt  ⊢ a✝ ∈ mov 0 0 m ↔ a✝ ∈ m -/ simp [mem_mov]
@[simp] lemma mov_zero : mov 0 a (mov g a' m) = mov g (a + a') m := by ext; /-> ⊢ a✝ ∈ mov 0 a (mov g a' m) ↔ a✝ ∈ mov g (a + a') m -/ simp [mem_mov, sub_sub]
@[simp] lemma card_mov : #(mov g a m) = #m := card_map _
@[simp] lemma mov_empty : mov g a ∅ = ∅ := rfl
@[simp] lemma mov_single : mov g a {x} = {rf g x + a} := rfl
@[simp] lemma mov_inj : mov g a m = mov g a s ↔ m = s := map_inj
@[simp] lemma mov_sub : mov g a m ⊆ mov g a s ↔ m ⊆ s := map_subset_map
@[simp] lemma mov_disj : Disjoint (mov g a m) (mov g a s) ↔ Disjoint m s := disjoint_map _
@[simp] lemma mov_union : mov g a (m ∪ s) = mov g a m ∪ mov g a s := map_union _ _
@[simp] lemma mov_sdiff : mov g a (m \ s) = mov g a m \ mov g a s := by ext; /-> ⊢ a✝ ∈ mov g a (m \ s) ↔ a✝ ∈ mov g a m \ mov g a s -/ simp [mem_mov]
lemma mov_bij (g a) : (mov g a).Bijective := Finite.injective_iff_bijective.1 fun _ _ => mov_inj.1

section
variable {M : Type} [AddCommMonoid M]
lemma sum_gx (g : ℕ) (f : ℕ → M) : ∑ i ∈ range 4, f (gx g i) = ∑ i ∈ range 4, f i := by
  refine sum_nbij' (gx g) (gx g) ?_ ?_ ?_ ?_ fun _ _ => rfl <;> simp only [gx, mem_range] <;> omega

def orb (f : Cfg → M) (m : Cfg) : M := ∑ g ∈ range 4, ∑ a, f (mov g a m)
lemma orb_left (f : Cfg → M) : orb (fun s => f (mov g a s)) m = orb f m := by
  rw [orb, orb, eq_comm, ← sum_gx g]
  --> ⊢ ∑ i ∈ range 4, ∑ a, f (mov (gx g i) a m) = ∑ g_1 ∈ range 4, ∑ a_1, f (mov g a (mov g_1 a_1 m))
  refine sum_congr rfl fun i _ => Fintype.sum_equiv ⟨fun x => rf g (x - a), (rf g · + a), fun _ => by simp, fun _ => by simp⟩ _ _ (by simp [mov_mov])
lemma orb_right (f : Cfg → Cfg → M) : ∑ i ∈ range 4, ∑ x, f (mov i x (mov g a P)) (mov i x (mov g a Q)) = ∑ i ∈ range 4, ∑ x, f (mov i x P) (mov i x Q) := by
  rw [eq_comm, ← sum_gx g]
  --> ⊢ ∑ i ∈ range 4, ∑ x, f (mov (gx g i) x P) (mov (gx g i) x Q) = …
  refine sum_congr rfl fun i _ => Fintype.sum_equiv (.subRight (rf i a)) _ _ (by simp [mov_mov, gx, add_comm g, add_comm (g / 2)])
end

def ket (m : Cfg) : Vec := Pi.single m 1
lemma ket_apply : ket m s = if s = m then 1 else 0 := Pi.single_apply ..
lemma sum_ket (v : Vec) : ∑ m, v m • ket m = v := by ext; /-> x✝ : Cfg  ⊢ (∑ m, v m • ket m) x✝ = v x✝ -/ simp [ket_apply]
@[simp] lemma dot_ket : Y ⬝ᵥ ket m = Y m := by simp [ket]
def op (f : Cfg → Vec) : Op := ∑ m, (ContinuousLinearMap.proj m : Vec →L[ℝ] ℝ).smulRight (f m)
lemma op_apply {f} : op f v = ∑ m, v m • f m := by simp [op]
@[simp] lemma op_ket {f} : op f (ket m) = f m := by simp [op_apply, ket_apply]
lemma ket_ext (h : ∀ m, A (ket m) = B (ket m)) : A = B := by ext1 v; rw [← sum_ket v]; /-> v : Vec  ⊢ A (∑ m, v m • ket m) = B (∑ m, v m • ket m) -/ simp [h]
lemma dot_op : (fun m => Y ⬝ᵥ A (ket m)) ⬝ᵥ v = Y ⬝ᵥ A v := by rw [← sum_ket v]; /-> ⊢ (fun m => Y ⬝ᵥ A (ket m)) ⬝ᵥ ∑ m, v m • ket m = Y ⬝ᵥ A (∑ m, v m • ket m) -/ simp [dotProduct_sum]

def oz (P : Cfg) : Op := op fun s => if Disjoint P s then ket (P ∪ s) else 0
def ob (Q : Cfg) : Op := op fun s => if Q ⊆ s then ket (s \ Q) else 0
def dg (f : ℕ → ℝ) : Op := op fun s => f #s • ket s
def rot (g : ℕ) (a : Pt) : Op := op fun s => ket (mov g a s)
def eps (n : ℕ) : Op := dg fun k => if n % 2 * (k % 2) = 1 then 0 else 1
def num : Op := dg fun k => k
def mono (P Q : Cfg) : Op := oz P * ob Q * eps (#P + #Q)
@[simp] lemma oz_ket : oz P (ket s) = if Disjoint P s then ket (P ∪ s) else 0 := op_ket
@[simp] lemma ob_ket : ob Q (ket s) = if Q ⊆ s then ket (s \ Q) else 0 := op_ket
@[simp] lemma dg_ket {f} : dg f (ket s) = f #s • ket s := op_ket
@[simp] lemma rot_ket : rot g a (ket s) = ket (mov g a s) := op_ket
@[simp] lemma op_ite {c : Prop} [Decidable c] : A (if c then u else v) = if c then A u else A v := apply_ite ..
@[simp] lemma eps_ket : eps n (ket s) = if n % 2 = 1 ∧ #s % 2 = 1 then 0 else ket s := by simp [eps]
lemma dg_apply {f} : dg f v s = f #s * v s := by simp [dg, op_apply, ket_apply, mul_comm]
lemma eps_apply : eps 1 v s = if #s % 2 = 1 then 0 else v s := by simp [eps, dg_apply]
@[simp] lemma rot_apply : rot g a v (mov g a s) = v s := by simp [rot, op_apply, ket_apply]
@[simp] lemma oz_empty : oz ∅ = 1 := ket_ext (by simp)
@[simp] lemma ob_empty : ob ∅ = 1 := ket_ext (by simp)
lemma eps_even (h : n % 2 = 0) : eps n = 1 := ket_ext (by simp [h])
lemma oz_mul : oz P * oz Q = if Disjoint P Q then oz (P ∪ Q) else 0 := ket_ext fun s => by
  --> ⊢ (oz P * oz Q) (ket s) = (if Disjoint P Q then oz (P ∪ Q) else 0) (ket s)
  split_ifs with h <;> simp [h]
  --> h : Disjoint P Q
  --> ⊢ (if Disjoint Q s then if Disjoint P s then ket (P ∪ (Q ∪ s)) else 0 else 0) = if Disjoint P s ∧ Disjoint Q s then ket (P ∪ (Q ∪ s)) else 0
  grind
lemma ob_mul : ob P * ob Q = if Disjoint P Q then ob (P ∪ Q) else 0 := ket_ext fun s => by
  --> ⊢ (ob P * ob Q) (ket s) = (if Disjoint P Q then ob (P ∪ Q) else 0) (ket s)
  split_ifs with h <;> simp [h, subset_sdiff, union_subset_iff, sdiff_sdiff, union_comm P, ite_and]
lemma oz_comm : Commute (oz P) (oz Q) := by simp only [commute_iff_eq, oz_mul, union_comm, disjoint_comm]
lemma ob_comm : Commute (ob P) (ob Q) := by simp only [commute_iff_eq, ob_mul, union_comm, disjoint_comm]
lemma ob_oz : ob {x} * oz m = oz m * ob {x} + if x ∈ m then oz (m.erase x) + (-2 : ℝ) • (oz m * ob {x}) else 0 := ket_ext fun s => by
  --> ⊢ (ob {x} * oz m) (ket s) = (oz m * ob {x} + if x ∈ m then oz (erase m x) + -2 • (oz m * ob {x}) else 0) (ket s)
  by_cases a : x ∈ m <;> by_cases b : x ∈ s <;> simp [a, b, sdiff_singleton_eq_erase, erase_union_distrib]
  --> a : x ∈ m;  b : x ∈ s
  --> ⊢ (if Disjoint m s then ket (erase m x ∪ erase s x) else 0) = (if Disjoint m (erase s x) then ket (m ∪ erase s x) else 0) + ((if Disjoint (erase m x) s then ket (erase m x ∪ s) else 0) + if Disjoint m (erase s x) then -(2 • ket (m ∪ erase s x)) else 0)
  · have : ¬Disjoint m s := not_disjoint_iff.2 ⟨x, a, b⟩
    simp only [this, disjoint_erase_comm, union_erase_of_mem a, erase_union_of_mem b, if_false]
    --> ⊢ 0 = (if Disjoint m (erase s x) then ket (m ∪ s) else 0) + ((if Disjoint m (erase s x) then ket (m ∪ s) else 0) + if Disjoint m (erase s x) then -(2 • ket (m ∪ s)) else 0)
    split_ifs <;> module
  --> a : x ∈ m;  b : x ∉ s
  --> ⊢ (if Disjoint m s then ket (erase m x ∪ s) else 0) = if Disjoint (erase m x) s then ket (erase m x ∪ s) else 0
  all_goals congr 1; simp only [disjoint_left, eq_iff_iff]; grind

/-- The entries whose ternary digit in `i` is among the bits of `s`. -/
def sel {α} (s : ℕ) : List α → ℕ → List α
  | [], _ => []
  | x :: l, i => if s / 2 ^ (i % 3) % 2 = 1 then x :: sel s l (i / 3) else sel s l (i / 3)
lemma sel_sub {α} (s) (l : List α) (i) : (sel s l i).Sublist l := by induction l generalizing i <;> grind [sel]
lemma sel_map {α β} (f : α → β) (s l i) : sel s (List.map f l) i = (sel s l i).map f := by induction l generalizing i <;> grind [sel]
lemma sel_perm {α} (l : List α) (i) : (sel 6 l i).Perm (sel 4 l i ++ sel 2 l i) ∧ l.Perm (sel 4 l i ++ sel 3 l i) := by
  induction' l with x l ih generalizing i
  --> ⊢ (sel 6 [] i).Perm (sel 4 [] i ++ sel 2 [] i) ∧ [].Perm (sel 4 [] i ++ sel 3 [] i)
  · simp [sel]
  --> x : α;  ih : ∀ (i : ℕ), (sel 6 l i).Perm (sel 4 l i ++ sel 2 l i) ∧ l.Perm (sel 4 l i ++ sel 3 l i)
  --> ⊢ (sel 6 (x :: l) i).Perm (sel 4 (x :: l) i ++ sel 2 (x :: l) i) ∧ (x :: l).Perm (sel 4 (x :: l) i ++ sel 3 (x :: l) i)
  obtain h | h | h : i % 3 = 0 ∨ i % 3 = 1 ∨ i % 3 = 2 := by omega
  all_goals simp [sel, h, ih, List.perm_middle.congr_right]
@[simp] lemma sel_zero {α} (s) (l : List α) : sel s l 0 = if s % 2 = 1 then l else [] := by induction l <;> grind [sel]

lemma sum_blocks {M} [AddCommMonoid M] (f : ℕ → M) (n k) : ∑ i ∈ range (n * k), f i = ∑ i ∈ range n, ∑ j ∈ range k, f (k * i + j) := by
  induction n <;> simp_all [add_mul, sum_range_add, mul_comm k]

lemma wick {l : List Pt} (h : l.Nodup) : ob l.toFinset * oz m = ∑ i ∈ range (3 ^ l.length),
    if (sel 6 l i).toFinset ⊆ m then (-2 : ℝ) ^ (sel 2 l i).length • (oz (m \ (sel 4 l i).toFinset) * ob (sel 3 l i).toFinset) else 0 := by
  induction' l with x l ih
  --> h : [].Nodup
  --> ⊢ ob [].toFinset * oz m = ∑ i ∈ range (3 ^ [].length), if (sel 6 [] i).toFinset ⊆ m then (-2) ^ (sel 2 [] i).length • (oz (m \ (sel 4 [] i).toFinset) * ob (sel 3 [] i).toFinset) else 0
  · simp
  --> x : Pt
  --> ih : l.Nodup → ob l.toFinset * oz m = ∑ i ∈ range (3 ^ l.length), if (sel 6 l i).toFinset ⊆ m then (-2) ^ (sel 2 l i).length • (oz (m \ (sel 4 l i).toFinset) * ob (sel 3 l i).toFinset) else 0
  --> h : (x :: l).Nodup
  --> ⊢ ob (x :: l).toFinset * oz m = ∑ i ∈ range (3 ^ (x :: l).length), if (sel 6 (x :: l) i).toFinset ⊆ m then (-2) ^ (sel 2 (x :: l) i).length • (oz (m \ (sel 4 (x :: l) i).toFinset) * ob (sel 3 (x :: l) i).toFinset) else 0
  rw [List.nodup_cons] at h
  --> h : x ∉ l ∧ l.Nodup
  have e (l : List Pt) (h : x ∉ l) : ob (insert x l.toFinset) = ob {x} * ob l.toFinset := by simp [ob_mul, h]
  have n (s i) : x ∉ sel s l i := fun g => h.1 ((sel_sub s l i).subset g)
  rw [List.toFinset_cons, e _ h.1, mul_assoc, ih h.2, List.length_cons, pow_succ, sum_blocks, mul_sum]
  --> ⊢ (∑ i ∈ range (3 ^ l.length), ob {x} * if (sel 6 l i).toFinset ⊆ m then (-2) ^ (sel 2 l i).length • (oz (m \ (sel 4 l i).toFinset) * ob (sel 3 l i).toFinset) else 0) = ∑ i ∈ range (3 ^ l.length), ∑ j ∈ range 3, if (sel 6 (x :: l) (3 * i + j)).toFinset ⊆ m then (-2) ^ (sel 2 (x :: l) (3 * i + j)).length • (oz (m \ (sel 4 (x :: l) (3 * i + j)).toFinset) * ob (sel 3 (x :: l) (3 * i + j)).toFinset) else 0
  refine sum_congr rfl fun i _ => ?_
  --> i : ℕ;  x✝ : i ∈ range (3 ^ l.length)  ⊢ (ob {x} * …) = …
  by_cases a : (sel 6 l i).toFinset ⊆ m <;> by_cases b : x ∈ m <;>
    simp [sum_range_succ, sel, Nat.mul_add_div, insert_subset_iff, a, b, e, n, ← mul_assoc, ob_oz, sdiff_insert, add_mul]
  --> a : (sel 6 l i).toFinset ⊆ m;  b : x ∈ m  ⊢ (long)
  module

lemma eps_mono : eps n * mono P Q = if n % 2 = 1 ∧ (#P + #Q) % 2 = 1 then 0 else oz P * ob Q * eps (n + (#P + #Q)) := ket_ext fun s => by
  --> ⊢ (eps n * mono P Q) (ket s) = (if n % 2 = 1 ∧ (#P + #Q) % 2 = 1 then 0 else oz P * ob Q * eps (n + (#P + #Q))) (ket s)
  rw [apply_ite fun A : Op => A (ket s)]
  --> ⊢ (eps n * mono P Q) (ket s) = if n % 2 = 1 ∧ (#P + #Q) % 2 = 1 then 0 (ket s) else (oz P * ob Q * eps (n + (#P + #Q))) (ket s)
  by_cases a : Q ⊆ s <;> by_cases b : Disjoint P (s \ Q) <;> simp [mono, a, b]
  --> a : Q ⊆ s;  b : Disjoint P (s \ Q)
  --> ⊢ (if (#P + #Q) % 2 = 1 ∧ #s % 2 = 1 then 0 else if n % 2 = 1 ∧ (#P + #(s \ Q)) % 2 = 1 then 0 else ket (P ∪ s \ Q)) = if n % 2 = 1 ∧ (#P + #Q) % 2 = 1 then 0 else if (n + (#P + #Q)) % 2 = 1 ∧ #s % 2 = 1 then 0 else ket (P ∪ s \ Q)
  have := card_sdiff_add_card_eq_card a
  --> this : #(s \ Q) + #Q = #s
  split_ifs <;> first | omega | rfl

lemma mono_mul : mono P Q * mono m s = if (#P + #Q) % 2 = 1 ∧ (#m + #s) % 2 = 1 then 0 else oz P * (ob Q * oz m) * ob s * eps (#P + #Q + (#m + #s)) := by
  rw [mono, mul_assoc, eps_mono]
  --> ⊢ (oz P * ob Q * if … then 0 else oz m * ob s * eps (#P + #Q + (#m + #s))) = if (#P + #Q) % 2 = 1 ∧ (#m + #s) % 2 = 1 then 0 else …
  simp only [mul_ite, mul_zero, mul_assoc]

def con (P C E R m : Cfg) : Op := if C ⊆ m ∧ Disjoint P (m \ E) then mono (P ∪ m \ E) R else 0

lemma ad_mono {l : List Pt} (h : l.Nodup) : ad (mono m ∅) (mono P l.toFinset) = if (#P + l.length) % 2 = 1 ∧ #m % 2 = 1 then 0 else
    ∑ i ∈ range (3 ^ l.length - 1), (-2 : ℝ) ^ (sel 2 l (i+1)).length • con P (sel 6 l (i+1)).toFinset (sel 4 l (i+1)).toFinset (sel 3 l (i+1)).toFinset m := by
  simp only [ad_eq, mono_mul, List.toFinset_card_of_nodup h, card_empty, add_zero, and_comm (a := #m % 2 = 1), ob_empty, mul_one, one_mul]
  --> ⊢ ((if … then 0 else oz P * (ob l.toFinset * oz m) * eps (#P + l.length + #m)) - if (#P + l.length) % 2 = 1 ∧ #m % 2 = 1 then 0 else oz m * oz P * ob l.toFinset * eps (#m + (#P + l.length))) = if (#P + l.length) % 2 = 1 ∧ #m % 2 = 1 then 0 else …
  split_ifs
  --> h✝ : (#P + l.length) % 2 = 1 ∧ #m % 2 = 1  ⊢ 0 - 0 = 0
  · simp
  --> h✝ : ¬((#P + l.length) % 2 = 1 ∧ #m % 2 = 1)
  --> ⊢ oz P * (ob l.toFinset * oz m) * eps (#P + l.length + #m) - oz m * oz P * ob l.toFinset * eps (#m + (#P + l.length)) = ∑ i ∈ range (3 ^ l.length - 1), (-2) ^ (sel 2 l (i + 1)).length • con P (sel 6 l (i + 1)).toFinset (sel 4 l (i + 1)).toFinset (sel 3 l (i + 1)).toFinset m
  rw [wick h, mul_sum, sum_mul, ← Nat.sub_add_cancel (Nat.one_le_pow l.length 3 (by omega)), sum_range_succ', sub_eq_iff_eq_add]
  congr 1
  swap
  --> ⊢ (oz P * if (sel 6 l 0).toFinset ⊆ m then (-2) ^ (sel 2 l 0).length • (oz (m \ (sel 4 l 0).toFinset) * ob (sel 3 l 0).toFinset) else 0) * eps (#P + l.length + #m) = …
  · simp [← mul_assoc, (oz_comm (P := m)).eq, add_comm]
  --> ⊢ ∑ k ∈ range (3 ^ l.length - 1), (oz P * if (sel 6 l (k + 1)).toFinset ⊆ m then (-2) ^ (sel 2 l (k + 1)).length • (oz (m \ (sel 4 l (k + 1)).toFinset) * ob (sel 3 l (k + 1)).toFinset) else 0) * eps (#P + l.length + #m) = ∑ i ∈ range (3 ^ l.length - 1 + 1 - 1), …
  refine sum_congr rfl fun i _ => ?_
  --> i : ℕ;  x✝ : i ∈ range (3 ^ l.length - 1 + 1 - 1)
  --> ⊢ (oz P * if (sel 6 l (i + 1)).toFinset ⊆ m then (-2) ^ (sel 2 l (i + 1)).length • (oz (m \ (sel 4 l (i + 1)).toFinset) * ob (sel 3 l (i + 1)).toFinset) else 0) * eps (#P + l.length + #m) = …
  generalize i + 1 = i
  --> x✝ : i✝ ∈ range (3 ^ l.length - 1 + 1 - 1)
  --> ⊢ (oz P * if (sel 6 l i).toFinset ⊆ m then (-2) ^ (sel 2 l i).length • (oz (m \ (sel 4 l i).toFinset) * ob (sel 3 l i).toFinset) else 0) * eps (#P + l.length + #m) = (-2) ^ (sel 2 l i).length • con P (sel 6 l i).toFinset (sel 4 l i).toFinset (sel 3 l i).toFinset m
  by_cases a : (sel 6 l i).toFinset ⊆ m <;> by_cases b : Disjoint P (m \ (sel 4 l i).toFinset) <;> simp [con, a, b, ← mul_assoc, oz_mul, mono]
  --> a : (sel 6 l i).toFinset ⊆ m;  b : Disjoint P (m \ (sel 4 l i).toFinset)
  --> ⊢ oz (P ∪ m \ (sel 4 l i).toFinset) * ob (sel 3 l i).toFinset * eps (#P + l.length + #m) = oz (P ∪ m \ (sel 4 l i).toFinset) * ob (sel 3 l i).toFinset * eps (#P + #(m \ (sel 4 l i).toFinset) + #(sel 3 l i).toFinset)
  have p := sel_perm l i
  --> p : (sel 6 l i).Perm (sel 4 l i ++ sel 2 l i) ∧ l.Perm (sel 4 l i ++ sel 3 l i)
  have c (s) := List.toFinset_card_of_nodup (h.sublist (sel_sub s l i))
  --> c : ∀ (s : ℕ), #(sel s l i).toFinset = (sel s l i).length
  have x := card_sdiff_add_card_eq_card (show (sel 4 l i).toFinset ⊆ m from fun x h => a (by simp [p.1.mem_iff, List.mem_toFinset.1 h]))
  --> x : #(m \ (sel 4 l i).toFinset) + #(sel 4 l i).toFinset = #m
  have y := p.2.length_eq
  --> y : l.length = (sel 4 l i ++ sel 3 l i).length
  simp only [c, List.length_append, eps] at x y ⊢
  --> x : #(m \ (sel 4 l i).toFinset) + (sel 4 l i).length = #m
  --> y : l.length = (sel 4 l i).length + (sel 3 l i).length
  --> ⊢ (… * dg fun k => if (#P + l.length + #m) % 2 * (k % 2) = 1 then 0 else 1) = … * dg fun k => if (#P + #(m \ (sel 4 l i).toFinset) + (sel 3 l i).length) % 2 * (k % 2) = 1 then 0 else 1
  rw [show (#P + l.length + #m) % 2 = (#P + #(m \ (sel 4 l i).toFinset) + (sel 3 l i).length) % 2 by omega]

lemma rot_oz : SemiconjBy (rot g a) (oz P) (oz (mov g a P)) := ket_ext (by simp)
lemma rot_ob : SemiconjBy (rot g a) (ob P) (ob (mov g a P)) := ket_ext (by simp)
lemma rot_dg {f} : Commute (rot g a) (dg f) := ket_ext (by simp)
lemma rot_mono : SemiconjBy (rot g a) (mono P Q) (mono (mov g a P) (mov g a Q)) := by
  simp only [mono, card_mov]
  --> ⊢ SemiconjBy (rot g a) (oz P * ob Q * eps (#P + #Q)) (oz (mov g a P) * ob (mov g a Q) * eps (#P + #Q))
  exact (rot_oz.mul_right rot_ob).mul_right rot_dg
@[simp] lemma mono_vac : mono P Q (ket ∅) = if Q = ∅ then ket P else 0 := by simp [mono]

def cre : Vec →ₗ[ℝ] Op := Fintype.linearCombination ℝ (mono · ∅)
lemma cre_eq : cre u = ∑ m, u m • mono m ∅ := rfl
@[simp] lemma cre_vac : cre u (ket ∅) = u := by simp [cre_eq, sum_ket]
@[simp] lemma cre_ket : cre (ket m) = mono m ∅ := by simp [cre_eq, ket_apply]
lemma cre_comm (u v) : Commute (cre u) (cre v) :=
  .sum_left _ _ _ fun m _ => .sum_right _ _ _ fun s _ => .smul_left (.smul_right (sub_eq_zero.1 (by
    --> ⊢ (fun x => mono x ∅) m * (fun x => mono x ∅) s - (fun x => mono x ∅) s * (fun x => mono x ∅) m = 0
    simpa [ad_eq] using ad_mono (P := m) (m := s) List.nodup_nil)) _) _

def Inv (Y : Vec) : Prop := ∀ g a m, Y (mov g a m) = Y m
def Fix (A : Op) : Prop := ∀ g a, Commute (rot g a) A
lemma Inv.dot (h : Inv Y) : Y ⬝ᵥ rot g a v = Y ⬝ᵥ v := by rw [← dot_op]; /-> ⊢ (fun m => Y ⬝ᵥ (rot g a) (ket m)) ⬝ᵥ v = Y ⬝ᵥ v -/ simp [h g a]
lemma Inv.fix (h : Inv u) : Fix (cre u) := fun g a => by
  --> ⊢ Commute (rot g a) (cre u)
  rw [commute_iff_eq, cre_eq, mul_sum, sum_mul]
  --> ⊢ ∑ i, rot g a * u i • mono i ∅ = ∑ i, u i • mono i ∅ * rot g a
  exact Fintype.sum_bijective _ (mov_bij g a) _ _ fun m => by rw [h g a]; /-> m : Cfg  ⊢ rot g a * u m • mono m ∅ = u m • mono (mov g a m) ∅ * rot g a -/ exact rot_mono.smul_right _
lemma Fix.inv (h : Fix A) : Inv (A (ket ∅)) := fun g a m => by simpa using congr($((h g a).eq.symm) (ket ∅) (mov g a m))
lemma Fix.tay (h : Fix A) (g : Fix B) : Fix (tay A k B) := fun i a => tay_semi (h i a) (g i a)
lemma Inv.add (h : Inv u) (i : Inv v) : Inv (u + v) := fun g a m => by simp [h g a, i g a]
lemma Inv.smul (h : Inv u) (c : ℝ) : Inv (c • u) := fun g a m => by simp [h g a]
lemma Inv.sum {ι} {s : Finset ι} {f : ι → Vec} (h : ∀ i ∈ s, Inv (f i)) : Inv (∑ i ∈ s, f i) :=
  sum_induction f _ (fun _ _ => Inv.add) (fun _ _ _ => rfl) h
lemma inv_orb : Inv (orb ket m) := fun g a s => by
  --> ⊢ orb ket m (mov g a s) = orb ket m s
  nth_rw 1 [← orb_left (g := g) (a := a)]
  --> ⊢ orb (fun s => ket (mov g a s)) m (mov g a s) = orb ket m s
  simp [orb, ket_apply]
lemma Inv.single (h : Inv Y) (c : #m = 1) : Y m = Y {0} := by
  obtain ⟨x, rfl⟩ := card_eq_one.1 c
  --> x : Pt;  c : #{x} = 1  ⊢ Y {x} = Y {0}
  simpa using h 0 x {0}
lemma Inv.semi (h : Inv Y) (s : SemiconjBy (rot g a) A B) : Y ⬝ᵥ B (ket ∅) = Y ⬝ᵥ A (ket ∅) := by
  simpa [h.dot] using congr(Y ⬝ᵥ $(s.eq.symm) (ket ∅))

lemma tay_diag {c : Vec} (h : ∀ m, ad (mono m ∅) A = c m • mono m ∅) : tay (cre u) 0 A = A + cre (u * c) := by
  have : ad (cre u) A = cre (u * c) := by simp [cre_eq, h, smul_smul]
  rw [tay_rec, this, tay_fix (cre_comm _ _)]
  --> ⊢ A + (↑0 + 1)⁻¹ • cre (u * c) = A + cre (u * c)
  simp
lemma tay_num : tay (cre u) 0 num = num + cre (u * fun m => (#m : ℝ)) := tay_diag fun m => ket_ext fun s => by
  --> ⊢ ((ad (mono m ∅)) num) (ket s) = (↑(#m) • mono m ∅) (ket s)
  by_cases h : Disjoint m s <;> simp [ad_eq, num, mono, h]
  --> h : Disjoint m s
  --> ⊢ ((if #m % 2 = 1 ∧ #s % 2 = 1 then 0 else (↑(#m) + ↑(#s)) • ket (m ∪ s)) - if #m % 2 = 1 ∧ #s % 2 = 1 then 0 else ↑(#s) • ket (m ∪ s)) = if #m % 2 = 1 ∧ #s % 2 = 1 then 0 else ↑(#m) • ket (m ∪ s)
  split_ifs <;> module
lemma tay_eps : tay (cre u) 0 (eps 1) = eps 1 + cre (eps 1 u - u) := by
  rw [tay_diag (c := fun m => if #m % 2 = 1 then -1 else 0) fun m => ket_ext fun s => ?_]
  --> ⊢ eps 1 + cre (u * fun m => if #m % 2 = 1 then -1 else 0) = eps 1 + cre ((eps 1) u - u)
  · congr 2
    --> ⊢ (u * fun m => if #m % 2 = 1 then -1 else 0) = (eps 1) u - u
    ext m
    --> m : Cfg  ⊢ (u * fun m => if #m % 2 = 1 then -1 else 0) m = ((eps 1) u - u) m
    by_cases h : #m % 2 = 1 <;> simp only [Pi.mul_apply, Pi.sub_apply, eps_apply, h] <;> simp
  --> m s : Cfg  ⊢ ((ad (mono m ∅)) (eps 1)) (ket s) = ((if #m % 2 = 1 then -1 else 0) • mono m ∅) (ket s)
  by_cases h : Disjoint m s <;> simp [ad_eq, mono, h] <;> split_ifs <;> first | omega | simp [*]

end Pg
end
end

section -- G.Ham

noncomputable section
namespace Pg
open Chance Finset
variable [Torus] {g r o : ℕ} {a x y : Pt} {m s : Cfg} {u v : Vec} {A B C : Op}

def dir (o : ℕ) : Pt := if o = 0 then pt 1 0 else pt 0 1
def cJ (o : ℕ) : ℤ := if o = 0 then 23 else 17
def cT (o : ℕ) : ℤ := if o = 0 then 61 else 47
def bonds (c : ℕ → ℝ) (f : Pt → Op) : Op := ∑ o ∈ range 2, c o • ∑ x, f x * f (x + dir o)
def oZ (x : Pt) : Op := ob {x} + oz {x}
def H0 : Op := (2 : ℝ) • num - bonds (cJ · / 100) oZ
def oT : Op := bonds (-cT · / 1024) (ob {·})

lemma fix_bonds {c} {f : Pt → Op} (h : ∀ g a x, SemiconjBy (rot g a) (f x) (f (rf g x + a))) (k : ∀ x y, Commute (f x) (f y)) : Fix (bonds c f) := by
  refine fun g a => .sum_right _ _ _ fun o _ => .smul_right ?_ _
  --> g : ℕ;  a : Pt;  o : ℕ;  x✝ : o ∈ range 2  ⊢ Commute (rot g a) (∑ x, f x * f (x + dir o))
  rw [commute_iff_eq, mul_sum, sum_mul]
  --> ⊢ ∑ i, rot g a * (f i * f (i + dir o)) = ∑ i, f i * f (i + dir o) * rot g a
  simp only [((h g a _).mul_right (h g a _)).eq]
  --> ⊢ ∑ x, f ((rf g) x + a) * f ((rf g) (x + dir o) + a) * rot g a = ∑ i, f i * f (i + dir o) * rot g a
  have b (a) : (rf g · + a).Bijective := (Equiv.addRight a).bijective.comp (Function.Involutive.bijective fun _ => rf_rf)
  obtain e | e : rf g (dir o) = dir o ∨ rf g (dir o) = -dir o := by unfold dir; /-> ⊢ ((rf g) (if o = 0 then pt 1 0 else pt 0 1) = if o = 0 then pt 1 0 else pt 0 1) ∨ (rf g) (if o = 0 then pt 1 0 else pt 0 1) = -if o = 0 then pt 1 0 else pt 0 1 -/ split <;> rw [rf_pt] <;> split_ifs <;> simp
  · exact Fintype.sum_bijective _ (b a) _ _ fun x => by rw [map_add, e, add_right_comm]
  · refine Fintype.sum_bijective _ (b (a - dir o)) _ _ fun x => ?_
    --> x : Pt  ⊢ … = f ((rf g) x + (a - dir o)) * f ((rf g) x + (a - dir o) + dir o) * rot g a
    rw [map_add, e, (k _ _).eq]
    --> ⊢ f ((rf g) x + -dir o + a) * f ((rf g) x + a) * rot g a = …
    abel_nf

def tog (x : Pt) : Cfg ≃ Cfg := (symmDiff_left_involutive {x}).toPerm
lemma mem_tog : y ∈ tog x m ↔ (y ∈ m ↔ y ≠ x) := by simp [tog, mem_symmDiff]; /-> ⊢ y ∈ m ∧ ¬y = x ∨ y = x ∧ y ∉ m ↔ (y ∈ m ↔ ¬y = x) -/ tauto
lemma tog_eq : tog x m = if x ∈ m then m.erase x else insert x m := by ext; /-> ⊢ a✝ ∈ (tog x) m ↔ a✝ ∈ if x ∈ m then erase m x else insert x m -/ grind [mem_tog]
lemma tog_comm : tog x (tog y m) = tog y (tog x m) := symmDiff_right_comm ..
@[simp] lemma tog_tog : tog x (tog x m) = m := symmDiff_left_involutive _ _
lemma oZ_apply : oZ x v m = v (tog x m) := by
  have : oZ x = op fun m => ket (tog x m) := ket_ext fun m => by by_cases h : x ∈ m <;> simp [oZ, tog_eq, h, sdiff_singleton_eq_erase]
  rw [this, op_apply, ← (tog x).sum_comp]
  --> ⊢ (∑ i, v ((tog x) i) • ket ((tog x) ((tog x) i))) m = v ((tog x) m)
  simp [ket_apply]
lemma fix_H0 : Fix H0 := fun g a => (rot_dg.smul_right _).sub_right
  (fix_bonds (f := oZ) (fun _ _ _ => rot_ob.add_right rot_oz) (fun x y => by ext; simp [oZ_apply, tog_comm]) g a)
lemma fix_oT : Fix oT := fix_bonds (fun _ _ _ => rot_ob) fun _ _ => ob_comm

lemma H0_apply : H0 v m = 2 * (#m * v m) - ∑ o ∈ range 2, cJ o / 100 * ∑ x, v (tog (x + dir o) (tog x m)) := by
  simp [H0, bonds, oZ_apply, num, dg_apply]
lemma H0_dot : u ⬝ᵥ H0 v = ∑ m, 2 * #m * (u m * v m) - ∑ o ∈ range 2, ∑ x, cJ o / 100 * ∑ m, u m * v (tog (x + dir o) (tog x m)) := by
  simp only [dotProduct, H0_apply, mul_sub, sum_sub_distrib, mul_sum, mul_left_comm (u _), mul_assoc, sum_comm (γ := Cfg)]
lemma H0_symm : u ⬝ᵥ H0 v = v ⬝ᵥ H0 u := by
  have this (x y) : ∑ m, u m * v (tog y (tog x m)) = ∑ m, v m * u (tog y (tog x m)) :=
    Fintype.sum_equiv ((tog x).trans (tog y)) _ _ fun m => by simp only [Equiv.trans_apply]; rw [tog_comm (x := x)]; /-> x y : Pt;  m : Cfg  ⊢ u m * v ((tog y) ((tog x) m)) = v ((tog y) ((tog x) m)) * u ((tog y) ((tog y) ((tog x) ((tog x) m)))) -/ simp [mul_comm]
  simp only [H0_dot, this]
  --> ⊢ ∑ m, 2 * ↑(#m) * (u m * v m) - ∑ x ∈ range 2, ∑ x_1, ↑(cJ x) / 100 * ∑ m, v m * u ((tog (x_1 + dir x)) ((tog x_1) m)) = ∑ m, 2 * ↑(#m) * (v m * u m) - ∑ x ∈ range 2, ∑ x_1, ↑(cJ x) / 100 * ∑ m, v m * u ((tog (x_1 + dir x)) ((tog x_1) m))
  simp only [mul_comm (u _)]
lemma H0_eps : Commute (eps 1) H0 := by
  have this (x m) : #(tog x m) % 2 = 1 ↔ ¬#m % 2 = 1 := by rw [tog_eq]; /-> ⊢ #(if x ∈ m then erase m x else insert x m) % 2 = 1 ↔ ¬#m % 2 = 1 -/ split <;> grind [card_pos, Finset.Nonempty]
  ext v m
  --> v : Vec;  m : Cfg  ⊢ (eps 1 * H0) v m = (H0 * eps 1) v m
  by_cases h : #m % 2 = 1 <;> simp only [ContinuousLinearMap.mul_apply, H0_apply, eps_apply, this, h] <;> simp

def Par (r : ℕ) (v : Vec) : Prop := ∀ m, #m % 2 ≠ r → v m = 0
lemma par_iff (h : r < 2) : Par r v ↔ eps 1 v = (1 - r : ℝ) • v := by
  interval_cases r <;> simp [Par, funext_iff, eps_apply, eq_comm (a := (0:ℝ))]
lemma Par.H0 (h : Par r v) (l : r < 2) : Par r (H0 v) := by
  rw [par_iff l] at *
  --> h : (eps 1) v = (1 - ↑r) • v  ⊢ (eps 1) (Pg.H0 v) = (1 - ↑r) • Pg.H0 v
  rw [← map_smul, ← h]
  --> ⊢ (eps 1) (Pg.H0 v) = Pg.H0 ((eps 1) v)
  exact congr($H0_eps.eq v)


end Pg
end
end

section -- G.Frame

noncomputable section
namespace Pg
open Chance Finset
variable [Torus] {g r o : ℕ} {a x y : Pt} {m s : Cfg} {u v : Vec} {A B C : Op}

/-! The Hamiltonian in the frame `oT`. -/
lemma ad_mul : ad C (A * B) = ad C A * B + A * ad C B := by simp [ad_eq, mul_sub, sub_mul, mul_assoc]
lemma ad_oT : ad oT A = ∑ o ∈ range 2, (cT o / 1024 : ℝ) • ∑ x, (ad A (ob {x}) * ob {x + dir o} + ob {x} * ad A (ob {x + dir o})) := by
  rw [show ad oT A = -ad A oT from (neg_sub ..).symm]
  --> ⊢ -(ad A) oT = …
  simp [oT, bonds, ad_mul, sum_range_succ]
  --> ⊢ -((-↑(cT 1) / 1024) • ∑ x, ((ad A) (ob {x}) * ob {x + dir 1} + ob {x} * (ad A) (ob {x + dir 1}))) + -((-↑(cT 0) / 1024) • ∑ x, ((ad A) (ob {x}) * ob {x + dir 0} + ob {x} * (ad A) (ob {x + dir 0}))) = (↑(cT 0) / 1024) • ∑ x, ((ad A) (ob {x}) * ob {x + dir 0} + ob {x} * (ad A) (ob {x + dir 0})) + (↑(cT 1) / 1024) • ∑ x, ((ad A) (ob {x}) * ob {x + dir 1} + ob {x} * (ad A) (ob {x + dir 1}))
  module
lemma ad_ob : ad oT (ob m) = 0 := by rw [ad_oT]; /-> ⊢ ∑ o ∈ range 2, (↑(cT o) / 1024) • ∑ x, ((ad (ob m)) (ob {x}) * ob {x + dir o} + ob {x} * (ad (ob m)) (ob {x + dir o})) = 0 -/ simp [ad_eq, (ob_comm (P := m)).eq]
def beta (x : Pt) : Op := ∑ o ∈ range 2, (cT o / 1024 : ℝ) • (ob {x + dir o} + ob {x - dir o})
lemma ad_beta : ad oT (beta x) = 0 := by simp [beta, ad_ob]

lemma frame_Z : tay oT 0 (oZ x) = oZ x + beta x + (-2 : ℝ) • (oz {x} * (ob {x} * beta x)) - ob {x} * (beta x * beta x) := by
  have a (y) : ad (oz {x}) (ob {y}) = if y = x then 1 + (-2 : ℝ) • (oz {x} * ob {x}) else 0 := by simp +contextual [ad_eq, ob_oz]
  have n (o) : dir o ≠ 0 := by rw [dir, ← pt_zero]; /-> ⊢ (if o = 0 then pt 1 0 else pt 0 1) ≠ pt 0 0 -/ split <;> simp [pt_inj]
  have c (o) : ob {x - dir o} * (oz {x} * ob {x}) = oz {x} * ob {x} * ob {x - dir o} :=
    Commute.mul_right (by simp [commute_iff_eq, ob_oz, n]) ob_comm
  have b : ad oT (oz {x}) = beta x + (-2 : ℝ) • (oz {x} * (ob {x} * beta x)) := by
    simp only [ad_oT, a, ite_mul, mul_ite, mul_zero, zero_mul, ← eq_sub_iff_add_eq (b := x), sum_add_distrib, sum_ite_eq', mem_univ, if_true]
    --> ⊢ ∑ x_1 ∈ range 2, (↑(cT x_1) / 1024) • ((1 + -2 • (oz {x} * ob {x})) * ob {x + dir x_1} + ob {x - dir x_1} * (1 + -2 • (oz {x} * ob {x}))) = …
    simp only [beta, mul_add, add_mul, mul_smul_comm, smul_mul_assoc, c, mul_assoc, mul_one, one_mul, sum_range_succ, sum_range_zero, zero_add]
    module
  have d : Commute (beta x) (ob {x}) := .sum_left _ _ _ fun _ _ => (ob_comm.add_left ob_comm).smul_left _
  have e (A) : ob {x} * (ob {x} * A) = 0 := by simp [← mul_assoc, ob_mul]
  have f : ad oT (ad oT (oz {x})) = (-2 : ℝ) • (ob {x} * (beta x * beta x)) := by simp [b, ad_mul, ad_ob, ad_beta, add_mul, mul_assoc, d.left_comm, e]
  rw [tay_rec, tay_rec, tay_rec, show ad oT (oZ x) = ad oT (oz {x}) by simp [oZ, ad_ob], f, b]
  --> ⊢ oZ x + (↑0 + 1)⁻¹ • (beta x + -2 • (oz {x} * (ob {x} * beta x)) + (↑(0 + 1) + 1)⁻¹ • (-2 • (ob {x} * (beta x * beta x)) + (↑(0 + 1 + 1) + 1)⁻¹ • (tay oT (0 + 1 + 1 + 1)) ((ad oT) (-2 • (ob {x} * (beta x * beta x)))))) = …
  simp [ad_mul, ad_ob, ad_beta]
  --> ⊢ oZ x + (… + (1 + 1)⁻¹ • -2 • (ob {x} * (beta x * beta x))) = …
  module

lemma frame_num : tay oT 0 num = num + (-2 : ℝ) • oT := by
  have a (x) : ad num (ob {x}) = ob {x} := ket_ext fun s => by
    --> x : Pt;  s : Cfg  ⊢ ((ad num) (ob {x})) (ket s) = (ob {x}) (ket s)
    by_cases h : x ∈ s <;> simp [ad_eq, num, h]
    --> h : x ∈ s  ⊢ ↑(#s) • ket (s \ {x}) - ↑(#(s \ {x})) • ket (s \ {x}) = ket (s \ {x})
    rw [← card_erase_add_one h, sdiff_singleton_eq_erase]
    --> ⊢ ↑(#(erase s x) + 1) • ket (erase s x) - ↑(#(erase s x)) • ket (erase s x) = ket (erase s x)
    module
  have b : ad oT num = (-2 : ℝ) • oT := by
    rw [ad_oT]
    --> ⊢ ∑ o ∈ range 2, (↑(cT o) / 1024) • ∑ x, ((ad num) (ob {x}) * ob {x + dir o} + ob {x} * (ad num) (ob {x + dir o})) = -2 • oT
    simp only [a, oT, bonds, sum_add_distrib, sum_range_succ, sum_range_zero]
    --> ⊢ 0 + (↑(cT 0) / 1024) • (∑ x, ob {x} * ob {x + dir 0} + ∑ x, ob {x} * ob {x + dir 0}) + (↑(cT 1) / 1024) • (∑ x, ob {x} * ob {x + dir 1} + ∑ x, ob {x} * ob {x + dir 1}) = -2 • (0 + (-↑(cT 0) / 1024) • ∑ x, ob {x} * ob {x + dir 0} + (-↑(cT 1) / 1024) • ∑ x, ob {x} * ob {x + dir 1})
    module
  rw [tay_rec, b, map_smul, tay_fix (.refl _)]
  --> ⊢ num + (↑0 + 1)⁻¹ • -2 • oT = num + -2 • oT
  simp

lemma num_eq : num = ∑ x, oz {x} * ob {x} := ket_ext fun s => by
  --> ⊢ num (ket s) = (∑ x, oz {x} * ob {x}) (ket s)
  simp +contextual [num, sdiff_singleton_eq_erase, Nat.cast_smul_eq_nsmul]

def site (a : ℕ) : Pt := pt ((a + 32) / 64 - 32) ((a + 32) % 64 - 32)
def sites (l : List ℕ) : Cfg := (l.map site).toFinset
lemma site_inj {a b} (h : a < 8192) (k : b < 8192) : site a = site b ↔ a = b := by rw [site, site, pt_inj] <;> omega

abbrev Wd := List (Fin 512)
abbrev Pol := List ((Wd × Wd) × ℤ)
def mz (i : Fin 512) (p : Pol) : Pol := p.flatMap fun ((P, Q), c) => if i ∈ P then [] else [((P.orderedInsert (· > ·) i, Q), c)]
def mb (i : Fin 512) (p : Pol) : Pol := p.flatMap fun ((P, Q), c) =>
  (if i ∈ Q then [] else [((P, Q.orderedInsert (· > ·) i), if i ∈ P then -c else c)]) ++ if i ∈ P then [((P.filter (· ≠ i), Q), c)] else []
def ms (a : ℤ) (p : Pol) : Pol := p.map fun (k, c) => (k, a * c)
def mβ (i : Fin 512) (p : Pol) : Pol := ms 61 (mb (i + 64) p ++ mb (i - 64) p) ++ ms 47 (mb (i + 1) p ++ mb (i - 1) p)
def mF (i : Fin 512) (p : Pol) : Pol := ms (2^20) (mb i p ++ mz i p) ++ ms 1024 (mβ i p) ++ ms (-2048) (mz i (mb i (mβ i p))) ++ ms (-1) (mb i (mβ i (mβ i p)))
def madd : (Wd × Wd) × ℤ → Pol → Pol
  | t, [] => [t]
  | (k, c), (l, e) :: p => if k = l then (l, c + e) :: p else (l, e) :: madd (k, c) p
def m1 : Pol := [(([], []), 1)]
def mbond (i : Fin 512) (J t c : ℤ) : Pol :=
  ms (J * t * 2^40) m1 ++ ms (400 * t * 2^40) (mb i (mb 192 m1)) ++ ms (c * 2^40) (mz i (mb i m1) ++ mz 192 (mb 192 m1)) ++ ms (-1024 * J) (mF i (mF 192 m1))
def wset (a : Pt) (P : Wd) : Cfg := mov 0 a (sites (P.map (·.1 + 1792)))
def wpt (a : Pt) (i : Fin 512) : Pt := site (i + 1792) + a
def pev (a : Pt) (p : Pol) : Op := (p.map fun t => (t.2 : ℝ) • (oz (wset a t.1.1) * ob (wset a t.1.2))).sum
variable {p q : Pol} {i : Fin 512} {P : Wd}
lemma mem_wset : x ∈ wset a P ↔ ∃ i ∈ P, wpt a i = x := by simp [wset, mem_mov, sites, wpt, eq_sub_iff_add_eq]
lemma wpt_inj {j} : wpt a i = wpt a j ↔ i = j := by rw [wpt, wpt, add_left_inj, site_inj] <;> omega
lemma wpt_mem : wpt a i ∈ wset a P ↔ i ∈ P := by simp [mem_wset, wpt_inj]
lemma wset_ins : wset a (P.orderedInsert (fun a b => b < a) i) = insert (wpt a i) (wset a P) := by ext; /-> ⊢ a✝ ∈ wset a (List.orderedInsert (fun a b => b < a) i P) ↔ a✝ ∈ insert (wpt a i) (wset a P) -/ simp [mem_wset, eq_comm]
@[simp] lemma pev_nil : pev a [] = 0 := rfl
lemma pev_cons {t} : pev a (t :: p) = (t.2 : ℝ) • (oz (wset a t.1.1) * ob (wset a t.1.2)) + pev a p := rfl
lemma pev_app : pev a (p ++ q) = pev a p + pev a q := by simp [pev]
lemma pev_m1 : pev a m1 = 1 := by simp [pev, m1, wset, sites]
lemma pev_ms {c} : pev a (ms c p) = (c : ℝ) • pev a p := by induction p <;> simp_all [ms, pev_cons, mul_smul]
lemma pev_mz : pev a (mz i p) = oz {wpt a i} * pev a p := by
  induction' p with t p ih
  --> ⊢ pev a (mz i []) = oz {wpt a i} * pev a []
  · simp [mz]
  --> t : (Wd × Wd) × ℤ;  p : List ((Wd × Wd) × ℤ);  ih : pev a (mz i p) = oz {wpt a i} * pev a p
  --> ⊢ pev a (mz i (t :: p)) = oz {wpt a i} * pev a (t :: p)
  rw [pev_cons, mul_add, ← ih]
  --> ⊢ pev a (mz i (t :: p)) = oz {wpt a i} * ↑t.2 • (oz (wset a t.1.1) * ob (wset a t.1.2)) + pev a (mz i p)
  by_cases h : i ∈ t.1.1 <;> simp [mz, h, pev_cons, ← mul_assoc, oz_mul, wpt_mem, wset_ins]
lemma pev_mb : pev a (mb i p) = ob {wpt a i} * pev a p := by
  induction' p with t p ih
  --> ⊢ pev a (mb i []) = ob {wpt a i} * pev a []
  · simp [mb]
  --> t : (Wd × Wd) × ℤ;  p : List ((Wd × Wd) × ℤ);  ih : pev a (mb i p) = ob {wpt a i} * pev a p
  --> ⊢ pev a (mb i (t :: p)) = ob {wpt a i} * pev a (t :: p)
  have : wset a (t.1.1.filter (· ≠ i)) = (wset a t.1.1).erase (wpt a i) := by ext; simp [mem_wset]; /-> ⊢ (∃ i_1, (i_1 ∈ t.1.1 ∧ ¬i_1 = i) ∧ wpt a i_1 = a✝) ↔ ¬a✝ = wpt a i ∧ ∃ i ∈ t.1.1, wpt a i = a✝ -/ grind [wpt_inj]
  rw [pev_cons, mul_add, ← ih, mul_smul_comm, ← mul_assoc, ob_oz, ← this]
  --> ⊢ pev a (mb i (t :: p)) = ↑t.2 • ((oz (wset a t.1.1) * ob {wpt a i} + if wpt a i ∈ wset a t.1.1 then oz (wset a (List.filter (fun x => decide (x ≠ i)) t.1.1)) + -2 • (oz (wset a t.1.1) * ob {wpt a i}) else 0) * ob (wset a t.1.2)) + pev a (mb i p)
  by_cases h : i ∈ t.1.1 <;> by_cases k : i ∈ t.1.2 <;> simp [mb, h, k, pev_cons, mul_assoc, add_mul, ob_mul, wpt_mem, wset_ins]
  --> h : i ∈ t.1.1;  k : i ∉ t.1.2  ⊢ (long)
  module
lemma pev_zero (h : (p.foldr madd []).all (·.2 = 0)) : pev a p = 0 := by
  have this (t p) : pev a (madd t p) = pev a (t :: p) := by fun_induction madd t p <;> simp [*, pev_cons, add_smul, add_assoc, add_left_comm]
  have : pev a (p.foldr madd []) = pev a p := by clear h; induction p <;> simp [*, pev_cons]
  rw [← this]
  --> ⊢ pev a (List.foldr madd [] p) = 0
  exact List.sum_eq_zero (List.forall_mem_map.2 fun t m => by simp [of_decide_eq_true (List.all_eq_true.1 h t m)])
lemma pev_mF (h : i = 128 ∨ i = 191 ∨ i = 192) : pev a (mF i p) = (2^20 : ℝ) • (tay oT 0 (oZ (wpt a i)) * pev a p) := by
  have : wpt a (i + 64) = wpt a i + dir 0 ∧ wpt a (i - 64) = wpt a i - dir 0 ∧ wpt a (i + 1) = wpt a i + dir 1 ∧ wpt a (i - 1) = wpt a i - dir 1 := by
    rcases h with rfl | rfl | rfl <;> simp [wpt, site, dir, add_right_comm _ a, add_sub_right_comm _ a]
  have this (p) : pev a (mβ i p) = (1024 : ℝ) • (beta (wpt a i) * pev a p) := by
    simp [mβ, pev_app, pev_ms, pev_mb, this, beta, sum_range_succ, cT, add_mul]
    --> ⊢ 61 • (ob {wpt a i + dir 0} * pev a p) + 61 • (ob {wpt a i - dir 0} * pev a p) + (47 • (ob {wpt a i + dir 1} * pev a p) + 47 • (ob {wpt a i - dir 1} * pev a p)) = 1024 • (61 / 1024) • (ob {wpt a i + dir 0} * pev a p) + 1024 • (61 / 1024) • (ob {wpt a i - dir 0} * pev a p) + (1024 • (47 / 1024) • (ob {wpt a i + dir 1} * pev a p) + 1024 • (47 / 1024) • (ob {wpt a i - dir 1} * pev a p))
    module
  rw [frame_Z]
  --> ⊢ pev a (mF i p) = 2 ^ 20 • ((oZ (wpt a i) + beta (wpt a i) + -2 • (oz {wpt a i} * (ob {wpt a i} * beta (wpt a i))) - ob {wpt a i} * (beta (wpt a i) * beta (wpt a i))) * pev a p)
  simp only [mF, pev_app, pev_ms, pev_mb, pev_mz, this, oZ, add_mul, sub_mul, mul_assoc, mul_smul_comm, smul_mul_assoc]
  module

lemma frame (h : ((ms (-1) p ++ (mbond 128 23 61 (-1403 : ℤ) ++ mbond 191 17 47 (-799))).foldr madd []).all (·.2 = 0)) :
    tay oT 0 H0 = (209204 / 102400 : ℝ) • num + (100 * 2^50 : ℝ)⁻¹ • ∑ a, pev a p + (-2202 / 102400 * Fintype.card Pt : ℝ) • 1 := by
  have e (a) : pev a p = pev a (mbond 128 23 61 (-1403) ++ mbond 191 17 47 (-799)) := by
    have := pev_zero (a := a) h
    --> this : pev a (ms (-1) p ++ (mbond 128 23 61 (-1403) ++ mbond 191 17 47 (-799))) = 0
    rw [pev_app, pev_ms] at this
    --> this : ↑(-1) • pev a p + pev a (mbond 128 23 61 (-1403) ++ mbond 191 17 47 (-799)) = 0
    linear_combination (norm := module) -this
  have s (i) (f : Pt → Op) : ∑ a, f (wpt a i) = ∑ a, f a := Equiv.sum_comp (.addLeft _) f
  have t (f : Pt → Op) : ∑ a, f (wpt a 128) * f (wpt a 192) = ∑ a, f a * f (a + dir 0) ∧ ∑ a, f (wpt a 191) * f (wpt a 192) = ∑ a, f a * f (a + dir 1) := by
    refine ⟨.trans ?_ (s 128 _), .trans ?_ (s 191 _)⟩ <;> refine sum_congr rfl fun a _ => ?_ <;> simp [wpt, site, dir, add_right_comm _ a]
  rw [sum_congr rfl fun a _ => e a]
  --> ⊢ (tay oT 0) H0 = (209204 / 102400) • num + (100 * 2 ^ 50)⁻¹ • ∑ a, pev a (mbond 128 23 61 (-1403) ++ mbond 191 17 47 (-799)) + …
  simp only [mbond, pev_app, pev_ms, pev_mb, pev_mz, pev_mF, true_or, or_true, pev_m1, mul_one, mul_smul_comm, sum_add_distrib, ← smul_sum,
    t (ob {·}), t (fun x => tay oT 0 (oZ x)), s _ (fun x => oz {x} * ob {x}), ← num_eq, H0, bonds, map_sub, map_smul, map_sum, tay_mul, frame_num, sum_const, card_univ]
  generalize tay oT 0 = f
  --> f : Op →L[ℝ] Op  ⊢ (long)
  simp only [oT, bonds, sum_range_succ, sum_range_zero, cJ, cT, if_true, one_ne_zero, if_false]
  module

end Pg
end
end

section -- G.Bond


noncomputable section
namespace Pg
open Chance Finset
def hw (w n : ℕ) : Wd := (List.range n).map fun j => Fin.ofNat 512 (w / 512^j)
def htab : Pol := (List.range 254).map fun i => ((hw (hP i / 65536) (hP i / 16 % 8), hw (hQ i) (hP i / 2 % 8)), (if hP i % 2 = 1 then -1 else 1) * hK i)
lemma htab_even : ∀ i < 254, (hP i / 16 % 8 + hP i / 2 % 8) % 2 = 0 := by decide +kernel
lemma htab_ok : ((ms (-1) htab ++ (mbond 128 23 61 (-1403 : ℤ) ++ mbond 191 17 47 (-799))).foldr madd []).all (·.2 = 0) := by decide +kernel

end Pg
end
end

section -- G.Ground

noncomputable section
namespace Pg
open Chance Finset
variable [Torus] {g r o : ℕ} {a x y : Pt} {m s : Cfg} {u v : Vec} {A B C : Op}

def wal (s m : Cfg) : ℝ := ∏ x ∈ m, if x ∈ s then -1 else 1
lemma wal_symm : wal s m = wal m s := by simp [wal, inter_comm]
lemma wal_tog : wal s (tog x m) = (if x ∈ s then -1 else 1) * wal s m := by
  by_cases h : x ∈ m
  --> h : x ∈ m
  · rw [tog_eq, if_pos h, wal, wal, ← mul_prod_erase _ _ h]
    --> ⊢ (∏ x ∈ erase m x, if x ∈ s then -1 else 1) = (if x ∈ s then -1 else 1) * ((if x ∈ s then -1 else 1) * ∏ x ∈ erase m x, if x ∈ s then -1 else 1)
    split <;> ring
  --> h : x ∉ m
  · rw [tog_eq, if_neg h, wal, wal, prod_insert h]
def had (v : Vec) : Vec := fun s => ∑ m, wal s m * v m
lemma had_had : had (had v) = (2 ^ Fintype.card Pt : ℝ) • v := by
  have this (s t) : ∑ m, wal s m * wal m t = if s = t then 2 ^ Fintype.card Pt else 0 := by
    simp only [wal_symm (m := t)]
    --> ⊢ ∑ x, wal s x * wal t x = if s = t then 2 ^ Fintype.card Pt else 0
    simp only [wal, ← prod_mul_distrib]
    --> ⊢ (∑ x, ∏ x ∈ x, (if x ∈ s then -1 else 1) * if x ∈ t then -1 else 1) = if s = t then 2 ^ Fintype.card Pt else 0
    rw [← powerset_univ, ← prod_one_add]
    --> ⊢ ∏ i, (1 + (if i ∈ s then -1 else 1) * if i ∈ t then -1 else 1) = if s = t then 2 ^ Fintype.card Pt else 0
    split
    --> h✝ : s = t  ⊢ ∏ i, (1 + (if i ∈ s then -1 else 1) * if i ∈ t then -1 else 1) = 2 ^ Fintype.card Pt
    · exact prod_eq_pow_card (by grind)
    --> h✝ : ¬s = t  ⊢ ∏ i, (1 + (if i ∈ s then -1 else 1) * if i ∈ t then -1 else 1) = 0
    · obtain ⟨x, h⟩ := not_forall.1 (mt Finset.ext ‹_›)
      --> x : Pt;  h : ¬(x ∈ s ↔ x ∈ t)
      exact prod_eq_zero (mem_univ x) (by grind)
  ext s
  --> s : Cfg  ⊢ had (had v) s = (2 ^ Fintype.card Pt • v) s
  simp only [had, mul_sum]
  --> ⊢ ∑ m, ∑ i, wal s m * (wal m i * v i) = (2 ^ Fintype.card Pt • v) s
  rw [sum_comm]
  --> ⊢ ∑ y, ∑ x, wal s x * (wal x y * v y) = (2 ^ Fintype.card Pt • v) s
  simp [← mul_assoc, ← sum_mul, this]
lemma had_dot : had u ⬝ᵥ had v = 2 ^ Fintype.card Pt * (u ⬝ᵥ v) := by
  rw [← smul_eq_mul, ← dotProduct_smul, ← had_had]
  --> ⊢ had u ⬝ᵥ had v = u ⬝ᵥ had (had v)
  generalize had v = v
  --> ⊢ had u ⬝ᵥ v = u ⬝ᵥ had v
  simp only [dotProduct, had, sum_mul, mul_sum]
  --> ⊢ ∑ i, ∑ i_1, wal i i_1 * u i_1 * v i = ∑ i, ∑ i_1, u i * (wal i i_1 * v i_1)
  rw [sum_comm]
  --> ⊢ ∑ y, ∑ x, wal x y * u y * v x = ∑ i, ∑ i_1, u i * (wal i i_1 * v i_1)
  simp only [wal_symm, mul_left_comm, mul_assoc]
lemma had_smul (c : ℝ) : had (c • v) = c • had v := by ext; /-> x✝ : Cfg  ⊢ had (c • v) x✝ = (c • had v) x✝ -/ simp [had, mul_sum, mul_left_comm]
lemma had_par (l : r < 2) : (∀ s, had v sᶜ = (-1) ^ r * had v s) ↔ Par r v := by
  have this (s) : had v sᶜ = had (fun m => (-1) ^ #m * v m) s := sum_congr rfl fun m _ => by
    --> s m : Cfg;  x✝ : m ∈ univ  ⊢ wal sᶜ m * v m = wal s m * (fun m => (-1) ^ #m * v m) m
    rw [← mul_assoc, ← prod_const, wal, wal, ← prod_mul_distrib]
    --> ⊢ (∏ x ∈ m, if x ∈ sᶜ then -1 else 1) * v m = (∏ x ∈ m, (if x ∈ s then -1 else 1) * -1) * v m
    congr 2 with x
    --> x : Pt  ⊢ (if x ∈ sᶜ then -1 else 1) = (if x ∈ s then -1 else 1) * -1
    by_cases h : x ∈ s <;> simp [h]
  have i : had.Injective := fun u v h => by simpa [had_had] using congr(had $h)
  refine Iff.trans (b := had (fun m => (-1) ^ #m * v m) = had ((-1 : ℝ) ^ r • v)) (by simp [this, had_smul, funext_iff]) (i.eq_iff.trans ?_)
  --> ⊢ (fun m => (-1) ^ #m * v m) = (-1) ^ r • v ↔ Par r v
  refine funext_iff.trans (forall_congr' fun m => ?_)
  --> m : Cfg  ⊢ (-1) ^ #m * v m = ((-1) ^ r • v) m ↔ #m % 2 ≠ r → v m = 0
  rw [neg_one_pow_eq_pow_mod_two]
  --> ⊢ (-1) ^ (#m % 2) * v m = ((-1) ^ r • v) m ↔ #m % 2 ≠ r → v m = 0
  rcases Nat.mod_two_eq_zero_or_one #m with h | h <;> interval_cases r <;> simp [h, self_eq_neg, neg_eq_self]

lemma energy_eq : Problem.energy Torus.L v = -∑ x, ∑ s, v s * (v (tog x s) + (23 / 100 * (if x ∈ s ↔ x + pt 1 0 ∈ s then 1 else -1)
    + 17 / 100 * (if x ∈ s ↔ x + pt 0 1 ∈ s then 1 else -1)) * v s) := by
  have this (x y : Pt) (s : Cfg) : (if x ∈ s ↔ y ∈ s then 1 else -1) = Problem.aligned Torus.L s x y := by
    unfold Problem.aligned
    --> ⊢ (if x ∈ s ↔ y ∈ s then 1 else -1) = if x ∈ s ↔ y ∈ s then 1 else -1
    congr
  simp only [this]
  --> ⊢ Problem.energy Torus.L v = -∑ x, ∑ x_1, v x_1 * (v ((tog x) x_1) + (23 / 100 * Problem.aligned Torus.L x_1 x (x + pt 1 0) + 17 / 100 * Problem.aligned Torus.L x_1 x (x + pt 0 1)) * v x_1)
  rw [show pt 1 0 = ((1, 0) : Problem.Site Torus.L) by simp [pt]; rfl, show pt 0 1 = ((0, 1) : Problem.Site Torus.L) by simp [pt]; /-> ⊢ (0, 1) = (0, 1) -/ rfl]
  --> ⊢ Problem.energy Torus.L v = -∑ x, ∑ x_1, v x_1 * (v ((tog x) x_1) + (23 / 100 * Problem.aligned Torus.L x_1 x (x + (1, 0)) + 17 / 100 * Problem.aligned Torus.L x_1 x (x + (0, 1))) * v x_1)
  unfold Problem.energy
  --> ⊢ -∑ x, ∑ S, v S * (v (symmDiff S {x}) + (23 / 100 * Problem.aligned Torus.L S x (x + (1, 0)) + 17 / 100 * Problem.aligned Torus.L S x (x + (0, 1))) * v S) = …
  rfl

lemma had_energy : Problem.energy Torus.L (had v) = 2 ^ Fintype.card Pt * (v ⬝ᵥ H0 v - Fintype.card Pt * (v ⬝ᵥ v)) := by
  have Z (v x s) : had (fun m => v (tog x m)) s = (if x ∈ s then -1 else 1) * had v s := by
    rw [had, ← (tog x).sum_comp]
    --> ⊢ ∑ i, wal s ((tog x) i) * v ((tog x) ((tog x) i)) = (if x ∈ s then -1 else 1) * had v s
    simp only [had, wal_tog, tog_tog, mul_sum, mul_assoc]
  have ZZ (x y s) : (if x ∈ s ↔ y ∈ s then 1 else -1) * had v s = had (fun m => v (tog y (tog x m))) s := by
    rw [Z fun m => v (tog y m), Z]
    --> ⊢ … = (if x ∈ s then -1 else 1) * ((if y ∈ s then -1 else 1) * had v s)
    by_cases a : x ∈ s <;> by_cases b : y ∈ s <;> simp [a, b]
  have X (s) : ∑ x, had v (tog x s) = had (fun m => Fintype.card Pt * v m - 2 * (#m * v m)) s := by
    refine sum_comm.trans (sum_congr rfl fun m _ => ?_)
    --> m : Cfg;  x✝ : m ∈ univ
    --> ⊢ ∑ x, wal ((tog x) s) m * v m = wal s m * (fun m => ↑(Fintype.card Pt) * v m - 2 * (↑(#m) * v m)) m
    have this (x) : (if x ∈ m then -1 else 1 : ℝ) = 1 - if x ∈ m then 2 else 0 := by split <;> norm_num
    simp [wal_symm (m := m), wal_tog, ← sum_mul, this]
    --> ⊢ (↑(Fintype.card Pt) - ↑(#m) * 2) * wal m s * v m = wal m s * (↑(Fintype.card Pt) * v m - 2 * (↑(#m) * v m))
    ring
  have E : Problem.energy Torus.L (had v) = -∑ x, ∑ s, had v s * (had v (tog x s) + (23 / 100 * (if x ∈ s ↔ x + pt 1 0 ∈ s then 1 else -1)
      + 17 / 100 * (if x ∈ s ↔ x + pt 0 1 ∈ s then 1 else -1)) * had v s) := by
    exact energy_eq
  rw [E, sum_comm, ← sum_neg_distrib, ← smul_eq_mul _ (v ⬝ᵥ v), ← dotProduct_smul, ← dotProduct_sub, ← had_dot]
  --> ⊢ ∑ x, -∑ x_1, had v x * (had v ((tog x_1) x) + ((23 / 100 * if x_1 ∈ x ↔ x_1 + pt 1 0 ∈ x then 1 else -1) + 17 / 100 * if x_1 ∈ x ↔ x_1 + pt 0 1 ∈ x then 1 else -1) * had v x) = had v ⬝ᵥ had (H0 v - ↑(Fintype.card Pt) • v)
  refine sum_congr rfl fun s _ => ?_
  --> s : Cfg;  x✝ : s ∈ univ
  --> ⊢ -∑ x, had v s * (had v ((tog x) s) + ((23 / 100 * if x ∈ s ↔ x + pt 1 0 ∈ s then 1 else -1) + 17 / 100 * if x ∈ s ↔ x + pt 0 1 ∈ s then 1 else -1) * had v s) = had v s * had (H0 v - ↑(Fintype.card Pt) • v) s
  simp only [← mul_sum, sum_add_distrib, X, add_mul, mul_assoc, ZZ, ← mul_neg]
  --> ⊢ had v s * -(had (fun m => ↑(Fintype.card Pt) * v m - 2 * (↑(#m) * v m)) s + (23 / 100 * ∑ i, had (fun m => v ((tog (i + pt 1 0)) ((tog i) m))) s + 17 / 100 * ∑ i, had (fun m => v ((tog (i + pt 0 1)) ((tog i) m))) s)) = …
  congr 1
  --> ⊢ -(had (fun m => ↑(Fintype.card Pt) * v m - 2 * (↑(#m) * v m)) s + (23 / 100 * ∑ i, had (fun m => v ((tog (i + pt 1 0)) ((tog i) m))) s + 17 / 100 * ∑ i, had (fun m => v ((tog (i + pt 0 1)) ((tog i) m))) s)) = had (H0 v - ↑(Fintype.card Pt) • v) s
  simp only [had, sum_comm (α := Cfg), ← mul_sum]
  --> ⊢ -(∑ x, wal s x * (↑(Fintype.card Pt) * v x - 2 * (↑(#x) * v x)) + (23 / 100 * ∑ x, wal s x * ∑ i, v ((tog (i + pt 1 0)) ((tog i) x)) + 17 / 100 * ∑ x, wal s x * ∑ i, v ((tog (i + pt 0 1)) ((tog i) x)))) = ∑ m, wal s m * (H0 v - ↑(Fintype.card Pt) • v) m
  simp [H0_apply, sum_range_succ, cJ, dir, mul_sub, mul_add, sum_add_distrib, mul_left_comm _ (_ / _), ← mul_sum]
  --> ⊢ -(17 / 100 * …) + -(23 / 100 * ∑ x, wal s x * ∑ i, v ((tog (i + pt 1 0)) ((tog i) x))) + (∑ x, wal s x * (2 * (↑(#x) * v x)) - ∑ x, wal s x * (↑(Fintype.card Pt) * v x)) = ∑ x, wal s x * (2 * (↑(#x) * v x)) - (23 / 100 * ∑ i, wal s i * ∑ x, v ((tog (x + pt 1 0)) ((tog x) i)) + 17 / 100 * ∑ i, wal s i * ∑ x, v ((tog (x + pt 0 1)) ((tog x) i))) - ∑ x, wal s x * (↑(Fintype.card Pt) * v x)
  ring

def low (r : ℕ) : ℝ := Problem.lowest Torus.L ((-1) ^ r) + Fintype.card Pt
lemma dot_pos (h : v ≠ 0) : 0 < v ⬝ᵥ v := by simpa using Matrix.dotProduct_star_self_pos_iff.2 h
lemma dot_unit (h : 0 < v ⬝ᵥ v) : ∃ c : ℝ, c * (c * (v ⬝ᵥ v)) = 1 := ⟨(√(v ⬝ᵥ v))⁻¹, by field_simp; /-> ⊢ v ⬝ᵥ v = √(v ⬝ᵥ v) ^ 2 -/ simp [h.le]⟩

lemma minimizer (l : r < 2) : (∀ v, Par r v → low r * (v ⬝ᵥ v) ≤ v ⬝ᵥ H0 v) ∧ ∃ u, Par r u ∧ u ⬝ᵥ u = 1 ∧ u ⬝ᵥ H0 u = low r := by
  have K : IsCompact {v : Vec | Par r v ∧ v ⬝ᵥ v = 1} := by
    refine (isCompact_closedBall 0 1).of_isClosed_subset (.and ?_ (isClosed_eq (by fun_prop) (by fun_prop))) fun v h => ?_
    --> ⊢ IsClosed {x | Par r x}
    · simp only [Par, Set.setOf_forall]
      --> ⊢ IsClosed (⋂ i, ⋂ (_ : #i % 2 ≠ r), {x | x i = 0})
      exact isClosed_iInter fun _ => isClosed_iInter fun _ => isClosed_eq (by fun_prop) (by fun_prop)
    --> v : Vec;  h : v ∈ {v | Par r v ∧ v ⬝ᵥ v = 1}  ⊢ v ∈ Metric.closedBall 0 1
    · rw [mem_closedBall_zero_iff, pi_norm_le_iff_of_nonneg zero_le_one]
      --> ⊢ ∀ (i : Cfg), ‖v i‖ ≤ 1
      exact fun m => abs_le_one_iff_mul_self_le_one.2 (h.2 ▸ single_le_sum (fun m _ => mul_self_nonneg (v m)) (mem_univ m))
  obtain ⟨m, h⟩ : ∃ m : Cfg, #m % 2 = r := by interval_cases r; /-> l : 0 < 2;  K : IsCompact {v | Par 0 v ∧ v ⬝ᵥ v = 1}  ⊢ ∃ m, #m % 2 = 0 -/ exacts [⟨∅, rfl⟩, ⟨{0}, rfl⟩]
  obtain ⟨u, ⟨p, n⟩, M⟩ := K.exists_isMinOn (f := fun v => v ⬝ᵥ H0 v) ⟨ket m, by grind [Par, ket_apply], by simp [ket_apply]⟩ (by fun_prop)
  --> u : Vec;  M : IsMinOn (fun v => v ⬝ᵥ H0 v) {v | Par r v ∧ v ⬝ᵥ v = 1} u;  p : Par r u;  n : u ⬝ᵥ u = 1
  have B (v) (h : Par r v) : u ⬝ᵥ H0 u * (v ⬝ᵥ v) ≤ v ⬝ᵥ H0 v := by
    by_cases z : v = 0
    --> z : v = 0
    · simp [z]
    --> z : ¬v = 0
    obtain ⟨c, e⟩ := dot_unit (dot_pos z)
    --> c : ℝ;  e : c * (c * v ⬝ᵥ v) = 1
    refine (mul_le_mul_of_nonneg_right (@M (c • v) ⟨fun m x => by simp [h m x], by simpa⟩) (dot_pos z).le).trans_eq ?_
    --> ⊢ (fun v => v ⬝ᵥ H0 v) (c • v) * v ⬝ᵥ v = v ⬝ᵥ H0 v
    simp
    --> ⊢ c * (c * v ⬝ᵥ H0 v) * v ⬝ᵥ v = v ⬝ᵥ H0 v
    linear_combination v ⬝ᵥ H0 v * e
  suffices low r = u ⬝ᵥ H0 u by rw [this]; /-> this : low r = u ⬝ᵥ H0 u  ⊢ (∀ (v : Vec), Par r v → u ⬝ᵥ H0 u * v ⬝ᵥ v ≤ v ⬝ᵥ H0 v) ∧ ∃ u_1, Par r u_1 ∧ u_1 ⬝ᵥ u_1 = 1 ∧ u_1 ⬝ᵥ H0 u_1 = u ⬝ᵥ H0 u -/ exact ⟨B, u, p, n, rfl⟩
  refine add_eq_of_eq_sub (IsLeast.csInf_eq ⟨?_, ?_⟩)
  --> ⊢ u ⬝ᵥ H0 u - ↑(Fintype.card Pt) ∈ Problem.energy Torus.L '' {ψ | ∑ S, ψ S ^ 2 = 1 ∧ ∀ (S : Finset (Problem.Site Torus.L)), ψ Sᶜ = (-1) ^ r * ψ S}
  · obtain ⟨c, e⟩ := dot_unit (v := had u) (by simp [had_dot, n])
    --> c : ℝ;  e : c * (c * had u ⬝ᵥ had u) = 1
    refine ⟨had (c • u), ⟨(?_ : ∑ s, had _ s ^ 2 = 1), (had_par l).2 fun m x => by simp [p m x]⟩, ?_⟩
    --> ⊢ ∑ s, had (c • u) s ^ 2 = 1
    · simp [← e, had_smul, sq, dotProduct, mul_sum, mul_assoc, mul_left_comm]
    --> ⊢ Problem.energy Torus.L (had (c • u)) = u ⬝ᵥ H0 u - ↑(Fintype.card Pt)
    · simp [had_energy, had_dot, n] at e ⊢
      --> e : c * (c * 2 ^ Fintype.card Pt) = 1
      --> ⊢ 2 ^ Fintype.card Pt * (c * (c * u ⬝ᵥ H0 u) - ↑(Fintype.card Pt) * (c * c)) = u ⬝ᵥ H0 u - ↑(Fintype.card Pt)
      linear_combination (u ⬝ᵥ H0 u - Fintype.card Pt) * e
  --> ⊢ u ⬝ᵥ H0 u - ↑(Fintype.card Pt) ∈ lowerBounds (Problem.energy Torus.L '' {ψ | ∑ S, ψ S ^ 2 = 1 ∧ ∀ (S : Finset (Problem.Site Torus.L)), ψ Sᶜ = (-1) ^ r * ψ S})
  · rintro _ ⟨(w : Vec), ⟨(a : ∑ s : Cfg, _ = _), b⟩, rfl⟩
    --> w : Vec;  a : ∑ s, w s ^ 2 = 1;  b : ∀ (S : Finset (Problem.Site Torus.L)), w Sᶜ = (-1) ^ r * w S
    --> ⊢ u ⬝ᵥ H0 u - ↑(Fintype.card Pt) ≤ Problem.energy Torus.L w
    obtain ⟨v, rfl⟩ : ∃ v, w = had v := ⟨(2 ^ Fintype.card Pt : ℝ)⁻¹ • had w, by simp [had_smul, had_had]⟩
    --> ⊢ u ⬝ᵥ H0 u - ↑(Fintype.card Pt) ≤ Problem.energy Torus.L (had v)
    have a : had v ⬝ᵥ had v = 1 := by simpa only [sq, dotProduct] using a
    rw [had_dot] at a
    --> a : 2 ^ Fintype.card Pt * v ⬝ᵥ v = 1
    rw [had_energy]
    --> ⊢ u ⬝ᵥ H0 u - ↑(Fintype.card Pt) ≤ 2 ^ Fintype.card Pt * (v ⬝ᵥ H0 v - ↑(Fintype.card Pt) * v ⬝ᵥ v)
    linear_combination 2 ^ Fintype.card Pt * B v ((had_par l).1 b) - (u ⬝ᵥ H0 u - Fintype.card Pt) * a

lemma ground (l : r < 2) : ∃ u, u ≠ 0 ∧ Inv u ∧ Par r u ∧ H0 u = low r • u := by
  obtain ⟨B, u, p, n, e⟩ := minimizer l
  --> B : ∀ (v : Vec), Par r v → low r * v ⬝ᵥ v ≤ v ⬝ᵥ H0 v;  u : Vec;  p : Par r u;  n : u ⬝ᵥ u = 1
  --> e : u ⬝ᵥ H0 u = low r
  have a : |u| ⬝ᵥ |u| = 1 := by simpa [dotProduct] using n
  have b : |u| ⬝ᵥ H0 |u| ≤ low r := by
    simp only [← e, H0_dot, Pi.abs_apply, abs_mul_abs_self]
    --> ⊢ ∑ x, 2 * ↑(#x) * (u x * u x) - ∑ o ∈ range 2, ∑ x, ↑(cJ o) / 100 * ∑ m, |u m| * |u ((tog (x + dir o)) ((tog x) m))| ≤ ∑ m, 2 * ↑(#m) * (u m * u m) - ∑ o ∈ range 2, ∑ x, ↑(cJ o) / 100 * ∑ m, u m * u ((tog (x + dir o)) ((tog x) m))
    gcongr _ - ∑ o ∈ _, ∑ x, _ * ∑ m, ?_
    --> o : ℕ;  a✝¹ : o ∈ range 2;  x : Pt;  a✝ : x ∈ univ  ⊢ 0 ≤ ↑(cJ o) / 100
    · unfold cJ; /-> ⊢ 0 ≤ ↑(if o = 0 then 23 else 17) / 100 -/ split <;> norm_num
    --> o : ℕ;  a✝² : o ∈ range 2;  x : Pt;  a✝¹ : x ∈ univ;  m : Cfg;  a✝ : m ∈ univ
    --> ⊢ u m * u ((tog (x + dir o)) ((tog x) m)) ≤ |u m| * |u ((tog (x + dir o)) ((tog x) m))|
    · rw [← abs_mul]; /-> ⊢ u m * u ((tog (x + dir o)) ((tog x) m)) ≤ |u m * u ((tog (x + dir o)) ((tog x) m))| -/ exact le_abs_self _
  have q : Par r |u| := by simpa [Par] using p
  have E : H0 |u| = low r • |u| := by
    generalize |u| = u at a b q
    --> p : Par r u✝;  n : u✝ ⬝ᵥ u✝ = 1;  e : u✝ ⬝ᵥ H0 u✝ = low r;  a : u ⬝ᵥ u = 1;  b : u ⬝ᵥ H0 u ≤ low r
    --> q : Par r u  ⊢ H0 u = low r • u
    obtain ⟨w, e⟩ : ∃ w, w = H0 u - low r • u := ⟨_, rfl⟩
    rw [← sub_eq_zero, ← e, ← dotProduct_self_eq_zero]
    --> ⊢ w ⬝ᵥ w = 0
    have := discrim_le_zero (a := w ⬝ᵥ H0 w - low r * (w ⬝ᵥ w)) (b := 2 * (w ⬝ᵥ w)) (c := 0) fun t => by
      --> t : ℝ  ⊢ 0 ≤ (w ⬝ᵥ H0 w - low r * w ⬝ᵥ w) * (t * t) + 2 * w ⬝ᵥ w * t + 0
      have h := B (u + t • w) fun m x => by simp [e, q m x, q.H0 l m x]
      --> h : low r * (u + t • w) ⬝ᵥ (u + t • w) ≤ (u + t • w) ⬝ᵥ H0 (u + t • w)
      have k := congr(w ⬝ᵥ $e)
      --> k : w ⬝ᵥ w = w ⬝ᵥ (H0 u - low r • u)
      simp [a, H0_symm (u := u), dotProduct_comm u w] at h k
      --> h : low r * (1 + t * w ⬝ᵥ u + t * (w ⬝ᵥ u + t * w ⬝ᵥ w)) ≤ u ⬝ᵥ H0 u + t * w ⬝ᵥ H0 u + t * (w ⬝ᵥ H0 u + t * w ⬝ᵥ H0 w)
      --> k : w ⬝ᵥ w = w ⬝ᵥ H0 u - low r * w ⬝ᵥ u
      linear_combination h + b - 2 * t * k
    --> this : discrim (w ⬝ᵥ H0 w - low r * w ⬝ᵥ w) (2 * w ⬝ᵥ w) 0 ≤ 0
    simpa [discrim] using this
  refine ⟨∑ m, |u| m • orb ket m, fun h => ?_, .sum fun _ _ => inv_orb.smul _, fun m x => ?_, ?_⟩
  --> h : ∑ m, |u| m • orb ket m = 0  ⊢ False
  · have := congr(1 ⬝ᵥ $h)
    --> this : 1 ⬝ᵥ ∑ m, |u| m • orb ket m = 1 ⬝ᵥ 0
    simp [dotProduct_sum, orb, ← sum_mul, sum_eq_zero_iff_of_nonneg] at this
    --> this : ∀ (i : Cfg), u i = 0
    simp [dotProduct, this] at n
  --> m : Finset Pt;  x : #m % 2 ≠ r  ⊢ (∑ m, |u| m • orb ket m) m = 0
  · rw [Finset.sum_apply]
    --> ⊢ ∑ c, (|u| c • orb ket c) m = 0
    refine sum_eq_zero fun s _ => ?_
    --> s : Cfg;  x✝ : s ∈ univ  ⊢ (|u| s • orb ket s) m = 0
    by_cases y : #s % 2 = r
    --> y : #s % 2 = r
    · simp [orb, ket_apply, show ∀ g a, m ≠ mov g a s by grind [card_mov]]
    --> y : ¬#s % 2 = r
    · simp [p s y]
  --> ⊢ H0 (∑ m, |u| m • orb ket m) = low r • ∑ m, |u| m • orb ket m
  · have : ∑ m, |u| m • orb ket m = ∑ g ∈ range 4, ∑ a, rot g a |u| := by simp only [orb, rot, op_apply, smul_sum, sum_comm (γ := Cfg)]
    simp only [this, map_sum, smul_sum, ← map_smul, ← E, ← ContinuousLinearMap.mul_apply, (fix_H0 _ _).eq]


end Pg
end
end

section -- G.Spec

noncomputable section
namespace Pg
open Chance Finset
open NormedSpace Filter Topology
variable [Torus]
structure Model where
  H1 : Op
  u : Vec
  (d ω WM R : ℝ)
  W : ℕ → ℝ
variable {δ v Y Z : Vec} {m : Cfg} {k n : ℕ} {A B : Op} {t s μ : ℝ}

def Tri (A : Op) : Prop := ∃ B, SemiconjBy (eps 1) A B
lemma eps_eps : eps 1 (eps 1 v) = eps 1 v := by ext; /-> x✝ : Cfg  ⊢ (eps 1) ((eps 1) v) x✝ = (eps 1) v x✝ -/ simp +contextual [eps_apply]
lemma Tri.eq (h : Tri A) (v) : eps 1 (A (eps 1 v)) = eps 1 (A v) := by
  obtain ⟨B, h⟩ := h
  --> B : Op;  h : SemiconjBy (eps 1) A B
  have this (v) : eps 1 (A v) = B (eps 1 v) := congr($h.eq v)
  rw [this, this, eps_eps]
lemma Tri.mul (h : Tri A) (g : Tri B) : Tri (A * B) := ⟨_, h.choose_spec.mul_right g.choose_spec⟩
instance ratOp : NormedAlgebra ℚ Op := .restrictScalars ℚ ℝ Op
lemma Tri.exp (h : Tri A) : Tri (exp A) := ⟨_, h.choose_spec.exp_right⟩
lemma Tri.neg (h : Tri A) : Tri (-A) := ⟨_, h.choose_spec.neg_right⟩
lemma Tri.tay (h : Tri A) (g : Tri B) : Tri (tay A 0 B) := by rw [tay_conj]; /-> ⊢ Tri (NormedSpace.exp (-A) * B * NormedSpace.exp A) -/ exact (h.neg.exp.mul g).mul h.exp
lemma Tri.sum {ι} {s : Finset ι} {f : ι → Op} (h : ∀ i, Tri (f i)) : Tri (∑ i ∈ s, f i) :=
  sum_induction f _ (fun _ _ h g => ⟨_, h.choose_spec.add_right g.choose_spec⟩) ⟨0, .zero_right _⟩ fun i _ => h i
lemma Tri.smul (h : Tri A) : Tri (t • A) := ⟨_, h.choose_spec.smul_right _⟩
lemma tri_of (h : ∀ m, #m % 2 = 1 → eps 1 (A (ket m)) = 0) : Tri A := ⟨eps 1 * A, ket_ext fun m => by by_cases c : #m % 2 = 1 <;> simp [c, h]⟩
lemma tri_cre : Tri (cre v) := .sum fun m => .smul <| tri_of fun s h => by simp +contextual [mono, h]; /-> ⊢ #m % 2 = 0 → Disjoint m s → (#m + #s) % 2 = 0 → ket (m ∪ s) = 0 -/ omega
lemma tri_oT : Tri oT := .sum fun _ => .smul <| .sum fun x => tri_of fun s h => by
  --> ⊢ (eps 1) (((fun x => ob {x}) x * (fun x => ob {x}) (x + dir x✝)) (ket s)) = 0
  simp only [ContinuousLinearMap.mul_apply, ob_ket, op_ite, eps_ket, map_zero, ite_eq_right_iff, ite_eq_left_iff]
  --> ⊢ {x + dir x✝} ⊆ s → {x} ⊆ s \ {x + dir x✝} → ¬(True ∧ #((s \ {x + dir x✝}) \ {x}) % 2 = 1) → ket ((s \ {x + dir x✝}) \ {x}) = 0
  intro a b c
  --> a : {x + dir x✝} ⊆ s;  b : {x} ⊆ s \ {x + dir x✝};  c : ¬(True ∧ #((s \ {x + dir x✝}) \ {x}) % 2 = 1)
  have a := card_sdiff_add_card_eq_card a
  --> a : #(s \ {x + dir x✝}) + #{x + dir x✝} = #s
  have b := card_sdiff_add_card_eq_card b
  --> b : #((s \ {x + dir x✝}) \ {x}) + #{x} = #(s \ {x + dir x✝})
  simp at a b c
  --> a : #(s \ {x + dir x✝}) + 1 = #s;  b : #((s \ {x + dir x✝}) \ {x}) + 1 = #(s \ {x + dir x✝})
  --> c : #((s \ {x + dir x✝}) \ {x}) % 2 = 0
  omega
lemma eps_dot : eps 1 Y ⬝ᵥ v = Y ⬝ᵥ eps 1 v := by simp [dotProduct, eps_apply]
lemma Inv.dg (h : Inv v) (f) : Inv (dg f v) := fun g a m => by simp [dg_apply, h g a]
lemma dot_congr (h : ∀ m, v m ≠ 0 → Y m = Z m) : Y ⬝ᵥ v = Z ⬝ᵥ v := sum_congr rfl fun m _ => by by_cases z : v m = 0 <;> simp [z, h]

namespace Model
variable (M : Model)
def D (n : ℕ) : ℝ := M.d * n - (n % 2 : ℕ) * M.ω
def slack (n : ℕ) : ℝ := if n % 2 = 1 then M.W n / 8 else n * M.WM / 2 ^ n
def jac (δ : Vec) (k : ℕ) (v : Vec) : Vec := tay (cre δ) k (tay (cre M.u) 0 (ad (cre v) M.H1)) (ket ∅)
def res (δ : Vec) : Vec := tay (cre δ) 0 (tay (cre M.u) 0 M.H1) (ket ∅) + dg M.D (M.u + δ)
def nrm (δ : Vec) : ℝ := ∑ m, M.slack #m * |δ m|
def Ball (δ : Vec) : Prop := Inv δ ∧ Par 0 δ ∧ δ ∅ = 0 ∧ M.nrm δ ≤ M.R
def Unit (Y : Vec) : Prop := Inv Y ∧ ∀ m, |Y m| ≤ M.W #m
def Solves (δ Y g : Vec) : Prop := ∀ m, 2 ≤ #m → M.D #m * Y m + Y ⬝ᵥ M.jac δ (1 - #m % 2) (ket m) = g m
structure Ok : Prop where
  frame : ∃ c : ℝ, tay oT 0 H0 = M.d • num + M.H1 + c • 1
  inv : Inv M.u
  pos : 0 ≤ M.u {0}
  W0 : M.W 0 = 0
  Wpos {n : ℕ} : 0 < n → 0 < M.W n
  WM : 0 < M.WM
  sup {δ Y : Vec} {m : Cfg} (k : ℕ) : M.Ball δ → M.Unit Y → 2 ≤ #m → Y ⬝ᵥ M.jac δ k (ket m) + M.slack #m ≤ M.D #m * M.W #m
  one {δ Y : Vec} : M.Ball δ → M.Unit Y → Y {0} = 0 → Y ⬝ᵥ M.jac δ 0 (ket {0}) ≤ 15 / 128 * M.W 1
  rem {Y : Vec} : M.Unit Y → Par 0 Y → Y ⬝ᵥ M.res 0 < M.R
variable {M} (H : M.Ok)

lemma jac_sum : M.jac δ k v = ∑ m, v m • M.jac δ k (ket m) := by simp [jac, cre_eq (u := v)]
lemma scaled (i : Inv Y) (h : ∀ m, |Y m| ≤ t * M.W #m) (p : 0 ≤ t) (g : ∀ c : ℝ, M.Unit (c • Y) → (c • Y) ⬝ᵥ v ≤ s) : |Y ⬝ᵥ v| ≤ t * s := by
  obtain rfl | p := p.eq_or_lt
  --> h : ∀ (m : Cfg), |Y m| ≤ 0 * M.W #m;  p : 0 ≤ 0  ⊢ |Y ⬝ᵥ v| ≤ 0 * s
  · simp_all [dotProduct]
  --> p : 0 < t
  have f (c : ℝ) (e : |c| = t) := g c⁻¹ ⟨i.smul _, by simpa [e, inv_mul_le_iff₀ p]⟩
  --> f : ∀ (c : ℝ), |c| = t → c⁻¹ • Y ⬝ᵥ v ≤ s
  rw [abs_le', ← inv_mul_le_iff₀ p, ← inv_mul_le_iff₀ p]
  --> ⊢ t⁻¹ * Y ⬝ᵥ v ≤ s ∧ t⁻¹ * -(Y ⬝ᵥ v) ≤ s
  exact ⟨by simpa [p.le] using f t, by simpa [p.le] using f (-t)⟩
include H

lemma Ok.W_nonneg : 0 ≤ M.W n := by cases n; /-> ⊢ 0 ≤ M.W 0 -/ exacts [H.W0.ge, (H.Wpos (by omega)).le]
lemma Ok.slack_pos (h : 0 < n) : 0 < M.slack n := by have := H.WM; have := H.Wpos h; unfold slack; /-> this✝ : 0 < M.WM;  this : 0 < M.W n  ⊢ 0 < if n % 2 = 1 then M.W n / 8 else ↑n * M.WM / 2 ^ n -/ positivity
lemma Ok.slack_nonneg : 0 ≤ M.slack n := by cases n; /-> ⊢ 0 ≤ M.slack 0 -/ exacts [by simp [slack], (H.slack_pos (by omega)).le]
lemma Ok.fix : Fix M.H1 := fun g a => by
  --> ⊢ Commute (rot g a) M.H1
  obtain ⟨c, e⟩ := H.frame
  --> c : ℝ;  e : (tay oT 0) H0 = M.d • num + M.H1 + c • 1
  rw [show M.H1 = tay oT 0 H0 - M.d • num - c • 1 by rw [e]; /-> ⊢ M.H1 = M.d • num + M.H1 + c • 1 - M.d • num - c • 1 -/ abel]
  --> ⊢ Commute (rot g a) ((tay oT 0) H0 - M.d • num - c • 1)
  exact ((fix_oT.tay fix_H0 g a).sub_right (rot_dg.smul_right _)).sub_right (.smul_right (.one_right _) _)
lemma Ok.unit0 : M.Unit 0 := ⟨fun _ _ _ => rfl, by simp [H.W_nonneg]⟩
lemma Ok.ball0 : M.Ball 0 := ⟨fun _ _ _ => rfl, fun _ _ => rfl, rfl, by simpa [nrm] using (H.rem H.unit0 fun _ _ => rfl).le⟩
lemma Ok.D_pos (h : 2 ≤ #m) : 0 < M.D #m :=
  pos_of_mul_pos_left ((H.slack_pos (n := #m) (by omega)).trans_le (by simpa using H.sup 0 H.ball0 H.unit0 h)) H.W_nonneg

lemma Ok.maxp (b : M.Ball δ) (i : Inv Y) (z : Y ∅ = 0) (p : 0 ≤ t) (o : |Y {0}| ≤ t * M.W 1) (q : 0 ≤ μ)
    (h : ∀ m, 2 ≤ #m → Y m ≠ 0 → ∃ k, |(M.D #m + μ) * Y m + Y ⬝ᵥ M.jac δ k (ket m)| ≤ t * M.slack #m) (x) : |Y x| ≤ t * M.W #x := by
  obtain ⟨m, mx⟩ := Finite.exists_max fun m => |Y m| / M.W #m
  --> m : Cfg;  mx : ∀ (x : Cfg), |Y x| / M.W #x ≤ |Y m| / M.W #m
  generalize e : |Y m| / M.W #m = s at mx
  --> s : ℝ;  e : |Y m| / M.W #m = s;  mx : ∀ (x : Cfg), |Y x| / M.W #x ≤ s
  have B (x) : |Y x| ≤ s * M.W #x := by
    obtain rfl | n := x.eq_empty_or_nonempty
    --> ⊢ |Y ∅| ≤ s * M.W #∅
    exacts [by simp [z, H.W0], (div_le_iff₀ (H.Wpos n.card_pos)).1 (mx x)]
  refine (B x).trans (mul_le_mul_of_nonneg_right (not_lt.1 fun l => ?_) H.W_nonneg)
  --> l : t < s  ⊢ False
  have y : Y m ≠ 0 := fun y => by simp [y] at e; /-> y : Y m = 0;  e : 0 = s -/ linarith
  have n : 0 < #m := card_pos.2 (nonempty_iff_ne_empty.2 (by rintro rfl; /-> e : |Y ∅| / M.W #∅ = s;  y : Y ∅ ≠ 0 -/ exact y z))
  rw [div_eq_iff (H.Wpos n).ne'] at e
  --> e : |Y m| = s * M.W #m
  by_cases c : #m = 1
  --> c : #m = 1
  · rw [i.single c, c] at e
    --> e : |Y {0}| = s * M.W 1
    nlinarith [H.Wpos one_pos]
  --> c : ¬#m = 1
  have c : 2 ≤ #m := by omega
  obtain ⟨k, h⟩ := h m c y
  --> k : ℕ;  h : |(M.D #m + μ) * Y m + Y ⬝ᵥ M.jac δ k (ket m)| ≤ t * M.slack #m
  have a := scaled i B (p.trans l.le) fun _ u => le_sub_iff_add_le.2 (H.sup k b u c)
  --> a : |Y ⬝ᵥ M.jac δ k (ket m)| ≤ s * (M.D #m * M.W #m - M.slack #m)
  have d := (abs_sub _ _).trans (add_le_add h a)
  --> d : |(M.D #m + μ) * Y m + Y ⬝ᵥ M.jac δ k (ket m) - Y ⬝ᵥ M.jac δ k (ket m)| ≤ t * M.slack #m + s * (M.D #m * M.W #m - M.slack #m)
  rw [add_sub_cancel_right, abs_mul, abs_of_pos (by linarith [H.D_pos c])] at d
  --> d : (M.D #m + μ) * |Y m| ≤ t * M.slack #m + s * (M.D #m * M.W #m - M.slack #m)
  nlinarith only [d, H.slack_pos n, l, mul_nonneg q (abs_nonneg (Y m)), congr(M.D #m * $e)]

lemma Ok.vanish (b : M.Ball δ) (i : Inv Y) (z : Y ∅ = 0) (o : Y {0} = 0) (q : 0 ≤ μ)
    (h : ∀ m, 2 ≤ #m → Y m ≠ 0 → ∃ k, (M.D #m + μ) * Y m + Y ⬝ᵥ M.jac δ k (ket m) = 0) : Y = 0 :=
  funext (by simpa using H.maxp b i z le_rfl (by simpa) q (by simpa only [zero_mul, abs_nonpos_iff]))

lemma Ok.solve (b : M.Ball δ) (q : 0 ≤ μ) {g} (i : Inv g) (h : ∀ m, |g m| ≤ if #m = 1 then M.W 1 else M.slack #m) :
    ∃ Y, M.Unit Y ∧ Y {0} = g {0} ∧ ∀ m, 2 ≤ #m → (M.D #m + μ) * Y m + Y ⬝ᵥ M.jac δ (1 - #m % 2) (ket m) = g m := by
  let S : Submodule ℝ Vec := ⟨⟨⟨{Y | Inv Y}, Inv.add⟩, fun _ _ _ => rfl⟩, fun c _ h => Inv.smul h c⟩
  let f : Vec →ₗ[ℝ] Vec := Matrix.mulVecLin fun m => if 2 ≤ #m then (M.D #m + μ) • ket m + M.jac δ (1 - #m % 2) (ket m) else ket m
  have e (Y m) : f Y m = if 2 ≤ #m then (M.D #m + μ) * Y m + Y ⬝ᵥ M.jac δ (1 - #m % 2) (ket m) else Y m :=
    (dotProduct_comm _ _).trans (by beta_reduce; /-> Y : Vec;  m : Cfg  ⊢ (Y ⬝ᵥ fun j => (if 2 ≤ #m then (M.D #m + μ) • ket m + M.jac δ (1 - #m % 2) (ket m) else ket m) j) = if 2 ≤ #m then … else Y m -/ split <;> simp only [dotProduct_add, dotProduct_smul, dot_ket, smul_eq_mul])
  clear_value f
  have r (Y) (h : Y ∈ S) : f Y ∈ S := fun g a m => by
    --> i : Inv g✝;  h✝ : ∀ (m : Cfg), |g✝ m| ≤ if #m = 1 then M.W 1 else M.slack #m;  Y : Vec;  h : Y ∈ S
    --> g : ℕ;  a : Pt;  m : Cfg  ⊢ f Y (mov g a m) = f Y m
    simp only [e, card_mov, h g a, jac, cre_ket]
    --> ⊢ (if 2 ≤ #m then (M.D #m + μ) * Y m + Y ⬝ᵥ ((tay (cre δ) (1 - #m % 2)) ((tay (cre M.u) 0) ((ad (mono (mov g a m) ∅)) M.H1))) (ket ∅) else Y m) = if 2 ≤ #m then (M.D #m + μ) * Y m + Y ⬝ᵥ ((tay (cre δ) (1 - #m % 2)) ((tay (cre M.u) 0) ((ad (mono m ∅)) M.H1))) (ket ∅) else Y m
    rw [Inv.semi h (tay_semi (b.1.fix g a) (tay_semi (H.inv.fix g a) (ad_semi (v := mono _ ∅) (rot_mono (Q := ∅)) (H.fix g a))))]
  have B (Y) (i : Inv Y) (t : ℝ) (p : 0 ≤ t) (h : ∀ m, |f Y m| ≤ t * if #m = 1 then M.W 1 else M.slack #m) :=
    H.maxp b i (by simpa [e, slack] using h ∅) p (by simpa [e] using h {0}) q fun m c _ =>
      ⟨_, by simpa only [e, if_pos c, if_neg (show #m ≠ 1 by omega)] using h m⟩
  --> B : ∀ (Y : Vec), Inv Y → ∀ (t : ℝ), 0 ≤ t → (∀ (m : Cfg), |f Y m| ≤ t * if #m = 1 then M.W 1 else M.slack #m) → ∀ (x : Cfg), |Y x| ≤ t * M.W #x
  obtain ⟨⟨Y, j⟩, E⟩ := (f.restrict r).surjective_of_injective ((injective_iff_map_eq_zero _).2 fun Y z =>
    Subtype.ext (funext (by simpa using B Y Y.2 0 le_rfl (by simp [show f Y = 0 from congr($z.1)])))) ⟨g, i⟩
  --> Y : Vec;  j : Y ∈ S;  E : (f.restrict r) ⟨Y, j⟩ = ⟨g, i⟩
  obtain rfl : f Y = g := congr($E.1)
  --> ⊢ ∃ Y_1, M.Unit Y_1 ∧ Y_1 {0} = f Y {0} ∧ ∀ (m : Finset Pt), 2 ≤ #m → (M.D #m + μ) * Y_1 m + Y_1 ⬝ᵥ M.jac δ (1 - #m % 2) (ket m) = f Y m
  exact ⟨Y, ⟨j, by simpa using B Y j 1 zero_le_one (by simpa)⟩, by simp +contextual [e]⟩

lemma Ok.root : ∃ δ, M.Ball δ ∧ ∀ m, #m % 2 = 0 → 2 ≤ #m → M.res δ m = 0 := by
  let N (v : Vec) : ℝ := ∑ m, M.W #m * |eps 1 v m|
  have dual (v) (i : Inv v) : ∃ Y, M.Unit Y ∧ Par 0 Y ∧ N v = Y ⬝ᵥ v := by
    refine ⟨fun m => if #m % 2 = 1 then 0 else if 0 ≤ v m then M.W #m else -M.W #m, ⟨fun g a m => by simp [i g a], fun m => ?_⟩,
      by simp +contextual [Par], sum_congr rfl fun m _ => ?_⟩ <;> simp only [eps_apply] <;> split_ifs with a b <;> simp [*, abs_of_nonneg, H.W_nonneg]
    --> m : Finset Pt;  x✝ : m ∈ univ;  a : ¬#m % 2 = 1;  b : ¬0 ≤ v m  ⊢ M.W #m * |v m| = -(M.W #m * v m)
    simp [abs_of_neg (not_le.1 b)]
  have I {δ} (b : M.Ball δ) : Inv (M.res δ) := (b.1.fix.tay (H.inv.fix.tay H.fix)).inv.add ((H.inv.add b.1).dg _)
  have Np (v) : 0 ≤ N v := sum_nonneg fun _ _ => mul_nonneg H.W_nonneg (abs_nonneg _)
  have nb (v : Vec) (m) : M.slack #m * |v m| ≤ M.nrm v := single_le_sum (fun m _ => mul_nonneg (H.slack_nonneg (n := #m)) (abs_nonneg (v m))) (mem_univ m)
  have N0 : N (M.res 0) < M.R := by obtain ⟨Y, a, b, e⟩ := dual _ (I H.ball0); /-> Y : Vec;  a : M.Unit Y;  b : Par 0 Y;  e : N (M.res 0) = Y ⬝ᵥ M.res 0 -/ exact e ▸ H.rem a b
  have Rp := (Np _).trans_lt N0
  --> Rp : 0 < M.R
  obtain ⟨θ, θ0, θ1⟩ := exists_between ((div_lt_one Rp).2 N0)
  --> θ : ℝ;  θ0 : N (M.res 0) / M.R < θ;  θ1 : θ < 1
  have θp := (div_nonneg (Np _) Rp.le).trans_lt θ0
  --> θp : 0 < θ
  rw [div_lt_iff₀ Rp] at θ0
  --> θ0 : N (M.res 0) < θ * M.R
  have cN : Continuous N := by fun_prop
  have cn : Continuous M.nrm := by unfold nrm; /-> ⊢ Continuous fun δ => ∑ m, M.slack #m * |δ m| -/ fun_prop
  have cr : Continuous M.res := by
    have := cre.continuous_of_finiteDimensional
    --> this : Continuous ⇑cre
    unfold res
    --> ⊢ Continuous fun δ => ((tay (cre δ) 0) ((tay (cre M.u) 0) M.H1)) (ket ∅) + (dg M.D) (M.u + δ)
    simp only [tay_conj]
    --> ⊢ Continuous fun δ => (exp (-cre δ) * (exp (-cre M.u) * M.H1 * exp (cre M.u)) * exp (cre δ)) (ket ∅) + (dg M.D) (M.u + δ)
    fun_prop
  have K : IsCompact {δ | M.Ball δ} := by
    refine (isCompact_univ_pi fun m : Cfg => isCompact_closedBall (0:ℝ) (M.R / M.slack #m)).of_isClosed_subset
      (.and ?_ (.and ?_ (.and ?_ (isClosed_le cn continuous_const)))) fun v h m _ => ?_
    --> ⊢ IsClosed {x | Inv x}
    any_goals
      try simp only [Inv, Par, Set.setOf_forall]
      repeat refine isClosed_iInter fun _ => ?_
      exact isClosed_eq (by fun_prop) (by fun_prop)
    --> v : Cfg → ℝ;  h : v ∈ {δ | M.Ball δ};  m : Cfg;  x✝ : m ∈ Set.univ
    --> ⊢ v m ∈ (fun m => Metric.closedBall 0 (M.R / M.slack #m)) m
    obtain rfl | n := m.eq_empty_or_nonempty
    --> x✝ : ∅ ∈ Set.univ  ⊢ v ∅ ∈ (fun m => Metric.closedBall 0 (M.R / M.slack #m)) ∅
    exacts [by simp [h.2.2.1, slack], mem_closedBall_zero_iff.2 ((le_div_iff₀' (H.slack_pos n.card_pos)).2 ((nb v m).trans h.2.2.2))]
  obtain ⟨δ, b, mn⟩ := K.exists_isMinOn (f := fun δ => N (M.res δ) + θ * M.nrm δ) ⟨0, H.ball0⟩ ((cN.comp cr).add (cn.const_mul _)).continuousOn
  --> δ : Vec;  b : δ ∈ {δ | M.Ball δ};  mn : IsMinOn (fun δ => N (M.res δ) + θ * M.nrm δ) {δ | M.Ball δ} δ
  replace mn (v) (h : M.Ball v) : N (M.res δ) + θ * M.nrm δ ≤ N (M.res v) + θ * M.nrm v := mn h
  have int : M.nrm δ < M.R := by nlinarith only [mn 0 H.ball0, show M.nrm 0 = 0 by simp [nrm], θ0, θp, Np (M.res δ)]
  refine ⟨δ, b, fun m0 ev c => not_not.1 fun ne => ?_⟩
  --> m0 : Finset Pt;  ev : #m0 % 2 = 0;  c : 2 ≤ #m0;  ne : ¬M.res δ m0 = 0  ⊢ False
  obtain ⟨x, ix, ex⟩ : ∃ x, Inv x ∧ ∀ m, x m = if #m % 2 = 1 then 0 else -M.res δ m / M.D #m := ⟨fun m => _, fun g a m => by simp [I b g a], fun _ => rfl⟩
  have Dx (m) : M.W #m * |eps 1 (M.res δ) m| = M.D #m * M.W #m * |x m| ∧ (x m = 0 ∧ (#m % 2 = 1 ∨ #m = 0) ∨ 2 ≤ #m ∧ #m % 2 = 0) := by
    obtain h | h | h : #m % 2 = 1 ∨ #m = 0 ∨ 2 ≤ #m ∧ #m % 2 = 0 := by omega
    · simp [ex, h, eps_apply]
    · simp [ex, h, D, H.W0]
    have := H.D_pos h.1
    --> this : 0 < M.D #m
    simp [ex, h, eps_apply, abs_div, abs_of_pos this]
    --> ⊢ M.W #m * |M.res δ m| = M.D #m * M.W #m * (|M.res δ m| / M.D #m)
    field_simp
  have xp : 0 < M.nrm x := (mul_pos (H.slack_pos (by omega)) (by simp [ex, ev, ne, (H.D_pos c).ne'])).trans_le (nb x m0)
  have J : N (M.jac δ 0 x) + M.nrm x ≤ N (M.res δ) := by
    obtain ⟨Y, u, -, e⟩ := dual (M.jac δ 0 x) (b.1.fix.tay (H.inv.fix.tay fun g a => ad_semi (ix.fix g a) (H.fix g a))).inv
    --> Y : Vec;  u : M.Unit Y;  e : N (M.jac δ 0 x) = Y ⬝ᵥ M.jac δ 0 x
    rw [e, jac_sum, dotProduct_sum, nrm, ← sum_add_distrib]
    --> ⊢ ∑ x_1, (Y ⬝ᵥ x x_1 • M.jac δ 0 (ket x_1) + M.slack #x_1 * |x x_1|) ≤ N (M.res δ)
    refine sum_le_sum fun m _ => ?_
    --> m : Cfg;  x✝ : m ∈ univ
    --> ⊢ Y ⬝ᵥ x m • M.jac δ 0 (ket m) + M.slack #m * |x m| ≤ M.W #m * |(eps 1) (M.res δ) m|
    obtain ⟨e, h | h⟩ := Dx m <;> rw [e]
    --> e : M.W #m * |(eps 1) (M.res δ) m| = M.D #m * M.W #m * |x m|;  h : x m = 0 ∧ (#m % 2 = 1 ∨ #m = 0)
    --> ⊢ Y ⬝ᵥ x m • M.jac δ 0 (ket m) + M.slack #m * |x m| ≤ M.D #m * M.W #m * |x m|
    · simp [h]
    --> e : M.W #m * |(eps 1) (M.res δ) m| = M.D #m * M.W #m * |x m|;  h : 2 ≤ #m ∧ #m % 2 = 0
    --> ⊢ Y ⬝ᵥ x m • M.jac δ 0 (ket m) + M.slack #m * |x m| ≤ M.D #m * M.W #m * |x m|
    have := scaled (M := M) u.1 (by simpa using u.2) zero_le_one fun _ u => le_sub_iff_add_le.2 (H.sup 0 b u h.1)
    --> this : |Y ⬝ᵥ M.jac δ 0 (ket m)| ≤ 1 * (M.D #m * M.W #m - M.slack #m)
    grw [dotProduct_smul, smul_eq_mul, le_abs_self (x m * _), abs_mul, this]
    --> ⊢ |x m| * (1 * (M.D #m * M.W #m - M.slack #m)) + M.slack #m * |x m| ≤ M.D #m * M.W #m * |x m|
    linarith
  let F (t : ℝ) := tay (t • cre x) 0 (tay (cre δ) 0 (tay (cre M.u) 0 M.H1)) (ket ∅)
  have dF : HasDerivAt F (M.jac δ 0 x) 0 := by
    rw [jac, tay_ad (cre_comm _ _), tay_ad (cre_comm _ _)]
    --> ⊢ HasDerivAt F (((ad (cre x)) ((tay (cre δ) 0) ((tay (cre M.u) 0) M.H1))) (ket ∅)) 0
    simpa using (tay_deriv (cre x) _).clm_apply (hasDerivAt_const _ (ket ∅))
  obtain ⟨t, h1, ⟨t0, t1⟩, -, t2⟩ := ((((cN.tendsto _).comp dF.tendsto_slope_zero_right).eventually_lt_const (u := N (M.res δ) - θ * M.nrm x)
    (by nlinarith only [J, xp, θ1])).and (Eventually.and (Ioo_mem_nhdsGT one_pos) (Ioo_mem_nhdsGT (div_pos (sub_pos.2 int) xp)))).exists
  --> t : ℝ;  h1 : (N ∘ fun t => t⁻¹ • (F (0 + t) - F 0)) t < N (M.res δ) - θ * M.nrm x;  t0 : 0 < t
  --> t1 : t < 1;  t2 : t < (M.R - M.nrm δ) / M.nrm x
  rw [lt_div_iff₀ xp] at t2
  --> t2 : t * M.nrm x < M.R - M.nrm δ
  rw [Function.comp_apply] at h1
  --> h1 : N (t⁻¹ • (F (0 + t) - F 0)) < N (M.res δ) - θ * M.nrm x
  have E : M.res (δ + t • x) = M.res δ + t • dg M.D x + t • t⁻¹ • (F (0 + t) - F 0) := by
    rw [res, map_add, tay_add (cre_comm _ _)]
    --> ⊢ ((tay (cre (t • x)) 0) ((tay (cre δ) 0) ((tay (cre M.u) 0) M.H1))) (ket ∅) + (dg M.D) (M.u + (δ + t • x)) = …
    simp only [res, F, smul_inv_smul₀ t0.ne', map_add, map_smul, zero_add, zero_smul ℝ (cre x), tay_zero]
    --> ⊢ ((tay (t • cre x) 0) …) (ket ∅) + ((dg M.D) M.u + ((dg M.D) δ + t • (dg M.D) x)) = ((tay (cre δ) 0) ((tay (cre M.u) 0) M.H1)) (ket ∅) + ((dg M.D) M.u + (dg M.D) δ) + t • (dg M.D) x + (((tay (t • cre x) 0) ((tay (cre δ) 0) ((tay (cre M.u) 0) M.H1))) (ket ∅) - ((tay (cre δ) 0) ((tay (cre M.u) 0) M.H1)) (ket ∅))
    abel
  generalize t⁻¹ • (F (0 + t) - F 0) = s at h1 E
  --> s : Vec;  h1 : N s < N (M.res δ) - θ * M.nrm x
  --> E : M.res (δ + t • x) = M.res δ + t • (dg M.D) x + t • s
  have n1 : M.nrm (δ + t • x) ≤ M.nrm δ + t * M.nrm x := by
    simp only [nrm, mul_sum, ← sum_add_distrib, mul_left_comm t, ← mul_add]
    --> ⊢ ∑ m, M.slack #m * |(δ + t • x) m| ≤ ∑ x_1, M.slack #x_1 * (|δ x_1| + t * |x x_1|)
    gcongr
    --> m : Finset Pt;  a✝ : m ∈ univ  ⊢ 0 ≤ M.slack #m
    exacts [H.slack_nonneg, (abs_add_le _ _).trans (by simp [abs_of_pos t0])]
  have n2 : N (M.res (δ + t • x)) ≤ (1 - t) * N (M.res δ) + t * N s := by
    simp only [N, E, mul_sum, ← sum_add_distrib, mul_left_comm _ (M.W _), ← mul_add, eps_apply]
    --> ⊢ ∑ x_1, M.W #x_1 * |if #x_1 % 2 = 1 then 0 else (M.res δ + t • (dg M.D) x + t • s) x_1| ≤ ∑ x, M.W #x * ((1 - t) * |if #x % 2 = 1 then 0 else M.res δ x| + t * |if #x % 2 = 1 then 0 else s x|)
    refine sum_le_sum fun m _ => ?_
    --> m : Finset Pt;  x✝ : m ∈ univ
    --> ⊢ M.W #m * |if #m % 2 = 1 then 0 else (M.res δ + t • (dg M.D) x + t • s) m| ≤ M.W #m * ((1 - t) * |if #m % 2 = 1 then 0 else M.res δ m| + t * |if #m % 2 = 1 then 0 else s m|)
    obtain ⟨-, h | h⟩ | h := (Dx m).2
    --> h : #m % 2 = 1
    · simp [h]
    --> h : #m = 0
    · simp [h, H.W0]
    --> h : 2 ≤ #m ∧ #m % 2 = 0
    refine mul_le_mul_of_nonneg_left ?_ H.W_nonneg
    --> ⊢ … ≤ … + t * |if #m % 2 = 1 then 0 else s m|
    convert abs_add_le ((1 - t) * M.res δ m) (t * s m) using 1 <;> simp [h, dg_apply, ex, mul_div_cancel₀ _ (H.D_pos h.1).ne', abs_of_pos t0, abs_of_pos (sub_pos.2 t1)]
    --> ⊢ |M.res δ m + -(t * M.res δ m) + t * s m| = |(1 - t) * M.res δ m + t * s m|
    ring_nf
  have := mn (δ + t • x) ⟨b.1.add (ix.smul _), fun m h => by simp [b.2.1 m h, ex, Nat.mod_two_ne_zero.1 h], by simp [b.2.2.1, ex, D], by linarith⟩
  --> this : N (M.res δ) + θ * M.nrm δ ≤ N (M.res (δ + t • x)) + θ * M.nrm (δ + t • x)
  linarith [mul_lt_mul_of_pos_left h1 t0, mul_le_mul_of_nonneg_left n1 θp.le]

omit H in
lemma secant {g} (b : M.Ball δ) (h : M.Solves δ Y g) : Y ⬝ᵥ M.res δ = Y ⬝ᵥ M.res 0 + g ⬝ᵥ δ := by
  have : M.res δ = M.res 0 + (dg M.D δ + M.jac δ 1 δ) := by
    rw [res, tay_rec, ← tay_ad (cre_comm _ _)]
    --> ⊢ ((tay (cre M.u) 0) M.H1 + (↑0 + 1)⁻¹ • (tay (cre δ) (0 + 1)) ((tay (cre M.u) 0) ((ad (cre δ)) M.H1))) (ket ∅) + (dg M.D) (M.u + δ) = …
    simp [res, jac]
    --> ⊢ ((tay (cre M.u) 0) M.H1) (ket ∅) + ((tay (cre δ) 1) …) (ket ∅) + ((dg M.D) M.u + (dg M.D) δ) = ((tay (cre M.u) 0) M.H1) (ket ∅) + (dg M.D) M.u + ((dg M.D) δ + ((tay (cre δ) 1) ((tay (cre M.u) 0) ((ad (cre δ)) M.H1))) (ket ∅))
    abel
  rw [this, dotProduct_add, jac_sum, dg, op_apply, ← sum_add_distrib, dotProduct_sum]
  --> ⊢ Y ⬝ᵥ M.res 0 + ∑ i, Y ⬝ᵥ (δ i • M.D #i • ket i + δ i • M.jac δ 1 (ket i)) = Y ⬝ᵥ M.res 0 + g ⬝ᵥ δ
  refine congrArg _ (sum_congr rfl fun m _ => ?_)
  --> m : Cfg;  x✝ : m ∈ univ  ⊢ Y ⬝ᵥ (δ m • M.D #m • ket m + δ m • M.jac δ 1 (ket m)) = g m * δ m
  obtain c | c | c : #m % 2 ≠ 0 ∨ #m = 0 ∨ 2 ≤ #m ∧ #m % 2 = 0 := by omega
  · simp [b.2.1 m c]
  · simp [card_eq_zero.1 c, b.2.2.1]
  · simp [← h m c.1, c]; /-> ⊢ δ m * (M.D #m * Y m) + δ m * Y ⬝ᵥ M.jac δ 1 (ket m) = (M.D #m * Y m + Y ⬝ᵥ M.jac δ 1 (ket m)) * δ m -/ ring

variable (M) in
def Hb (δ : Vec) : Op := tay (cre (M.u + δ)) 0 (tay oT 0 H0)
omit H in
lemma tri_Hb : Tri (M.Hb δ) := tri_cre.tay (tri_oT.tay ⟨_, H0_eps⟩)
lemma Ok.Hb_eq : ∃ c : ℝ, M.Hb δ = M.d • (num + cre ((M.u + δ) * fun m => (#m : ℝ))) + tay (cre δ) 0 (tay (cre M.u) 0 M.H1) + c • 1 :=
  H.frame.imp fun c e => by
    --> ⊢ M.Hb δ = M.d • (num + cre ((M.u + δ) * fun m => ↑(#m))) + (tay (cre δ) 0) ((tay (cre M.u) 0) M.H1) + c • 1
    rw [← tay_add (cre_comm _ _), ← map_add, ← tay_num, Hb, e]
    --> ⊢ (tay (cre (M.u + δ)) 0) (M.d • num + M.H1 + c • 1) = M.d • (tay (cre (M.u + δ)) 0) num + (tay (cre (M.u + δ)) 0) M.H1 + c • 1
    simp only [map_add, map_smul, fun u : Op => tay_fix (k := 0) (Commute.one_left u)]
lemma Ok.jac_eq : M.jac δ 0 v = M.Hb δ v - cre v (M.Hb δ (ket ∅)) - M.d • num v := by
  obtain ⟨c, e⟩ := H.Hb_eq (δ := δ)
  --> c : ℝ
  --> e : M.Hb δ = M.d • (num + cre ((M.u + δ) * fun m => ↑(#m))) + (tay (cre δ) 0) ((tay (cre M.u) 0) M.H1) + c • 1
  have this (w) : cre v w = cre w v := by simpa using congr($((cre_comm v w).eq) (ket ∅))
  rw [jac, tay_ad (cre_comm _ _), tay_ad (cre_comm _ _), e]
  --> ⊢ ((ad (cre v)) ((tay (cre δ) 0) ((tay (cre M.u) 0) M.H1))) (ket ∅) = (M.d • (num + cre ((M.u + δ) * fun m => ↑(#m))) + (tay (cre δ) 0) ((tay (cre M.u) 0) M.H1) + c • 1) v - (cre v) ((M.d • (num + cre ((M.u + δ) * fun m => ↑(#m))) + (tay (cre δ) 0) ((tay (cre M.u) 0) M.H1) + c • 1) (ket ∅)) - M.d • num v
  simp [ad_eq, num, this (_ * _)]
  --> ⊢ … v - (cre v) (((tay (cre δ) 0) ((tay (cre M.u) 0) M.H1)) (ket ∅)) = M.d • (dg fun k => ↑k) v + M.d • (cre ((M.u + δ) * fun m => ↑(#m))) v + ((tay (cre δ) 0) ((tay (cre M.u) 0) M.H1)) v - (M.d • (cre ((M.u + δ) * fun m => ↑(#m))) v + (cre v) (((tay (cre δ) 0) ((tay (cre M.u) 0) M.H1)) (ket ∅))) - M.d • (dg fun k => ↑k) v
  abel
lemma Ok.jac_odd (h : #m % 2 = 1) : eps 1 (M.jac δ 0 (ket m)) = 0 := by
  have this (v) : eps 1 (mono m ∅ v) = 0 := by rw [← ContinuousLinearMap.mul_apply, eps_mono]; /-> ⊢ (if 1 % 2 = 1 ∧ (#m + #∅) % 2 = 1 then 0 else oz m * ob ∅ * eps (1 + (#m + #∅))) v = 0 -/ simp [h]
  simp [H.jac_eq, ← tri_Hb.eq (ket m), this, num, h]

lemma Ok.even (b : M.Ball δ) {g} (i : Inv g) (p : Par 0 g) (h : ∀ m, |g m| ≤ M.slack #m) : ∃ Y, M.Unit Y ∧ Par 0 Y ∧ M.Solves δ Y g := by
  obtain ⟨Y, u, o, e⟩ := H.solve b le_rfl i fun m => by split; /-> m : Cfg;  h✝ : #m = 1  ⊢ |g m| ≤ M.W 1 -/ exacts [by simp [p m (by omega), H.W_nonneg], h m]
  --> Y : Vec;  u : M.Unit Y;  o : Y {0} = g {0}
  --> e : ∀ (m : Finset Pt), 2 ≤ #m → (M.D #m + 0) * Y m + Y ⬝ᵥ M.jac δ (1 - #m % 2) (ket m) = g m
  refine ⟨Y, u, ?_, by simpa [Solves] using e⟩
  --> ⊢ Par 0 Y
  have := H.vanish (Y := Y - eps 1 Y) b (fun g a m => by simp [eps_apply, u.1 g a]) (by simp [eps_apply]) (by simp [eps_apply, o, p {0}]) le_rfl
    fun m c n => ⟨0, by
      --> m : Finset Pt;  c : 2 ≤ #m;  n : (Y - (eps 1) Y) m ≠ 0
      --> ⊢ (M.D #m + 0) * (Y - (eps 1) Y) m + (Y - (eps 1) Y) ⬝ᵥ M.jac δ 0 (ket m) = 0
      have h : #m % 2 = 1 := by contrapose n; /-> n : ¬#m % 2 = 1  ⊢ (Y - (eps 1) Y) m = 0 -/ simp [eps_apply, n]
      simpa [eps_dot, H.jac_odd h, eps_apply, h, p m] using e m c⟩
  --> this : Y - (eps 1) Y = 0
  exact (par_iff two_pos).2 (by simp [← sub_eq_zero.1 this])

theorem Ok.gap (b : M.Ball δ) (z : ∀ m, #m % 2 = 0 → 2 ≤ #m → M.res δ m = 0) : ∃ Y, M.Unit Y ∧ Y {0} = M.W 1 ∧ M.Solves δ Y 0 ∧
    (Y ⬝ᵥ M.res 0 < 0 → low 1 - low 0 ≤ M.ω) ∧ (0 < Y ⬝ᵥ M.res 0 → M.ω ≤ low 1 - low 0) := by
  have vac (m) (h : m ≠ ∅) : M.Hb δ (ket ∅) m = M.res δ m + (#m % 2 : ℕ) * M.ω * (M.u m + δ m) := by
    obtain ⟨c, e⟩ := H.Hb_eq (δ := δ)
    --> c : ℝ
    --> e : M.Hb δ = M.d • (num + cre ((M.u + δ) * fun m => ↑(#m))) + (tay (cre δ) 0) ((tay (cre M.u) 0) M.H1) + c • 1
    simp [e, res, ket_apply, h, dg_apply, D, num]
    --> ⊢ M.d * ((M.u m + δ m) * ↑(#m)) + ((tay (cre δ) 0) ((tay (cre M.u) 0) M.H1)) (ket ∅) m = ((tay (cre δ) 0) ((tay (cre M.u) 0) M.H1)) (ket ∅) m + ((M.d * ↑(#m) - ↑(#m % 2) * M.ω) * M.u m + (M.d * ↑(#m) - ↑(#m % 2) * M.ω) * δ m) + ↑(#m % 2) * M.ω * (M.u m + δ m)
    ring
  obtain ⟨E, hE⟩ : ∃ E : ℝ, eps 1 (M.Hb δ (ket ∅)) = E • ket ∅ := ⟨M.Hb δ (ket ∅) ∅, funext fun m => by
    --> m : Cfg  ⊢ (eps 1) ((M.Hb δ) (ket ∅)) m = ((M.Hb δ) (ket ∅) ∅ • ket ∅) m
    by_cases h : m = ∅ <;> simp [eps_apply, ket_apply, h]
    --> h : ¬m = ∅  ⊢ #m % 2 = 0 → (M.Hb δ) (ket ∅) m = 0
    exact fun e => by simp [vac m h, e, z m e (by have := mt card_eq_zero.1 h; /-> e : #m % 2 = 0;  this : ¬#m = 0  ⊢ 2 ≤ #m -/ omega)]⟩
  obtain ⟨S, T, tS, tT, fS, ST, TS, hS⟩ : ∃ S T, Tri S ∧ Tri T ∧ Fix S ∧ (∀ v, S (T v) = v) ∧ (∀ v, T (S v) = v) ∧ ∀ v, H0 (S v) = S (M.Hb δ v) := by
    have a (A : Op) (v) : exp A (exp (-A) v) = v := congr($(exp_mul_neg (u := A)) v)
    have c (A : Op) (v) : exp (-A) (exp A v) = v := congr($(exp_neg_mul (u := A)) v)
    exact ⟨exp oT * exp (cre (M.u + δ)), exp (-cre (M.u + δ)) * exp (-oT), tri_oT.exp.mul tri_cre.exp, tri_cre.neg.exp.mul tri_oT.neg.exp,
      fun g a => (fix_oT g a).exp_right.mul_right ((H.inv.add b.1).fix g a).exp_right, by simp only [Hb, tay_conj, ContinuousLinearMap.mul_apply, a, c]; /-> ⊢ (∀ (v : Vec), True) ∧ (∀ (v : Vec), True) ∧ ∀ (v : Vec), True -/ simp⟩
  let F (l : ℝ) (Y : Vec) (m : Cfg) := (M.d * #m - l) * Y m + Y ⬝ᵥ M.jac δ 0 (ket m)
  have hF (l Y m) (p : Par (#m % 2) Y) : F l Y m = Y ⬝ᵥ M.Hb δ (ket m) - (E + l) * Y m := by
    have this (v) : Y ⬝ᵥ cre (ket m) (eps 1 v) = Y ⬝ᵥ cre (ket m) v := by
      rcases Nat.mod_two_eq_zero_or_one #m with h | h
      --> h : #m % 2 = 0
      · have : eps 1 Y = Y := by simpa [h, par_iff] using p
        rw [← this, eps_dot, eps_dot, tri_cre.eq]
      --> h : #m % 2 = 1
      · simp [mono, show eps #m = eps 1 by simp only [eps, h], eps_eps]
    simp only [F, H.jac_eq, dotProduct_sub, ← this (M.Hb δ _), hE]
    --> ⊢ (M.d * ↑(#m) - l) * Y m + (Y ⬝ᵥ (M.Hb δ) (ket m) - Y ⬝ᵥ (cre (ket m)) (E • ket ∅) - Y ⬝ᵥ M.d • num (ket m)) = …
    simp [num]
    --> ⊢ (M.d * ↑(#m) - l) * Y m + (Y ⬝ᵥ (M.Hb δ) (ket m) - E * Y m - M.d * (↑(#m) * Y m)) = …
    ring
  have left (r) (l : r < 2) : ∃ Y, Y ≠ 0 ∧ Inv Y ∧ Par r Y ∧ ∀ m, #m % 2 = r → Y ⬝ᵥ M.Hb δ (ket m) = low r * Y m := by
    obtain ⟨u, n, i, p, e⟩ := ground l
    --> u : Vec;  n : u ≠ 0;  i : Inv u;  p : Par r u;  e : H0 u = low r • u
    obtain ⟨Y, hY⟩ : ∃ Y, ∀ v, Y ⬝ᵥ v = u ⬝ᵥ S v := ⟨_, fun _ => dot_op⟩
    have iY : Inv Y := fun g a m => by rw [← dot_ket (Y := Y), ← dot_ket (Y := Y), hY, hY, ← rot_ket]; /-> g : ℕ;  a : Pt;  m : Cfg  ⊢ u ⬝ᵥ S ((rot g a) (ket m)) = u ⬝ᵥ S (ket m) -/ exact congr(u ⬝ᵥ $((fS g a).eq.symm) _).trans i.dot
    have ev (m) : Y ⬝ᵥ M.Hb δ (ket m) = low r * Y m := by rw [hY, ← hS, H0_symm, e, dotProduct_comm]; /-> ⊢ low r • u ⬝ᵥ S (ket m) = low r * Y m -/ simp [← hY]
    have ne : Y ⬝ᵥ T u ≠ 0 := by simpa [hY, ST]
    have this (v) (h : r = 1 → eps 1 v = 0) : (if r = 1 then Y - eps 1 Y else eps 1 Y) ⬝ᵥ v = Y ⬝ᵥ v := by
      interval_cases r <;> simp [eps_dot, h]
      --> l : 0 < 2;  p : Par 0 u;  e : H0 u = low 0 • u;  ev : ∀ (m : Cfg), Y ⬝ᵥ (M.Hb δ) (ket m) = low 0 * Y m
      --> h : 0 = 1 → (eps 1) v = 0  ⊢ Y ⬝ᵥ (eps 1) v = Y ⬝ᵥ v
      rw [hY, hY, ← show eps 1 u = u by simpa [par_iff] using p, eps_dot, eps_dot, tS.eq]
    refine ⟨if r = 1 then Y - eps 1 Y else eps 1 Y, fun h => ne ?_, fun g a m => ?_, ?_, fun m h => ?_⟩
    --> h : (if r = 1 then Y - (eps 1) Y else (eps 1) Y) = 0  ⊢ Y ⬝ᵥ T u = 0
    · rw [← this, h, zero_dotProduct]
      --> ⊢ r = 1 → (eps 1) (T u) = 0
      rintro rfl
      --> l : 1 < 2;  p : Par 1 u;  e : H0 u = low 1 • u;  ev : ∀ (m : Cfg), Y ⬝ᵥ (M.Hb δ) (ket m) = low 1 * Y m
      --> this : ∀ (v : Vec), (1 = 1 → (eps 1) v = 0) → (if 1 = 1 then Y - (eps 1) Y else (eps 1) Y) ⬝ᵥ v = Y ⬝ᵥ v
      --> h : (if 1 = 1 then Y - (eps 1) Y else (eps 1) Y) = 0
      simp [← tT.eq u, (par_iff l).1 p]
    --> g : ℕ;  a : Pt;  m : Cfg
    --> ⊢ (if r = 1 then Y - (eps 1) Y else (eps 1) Y) (mov g a m) = (if r = 1 then Y - (eps 1) Y else (eps 1) Y) m
    · split <;> simp [eps_apply, iY g a]
    --> ⊢ Par r (if r = 1 then Y - (eps 1) Y else (eps 1) Y)
    · interval_cases r <;> simp [par_iff, eps_eps]
    --> m : Finset Pt;  h : #m % 2 = r
    --> ⊢ (if r = 1 then Y - (eps 1) Y else (eps 1) Y) ⬝ᵥ (M.Hb δ) (ket m) = low r * (if r = 1 then Y - (eps 1) Y else (eps 1) Y) m
    · rw [this _ fun e => by simp [← tri_Hb.eq (ket m), h, e], ev]
      --> ⊢ low r * Y m = low r * (if r = 1 then Y - (eps 1) Y else (eps 1) Y) m
      split <;> simp [eps_apply, *]
  have W1 := H.Wpos one_pos
  --> W1 : 0 < M.W 1
  obtain rfl : low 0 = E := by
    refine le_antisymm ?_ (not_lt.1 fun l => ?_)
    --> ⊢ low 0 ≤ E
    · have := (minimizer two_pos).1 (eps 1 (S (ket ∅))) (by simp [par_iff, eps_eps])
      --> this : low 0 * (eps 1) (S (ket ∅)) ⬝ᵥ (eps 1) (S (ket ∅)) ≤ (eps 1) (S (ket ∅)) ⬝ᵥ H0 ((eps 1) (S (ket ∅)))
      rw [← ContinuousLinearMap.mul_apply H0, ← H0_eps.eq, ContinuousLinearMap.mul_apply, hS, ← tS.eq (M.Hb δ _), hE, map_smul, map_smul, dotProduct_smul] at this
      --> this : low 0 * (eps 1) (S (ket ∅)) ⬝ᵥ (eps 1) (S (ket ∅)) ≤ E • ((eps 1) (S (ket ∅)) ⬝ᵥ (eps 1) (S (ket ∅)))
      exact le_of_mul_le_mul_right this (dot_pos fun h => by simpa [tT.eq, TS, ket_apply] using congr(eps 1 (T $h) ∅))
    --> l : low 0 < E  ⊢ False
    obtain ⟨Y, n, i, p, e⟩ := left 0 two_pos
    --> Y : Vec;  n : Y ≠ 0;  i : Inv Y;  p : Par 0 Y
    --> e : ∀ (m : Finset Pt), #m % 2 = 0 → Y ⬝ᵥ (M.Hb δ) (ket m) = low 0 * Y m
    refine n (H.vanish b i ?_ (p _ (by simp)) (sub_pos.2 l).le fun m c y => ⟨0, ?_⟩)
    --> ⊢ Y ∅ = 0
    · have := congr(Y ⬝ᵥ $hE)
      --> this : Y ⬝ᵥ (eps 1) ((M.Hb δ) (ket ∅)) = Y ⬝ᵥ E • ket ∅
      simpa [← eps_dot, (par_iff two_pos).1 p, e ∅ rfl, l.ne] using this
    --> m : Finset Pt;  c : 2 ≤ #m;  y : Y m ≠ 0  ⊢ (M.D #m + (E - low 0)) * Y m + Y ⬝ᵥ M.jac δ 0 (ket m) = 0
    · have h := not_not.1 (mt (p m) y)
      --> h : #m % 2 = 0
      have := hF (low 0 - E) Y m (h ▸ p)
      --> this : F (low 0 - E) Y m = Y ⬝ᵥ (M.Hb δ) (ket m) - (E + (low 0 - E)) * Y m
      rw [D, h]
      --> ⊢ (M.d * ↑(#m) - ↑0 * M.ω + (E - low 0)) * Y m + Y ⬝ᵥ M.jac δ 0 (ket m) = 0
      linear_combination this + e m h
  let Sol (l : ℝ) (Y : Vec) := l ≤ M.ω ∧ Inv Y ∧ Par 1 Y ∧ ∀ m, #m % 2 = 1 → 2 ≤ #m → F l Y m = 0
  have FD (l Y m) (h : #m % 2 = 1) : (M.D #m + (M.ω - l)) * Y m + Y ⬝ᵥ M.jac δ 0 (ket m) = F l Y m := by simp [F, D, h]
  have mp (l Y t) (q : l ≤ M.ω) (i : Inv Y) (p : Par 1 Y) (t0 o) (h : ∀ m, #m % 2 = 1 → 2 ≤ #m → |F l Y m| ≤ t * (M.W #m / 8)) :=
    H.maxp (t := t) b i (p _ (by simp)) t0 o (sub_nonneg.2 q) fun m c y => ⟨0, by
      --> l : ℝ;  Y : Vec;  t : ℝ;  q : l ≤ M.ω;  i : Inv Y;  p : Par 1 Y;  t0 : 0 ≤ t;  o : |Y {0}| ≤ t * M.W 1
      --> h : ∀ (m : Finset Pt), #m % 2 = 1 → 2 ≤ #m → |F l Y m| ≤ t * (M.W #m / 8);  m : Finset Pt;  c : 2 ≤ #m
      --> y : Y m ≠ 0  ⊢ |(M.D #m + (M.ω - l)) * Y m + Y ⬝ᵥ M.jac δ 0 (ket m)| ≤ t * M.slack #m
      have e := not_not.1 (mt (p m) y)
      --> e : #m % 2 = 1
      rw [FD l Y m e, slack, if_pos e]
      --> ⊢ |F l Y m| ≤ t * (M.W #m / 8)
      exact h m e c⟩
  --> mp : ∀ (l : ℝ) (Y : Vec) (t : ℝ), l ≤ M.ω → Inv Y → Par 1 Y → 0 ≤ t → |Y {0}| ≤ t * M.W 1 → (∀ (m : Finset Pt), #m % 2 = 1 → 2 ≤ #m → |F l Y m| ≤ t * (M.W #m / 8)) → ∀ (x : Cfg), |Y x| ≤ t * M.W #x
  have cmp {l k Y Z} (y : Sol l Y) (w : Sol k Z) (y1 : Y {0} = M.W 1) (z1 : Z {0} = M.W 1) :
      |F l Y {0} - F k Z {0} + (l - k) * M.W 1| ≤ 15 / 16 * |(l - k) * M.W 1| := by
    have u := mp k Z 1 w.1 w.2.1 w.2.2.1 zero_le_one (by simp [z1, abs_of_pos W1]) fun m e c => by rw [w.2.2.2 m e c, abs_zero]; /-> m : Finset Pt;  e : #m % 2 = 1;  c : 2 ≤ #m  ⊢ 0 ≤ 1 * (M.W #m / 8) -/ linarith [H.W_nonneg (n := #m)]
    --> u : ∀ (x : Cfg), |Z x| ≤ 1 * M.W #x
    have i : Inv (Y - Z) := fun g a m => by simp [y.2.1 g a, w.2.1 g a]
    have d (m) : F l (Y - Z) m = F l Y m - F k Z m + (l - k) * Z m := by simp [F]; /-> ⊢ (M.d * ↑(#m) - l) * (Y m - Z m) + (Y ⬝ᵥ M.jac δ 0 (ket m) - Z ⬝ᵥ M.jac δ 0 (ket m)) = (M.d * ↑(#m) - l) * Y m + Y ⬝ᵥ M.jac δ 0 (ket m) - ((M.d * ↑(#m) - k) * Z m + Z ⬝ᵥ M.jac δ 0 (ket m)) + (l - k) * Z m -/ ring
    have := mp l _ (8 * |l - k|) y.1 i (fun m h => by simp [y.2.2.1 m h, w.2.2.1 m h]) (by positivity) (by simp [y1, z1, W1]) fun m e c => by
      --> m : Finset Pt;  e : #m % 2 = 1;  c : 2 ≤ #m  ⊢ |F l (Y - Z) m| ≤ 8 * |l - k| * (M.W #m / 8)
      grw [d, y.2.2.2 m e c, w.2.2.2 m e c, sub_self, zero_add, abs_mul, u]
      --> ⊢ |l - k| * (1 * M.W #m) ≤ 8 * |l - k| * (M.W #m / 8)
      linarith
    --> this : ∀ (x : Cfg), |(Y - Z) x| ≤ 8 * |l - k| * M.W #x
    have := scaled i this (by positivity) fun _ u => H.one b u (by simp [y1, z1])
    --> this : |(Y - Z) ⬝ᵥ M.jac δ 0 (ket {0})| ≤ 8 * |l - k| * (15 / 128 * M.W 1)
    convert this using 1
    --> ⊢ |F l Y {0} - F k Z {0} + (l - k) * M.W 1| = |(Y - Z) ⬝ᵥ M.jac δ 0 (ket {0})|
    · rw [← z1, ← d]; /-> ⊢ |F l (Y - Z) {0}| = |(Y - Z) ⬝ᵥ M.jac δ 0 (ket {0})| -/ simp [F, y1, z1]
    --> ⊢ 15 / 16 * |(l - k) * M.W 1| = 8 * |l - k| * (15 / 128 * M.W 1)
    · rw [abs_mul, abs_of_pos W1]; /-> ⊢ 15 / 16 * (|l - k| * M.W 1) = 8 * |l - k| * (15 / 128 * M.W 1) -/ ring
  have ex (l) (q : l ≤ M.ω) : ∃ Y, M.Unit Y ∧ (Y - eps 1 Y) {0} = M.W 1 ∧ (l = M.ω → M.Solves δ Y 0) ∧ Sol l (Y - eps 1 Y) := by
    obtain ⟨Y, u, o, e⟩ := H.solve (g := fun m => if #m = 1 then M.W 1 else 0) b (sub_nonneg.2 q) (by simp [Inv]) fun m => by split <;> simp [abs_of_pos W1, H.slack_nonneg]
    --> Y : Vec;  u : M.Unit Y;  o : Y {0} = if #{0} = 1 then M.W 1 else 0
    --> e : ∀ (m : Finset Pt), 2 ≤ #m → (M.D #m + (M.ω - l)) * Y m + Y ⬝ᵥ M.jac δ (1 - #m % 2) (ket m) = if #m = 1 then M.W 1 else 0
    replace e (m c) := (e m c).trans (if_neg (by omega))
    --> e : ∀ (m : Finset Pt), 2 ≤ #m → (M.D #m + (M.ω - l)) * Y m + Y ⬝ᵥ M.jac δ (1 - #m % 2) (ket m) = 0
    refine ⟨Y, u, by simp [eps_apply, o], fun h => by simpa [Solves, h] using e, q, fun g a m => by simp [eps_apply, u.1 g a], by simp [par_iff, eps_eps], fun m h c => ?_⟩
    --> m : Finset Pt;  h : #m % 2 = 1;  c : 2 ≤ #m  ⊢ F l (Y - (eps 1) Y) m = 0
    simpa [← FD _ _ _ h, eps_dot, H.jac_odd h, eps_apply, h] using e m c
  choose! X uX oX eX sX using ex
  --> X : ℝ → Vec;  uX : ∀ l ≤ M.ω, M.Unit (X l);  oX : ∀ l ≤ M.ω, (X l - (eps 1) (X l)) {0} = M.W 1
  --> eX : ∀ l ≤ M.ω, l = M.ω → M.Solves δ (X l) 0;  sX : ∀ l ≤ M.ω, Sol l (X l - (eps 1) (X l))
  let f (l) := F l (X l - eps 1 (X l)) {0}
  have all (l) (q : l ≤ M.ω) (v) (p : Par 1 v) : (X l - eps 1 (X l)) ⬝ᵥ (M.Hb δ v - (low 0 + l) • v) = f l * ((fun m => if #m = 1 then 1 else 0) ⬝ᵥ v) := by
    rw [dotProduct_sub, ← dot_op, dotProduct_smul, ← smul_dotProduct, ← sub_dotProduct, ← smul_eq_mul, ← smul_dotProduct]
    --> ⊢ ((fun m => (X l - (eps 1) (X l)) ⬝ᵥ (M.Hb δ) (ket m)) - (low 0 + l) • (X l - (eps 1) (X l))) ⬝ᵥ v = (f l • fun m => if #m = 1 then 1 else 0) ⬝ᵥ v
    obtain ⟨-, i, o, e⟩ := sX l q
    --> i : Inv (X l - (eps 1) (X l));  o : Par 1 (X l - (eps 1) (X l))
    --> e : ∀ (m : Finset Pt), #m % 2 = 1 → 2 ≤ #m → F l (X l - (eps 1) (X l)) m = 0
    simp only [f]
    --> ⊢ … = (F l (X l - (eps 1) (X l)) {0} • fun m => if #m = 1 then 1 else 0) ⬝ᵥ v
    generalize X l - eps 1 (X l) = Y at i o e
    --> Y : Vec;  i : Inv Y;  o : Par 1 Y;  e : ∀ (m : Finset Pt), #m % 2 = 1 → 2 ≤ #m → F l Y m = 0
    --> ⊢ ((fun m => Y ⬝ᵥ (M.Hb δ) (ket m)) - (low 0 + l) • Y) ⬝ᵥ v = (F l Y {0} • fun m => if #m = 1 then 1 else 0) ⬝ᵥ v
    refine dot_congr fun m y => ?_
    --> m : Cfg;  y : v m ≠ 0
    --> ⊢ ((fun m => Y ⬝ᵥ (M.Hb δ) (ket m)) - (low 0 + l) • Y) m = (F l Y {0} • fun m => if #m = 1 then 1 else 0) m
    have h := not_not.1 (mt (p m) y)
    --> h : #m % 2 = 1
    refine (hF l Y m (h ▸ o)).symm.trans ?_
    --> ⊢ F l Y m = (F l Y {0} • fun m => if #m = 1 then 1 else 0) m
    by_cases c : #m = 1
    --> c : #m = 1
    · obtain ⟨x, rfl⟩ := card_eq_one.1 c
      --> x : Pt;  y : v {x} ≠ 0;  h : #{x} % 2 = 1;  c : #{x} = 1
      --> ⊢ F l Y {x} = (F l Y {0} • fun m => if #m = 1 then 1 else 0) {x}
      simpa [F, jac, i.single c] using i.semi (tay_semi (k := 0) (b.1.fix 0 x) (tay_semi (k := 0) (H.inv.fix 0 x) (ad_semi (rot_mono (P := {0}) (Q := ∅)) (H.fix 0 x))))
    --> c : ¬#m = 1
    · simp [e m h (by omega), c]
  obtain ⟨c, c0, hc⟩ : ∃ c, 0 ≤ c ∧ X M.ω ⬝ᵥ M.res 0 = f M.ω * c := by
    obtain ⟨v, e⟩ : ∃ v, v = M.u + δ - eps 1 (M.u + δ) := ⟨_, rfl⟩
    have p : Par 1 v := by simp [e, par_iff, eps_eps]
    refine ⟨_, sum_nonneg fun m _ => ?_, .trans ?_ (all _ le_rfl v p)⟩
    --> m : Finset Pt;  x✝ : m ∈ univ  ⊢ 0 ≤ (fun m => if #m = 1 then 1 else 0) m * v m
    · by_cases c : #m = 1 <;> simp [c, e, eps_apply, b.2.1 m]
      --> c : #m = 1  ⊢ 0 ≤ M.u m
      exact H.inv.single c ▸ H.pos
    --> ⊢ X M.ω ⬝ᵥ M.res 0 = (X M.ω - (eps 1) (X M.ω)) ⬝ᵥ ((M.Hb δ) v - (low 0 + M.ω) • v)
    have s := secant b (eX _ le_rfl rfl)
    --> s : X M.ω ⬝ᵥ M.res δ = X M.ω ⬝ᵥ M.res 0 + 0 ⬝ᵥ δ
    rw [zero_dotProduct, add_zero] at s
    --> s : X M.ω ⬝ᵥ M.res δ = X M.ω ⬝ᵥ M.res 0
    have k := congr(tay (cre (M.u + δ)) 0 (tay oT 0 $H0_eps.eq) (ket ∅))
    --> k : ((tay (cre (M.u + δ)) 0) ((tay oT 0) (eps 1 * H0))) (ket ∅) = ((tay (cre (M.u + δ)) 0) ((tay oT 0) (H0 * eps 1))) (ket ∅)
    have ce (w) : cre v w = cre v (eps 1 w) := by
      simp only [cre_eq, ContinuousLinearMap.sum_apply]
      --> ⊢ ∑ i, (v i • mono i ∅) w = ∑ i, (v i • mono i ∅) ((eps 1) w)
      refine sum_congr rfl fun m _ => ?_
      --> m : Cfg;  x✝ : m ∈ univ  ⊢ (v m • mono m ∅) w = (v m • mono m ∅) ((eps 1) w)
      by_cases h : #m % 2 = 1
      --> h : #m % 2 = 1
      · simp [mono, show eps #m = eps 1 by simp only [eps, h], eps_eps]
      --> h : ¬#m % 2 = 1
      · simp [p m h]
    have eT : Commute (eps 1) oT := .sum_right _ _ _ fun _ _ => .smul_right (.sum_right _ _ _ fun x _ => ket_ext fun s => by
      --> x✝² : ℕ;  x✝¹ : x✝² ∈ range 2;  x : Pt;  x✝ : x ∈ univ;  s : Cfg
      --> ⊢ (eps 1 * ((fun x => ob {x}) x * (fun x => ob {x}) (x + dir x✝²))) (ket s) = ((fun x => ob {x}) x * (fun x => ob {x}) (x + dir x✝²) * eps 1) (ket s)
      simp only [ContinuousLinearMap.mul_apply, ob_ket, op_ite, eps_ket, map_zero]
      --> ⊢ (if {x + dir x✝²} ⊆ s then if {x} ⊆ s \ {x + dir x✝²} then if True ∧ #((s \ {x + dir x✝²}) \ {x}) % 2 = 1 then 0 else ket ((s \ {x + dir x✝²}) \ {x}) else 0 else 0) = if True ∧ #s % 2 = 1 then 0 else if {x + dir x✝²} ⊆ s then if {x} ⊆ s \ {x + dir x✝²} then ket ((s \ {x + dir x✝²}) \ {x}) else 0 else 0
      split_ifs with a b <;> try rfl
      --> a : {x + dir x✝²} ⊆ s;  b : {x} ⊆ s \ {x + dir x✝²}
      --> h✝¹ : True ∧ #((s \ {x + dir x✝²}) \ {x}) % 2 = 1;  h✝ : ¬(True ∧ #s % 2 = 1)
      --> ⊢ 0 = ket ((s \ {x + dir x✝²}) \ {x})
      all_goals
        have a := card_sdiff_add_card_eq_card a
        have b := card_sdiff_add_card_eq_card b
        simp only [card_singleton, true_and] at *
        omega) _
    simp only [tay_mul, tay_fix eT, tay_eps] at k
    --> k : ((eps 1 + cre ((eps 1) (M.u + δ) - (M.u + δ))) * (tay (cre (M.u + δ)) 0) ((tay oT 0) H0)) (ket ∅) = ((tay (cre (M.u + δ)) 0) ((tay oT 0) H0) * (eps 1 + cre ((eps 1) (M.u + δ) - (M.u + δ)))) (ket ∅)
    rw [← Hb, ← neg_sub, ← e] at k
    --> k : ((eps 1 + cre (-v)) * M.Hb δ) (ket ∅) = (M.Hb δ * (eps 1 + cre (-v))) (ket ∅)
    simp [ce (M.Hb δ _), hE] at k
    --> k : low 0 • ket ∅ + -(low 0 • v) = (M.Hb δ) (ket ∅) + -(M.Hb δ) v
    rw [← s, show M.Hb δ v = M.Hb δ (ket ∅) - low 0 • ket ∅ + low 0 • v by linear_combination (norm := module) k]
    --> ⊢ X M.ω ⬝ᵥ M.res δ = (X M.ω - (eps 1) (X M.ω)) ⬝ᵥ ((M.Hb δ) (ket ∅) - low 0 • ket ∅ + low 0 • v - (low 0 + M.ω) • v)
    refine sum_congr rfl fun m _ => ?_
    --> m : Cfg;  x✝ : m ∈ univ  ⊢ X M.ω m * M.res δ m = (X M.ω - (eps 1) (X M.ω)) m * … m
    obtain c | c | c : #m % 2 = 1 ∨ #m = 0 ∨ 2 ≤ #m ∧ #m % 2 = 0 := by omega
    · have n : m ≠ ∅ := by rintro rfl; /-> x✝ : ∅ ∈ univ;  c : #∅ % 2 = 1  ⊢ False -/ cases c
      simp [eps_apply, c, vac m n, ket_apply, n, e]
      --> ⊢ M.res δ m = M.res δ m + M.ω * (M.u m + δ m) + low 0 * (M.u m + δ m) - (low 0 + M.ω) * (M.u m + δ m) ∨ X M.ω m = 0
      left; /-> ⊢ M.res δ m = M.res δ m + M.ω * (M.u m + δ m) + low 0 * (M.u m + δ m) - (low 0 + M.ω) * (M.u m + δ m) -/ ring
    · have : X M.ω m = 0 := by simpa only [c, H.W0, abs_nonpos_iff] using (uX _ le_rfl).2 m
      simp [eps_apply, this]
    · simp [eps_apply, c, z m]
  refine ⟨X M.ω, uX _ le_rfl, by simpa [eps_apply] using oX _ le_rfl, eX _ le_rfl rfl, fun h => ?_, fun h => not_lt.1 fun l => ?_⟩ <;> rw [hc] at h
  --> h : f M.ω * c < 0  ⊢ low 1 - low 0 ≤ M.ω
  · have n := neg_of_mul_neg_left h c0
    --> n : f M.ω < 0
    have C (l k) (a : l ≤ M.ω) (c : k ≤ M.ω) : |f l - f k + _| ≤ _ := cmp (sX l a) (sX k c) (oX l a) (oX k c)
    --> C : ∀ (l k : ℝ), l ≤ M.ω → k ≤ M.ω → |f l - f k + (l - k) * M.W 1| ≤ 15 / 16 * |(l - k) * M.W 1|
    have L : LipschitzOnWith _ f (Set.Iic M.ω) := .of_dist_le' (K := 2 * M.W 1) fun l a k c => by
      --> c0 : 0 ≤ c✝;  hc : X M.ω ⬝ᵥ M.res 0 = f M.ω * c✝;  h : f M.ω * c✝ < 0;  l : ℝ;  a : l ∈ Set.Iic M.ω
      --> k : ℝ;  c : k ∈ Set.Iic M.ω  ⊢ dist (f l) (f k) ≤ 2 * M.W 1 * dist l k
      have := (abs_sub _ ((l - k) * M.W 1)).trans (add_le_add (C l k a c) le_rfl)
      --> this : |f l - f k + (l - k) * M.W 1 - (l - k) * M.W 1| ≤ 15 / 16 * |(l - k) * M.W 1| + |(l - k) * M.W 1|
      rw [add_sub_cancel_right, abs_mul, abs_of_pos W1] at this
      --> this : |f l - f k| ≤ 15 / 16 * (|l - k| * M.W 1) + |l - k| * M.W 1
      simp only [Real.dist_eq]
      --> ⊢ |f l - f k| ≤ 2 * M.W 1 * |l - k|
      nlinarith only [this, W1, abs_nonneg (l - k)]
    --> L : LipschitzOnWith (2 * M.W 1).toNNReal f (Set.Iic M.ω)
    have q : M.ω + 16 * f M.ω / M.W 1 ≤ M.ω := add_le_of_nonpos_right (div_nonpos_of_nonpos_of_nonneg (by linarith) W1.le)
    have := C _ _ q le_rfl
    --> this : |f (M.ω + 16 * f M.ω / M.W 1) - f M.ω + (M.ω + 16 * f M.ω / M.W 1 - M.ω) * M.W 1| ≤ 15 / 16 * |(M.ω + 16 * f M.ω / M.W 1 - M.ω) * M.W 1|
    rw [add_sub_cancel_left, div_mul_cancel₀ _ W1.ne', abs_le, abs_of_neg (by linarith)] at this
    --> this : -(15 / 16 * -(16 * f M.ω)) ≤ … + 16 * f M.ω ∧ f (M.ω + 16 * f M.ω / M.W 1) - f M.ω + 16 * f M.ω ≤ 15 / 16 * -(16 * f M.ω)
    obtain ⟨l, (q : l ≤ M.ω), e⟩ := isPreconnected_Iic.intermediate_value (le_refl M.ω) q L.continuousOn ⟨n.le, by linarith only [this.1]⟩
    --> l : ℝ;  q : l ≤ M.ω;  e : f l = 0
    obtain ⟨-, -, o, -⟩ := sX l q
    --> o : Par 1 (X l - (eps 1) (X l))
    specialize all l q
    --> all : ∀ (v : Vec), Par 1 v → (X l - (eps 1) (X l)) ⬝ᵥ ((M.Hb δ) v - (low 0 + l) • v) = f l * (fun m => if #m = 1 then 1 else 0) ⬝ᵥ v
    specialize oX l q
    --> oX : (X l - (eps 1) (X l)) {0} = M.W 1
    generalize X l - eps 1 (X l) = Y at all oX o
    --> Y : Vec
    --> all : ∀ (v : Vec), Par 1 v → Y ⬝ᵥ ((M.Hb δ) v - (low 0 + l) • v) = f l * (fun m => if #m = 1 then 1 else 0) ⬝ᵥ v
    --> oX : Y {0} = M.W 1;  o : Par 1 Y
    obtain ⟨w, hw⟩ : ∃ w, ∀ v, w ⬝ᵥ v = Y ⬝ᵥ T v := ⟨_, fun _ => dot_op⟩
    obtain ⟨u, p, hu⟩ : ∃ u, Par 1 u ∧ ∀ v, Par 1 v → u ⬝ᵥ v = Y ⬝ᵥ T v := ⟨w - eps 1 w, by simp +contextual [par_iff, eps_eps, eps_dot, hw]⟩
    have tp {A v} (t : Tri A) (p : Par 1 v) : Par 1 (A v) := by simp [par_iff, ← t.eq v, (par_iff one_lt_two).1 p]
    have a := (minimizer one_lt_two).1 u p
    --> a : low 1 * u ⬝ᵥ u ≤ u ⬝ᵥ H0 u
    have d := all _ (tp tT p)
    --> d : Y ⬝ᵥ ((M.Hb δ) (T u) - (low 0 + l) • T u) = f l * (fun m => if #m = 1 then 1 else 0) ⬝ᵥ T u
    rw [← TS (M.Hb δ _), ← hS, ST, e, zero_mul, dotProduct_sub, dotProduct_smul, ← hu _ p, ← hu _ (p.H0 one_lt_two), sub_eq_zero] at d
    --> d : u ⬝ᵥ H0 u = (low 0 + l) • (u ⬝ᵥ u)
    have := le_of_mul_le_mul_right (a.trans_eq d) (dot_pos fun h => by
      --> h : u = 0  ⊢ False
      simpa [h, TS, oX, W1.ne] using hu (S (ket {0})) (tp tS (by simp [par_iff])))
    --> this : low 1 ≤ low 0 + l
    linarith
  --> h : 0 < f M.ω * c;  l : low 1 - low 0 < M.ω  ⊢ False
  obtain ⟨Y, n, i, p, e⟩ := left 1 one_lt_two
  --> Y : Vec;  n : Y ≠ 0;  i : Inv Y;  p : Par 1 Y
  --> e : ∀ (m : Finset Pt), #m % 2 = 1 → Y ⬝ᵥ (M.Hb δ) (ket m) = low 1 * Y m
  have s (c : ℝ) (m) (h : #m % 2 = 1) : F (low 1 - low 0) (c • Y) m = 0 := by
    rw [hF _ _ _ fun x y => by simp [p x (h ▸ y)]]
    --> ⊢ c • Y ⬝ᵥ (M.Hb δ) (ket m) - (low 0 + (low 1 - low 0)) * (c • Y) m = 0
    simp [e m h]
    --> ⊢ c * (low 1 * Y m) - low 1 * (c * Y m) = 0
    ring
  have y : Y {0} ≠ 0 := fun y => n (funext (by
    --> y : Y {0} = 0  ⊢ ∀ (x : Cfg), Y x = 0 x
    simpa using mp _ Y 0 l.le i p le_rfl (by simpa) fun m h _ => by simpa using s 1 m h))
  have := cmp (Z := (M.W 1 / Y {0}) • Y) (sX _ le_rfl) ⟨l.le, i.smul _, fun x y => by simp [p x y], fun m h _ => s _ m h⟩ (oX _ le_rfl) (by simp [y])
  --> this : |F M.ω (X M.ω - (eps 1) (X M.ω)) {0} - F (low 1 - low 0) ((M.W 1 / Y {0}) • Y) {0} + (M.ω - (low 1 - low 0)) * M.W 1| ≤ 15 / 16 * |(M.ω - (low 1 - low 0)) * M.W 1|
  have q := mul_pos (sub_pos.2 l) W1
  --> q : 0 < (M.ω - (low 1 - low 0)) * M.W 1
  rw [s _ _ rfl, abs_le, abs_of_pos q] at this
  --> this : -(15 / 16 * ((M.ω - (low 1 - low 0)) * M.W 1)) ≤ F M.ω (X M.ω - (eps 1) (X M.ω)) {0} - 0 + (M.ω - (low 1 - low 0)) * M.W 1 ∧ F M.ω (X M.ω - (eps 1) (X M.ω)) {0} - 0 + (M.ω - (low 1 - low 0)) * M.W 1 ≤ 15 / 16 * ((M.ω - (low 1 - low 0)) * M.W 1)
  linarith only [this.2, q, pos_of_mul_pos_left h c0]

end Model
end Pg
end
end

section -- G.Word


noncomputable section
namespace Pg
open Chance Finset
variable {S A B A0 B0 : Finset ℕ} {a b c e f g i j n p q s t x y an E w0 w1 w2 w3 w4 w5 w6 m0 m1 m2 m3 m4 m5 m6 : ℕ}

def cnt (S : Finset ℕ) (a : ℕ) := #{x ∈ S | a < x}
@[irreducible] def dig (S : Finset ℕ) (i : ℕ) := Nat.find (p := (cnt S · ≤ i)) ⟨S.sup id, by
  --> ⊢ cnt S (S.sup id) ≤ i
  rw [cnt, filter_false_of_mem fun x h => by exact (le_sup (f := id) h).not_gt]; /-> ⊢ #∅ ≤ i -/ simp⟩
lemma lt_dig : a < dig S i ↔ i < cnt S a := by
  simp only [dig, Nat.lt_find_iff, not_le]
  --> ⊢ (∀ m ≤ a, i < cnt S m) ↔ i < cnt S a
  exact ⟨(· a le_rfl), fun h m l => h.trans_le (card_le_card (by grind))⟩
lemma dig_ins (h : c ∉ S) : dig (insert c S) i = max (dig S i) (min (if i = 0 then c else dig S (i-1)) c) := eq_of_forall_lt_iff fun a => by
  --> ⊢ a < dig (insert c S) i ↔ a < max (dig S i) (min (if i = 0 then c else dig S (i - 1)) c)
  have : cnt (insert c S) a = (if a < c then 1 else 0) + cnt S a := by simp only [cnt, card_filter, sum_insert h]
  split <;> simp only [lt_max_iff, lt_min_iff, lt_dig] <;> lia
lemma dig_le (h : ∀ x ∈ S, x ≤ c) (i) : dig S i ≤ c := by rw [← not_lt, lt_dig, cnt, filter_false_of_mem (by simpa)]; /-> ⊢ ¬i < #∅ -/ simp
lemma dig_anti (S i) : dig S i ≤ dig S (i-1) := le_of_forall_lt (by simp only [lt_dig]; /-> ⊢ ∀ (c : ℕ), i < cnt S c → i - 1 < cnt S c -/ omega)
lemma dig_top (h : ∀ x ∈ S, x < c) : dig (insert c S) i = if i = 0 then c else dig S (i-1) := by
  have := dig_le fun x m => (h x m).le
  --> this : ∀ (i : ℕ), dig S i ≤ c
  have := dig_anti S i
  --> this : dig S i ≤ dig S (i - 1)
  rw [dig_ins] <;> grind
lemma sum_dig {M} [AddCommMonoid M] (f : ℕ → M) : ∑ i ∈ range #S, f (dig S i) = ∑ x ∈ S, f x := by
  induction' S using induction_on_max with c S h ih
  --> ⊢ ∑ i ∈ range #∅, f (dig ∅ i) = ∑ x ∈ ∅, f x
  · rfl
  --> c : ℕ;  h : ∀ x ∈ S, x < c;  ih : ∑ i ∈ range #S, f (dig S i) = ∑ x ∈ S, f x
  --> ⊢ ∑ i ∈ range #(insert c S), f (dig (insert c S) i) = ∑ x ∈ insert c S, f x
  · simp [show c ∉ S by grind, sum_range_succ', dig_top h, ih, add_comm (f c)]
lemma dig_mem (h : i < #S) : dig S i ∈ S := by
  have := sum_dig (S := S) fun x => if x ∈ S then 0 else 1
  --> this : (∑ i ∈ range #S, if dig S i ∈ S then 0 else 1) = ∑ x ∈ S, if x ∈ S then 0 else 1
  simp +contextual at this
  --> this : ∀ i < #S, dig S i ∈ S
  exact this i h
lemma dig_zero (h : #S ≤ i) : dig S i = 0 := Nat.eq_zero_of_not_pos fun l => (lt_dig.1 l).not_ge ((card_filter_le ..).trans h)
def Dg (S : Finset ℕ) : Prop := ∀ a ∈ S, 0 < a ∧ a < 4096
lemma Dg.zero (h : Dg S) : dig S i = 0 ↔ #S ≤ i := ⟨fun z => not_lt.1 fun l => (h _ (dig_mem l)).1.ne' z, dig_zero⟩
lemma Dg.lt (h : Dg S) (i) : dig S i < 4096 := Nat.lt_succ_of_le (dig_le (fun x m => Nat.le_of_lt_succ (h x m).2) i)
lemma Dg.tail (h : Dg (insert c S)) : Dg S := fun _ m => h _ (by simp [m])

@[irreducible] def wd (S : Finset ℕ) (j : ℕ) := dig S (5*j) + dig S (5*j+1) * 4096 + dig S (5*j+2) * 16777216 + dig S (5*j+3) * 68719476736 + dig S (5*j+4) * 281474976710656
lemma Dg.digs (h : Dg S) (j) : wd S j % 4096 = dig S (5*j) ∧ wd S j / 4096 % 4096 = dig S (5*j+1) ∧ wd S j / 16777216 % 4096 = dig S (5*j+2) ∧
    wd S j / 68719476736 % 4096 = dig S (5*j+3) ∧ wd S j / 281474976710656 % 4096 = dig S (5*j+4) ∧ wd S j < 1152921504606846976 := by
  have := h.lt (5*j); have := h.lt (5*j+1); have := h.lt (5*j+2); have := h.lt (5*j+3); have := h.lt (5*j+4)
  --> this✝³ : dig S (5 * j) < 4096;  this✝² : dig S (5 * j + 1) < 4096;  this✝¹ : dig S (5 * j + 2) < 4096
  --> this✝ : dig S (5 * j + 3) < 4096;  this : dig S (5 * j + 4) < 4096
  unfold wd
  and_intros <;> omega
lemma wd_zero (h : #S ≤ 5 * j) : wd S j = 0 := by simp [wd, dig_zero h, dig_zero (le_add_right h)]
lemma Dg.wd (h : Dg S) : wd S j = 0 ↔ #S ≤ 5 * j := ⟨fun z => h.zero.1 (by rw [← (h.digs j).1, z]), wd_zero⟩
lemma Dg.short (h : Dg S) (j) : (Pg.wd S j < 1 ↔ #S ≤ 5*j) ∧ (Pg.wd S j < 4096 ↔ #S ≤ 5*j+1) ∧ (Pg.wd S j < 16777216 ↔ #S ≤ 5*j+2) ∧
    (Pg.wd S j < 68719476736 ↔ #S ≤ 5*j+3) ∧ (Pg.wd S j < 281474976710656 ↔ #S ≤ 5*j+4) := by
  have := h.lt (5*j); have := h.lt (5*j+1); have := h.lt (5*j+2); have := h.lt (5*j+3)
  --> this✝² : dig S (5 * j) < 4096;  this✝¹ : dig S (5 * j + 1) < 4096;  this✝ : dig S (5 * j + 2) < 4096
  --> this : dig S (5 * j + 3) < 4096
  have a := dig_anti S (5*j+1); have b := dig_anti S (5*j+2); have c := dig_anti S (5*j+3); have d := dig_anti S (5*j+4)
  --> a : dig S (5 * j + 1) ≤ dig S (5 * j + 1 - 1);  b : dig S (5 * j + 2) ≤ dig S (5 * j + 2 - 1)
  --> c : dig S (5 * j + 3) ≤ dig S (5 * j + 3 - 1);  d : dig S (5 * j + 4) ≤ dig S (5 * j + 4 - 1)
  simp only [← h.zero, Pg.wd]; simp at a b c d
  --> b : dig S (5 * j + 2) ≤ dig S (5 * j + 1);  c : dig S (5 * j + 3) ≤ dig S (5 * j + 2)
  --> d : dig S (5 * j + 4) ≤ dig S (5 * j + 3);  a : dig S (5 * j + 1) ≤ dig S (5 * j)  ⊢ (long)
  and_intros <;> omega
lemma image_dig : (range #S).image (dig S) = S := by
  ext x
  --> x : ℕ  ⊢ x ∈ image (dig S) (range #S) ↔ x ∈ S
  simpa [Multiset.mem_sum, eq_comm] using congr(x ∈ $(sum_dig (S := S) fun a => ({a} : Multiset ℕ))).to_iff
def Rep (S : Finset ℕ) (w0 w1 w2 w3 w4 w5 w6 : ℕ) : Prop := Dg S ∧ #S ≤ 35 ∧ w0 = wd S 0 ∧ w1 = wd S 1 ∧ w2 = wd S 2 ∧ w3 = wd S 3 ∧ w4 = wd S 4 ∧ w5 = wd S 5 ∧ w6 = wd S 6
lemma Dg.rep (h : Dg S) (l : #S ≤ 35) : Rep S (Pg.wd S 0) (Pg.wd S 1) (Pg.wd S 2) (Pg.wd S 3) (Pg.wd S 4) (Pg.wd S 5) (Pg.wd S 6) := ⟨h, l, rfl, rfl, rfl, rfl, rfl, rfl, rfl⟩
lemma Rep.lt (h : Rep S w0 w1 w2 w3 w4 w5 w6) : w0 < 1152921504606846976 := by simp [h.2.2.1, h.1.digs]
lemma Rep.two (h : Rep S w0 w1 w2 w3 w4 w5 w6) (l : #S ≤ 10) : Rep S w0 w1 0 0 0 0 0 := ⟨h.1, h.2.1, h.2.2.1, h.2.2.2.1, by simp only [eq_comm (a := 0), h.1.wd]; /-> ⊢ #S ≤ 5 * 2 ∧ #S ≤ 5 * 3 ∧ #S ≤ 5 * 4 ∧ #S ≤ 5 * 5 ∧ #S ≤ 5 * 6 -/ omega⟩
lemma Rep.ten (h : Rep S w0 w1 0 w3 w4 w5 w6) : #S ≤ 10 := h.1.wd.1 h.2.2.2.2.1.symm

lemma Rep.sum (h : Rep S w0 w1 w2 w3 w4 w5 w6) (f F : ℕ → ℕ) (z : f 0 = 0)
    (e : ∀ w, F w = if w = 0 then 0 else f (w % 4096) + f (w / 4096 % 4096) + f (w / 16777216 % 4096) + f (w / 68719476736 % 4096) + f (w / 281474976710656 % 4096)) :
    F w0 + F w1 + F w2 + F w3 + F w4 + F w5 + F w6 = ∑ x ∈ S, f x := by
  obtain ⟨h, l, rfl, rfl, rfl, rfl, rfl, rfl, rfl⟩ := h
  --> h : Dg S;  l : #S ≤ 35
  --> ⊢ F (wd S 0) + F (wd S 1) + F (wd S 2) + F (wd S 3) + F (wd S 4) + F (wd S 5) + F (wd S 6) = ∑ x ∈ S, f x
  have this (j) : ∑ i ∈ range 5, f (dig S (5 * j + i)) = F (wd S j) := by
    rw [e, ite_eq_right_iff.2 (by simp +contextual [z])]
    --> ⊢ … = f (wd S j % 4096) + f (wd S j / 4096 % 4096) + f (wd S j / 16777216 % 4096) + f (wd S j / 68719476736 % 4096) + f (wd S j / 281474976710656 % 4096)
    simp [h.digs, sum_range_succ]
  rw [← sum_dig, sum_subset (s₂ := range (7 * 5)) (by simpa) (by simp +contextual [dig_zero, z])]
  --> ⊢ … = ∑ x ∈ range (7 * 5), f (dig S x)
  simp [sum_range_succ, ← this, add_assoc]
lemma Rep.has (h : Rep S w0 w1 w2 w3 w4 w5 w6) (z : a ≠ 0) : has7 a w0 w1 w2 w3 w4 w5 w6 = 0 ↔ a ∉ S := by
  rw [has7, h.sum (if · = a then 1 else 0) (fun w => if w = 0 then 0 else Pg.has a w) (by simp [z.symm]) fun _ => by rw [Pg.has]]
  --> ⊢ (∑ x ∈ S, if x = a then 1 else 0) = 0 ↔ a ∉ S
  simp
lemma has2_eq : has2 a w0 w1 = has7 a w0 w1 0 0 0 0 0 := by simp [has2, has7]
lemma Rep.win (h : Rep S w0 w1 w2 w3 w4 w5 w6) : win t an w0 w1 w2 w3 w4 w5 w6 = ∑ x ∈ S, wbit ((t * 8192 + 4096 - an) % 65536 + x) := by
  simp only [Pg.win]
  --> ⊢ (((((((if w0 = 0 then 0 else win5 (t * 8192 + 4096 - an) w0) + if w1 = 0 then 0 else win5 (t * 8192 + 4096 - an) w1) + if w2 = 0 then 0 else win5 (t * 8192 + 4096 - an) w2) + if w3 = 0 then 0 else win5 (t * 8192 + 4096 - an) w3) + if w4 = 0 then 0 else win5 (t * 8192 + 4096 - an) w4) + if w5 = 0 then 0 else win5 (t * 8192 + 4096 - an) w5) + if w6 = 0 then 0 else win5 (t * 8192 + 4096 - an) w6) = …
  generalize t * _ + _ - an = b
  --> b : ℕ
  --> ⊢ (((((((if w0 = 0 then 0 else win5 b w0) + if w1 = 0 then 0 else win5 b w1) + if w2 = 0 then 0 else win5 b w2) + if w3 = 0 then 0 else win5 b w3) + if w4 = 0 then 0 else win5 b w4) + if w5 = 0 then 0 else win5 b w5) + if w6 = 0 then 0 else win5 b w6) = ∑ x ∈ S, wbit (b % 65536 + x)
  rw [h.sum (fun x => if x = 0 then 0 else wbit (b % 65536 + x)) (fun w => if w = 0 then 0 else win5 b w) (by simp) fun _ => by rw [win5]]
  --> ⊢ (∑ x ∈ S, if x = 0 then 0 else wbit (b % 65536 + x)) = ∑ x ∈ S, wbit (b % 65536 + x)
  exact sum_congr rfl fun x m => if_neg (h.1 x m).1.ne'
lemma Rep.unique (h : Rep A w0 w1 w2 w3 w4 w5 w6) (g : Rep B w0 w1 w2 w3 w4 w5 w6) : A = B := by
  ext a
  --> a : ℕ  ⊢ a ∈ A ↔ a ∈ B
  have := h.1 a; have := g.1 a; have := h.has (a := a); have := g.has (a := a)
  --> this✝² : a ∈ A → 0 < a ∧ a < 4096;  this✝¹ : a ∈ B → 0 < a ∧ a < 4096
  --> this✝ : a ≠ 0 → (has7 a w0 w1 w2 w3 w4 w5 w6 = 0 ↔ a ∉ A)
  --> this : a ≠ 0 → (has7 a w0 w1 w2 w3 w4 w5 w6 = 0 ↔ a ∉ B)
  grind
lemma Rep.leg (h : Rep S w0 w1 w2 w3 w4 w5 w6) (l : i < 35) : leg i w0 w1 w2 w3 w4 w5 w6 = dig S i := by
  obtain ⟨h, -, rfl, rfl, rfl, rfl, rfl, rfl, rfl⟩ := h
  --> h : Dg S  ⊢ Pg.leg i (wd S 0) (wd S 1) (wd S 2) (wd S 3) (wd S 4) (wd S 5) (wd S 6) = dig S i
  have this (j k) (l : k < 5) : wd S j / p2 (k * 12) % 4096 = dig S (5 * j + k) := by interval_cases k <;> simp [p2, h.digs]
  conv_rhs => rw [← Nat.div_add_mod i 5, ← this _ _ (by omega)]
  --> ⊢ … = wd S (i / 5) / p2 (i % 5 * 12) % 4096
  have : i / 5 < 7 := by omega
  rw [Pg.leg]
  --> ⊢ (if i / 5 = 0 then wd S 0 else if i / 5 = 1 then wd S 1 else if i / 5 = 2 then wd S 2 else if i / 5 = 3 then wd S 3 else if i / 5 = 4 then wd S 4 else if i / 5 = 5 then wd S 5 else wd S 6) / p2 (i % 5 * 12) % 4096 = …
  interval_cases i / 5 <;> simp

lemma pop_wd (h : Dg (insert c S)) (t : ∀ x ∈ S, x < c) (e : x = wd (insert c S) (j+1)) : pop1 (wd (insert c S) j) x = wd S j := by
  have := h.lt (5*j)
  --> this : dig (insert c S) (5 * j) < 4096
  rw [pop1, e, (h.digs _).1, wd, wd]
  --> ⊢ (dig (insert c S) (5 * j) + dig (insert c S) (5 * j + 1) * 4096 + dig (insert c S) (5 * j + 2) * 16777216 + dig (insert c S) (5 * j + 3) * 68719476736 + dig (insert c S) (5 * j + 4) * 281474976710656) / 4096 + dig (insert c S) (5 * (j + 1)) * 281474976710656 = dig S (5 * j) + dig S (5 * j + 1) * 4096 + dig S (5 * j + 2) * 16777216 + dig S (5 * j + 3) * 68719476736 + dig S (5 * j + 4) * 281474976710656
  generalize dig (insert c S) (5*j) = y at this
  --> y : ℕ;  this : y < 4096  ⊢ (y + dig (insert c S) (5 * j + 1) * 4096 + … + … + …) / 4096 + … = …
  simp [dig_top t, mul_add]
  --> ⊢ (y + dig S (5 * j) * 4096 + dig S (5 * j + 1) * 16777216 + dig S (5 * j + 2) * 68719476736 + dig S (5 * j + 3) * 281474976710656) / 4096 = …
  omega
lemma cut_wd0 (h : Dg (insert c S)) (t : c ∉ S) (e : x = wd (insert c S) (j+1)) : cutw c (wd (insert c S) j) x = wd S j := by
  have this (i) : dig S i = max (dig (insert c S) (i+1)) (dig (insert c S) i * ((dig (insert c S) i + 4095 - c % 4096) / 4096)) := by
    have := h.lt i; have := h c (by simp); have := dig_anti S i; have := dig_anti S (i+1)
    --> this✝² : dig (insert c S) i < 4096;  this✝¹ : 0 < c ∧ c < 4096;  this✝ : dig S i ≤ dig S (i - 1)
    --> this : dig S (i + 1) ≤ dig S (i + 1 - 1)
    rw [show (_ + _ - c % 4096) / 4096 = if c < dig (insert c S) i then 1 else 0 by split <;> omega]
    --> ⊢ dig S i = max (dig (insert c S) (i + 1)) (dig (insert c S) i * if c < dig (insert c S) i then 1 else 0)
    simp [dig_ins t] at this ⊢
    --> this : dig S (i + 1) ≤ dig S i
    --> ⊢ dig S i = max (dig S (i + 1)) (max (min (dig S i) c) (if c < dig S i then max (dig S i) (min (if i = 0 then c else dig S (i - 1)) c) else 0))
    split_ifs <;> omega
  simp only [cutw, e, h.digs, wd.eq_1 S, this, mul_one, mul_add]
lemma cut_wd (h : Dg (insert c S)) (t : c ∉ S) (e : x = wd (insert c S) (j+1)) : (if wd (insert c S) j = 0 then 0 else cutw c (wd (insert c S) j) x) = wd S j := by
  split
  --> h✝ : wd (insert c S) j = 0  ⊢ 0 = wd S j
  exacts [(wd_zero (by grind [h.wd.1 ‹_›])).symm, cut_wd0 h t e]
lemma ins_wd (h : Dg S) (t : c ∉ S) (l : c < 4096) : insw c c (wd S 0) = wd (insert c S) 0 ∧
    ∀ j i, i = j + 1 → (if max (wd S j / 281474976710656) (wd S i) = 0 then 0 else insw c (wd S j / 281474976710656) (wd S i)) = wd (insert c S) i := by
  refine ⟨?_, fun j i e => (ite_eq_right_iff.2 fun z => by simp [Nat.max_eq_zero_iff.1 z, insw]).trans (e ▸ ?_)⟩ <;>
    simp [insw, h.digs, wd.eq_1 (insert c S), dig_ins t, mul_add, Nat.mod_eq_of_lt l]

lemma mrg_eq (hA : Dg A) (hB : Dg B) (z : ∀ a ∈ A, (a + s) % 4096 ≠ 0)  (l : #A ≤ f) (u : #A + #B ≤ 35) (J : j < 7)
    (b : Prop) [Decidable b] (hb : b → j < 2 ∧ #A + #B ≤ 10) :
    (if b then mrg2 f j n t s (wd A 0) (wd A 1) (wd B 0) (wd B 1) else mrg7 f j n t s (wd A 0) (wd A 1) (wd A 2) (wd A 3) (wd A 4) (wd A 5) (wd A 6) (wd B 0) (wd B 1) (wd B 2) (wd B 3) (wd B 4) (wd B 5) (wd B 6)) =
    letI A := A.image fun a => (a + s) % 4096; if Disjoint B A then shw (n - 5 * j) (if t = 0 then dig (B ∪ A) 0 else t) (wd (B ∪ A) j) else 1152921504606846976 := by
  induction' A using induction_on_max with c A h ih generalizing B f <;> rw [mrg2, mrg7]
  --> hA : Dg ∅;  z : ∀ a ∈ ∅, (a + s) % 4096 ≠ 0;  l : #∅ ≤ f;  u : #∅ + #B ≤ 35
  --> hb : b → j < 2 ∧ #∅ + #B ≤ 10  ⊢ (long)
  · simp only [wd_zero (S := ∅) (j := 0) le_rfl, if_true, image_empty, union_empty, disjoint_empty_right, hB.digs]
    --> ⊢ (if b then shw (n - 5 * j) (if t = 0 then dig B (5 * 0) else t) (if j = 0 then wd B 0 else wd B 1) else shw (n - 5 * j) (if t = 0 then dig B (5 * 0) else t) (if j = 0 then wd B 0 else if j = 1 then wd B 1 else if j = 2 then wd B 2 else if j = 3 then wd B 3 else if j = 4 then wd B 4 else if j = 5 then wd B 5 else wd B 6)) = shw (n - 5 * j) (if t = 0 then dig B 0 else t) (wd B j)
    interval_cases j <;> simp at hb ⊢ <;> simp [hb]
  --> c : ℕ;  h : ∀ x ∈ A, x < c;  hA : Dg (insert c A);  z : ∀ a ∈ insert c A, (a + s) % 4096 ≠ 0
  --> l : #(insert c A) ≤ f;  u : #(insert c A) + #B ≤ 35;  hb : b → j < 2 ∧ #(insert c A) + #B ≤ 10
  --> ⊢ (long)
  have m : c ∉ A := fun m => (h c m).false
  simp only [forall_mem_insert, card_insert_of_notMem m] at z l u hb
  --> z : (c + s) % 4096 ≠ 0 ∧ ∀ x ∈ A, (x + s) % 4096 ≠ 0;  l : #A + 1 ≤ f;  u : #A + 1 + #B ≤ 35
  --> hb : b → j < 2 ∧ #A + 1 + #B ≤ 10  ⊢ (long)
  have H := (hB.rep (by omega)).has z.1
  --> H : has7 ((c + s) % 4096) (wd B 0) (wd B 1) (wd B 2) (wd B 3) (wd B 4) (wd B 5) (wd B 6) = 0 ↔ (c + s) % 4096 ∉ B
  --> ⊢ (long)
  have H2 (x : b) := ((hB.rep (by omega)).two (by have := hb x; omega)).has z.1
  --> H2 : b → (has7 ((c + s) % 4096) (wd B 0) (wd B 1) 0 0 0 0 0 = 0 ↔ (c + s) % 4096 ∉ B)  ⊢ (long)
  simp only [hA.wd, card_insert_of_notMem m, hA.digs, mul_zero, dig_top h, Nat.not_succ_le_zero, if_true, if_false, Nat.add_mod_mod, ne_eq, H, has2_eq, show f ≠ 0 by omega]
  by_cases k : (c + s) % 4096 ∈ B
  --> k : (c + s) % 4096 ∈ B  ⊢ (long)
  · simp +contextual [k, H2]
  --> k : (c + s) % 4096 ∉ B  ⊢ (long)
  specialize @ih (insert ((c + s) % 4096) B) (f-1) hA.tail ((forall_mem_insert ..).2 ⟨by omega, hB⟩) z.2 (by omega)
  rw [card_insert_of_notMem k, ← add_assoc, add_right_comm] at ih
  simp (disch := rfl) only [ins_wd hB k (by omega)]
  have i : (∀ x ∈ A, ¬(x + s) % 4096 = (c + s) % 4096) ↔ True := iff_true_intro fun x m => by have := h x m; have := hA c (by simp); /-> x : ℕ;  m : x ∈ A;  this✝ : x < c;  this : 0 < c ∧ c < 4096  ⊢ ¬(x + s) % 4096 = (c + s) % 4096 -/ omega
  by_cases x : b
  --> x : b  ⊢ (long)
  · simpa [x, k, i, H2, pop_wd hA h, wd_zero (S := insert c A) (j := 2) (by simp [m]; have := hb x; omega)] using ih u hb
  --> x : ¬b  ⊢ (long)
  · simpa [x, k, i, pop_wd hA h, wd_zero (S := insert c A) (j := 7) (by simp [m]; omega)] using ih u hb

lemma shw_sub : shw n t x = x + ones n % 562949953421312 * 2048 - ones n % 562949953421312 * t := by
  rw [Nat.mod_eq_of_lt (by grw [ones, min_le_right] <;> norm_num)]
  --> ⊢ shw n t x = x + ones n * 2048 - ones n * t
  simp only [shw, Nat.mul_sub]
  --> ⊢ (if t ≤ 2048 then x + (ones n * 2048 - ones n * t) else x - (ones n * t - ones n * 2048)) = x + ones n * 2048 - ones n * t
  split
  --> h✝ : t ≤ 2048  ⊢ x + (ones n * 2048 - ones n * t) = x + ones n * 2048 - ones n * t
  · have := Nat.mul_le_mul_left (ones n) ‹_›; /-> this : ones n * t ≤ ones n * 2048 -/ omega
  --> h✝ : ¬t ≤ 2048  ⊢ x - (ones n * t - ones n * 2048) = x + ones n * 2048 - ones n * t
  · have := Nat.mul_le_mul_left (ones n) (le_of_not_ge ‹_›); /-> this : ones n * 2048 ≤ ones n * t -/ omega
def Mrg (x j n t s : ℕ) (A B : Finset ℕ) : Prop := (∀ a ∈ A, (a + s) % 4096 ≠ 0) → letI A := A.image fun a => (a + s) % 4096
  j = 0 ∨ Disjoint B A → x = if Disjoint B A then shw (n - 5 * j) (if t = 0 then dig (B ∪ A) 0 else t) (wd (B ∪ A) j) else 1152921504606846976
inductive Cuts (b : ℕ) (S : Finset ℕ) : ℕ → Finset ℕ → Prop
  | nil : Cuts b S 0 S
  | cons {E : ℕ} {A : Finset ℕ} : E ≠ 0 → b + E % 512 ∉ A → Cuts b S (E / 512) A → Cuts b S E (insert (b + E % 512) A)
lemma Cuts.step (h : Cuts b S E A) (d : Dg A) (e : (if E = 0 then 0 else b + E % 512) = c) : ∃ B, Cuts b S (E / 512) B ∧ Dg B ∧ (∀ y, y ∈ A ∧ y ≠ c ↔ y ∈ B) ∧
    ∀ i x, x = dig A (i+1) → (if c < dig A i then dig A i else x) = dig B i := by
  obtain _ | @⟨_, B, z, m, h⟩ := h
  --> e : (if 0 = 0 then 0 else b + 0 % 512) = c;  d : Dg S
  --> ⊢ ∃ B, Cuts b S (0 / 512) B ∧ Dg B ∧ (∀ (y : ℕ), y ∈ S ∧ y ≠ c ↔ y ∈ B) ∧ ∀ (i x : ℕ), x = dig S (i + 1) → (if c < dig S i then dig S i else x) = dig B i
  · obtain rfl : 0 = c := e
    --> ⊢ ∃ B, Cuts b S (0 / 512) B ∧ Dg B ∧ (∀ (y : ℕ), y ∈ S ∧ y ≠ 0 ↔ y ∈ B) ∧ ∀ (i x : ℕ), x = dig S (i + 1) → (if 0 < dig S i then dig S i else x) = dig B i
    exact ⟨S, .nil, d, fun y => and_iff_left_of_imp (d y · |>.1.ne'), fun i x e => by have := dig_anti S (i+1); simp at this; /-> i x : ℕ;  e : x = dig S (i + 1);  this : dig S (i + 1) ≤ dig S i  ⊢ (if 0 < dig S i then dig S i else x) = dig S i -/ lia⟩
  --> B : Finset ℕ;  z : E ≠ 0;  m : b + E % 512 ∉ B;  h : Cuts b S (E / 512) B
  --> d : Dg (insert (b + E % 512) B)
  --> ⊢ ∃ B_1, Cuts b S (E / 512) B_1 ∧ Dg B_1 ∧ (∀ (y : ℕ), y ∈ insert (b + E % 512) B ∧ y ≠ c ↔ y ∈ B_1) ∧ ∀ (i x : ℕ), x = dig (insert (b + E % 512) B) (i + 1) → (if c < dig (insert (b + E % 512) B) i then dig (insert (b + E % 512) B) i else x) = dig B_1 i
  rw [if_neg z] at e
  --> e : b + E % 512 = c
  rw [e] at m d ⊢
  --> m : c ∉ B;  d : Dg (insert c B)
  --> ⊢ ∃ B_1, Cuts b S (E / 512) B_1 ∧ Dg B_1 ∧ (∀ (y : ℕ), y ∈ insert c B ∧ y ≠ c ↔ y ∈ B_1) ∧ ∀ (i x : ℕ), x = dig (insert c B) (i + 1) → (if c < dig (insert c B) i then dig (insert c B) i else x) = dig B_1 i
  refine ⟨B, h, d.tail, by grind, fun i x e => ?_⟩
  --> i x : ℕ;  e : x = dig (insert c B) (i + 1)
  --> ⊢ (if c < dig (insert c B) i then dig (insert c B) i else x) = dig B i
  have a := dig_anti B i; have b := dig_anti B (i+1)
  --> e✝ : b✝ + E % 512 = c;  h : Cuts b✝ S (E / 512) B;  a : dig B i ≤ dig B (i - 1)
  --> b : dig B (i + 1) ≤ dig B (i + 1 - 1)
  simp only [e, dig_ins m, Nat.add_sub_cancel, Nat.succ_ne_zero, if_false] at b ⊢
  --> b : dig B (i + 1) ≤ dig B i
  --> ⊢ (if c < max (dig B i) (min (if i = 0 then c else dig B (i - 1)) c) then max (dig B i) (min (if i = 0 then c else dig B (i - 1)) c) else max (dig B (i + 1)) (min (dig B i) c)) = dig B i
  split_ifs <;> omega
lemma has_ten (h : Dg A) (l : #A ≤ 10) (z : y ≠ 0) : ((y = dig A 0 ∨ y = dig A 1 ∨ y = dig A 2 ∨ y = dig A 3 ∨ y = dig A 4 ∨ y = dig A 5 ∨ y = dig A 6 ∨
    16777216 ≤ wd A 1 ∧ has y (wd A 1) ≠ 0)) ↔ y ∈ A := by
  rw [← (((h.rep (by omega)).two l).has z).not_left]
  --> ⊢ … ↔ ¬has7 y (wd A 0) (wd A 1) 0 0 0 0 0 = 0
  have this (w) : (if w = 0 then 0 else has y w) = has y w := by simp +contextual [has, z.symm]
  simp only [has7, this]
  --> ⊢ … ↔ ¬(((((has y (wd A 0) + has y (wd A 1) + if True then 0 else has y 0) + if True then 0 else has y 0) + if True then 0 else has y 0) + if True then 0 else has y 0) + if True then 0 else has y 0) = 0
  have a (i) (c : #A ≤ 7) : dig A (i + 7) = 0 := dig_zero (by omega)
  by_cases c : #A ≤ 7 <;> simp +contextual [has, h.digs, z, ← not_lt (b := 16777216), h.short, c, a, eq_comm (b := y), or_iff_not_imp_left]
lemma Cuts.fuse (c : Cuts b S E A) (hA : Dg A) (hB : Dg B) (lA : #A ≤ 10) (l : #B ≤ 5 ∧ b < 4096 ∧ t < 512 ∧ n = #B + #S ∧ n ≤ 10) (J : j < 2) :
    letI F (f : ℕ → ℕ → ℕ → ℕ → ℕ → ℕ → ℕ) := f E (n + 64 * t) b (wd B 0) (wd A 0) (wd A 1)
    Mrg (if j = 0 then F fuse0 else if n < 8 then F fuse1 else F fuse2) j n (if t = 0 then 0 else b + t) (b + 2304) B S := by
  induction' E using Nat.strong_induction_on with E ih generalizing A
  --> ih : ∀ m < E, ∀ {A : Finset ℕ}, Cuts b S m A → Dg A → #A ≤ 10 → Mrg (if j = 0 then (fun f => f m (n + 64 * t) b (wd B 0) (wd A 0) (wd A 1)) fuse0 else if n < 8 then (fun f => f m (n + 64 * t) b (wd B 0) (wd A 0) (wd A 1)) fuse1 else (fun f => f m (n + 64 * t) b (wd B 0) (wd A 0) (wd A 1)) fuse2) j n (if t = 0 then 0 else b + t) (b + 2304) B S
  beta_reduce
  --> ⊢ Mrg (if j = 0 then fuse0 E (n + 64 * t) b (wd B 0) (wd A 0) (wd A 1) else if n < 8 then fuse1 E (n + 64 * t) b (wd B 0) (wd A 0) (wd A 1) else fuse2 E (n + 64 * t) b (wd B 0) (wd A 0) (wd A 1)) j n (if t = 0 then 0 else b + t) (b + 2304) B S
  rewrite [fuse0, fuse1, fuse2, Nat.mod_eq_of_lt l.2.1]
  by_cases h : 262144 ≤ E
  --> h : 262144 ≤ E  ⊢ (long)
  · obtain _ | ⟨z, m, c⟩ := c
    --> ih : ∀ m < 0, ∀ {A : Finset ℕ}, Cuts b S m A → Dg A → #A ≤ 10 → Mrg (if j = 0 then (fun f => f m (n + 64 * t) b (wd B 0) (wd A 0) (wd A 1)) fuse0 else if n < 8 then (fun f => f m (n + 64 * t) b (wd B 0) (wd A 0) (wd A 1)) fuse1 else (fun f => f m (n + 64 * t) b (wd B 0) (wd A 0) (wd A 1)) fuse2) j n (if t = 0 then 0 else b + t) (b + 2304) B S
    --> h : 262144 ≤ 0;  hA : Dg S;  lA : #S ≤ 10  ⊢ (long)
    · omega
    --> z : E ≠ 0;  m : b + E % 512 ∉ A✝;  c : Cuts b S (E / 512) A✝;  hA : Dg (insert (b + E % 512) A✝)
    --> lA : #(insert (b + E % 512) A✝) ≤ 10  ⊢ (long)
    simpa only [↓if_pos h, if_neg z, add_zero, cut_wd0 hA m, Nat.reduceAdd, wd_zero (j := 2) lA] using ih _ (by omega) c hA.tail ((card_le_card (subset_insert ..)).trans lA)
  --> h : ¬262144 ≤ E  ⊢ (long)
  generalize e0 : (if E = 0 then 0 else b + E % 512) = c0, e1 : (if E < 512 then 0 else b + E / 512 % 512) = c1
  --> c0 c1 : ℕ;  e0 : (if E = 0 then 0 else b + E % 512) = c0
  --> e1 : (if E < 512 then 0 else b + E / 512 % 512) = c1  ⊢ (long)
  obtain ⟨A1, c, d, m0, r0⟩ := c.step hA e0
  --> A1 : Finset ℕ;  c : Cuts b S (E / 512) A1;  d : Dg A1;  m0 : ∀ (y : ℕ), y ∈ A ∧ y ≠ c0 ↔ y ∈ A1
  --> r0 : ∀ (i x : ℕ), x = dig A (i + 1) → (if c0 < dig A i then dig A i else x) = dig A1 i  ⊢ (long)
  obtain ⟨A2, c, -, m1, r1⟩ := c.step (c := c1) d (by simpa using e1)
  --> A2 : Finset ℕ;  c : Cuts b S (E / 512 / 512) A2;  m1 : ∀ (y : ℕ), y ∈ A1 ∧ y ≠ c1 ↔ y ∈ A2
  --> r1 : ∀ (i x : ℕ), x = dig A1 (i + 1) → (if c1 < dig A1 i then dig A1 i else x) = dig A2 i  ⊢ (long)
  obtain rfl : S = A2 := by rw [show E / 512 / 512 = 0 by omega] at c; cases c; /-> c : Cuts b S (E / 512) A1;  m1 : ∀ (y : ℕ), y ∈ A1 ∧ y ≠ c1 ↔ y ∈ S;  r1 : ∀ (i x : ℕ), x = dig A1 (i + 1) → (if c1 < dig A1 i then dig A1 i else x) = dig S i  ⊢ S = S -/ exacts [rfl, by omega]
  obtain ⟨y, Y⟩ : ∃ y : ℕ → ℕ, ∀ p, (dig B p + (b + 2304)) % 4096 = y p := ⟨_, fun _ => rfl⟩
  obtain ⟨X, X0, X1, X2⟩ : ∃ X : ℕ → ℕ → ℕ, dig S = X 0 ∧ (∀ p, max (X p 0) (y p) = X (p+1) 0) ∧ ∀ p i j, j = i + 1 → max (X p j) (min (X p i) (y p)) = X (p+1) j :=
    ⟨Nat.rec (dig S) fun p x i => max (x i) (if i = 0 then y p else min (x (i-1)) (y p)), by simp⟩
  have e : B.image (fun a => (a + (b + 2304)) % 4096) = (range #B).image y := by nth_rw 1 [← @image_dig B]; /-> ⊢ image (fun a => (a + (b + 2304)) % 4096) (image (dig B) (range #B)) = image y (range #B) -/ simp only [image_image, Function.comp_def, Y]
  have K (D : ∀ p < #B, y p ∉ S) (p) (l : p ≤ #B) : dig (S ∪ (range p).image y) = X p := by
    clear * - D l X0 X1 X2 hB Y
    induction' p with p ih
    --> l : 0 ≤ #B  ⊢ dig (S ∪ image y (range 0)) = X 0
    · simpa
    --> ih : p ≤ #B → dig (S ∪ image y (range p)) = X p;  l : p + 1 ≤ #B
    --> ⊢ dig (S ∪ image y (range (p + 1))) = X (p + 1)
    ext i
    --> i : ℕ  ⊢ dig (S ∪ image y (range (p + 1))) i = X (p + 1) i
    rw [range_add_one, image_insert, union_insert, dig_ins, ih (by omega)]
    --> ⊢ max (X p i) (min (if i = 0 then y p else X p (i - 1)) (y p)) = X (p + 1) i
    · cases i; /-> ⊢ max (X p 0) (min (if 0 = 0 then y p else X p (0 - 1)) (y p)) = X (p + 1) 0 -/ exacts [by simp [X1], by simp [X2]]
    --> ⊢ y p ∉ S ∪ image y (range p)
    simp only [mem_union, D p l, false_or, mem_image, mem_range, not_exists, not_and]
    --> ⊢ ∀ x < p, ¬y x = y p
    intro q a e
    --> q : ℕ;  a : q < p;  e : y q = y p  ⊢ False
    have := card_image_iff.1 ((congrArg card (@image_dig B)).trans (card_range _).symm) (mem_range.2 (a.trans l)) (mem_range.2 l)
    --> this : dig B q = dig B p → q = p
    have := hB.lt p; have := hB.lt q
    --> this✝ : dig B p < 4096;  this : dig B q < 4096
    rw [← Y, ← Y] at e; /-> e : (dig B q + (b + 2304)) % 4096 = (dig B p + (b + 2304)) % 4096 -/ omega
  intro z
  --> z : ∀ a ∈ B, (a + (b + 2304)) % 4096 ≠ 0  ⊢ (long)
  have M (p a b c) : (if #B ≤ p then a else if (y p = dig A 0 ∨ y p = dig A 1 ∨ y p = dig A 2 ∨ y p = dig A 3 ∨ y p = dig A 4 ∨ y p = dig A 5 ∨ y p = dig A 6 ∨
      16777216 ≤ wd A 1 ∧ has (y p) (wd A 1) ≠ 0) ∧ y p ≠ c0 ∧ y p ≠ c1 then b else c : ℕ) = if #B ≤ p then a else if y p ∈ S then b else c :=
    ite_congr rfl (fun _ => rfl) fun l => if_congr (by rw [has_ten hA lA (Y p ▸ z _ (dig_mem (not_le.1 l))), ← and_assoc, m0, m1]) rfl rfl
  simp only [↓if_neg h, e, hA.digs, hB.digs, hB.short, Nat.reduceMul, Nat.reduceAdd, Y, r0, r1, r0 9 0 (dig_zero lA).symm, ite_self, X0, X1, X2, add_zero,
    r1 9 0 (by rw [← r0 _ _ rfl]; simp [dig_zero lA, dig_zero (lA.trans (by omega : 10 ≤ 11))]), disjoint_right (s := S), forall_mem_image, mem_range,
    show (n + 64 * t) % 64 = n ∧ (n + 64 * t < 64 ↔ t = 0) ∧ (n + 64 * t) / 64 % 512 = t by omega]
  simp only [M]
  have Z (i) (h : n < 8) : dig (S ∪ (range #B).image y) (i + 7) = 0 := dig_zero (by grw [card_union_le, card_image_le, card_range]; /-> i : ℕ;  h : n < 8  ⊢ #S + #B ≤ i + 7 -/ omega)
  replace l := l.1
  --> l : #B ≤ 5  ⊢ (long)
  clear * - K Z l J
  generalize #B = k at *
  --> k : ℕ;  K : (∀ p < k, y p ∉ S) → ∀ p ≤ k, dig (S ∪ image y (range p)) = X p
  --> Z : ∀ (i : ℕ), n < 8 → dig (S ∪ image y (range k)) (i + 7) = 0;  l : k ≤ 5  ⊢ (long)
  by_cases D : ∀ p < k, y p ∉ S
  --> D : ∀ p < k, y p ∉ S  ⊢ (long)
  · rw [if_pos D, shw_sub, wd]
    rw [K D k le_rfl] at Z ⊢
    --> Z : ∀ (i : ℕ), n < 8 → X k (i + 7) = 0  ⊢ (long)
    intro _
    --> a✝ : j = 0 ∨ ∀ ⦃x : ℕ⦄, x < k → y x ∉ S  ⊢ (long)
    interval_cases j <;> interval_cases k <;> simp +contextual [↓reduceIte, D, Z]
  --> D : ¬∀ p < k, y p ∉ S  ⊢ (long)
  · rintro (rfl | h)
    --> J : 0 < 2  ⊢ (long)
    · rw [if_neg D]
      push Not at D
      --> D : ∃ p < k, y p ∈ S  ⊢ (long)
      obtain ⟨p, a, b⟩ := D
      --> p : ℕ;  a : p < k;  b : y p ∈ S  ⊢ (long)
      replace a (i) (h : i ≤ p) : ¬k ≤ i := by omega
      have := a p le_rfl
      --> this : ¬k ≤ p  ⊢ (long)
      have : p < 5 := by omega
      interval_cases p <;> simp only [↓reduceIte, a, b, Nat.reduceLeDiff, le_refl, Nat.zero_le, ite_self]
    --> h : ∀ ⦃x : ℕ⦄, x < k → y x ∉ S  ⊢ (long)
    · exact (D h).elim

lemma shw_eq (h : Dg S) (l : ∀ a ∈ S, t ≤ a + 2048) : shw (#S - 5 * j) t (wd S j) = wd (S.image (· + 2048 - t)) j := by
  generalize e : S.image (· + 2048 - t) = A
  --> A : Finset ℕ;  e : image (fun x => x + 2048 - t) S = A  ⊢ shw (#S - 5 * j) t (wd S j) = wd A j
  have this (i a) : a < dig A i ↔ a + t - 2048 < dig S i := by
    rw [lt_dig, lt_dig, cnt, cnt, ← e, filter_image, card_image_of_injOn (by grind [Set.InjOn]), filter_congr (q := (a + t - 2048 < ·))]
    --> ⊢ ∀ x ∈ S, a < x + 2048 - t ↔ a + t - 2048 < x
    grind [Dg]
  have k (i) : dig A (5*j+i) + (if i < #S - 5*j then 1 else 0) * t = dig S (5*j+i) + (if i < #S - 5*j then 1 else 0) * 2048 := by
    simp only [Nat.lt_sub_iff_add_lt']
    --> ⊢ dig A (5 * j + i) + (if 5 * j + i < #S then 1 else 0) * t = dig S (5 * j + i) + (if 5 * j + i < #S then 1 else 0) * 2048
    generalize 5*j+i = i
    --> ⊢ dig A i + (if i < #S then 1 else 0) * t = dig S i + (if i < #S then 1 else 0) * 2048
    have a := this i (dig A i); have b := this i (dig A i - 1); have := h.zero (i := i)
    --> a : dig A i < dig A i ↔ dig A i + t - 2048 < dig S i
    --> b : dig A i - 1 < dig A i ↔ dig A i - 1 + t - 2048 < dig S i;  this : dig S i = 0 ↔ #S ≤ i
    split
    --> h✝ : i < #S  ⊢ dig A i + 1 * t = dig S i + 1 * 2048
    · have := l _ (dig_mem ‹_›); /-> this : t ≤ dig S i + 2048 -/ omega
    --> h✝ : ¬i < #S  ⊢ dig A i + 0 * t = dig S i + 0 * 2048
    · omega
  have o (n) : ones n = ∑ i ∈ range 5, (if i < n then 1 else 0) * 4096 ^ i := by rcases n with _|_|_|_|_|n <;> simp [ones, sum_range_succ]
  have : wd A j + ones (#S - 5*j) * t = wd S j + ones (#S - 5*j) * 2048 := by
    simp only [o, sum_range_succ, sum_range_zero, wd]
    linear_combination k 0 + 4096 * k 1 + 4096^2 * k 2 + 4096^3 * k 3 + 4096^4 * k 4
  simp only [shw, Nat.mul_sub]
  --> ⊢ (if t ≤ 2048 then wd S j + (ones (#S - 5 * j) * 2048 - ones (#S - 5 * j) * t) else wd S j - (ones (#S - 5 * j) * t - ones (#S - 5 * j) * 2048)) = wd A j
  generalize ones _ = o at this
  --> o : ℕ;  this : wd A j + o * t = wd S j + o * 2048
  --> ⊢ (if t ≤ 2048 then wd S j + (o * 2048 - o * t) else wd S j - (o * t - o * 2048)) = wd A j
  split
  --> h✝ : t ≤ 2048  ⊢ wd S j + (o * 2048 - o * t) = wd A j
  · have := Nat.mul_le_mul_left o ‹_›; /-> this : o * t ≤ o * 2048 -/ omega
  --> h✝ : ¬t ≤ 2048  ⊢ wd S j - (o * t - o * 2048) = wd A j
  · have := Nat.mul_le_mul_left o (le_of_not_ge ‹_›); /-> this : o * 2048 ≤ o * t -/ omega

def Pat (a : ℕ) : Prop := 1856 ≤ a ∧ a ≤ 2048 ∧ (a + 3) % 64 ≤ 6
def Near (S : Finset ℕ) (a : ℕ) : Prop := a ∈ S ∨ Pat a
def Cl (e a b : ℕ) : Prop := a ≤ b + e ∧ b ≤ a + e ∧ 64 * ((a + 32) % 64) ≤ 64 * ((b + 32) % 64) + e ∧ 64 * ((b + 32) % 64) ≤ 64 * ((a + 32) % 64) + e
def Ext (S : Finset ℕ) (e : ℕ) : Prop := ∀ ⦃a b⦄, Near S a → Near S b → Cl e a b
def Sm (S : Finset ℕ) : Prop := ∀ a ∈ S, (a + 30) % 64 ≤ 60
lemma pat_mid : Pat 2048 := by simp [Pat]
lemma Ext.min (h : Ext S e) : 384 ≤ e := by have := @h 1987 1981; simp [Near, Pat, Cl] at this; /-> this : 1987 ≤ 1981 + e ∧ 1981 ≤ 1987 + e ∧ 2240 ≤ 1856 + e ∧ 1856 ≤ 2240 + e -/ omega
lemma Ext.mid (h : Ext S e) (n : Near S a) : Cl e a 2048 := h n (.inr pat_mid)
lemma Ext.le (h : Ext S e) (l : e ≤ f) : Ext S f := fun _ _ a b => by have := h a b; unfold Cl at *; /-> this : x✝¹ ≤ x✝ + e ∧ x✝ ≤ x✝¹ + e ∧ 64 * ((x✝¹ + 32) % 64) ≤ 64 * ((x✝ + 32) % 64) + e ∧ 64 * ((x✝ + 32) % 64) ≤ 64 * ((x✝¹ + 32) % 64) + e  ⊢ x✝¹ ≤ x✝ + f ∧ x✝ ≤ x✝¹ + f ∧ 64 * ((x✝¹ + 32) % 64) ≤ 64 * ((x✝ + 32) % 64) + f ∧ 64 * ((x✝ + 32) % 64) ≤ 64 * ((x✝¹ + 32) % 64) + f -/ omega
lemma Rep.ext (h : Rep S w0 w1 w2 w3 w4 w5 w6) : Ext S (extent w0 w1 w2 w3 w4 w5 w6) := by
  obtain ⟨h, l, rfl, rfl, rfl, rfl, rfl, rfl, rfl⟩ := h
  --> h : Dg S;  l : #S ≤ 35
  --> ⊢ Ext S (extent (wd S 0) (wd S 1) (wd S 2) (wd S 3) (wd S 4) (wd S 5) (wd S 6))
  let I (a b c e x : ℕ) := x ≤ a ∧ (4096 - x) % 4096 ≤ b ∧ (x + 32) % 64 ≤ c ∧ 64 - (x + 32) % 64 ≤ e
  have K {a b c e} (n) (l : #S ≤ n) (P : ∀ x, Pat x → I a b c e x) (D : ∀ i < n, I a b c e (dig S i)) : Ext S (max (a + b - 4096) (64 * (c + e - 64))) := by
    have this (x) (n : Near S x) : I a b c e x ∧ 0 < x ∧ x < 4096 := by
      obtain n | n := n
      --> n : x ∈ S
      · obtain ⟨i, m, e⟩ := mem_image.1 (image_dig.ge n)
        --> P : ∀ (x : ℕ), Pat x → I a b c e✝ x;  D : ∀ i < n✝, I a b c e✝ (dig S i);  i : ℕ;  m : i ∈ range #S
        --> e : dig S i = x  ⊢ I a b c e✝ x ∧ 0 < x ∧ x < 4096
        exact ⟨e ▸ D i (by grind), h x n⟩
      --> n : Pat x
      · exact ⟨P x n, by unfold Pat at n; /-> n : 1856 ≤ x ∧ x ≤ 2048 ∧ (x + 3) % 64 ≤ 6  ⊢ 0 < x ∧ x < 4096 -/ omega⟩
    intro x y m n
    --> l : #S ≤ n✝;  D : ∀ i < n✝, I a b c e (dig S i);  x y : ℕ;  m : Near S x;  n : Near S y
    --> ⊢ Cl (max (a + b - 4096) (64 * (c + e - 64))) x y
    have m := this x m; have n := this y n
    --> l : #S ≤ n✝¹;  D : ∀ i < n✝¹, I a b c e (dig S i);  m : I a b c e x ∧ 0 < x ∧ x < 4096
    --> n : I a b c e y ∧ 0 < y ∧ y < 4096
    simp only [I, Cl] at m n ⊢
    --> m : (x ≤ a ∧ (4096 - x) % 4096 ≤ b ∧ (x + 32) % 64 ≤ c ∧ 64 - (x + 32) % 64 ≤ e) ∧ 0 < x ∧ x < 4096
    --> n : (y ≤ a ∧ (4096 - y) % 4096 ≤ b ∧ (y + 32) % 64 ≤ c ∧ 64 - (y + 32) % 64 ≤ e) ∧ 0 < y ∧ y < 4096
    --> ⊢ x ≤ y + max (a + b - 4096) (64 * (c + e - 64)) ∧ y ≤ x + max (a + b - 4096) (64 * (c + e - 64)) ∧ 64 * ((x + 32) % 64) ≤ 64 * ((y + 32) % 64) + max (a + b - 4096) (64 * (c + e - 64)) ∧ 64 * ((y + 32) % 64) ≤ 64 * ((x + 32) % 64) + max (a + b - 4096) (64 * (c + e - 64))
    omega
  suffices ∀ f j a b c e, f + j = 7 → (∀ x, Pat x → I a b c e x) → (∀ i < 5 * j, I a b c e (dig S i)) → Ext S (extr f a b c e (wd S (j+0)) (wd S (j+1)) (wd S (j+2)) (wd S (j+3)) (wd S (j+4)) (wd S (j+5)) (wd S (j+6))) by
    --> this : ∀ (f j a b c e : ℕ), f + j = 7 → (∀ (x : ℕ), Pat x → I a b c e x) → (∀ i < 5 * j, I a b c e (dig S i)) → Ext S (extr f a b c e (wd S (j + 0)) (wd S (j + 1)) (wd S (j + 2)) (wd S (j + 3)) (wd S (j + 4)) (wd S (j + 5)) (wd S (j + 6)))
    have P : ∀ x, Pat x → I 2048 2240 35 35 x := by simp only [Pat, I]; /-> ⊢ ∀ (x : ℕ), 1856 ≤ x ∧ x ≤ 2048 ∧ (x + 3) % 64 ≤ 6 → x ≤ 2048 ∧ (4096 - x) % 4096 ≤ 2240 ∧ (x + 32) % 64 ≤ 35 ∧ 64 - (x + 32) % 64 ≤ 35 -/ omega
    simp only [extent, h.short, h.digs, Nat.reduceMul, Nat.reduceAdd]
    simp only [I] at P K
    --> K : ∀ {a b c e : ℕ} (n : ℕ), #S ≤ n → (∀ (x : ℕ), Pat x → x ≤ a ∧ (4096 - x) % 4096 ≤ b ∧ (x + 32) % 64 ≤ c ∧ 64 - (x + 32) % 64 ≤ e) → (∀ i < n, dig S i ≤ a ∧ (4096 - dig S i) % 4096 ≤ b ∧ (dig S i + 32) % 64 ≤ c ∧ 64 - (dig S i + 32) % 64 ≤ e) → …
    --> P : ∀ (x : ℕ), Pat x → x ≤ 2048 ∧ (4096 - x) % 4096 ≤ 2240 ∧ (x + 32) % 64 ≤ 35 ∧ 64 - (x + 32) % 64 ≤ 35
    --> ⊢ (long)
    iterate 4 refine iteInduction (fun l => K _ l (fun x p => by simp only [le_max_iff, P x p, or_true, and_true]) (by
      simp only [Nat.forall_lt_succ_right, le_max_iff, le_refl, true_or, or_true, and_true]; nofun)) fun _ => ?_
    --> x✝³ : ¬#S ≤ 1;  x✝² : ¬#S ≤ 3;  x✝¹ : ¬#S ≤ 5;  x✝ : ¬#S ≤ 7
    --> ⊢ Ext S (extr 7 2048 2240 35 35 (wd S 0) (wd S 1) (wd S 2) (wd S 3) (wd S 4) (wd S 5) (wd S 6))
    exact this 7 0 _ _ _ _ rfl P (by simp)
  intro f
  --> f : ℕ  ⊢ ∀ (j a b c e : ℕ), …
  induction' f using Nat.strong_induction_on with f ih
  --> ih : ∀ m < f, ∀ (j a b c e : ℕ), m + j = 7 → (∀ (x : ℕ), Pat x → I a b c e x) → (∀ i < 5 * j, I a b c e (dig S i)) → Ext S (extr m a b c e (wd S (j + 0)) (wd S (j + 1)) (wd S (j + 2)) (wd S (j + 3)) (wd S (j + 4)) (wd S (j + 5)) (wd S (j + 6)))
  intro j a b c e F P D
  --> j a b c e : ℕ;  F : f + j = 7;  P : ∀ (x : ℕ), Pat x → I a b c e x
  --> D : ∀ i < 5 * j, I a b c e (dig S i)
  rw [extr, add_zero]
  simp only [h.wd, h.digs]
  split
  --> h✝ : f = 0 ∨ #S ≤ 5 * j  ⊢ Ext S (max (a + b - 4096) (64 * (c + e - 64)))
  · exact K _ (by omega) P D
  --> h✝ : ¬(f = 0 ∨ #S ≤ 5 * j)  ⊢ (long)
  specialize ih (f-1) (by omega) (j+1)
  --> ih : ∀ (a b c e : ℕ), f - 1 + (j + 1) = 7 → (∀ (x : ℕ), Pat x → I a b c e x) → (∀ i < 5 * (j + 1), I a b c e (dig S i)) → Ext S (extr (f - 1) a b c e (wd S (j + 1 + 0)) (wd S (j + 1 + 1)) (wd S (j + 1 + 2)) (wd S (j + 1 + 3)) (wd S (j + 1 + 4)) (wd S (j + 1 + 5)) (wd S (j + 1 + 6)))
  --> ⊢ (long)
  rw [wd_zero (j := j+1+6) (by omega)] at ih
  --> ih : ∀ (a b c e : ℕ), f - 1 + (j + 1) = 7 → (∀ (x : ℕ), Pat x → I a b c e x) → … → Ext S (extr (f - 1) a b c e (wd S (j + 1 + 0)) (wd S (j + 1 + 1)) (wd S (j + 1 + 2)) (wd S (j + 1 + 3)) (wd S (j + 1 + 4)) (wd S (j + 1 + 5)) 0)
  --> ⊢ (long)
  refine ih _ _ _ _ (by omega) (fun x p => ?_) ?_
  --> x : ℕ;  p : Pat x  ⊢ (long)
  · simp only [I] at P ⊢; /-> P : ∀ (x : ℕ), Pat x → x ≤ a ∧ (4096 - x) % 4096 ≤ b ∧ (x + 32) % 64 ≤ c ∧ 64 - (x + 32) % 64 ≤ e  ⊢ (long) -/ simp only [le_max_iff, P x p, or_true, and_true]
  · simp only [I] at D ⊢; /-> D : ∀ i < 5 * j, dig S i ≤ a ∧ (4096 - dig S i) % 4096 ≤ b ∧ (dig S i + 32) % 64 ≤ c ∧ 64 - (dig S i + 32) % 64 ≤ e  ⊢ (long) -/ simp +contextual only [mul_add, mul_one, Nat.forall_lt_succ_right, le_max_iff, D, le_refl, true_or, or_true, and_true, implies_true, add_zero]

lemma isim_rep (l : n ≤ 35) (h : isim n t g s m0 m1 m2 m3 m4 m5 m6 w0 w1 w2 w3 w4 w5 w6 = 1) : ∃ S, Rep S m0 m1 m2 m3 m4 m5 m6 ∧ #S = n ∧ ∀ x ∈ S, x < t ∧ has7 (refl g s x) w0 w1 w2 w3 w4 w5 w6 ≠ 0 := by
  induction' n with n ih generalizing t m0 m1 m2 m3 m4 m5 m6 <;> rw [isim] at h <;> simp [ite_eq_iff] at h
  --> l : 0 ≤ 35
  --> h : (m0 < 1152921504606846976 ∧ m1 < 1152921504606846976 ∧ m2 < 1152921504606846976 ∧ m3 < 1152921504606846976 ∧ m4 < 1152921504606846976 ∧ m5 < 1152921504606846976 ∧ m6 < 1152921504606846976) ∧ m0 = 0 ∧ m1 = 0 ∧ m2 = 0 ∧ m3 = 0 ∧ m4 = 0 ∧ m5 = 0 ∧ m6 = 0
  --> ⊢ ∃ S, Rep S m0 m1 m2 m3 m4 m5 m6 ∧ #S = 0 ∧ ∀ x ∈ S, x < t ∧ has7 (refl g s x) w0 w1 w2 w3 w4 w5 w6 ≠ 0
  · exact ⟨∅, by simp [Rep, Dg, wd_zero (S := ∅) (Nat.zero_le _), h]⟩
  --> ih : ∀ {t m0 m1 m2 m3 m4 m5 m6 : ℕ}, n ≤ 35 → isim n t g s m0 m1 m2 m3 m4 m5 m6 w0 w1 w2 w3 w4 w5 w6 = 1 → ∃ S, Rep S m0 m1 m2 m3 m4 m5 m6 ∧ #S = n ∧ ∀ x ∈ S, x < t ∧ has7 (refl g s x) w0 w1 w2 w3 w4 w5 w6 ≠ 0
  --> l : n + 1 ≤ 35
  --> h : (m0 < 1152921504606846976 ∧ m1 < 1152921504606846976 ∧ m2 < 1152921504606846976 ∧ m3 < 1152921504606846976 ∧ m4 < 1152921504606846976 ∧ m5 < 1152921504606846976 ∧ m6 < 1152921504606846976) ∧ (0 < m0 % 4096 ∧ m0 % 4096 < t ∧ ¬has7 (refl g s (m0 % 4096)) w0 w1 w2 w3 w4 w5 w6 = 0) ∧ isim n (m0 % 4096) g s (pop1 m0 m1) (pop1 m1 m2) (pop1 m2 m3) (pop1 m3 m4) (pop1 m4 m5) (pop1 m5 m6) (pop1 m6 0) w0 w1 w2 w3 w4 w5 w6 = 1
  --> ⊢ ∃ S, Rep S m0 m1 m2 m3 m4 m5 m6 ∧ #S = n + 1 ∧ ∀ x ∈ S, x < t ∧ has7 (refl g s x) w0 w1 w2 w3 w4 w5 w6 ≠ 0
  obtain ⟨b, c, h⟩ := h
  --> b : m0 < 1152921504606846976 ∧ m1 < 1152921504606846976 ∧ m2 < 1152921504606846976 ∧ m3 < 1152921504606846976 ∧ m4 < 1152921504606846976 ∧ m5 < 1152921504606846976 ∧ m6 < 1152921504606846976
  --> c : 0 < m0 % 4096 ∧ m0 % 4096 < t ∧ ¬has7 (refl g s (m0 % 4096)) w0 w1 w2 w3 w4 w5 w6 = 0
  --> h : isim n (m0 % 4096) g s (pop1 m0 m1) (pop1 m1 m2) (pop1 m2 m3) (pop1 m3 m4) (pop1 m4 m5) (pop1 m5 m6) (pop1 m6 0) w0 w1 w2 w3 w4 w5 w6 = 1
  obtain ⟨S, ⟨d, -, e0, e1, e2, e3, e4, e5, e6⟩, rfl, k⟩ := ih (by omega) h
  --> S : Finset ℕ;  d : Dg S;  e0 : pop1 m0 m1 = wd S 0;  e1 : pop1 m1 m2 = wd S 1
  --> e2 : pop1 m2 m3 = wd S 2;  e3 : pop1 m3 m4 = wd S 3;  e4 : pop1 m4 m5 = wd S 4
  --> e5 : pop1 m5 m6 = wd S 5;  e6 : pop1 m6 0 = wd S 6
  --> k : ∀ x ∈ S, x < m0 % 4096 ∧ has7 (refl g s x) w0 w1 w2 w3 w4 w5 w6 ≠ 0
  --> ih : ∀ {t m0 m1 m2 m3 m4 m5 m6 : ℕ}, #S ≤ 35 → isim (#S) t g s m0 m1 m2 m3 m4 m5 m6 w0 w1 w2 w3 w4 w5 w6 = 1 → ∃ S_1, Rep S_1 m0 m1 m2 m3 m4 m5 m6 ∧ #S_1 = #S ∧ ∀ x ∈ S_1, …
  --> l : #S + 1 ≤ 35
  --> h : isim (#S) (m0 % 4096) g s (pop1 m0 m1) (pop1 m1 m2) (pop1 m2 m3) (pop1 m3 m4) (pop1 m4 m5) (pop1 m5 m6) (pop1 m6 0) w0 w1 w2 w3 w4 w5 w6 = 1
  --> ⊢ ∃ S_1, Rep S_1 m0 m1 m2 m3 m4 m5 m6 ∧ #S_1 = #S + 1 ∧ ∀ x ∈ S_1, …
  have m : m0 % 4096 ∉ S := fun m => (k _ m).1.false
  refine ⟨insert (m0 % 4096) S, ⟨(forall_mem_insert ..).2 ⟨by omega, d⟩, by simpa [m] using l, ?_⟩, by simp [m], (forall_mem_insert ..).2 ⟨c.2, fun x m => ⟨(k x m).1.trans c.2.1, (k x m).2⟩⟩⟩
  --> ⊢ m0 = wd (insert (m0 % 4096) S) 0 ∧ m1 = wd (insert (m0 % 4096) S) 1 ∧ m2 = wd (insert (m0 % 4096) S) 2 ∧ m3 = wd (insert (m0 % 4096) S) 3 ∧ m4 = wd (insert (m0 % 4096) S) 4 ∧ m5 = wd (insert (m0 % 4096) S) 5 ∧ m6 = wd (insert (m0 % 4096) S) 6
  have T (i) := dig_top (i := i) fun x m => (k x m).1
  --> T : ∀ (i : ℕ), dig (insert (m0 % 4096) S) i = if i = 0 then m0 % 4096 else dig S (i - 1)
  generalize insert _ S = A at T
  --> A : Finset ℕ;  T : ∀ (i : ℕ), dig A i = if i = 0 then m0 % 4096 else dig S (i - 1)
  --> ⊢ m0 = wd A 0 ∧ m1 = wd A 1 ∧ m2 = wd A 2 ∧ m3 = wd A 3 ∧ m4 = wd A 4 ∧ m5 = wd A 5 ∧ m6 = wd A 6
  have u {w x j p} (e : pop1 w x = wd S j) (l : w < 1152921504606846976) (H : x % 4096 = dig A (5*(j+1)) → p) (z : w % 4096 = dig A (5*j)) : w = wd A j ∧ p := by
    have := d.digs j
    --> this : wd S j % 4096 = dig S (5 * j) ∧ wd S j / 4096 % 4096 = dig S (5 * j + 1) ∧ wd S j / 16777216 % 4096 = dig S (5 * j + 2) ∧ wd S j / 68719476736 % 4096 = dig S (5 * j + 3) ∧ wd S j / 281474976710656 % 4096 = dig S (5 * j + 4) ∧ wd S j < 1152921504606846976
    rw [← e, pop1] at this
    refine ⟨?_, H ?_⟩ <;> (try rw [wd, ← z]) <;> simp [T, mul_add] <;> clear * - this l <;> omega
  obtain ⟨b0, b1, b2, b3, b4, b5, b6⟩ := b
  --> b0 : m0 < 1152921504606846976;  b1 : m1 < 1152921504606846976;  b2 : m2 < 1152921504606846976
  --> b3 : m3 < 1152921504606846976;  b4 : m4 < 1152921504606846976;  b5 : m5 < 1152921504606846976
  --> b6 : m6 < 1152921504606846976
  simpa using u e0 b0 (u e1 b1 <| u e2 b2 <| u e3 b3 <| u e4 b4 <| u e5 b5 <| u e6 b6 fun _ => trivial) (T 0).symm

def pdl (E : ℕ) : List ℕ := if E = 0 then [] else (E % 512 + 1792) :: pdl (E / 512)
lemma Rep.hasall (h : Rep S w0 w1 w2 w3 w4 w5 w6) (l : a < an) : hasall E a an w0 w1 w2 w3 w4 w5 w6 ≠ 0 ↔ ∀ e ∈ pdl E, e + an - (a + 1792) ∈ S := by
  fun_induction pdl E <;> rw [Pg.hasall]
  --> ⊢ (if 0 = 0 then 1 else if has7 (an + 0 % 512 - a) w0 w1 w2 w3 w4 w5 w6 = 0 then 0 else Pg.hasall (0 / 512) a an w0 w1 w2 w3 w4 w5 w6) ≠ 0 ↔ ∀ e ∈ [], e + an - (a + 1792) ∈ S
  · simp
  --> h✝ : ¬x✝ = 0
  --> ih1✝ : Pg.hasall (x✝ / 512) a an w0 w1 w2 w3 w4 w5 w6 ≠ 0 ↔ ∀ e ∈ pdl (x✝ / 512), e + an - (a + 1792) ∈ S
  --> ⊢ (if x✝ = 0 then 1 else if has7 (an + x✝ % 512 - a) w0 w1 w2 w3 w4 w5 w6 = 0 then 0 else Pg.hasall (x✝ / 512) a an w0 w1 w2 w3 w4 w5 w6) ≠ 0 ↔ ∀ e ∈ (x✝ % 512 + 1792) :: pdl (x✝ / 512), e + an - (a + 1792) ∈ S
  rename_i E z ih
  --> z : ¬E = 0
  --> ih : Pg.hasall (E / 512) a an w0 w1 w2 w3 w4 w5 w6 ≠ 0 ↔ ∀ e ∈ pdl (E / 512), e + an - (a + 1792) ∈ S
  --> ⊢ (if E = 0 then 1 else if has7 (an + E % 512 - a) w0 w1 w2 w3 w4 w5 w6 = 0 then 0 else Pg.hasall (E / 512) a an w0 w1 w2 w3 w4 w5 w6) ≠ 0 ↔ ∀ e ∈ (E % 512 + 1792) :: pdl (E / 512), e + an - (a + 1792) ∈ S
  simp [z, h.has (a := an + E % 512 - a) (by omega), ih, show E % 512 + 1792 + an - (a + 1792) = an + E % 512 - a by omega]
lemma Rep.others (h : Rep S w0 w1 w2 w3 w4 w5 w6) (m : an ∈ S) (l : a < 512) (L : a < an) : others E a an w0 w1 w2 w3 w4 w5 w6 = Pg.hasall E a an w0 w1 w2 w3 w4 w5 w6 := by
  have z (E) (e : E % 512 = a) : Pg.hasall E a an w0 w1 w2 w3 w4 w5 w6 = Pg.hasall (E / 512) a an w0 w1 w2 w3 w4 w5 w6 := by
    obtain rfl | z := eq_or_ne E 0
    --> e : 0 % 512 = a
    --> ⊢ Pg.hasall 0 a an w0 w1 w2 w3 w4 w5 w6 = Pg.hasall (0 / 512) a an w0 w1 w2 w3 w4 w5 w6
    exacts [by simp, by rw [Pg.hasall]; /-> e : E % 512 = a;  z : E ≠ 0  ⊢ (if E = 0 then 1 else if has7 (an + E % 512 - a) w0 w1 w2 w3 w4 w5 w6 = 0 then 0 else Pg.hasall (E / 512) a an w0 w1 w2 w3 w4 w5 w6) = Pg.hasall (E / 512) a an w0 w1 w2 w3 w4 w5 w6 -/ simp [z, e, h.has (h.1 _ m).1.ne', m]]
  have o : Pg.hasall 0 a an w0 w1 w2 w3 w4 w5 w6 = 1 := by rw [Pg.hasall, if_pos rfl]
  rw [Pg.others]
  --> ⊢ (have x := if E % 512 = a then E / 512 else E; have c := an + x % 512 - a; if x = 0 then 1 else if (if w2 = 0 then Pg.has c w0 + if w1 = 0 then 0 else Pg.has c w1 else has7 (c + 0) w0 w1 w2 w3 w4 w5 w6) = 0 then 0 else if x < 512 ∨ x / 512 = a then 1 else Pg.hasall (x / 512) a an w0 w1 w2 w3 w4 w5 w6) = …
  extract_lets x c
  --> x c : ℕ  ⊢ (if x = 0 then 1 else …) = …
  trans Pg.hasall x a an w0 w1 w2 w3 w4 w5 w6
  --> ⊢ … = Pg.hasall x a an w0 w1 w2 w3 w4 w5 w6
  · rw [Pg.hasall.eq_1 x]
    --> ⊢ … = if x = 0 then 1 else if has7 (an + x % 512 - a) w0 w1 w2 w3 w4 w5 w6 = 0 then 0 else Pg.hasall (x / 512) a an w0 w1 w2 w3 w4 w5 w6
    refine if_congr .rfl rfl (if_congr (Eq.congr_left (ite_eq_right_iff.2 fun e => ?_)) rfl (ite_eq_right_iff.2 ?_))
    --> e : w2 = 0  ⊢ (Pg.has c w0 + if w1 = 0 then 0 else Pg.has c w1) = has7 (c + 0) w0 w1 w2 w3 w4 w5 w6
    · obtain ⟨rfl, rfl, rfl, rfl⟩ : w3 = 0 ∧ w4 = 0 ∧ w5 = 0 ∧ w6 = 0 := by have := h.2.2; have := (h.two (e ▸ h).ten).2.2; /-> this✝ : w0 = wd S 0 ∧ w1 = wd S 1 ∧ w2 = wd S 2 ∧ w3 = wd S 3 ∧ w4 = wd S 4 ∧ w5 = wd S 5 ∧ w6 = wd S 6;  this : w0 = wd S 0 ∧ w1 = wd S 1 ∧ 0 = wd S 2 ∧ 0 = wd S 3 ∧ 0 = wd S 4 ∧ 0 = wd S 5 ∧ 0 = wd S 6 -/ omega
      --> ⊢ (Pg.has c w0 + if w1 = 0 then 0 else Pg.has c w1) = has7 (c + 0) w0 w1 w2 0 0 0 0
      simp +contextual [has7, e, Pg.has.eq_1 c 0, show 0 ≠ c by omega]
    --> ⊢ x < 512 ∨ x / 512 = a → 1 = Pg.hasall (x / 512) a an w0 w1 w2 w3 w4 w5 w6
    · rintro (e | e)
      --> e : x < 512
      exacts [by rw [Nat.div_eq_of_lt e, o], by rw [e, z a (by omega), Nat.div_eq_of_lt l, o]]
  --> ⊢ Pg.hasall x a an w0 w1 w2 w3 w4 w5 w6 = Pg.hasall E a an w0 w1 w2 w3 w4 w5 w6
  · unfold x; split; /-> h✝ : E % 512 = a  ⊢ Pg.hasall (E / 512) a an w0 w1 w2 w3 w4 w5 w6 = Pg.hasall E a an w0 w1 w2 w3 w4 w5 w6 -/ exacts [(z _ ‹_›).symm, rfl]
lemma inE_iff : inE E a = 0 ↔ a ∉ pdl E := by fun_induction pdl E <;> rw [inE] <;> grind
lemma see_iff {w} : see E w b t = 0 ↔ ∀ e ∈ pdl E, occ w (b + (e - 1792)) ≠ t := by fun_induction pdl E <;> rw [see] <;> simp [*, ite_eq_iff]
lemma Rep.clash (h : Rep S w0 w1 0 0 0 0 0) : clash E w0 w1 = 0 ↔ ∀ e ∈ pdl E, e ∉ S := by fun_induction pdl E <;> rw [Pg.clash] <;> simp [*, ite_eq_iff, has2_eq, h.has]

variable [Torus]
def cfg (S : Finset ℕ) : Cfg := S.image site
lemma Dg.mem (h : Dg S) (l : a < 8192) : site a ∈ cfg S ↔ a ∈ S :=
  ⟨fun m => by obtain ⟨b, m, e⟩ := mem_image.1 m; rwa [← (site_inj (by grind [Dg]) l).1 e], mem_image_of_mem _⟩
lemma Dg.sum {M} [AddCommMonoid M] (h : Dg S) (f : Pt → M) : ∑ x ∈ cfg S, f x = ∑ a ∈ S, f (site a) :=
  sum_image fun a x b y => (site_inj (by grind [Dg]) (by grind [Dg])).1
lemma Dg.card (h : Dg S) : #(cfg S) = #S := by simpa only [card_eq_sum_ones] using h.sum fun _ => 1
@[simp] lemma site_mid : site 2048 = 0 := pt_zero
lemma site_sh (h : Cl e x p) (g : Cl f q 2048) (l : e + f < 2048) : site (x + q - p) = site x + (site q - site p) ∧ p < x + q ∧ x + q < p + 4096 ∧
    (x + q - p + 32) % 64 + (p + 32) % 64 = (x + 32) % 64 + (q + 32) % 64 := by
  simp only [Cl, site, pt_sub, pt_add] at *
  --> h : x ≤ p + e ∧ p ≤ x + e ∧ 64 * ((x + 32) % 64) ≤ 64 * ((p + 32) % 64) + e ∧ 64 * ((p + 32) % 64) ≤ 64 * ((x + 32) % 64) + e
  --> g : q ≤ 2048 + f ∧ 2048 ≤ q + f ∧ 64 * ((q + 32) % 64) ≤ 64 * ((2048 + 32) % 64) + f ∧ 64 * ((2048 + 32) % 64) ≤ 64 * ((q + 32) % 64) + f
  --> ⊢ pt ((↑(x + q - p) + 32) / 64 - 32) ((↑(x + q - p) + 32) % 64 - 32) = pt ((↑x + 32) / 64 - 32 + ((↑q + 32) / 64 - 32 - ((↑p + 32) / 64 - 32))) ((↑x + 32) % 64 - 32 + ((↑q + 32) % 64 - 32 - ((↑p + 32) % 64 - 32))) ∧ …
  obtain ⟨y, e⟩ := Nat.exists_eq_add_of_le (show p ≤ x + q by omega)
  --> h : x ≤ p + e✝ ∧ p ≤ x + e✝ ∧ 64 * ((x + 32) % 64) ≤ 64 * ((p + 32) % 64) + e✝ ∧ 64 * ((p + 32) % 64) ≤ 64 * ((x + 32) % 64) + e✝
  --> l : e✝ + f < 2048;  y : ℕ;  e : x + q = p + y
  rw [e, Nat.add_sub_cancel_left]
  --> ⊢ pt ((↑y + 32) / 64 - 32) ((↑y + 32) % 64 - 32) = … ∧ p < p + y ∧ p + y < p + 4096 ∧ (y + 32) % 64 + (p + 32) % 64 = (x + 32) % 64 + (q + 32) % 64
  refine ⟨by congr 1 <;> lia, by lia⟩
lemma cfg_image {f : ℕ → ℕ} {o} (h : ∀ a ∈ S, site (f a) = site a + o) : cfg (S.image f) = mov 0 o (cfg S) := by
  simp only [cfg, mov, map_eq_image, image_image]
  --> ⊢ image (site ∘ f) S = image (⇑{ toFun := fun x => (rf 0) x + o, inj' := ⋯ } ∘ site) S
  exact image_congr h

def spt (s : ℕ) : Pt := pt (s / 256 - 64) (s % 256 - 64)
lemma refl_site (l : g < 4) (h : refl g s a < 4096) : site (refl g s a) = rf g (site a) + spt s := by
  revert h
  --> ⊢ refl g s a < 4096 → site (refl g s a) = (rf g) (site a) + spt s
  unfold refl
  extract_lets x y
  --> x y : ℕ
  --> ⊢ (if 0 < x ∧ x < 64 ∧ 0 < y ∧ y < 64 then 64 * x + y - 32 else 4096) < 4096 → site (if 0 < x ∧ x < 64 ∧ 0 < y ∧ y < 64 then 64 * x + y - 32 else 4096) = (rf g) (site a) + spt s
  simp only [site, spt, rf_pt, pt_add]
  --> ⊢ … → pt ((↑… + 32) / 64 - 32) ((↑(if 0 < x ∧ x < 64 ∧ 0 < y ∧ y < 64 then 64 * x + y - 32 else 4096) + 32) % 64 - 32) = pt ((if g % 2 = 1 then -((↑a + 32) / 64 - 32) else (↑a + 32) / 64 - 32) + (↑s / 256 - 64)) ((if g / 2 % 2 = 1 then -((↑a + 32) % 64 - 32) else (↑a + 32) % 64 - 32) + (↑s % 256 - 64))
  intro h
  --> h : (if 0 < x ∧ x < 64 ∧ 0 < y ∧ y < 64 then 64 * x + y - 32 else 4096) < 4096
  congr 1 <;> lia
lemma isim_mov (r : Rep A w0 w1 w2 w3 w4 w5 w6) (l : g < 4) (h : isim #A t g s m0 m1 m2 m3 m4 m5 m6 w0 w1 w2 w3 w4 w5 w6 = 1) : ∃ S, Rep S m0 m1 m2 m3 m4 m5 m6 ∧ #S = #A ∧ cfg S = mov g (-rf g (spt s)) (cfg A) := by
  obtain ⟨S, q, c, k⟩ := isim_rep r.2.1 h
  --> S : Finset ℕ;  q : Rep S m0 m1 m2 m3 m4 m5 m6;  c : #S = #A
  --> k : ∀ x ∈ S, x < t ∧ has7 (refl g s x) w0 w1 w2 w3 w4 w5 w6 ≠ 0
  refine ⟨S, q, c, eq_of_subset_of_card_le (image_subset_iff.2 fun x m => ?_) (by simp [q.1.card, r.1.card, c])⟩
  --> x : ℕ;  m : x ∈ S  ⊢ site x ∈ mov g (-(rf g) (spt s)) (cfg A)
  have := not_not.1 ((r.has (by simp only [refl]; lia)).not.1 (k x m).2)
  --> this : refl g s x ∈ A
  simpa [mem_mov, cfg, ← refl_site l (r.1 _ this).2] using (mem_image_of_mem site this : _ ∈ cfg A)

def Out (F : ℕ → ℕ) (n : ℕ) (c : Prop) (x : Pt) (P m : Cfg) : Prop :=
  if Disjoint P m then ∃ S o, Rep S (F 0) (F 1) (F 2) (F 3) (F 4) (F 5) (F 6) ∧ Sm S ∧ #S = n ∧ cfg S = mov 0 o (P ∪ m) ∧ (c → o = -x) else F 0 = 1152921504606846976

lemma mrg_geo (hA : Dg A) (hB : Dg B) (sA : A ⊆ A0) (sB : B ⊆ B0) (eA : Ext A0 e) (eB : Ext B0 f) (l : e + f < 1984) (np : Near A0 p) (nq : Near B0 q) (hs : (s + p) % 4096 = q % 4096)
    (hn : n = #A + #B) (u : n ≤ 35) {F : ℕ → ℕ} (M : ∀ j < 7, Mrg (F j) j n t s A B) (ht : t ≠ 0 → Near B0 t ∨ ∃ x, Near A0 x ∧ x + q - p = t) :
    Out F n (t ≠ 0) (site t) (cfg B) (mov 0 (site q - site p) (cfg A)) := by
  have a {x} (h : Near A0 x) := site_sh (eA h np) (eB.mid nq) (by omega)
  --> a : ∀ {x : ℕ}, Near A0 x → site (x + q - p) = site x + (site q - site p) ∧ p < x + q ∧ x + q < p + 4096 ∧ (x + q - p + 32) % 64 + (p + 32) % 64 = (x + 32) % 64 + (q + 32) % 64
  let G (t) := Near B0 t ∨ ∃ x, Near A0 x ∧ x + q - p = t
  have c {x y} : G x → G y → Cl 1983 x y := by
    clear hs hn u M ht
    rintro (h | ⟨x, h, rfl⟩) (k | ⟨y, k, rfl⟩)
    --> h : Near B0 x;  k : Near B0 y
    map_tacs [have := eB h k; (have := eB h nq; have := eA k np); (have := eB k nq; have := eA h np); have := eA h k]
    --> this : Cl f x y
    all_goals (try have := (a h).2); (try have := (a k).2); simp only [Cl] at *; omega
  have z (x) (h : x ∈ A) : (x + s) % 4096 ≠ 0 ∧ (x + s) % 4096 = x + q - p := by have := (a (.inl (sA h))).2; /-> this : p < x + q ∧ x + q < p + 4096 ∧ (x + q - p + 32) % 64 + (p + 32) % 64 = (x + 32) % 64 + (q + 32) % 64 -/ omega
  replace M (j J) := M j J fun x h => (z x h).1
  --> M : ∀ j < 7, j = 0 ∨ Disjoint B (image (fun a => (a + s) % 4096) A) → F j = if Disjoint B (image (fun a => (a + s) % 4096) A) then shw (n - 5 * j) (if t = 0 then dig (B ∪ image (fun a => (a + s) % 4096) A) 0 else t) (wd (B ∪ image (fun a => (a + s) % 4096) A) j) else 1152921504606846976
  have C := cfg_image fun x h => (a (.inl (sA h))).1
  --> C : cfg (image (fun x => x + q - p) A) = mov 0 (site q - site p) (cfg A)
  rw [image_congr fun x h => (z x h).2] at M
  --> M : ∀ j < 7, j = 0 ∨ Disjoint B (image (fun x => x + q - p) A) → F j = if Disjoint B (image (fun x => x + q - p) A) then shw (n - 5 * j) (if t = 0 then dig (B ∪ image (fun x => x + q - p) A) 0 else t) (wd (B ∪ image (fun x => x + q - p) A) j) else 1152921504606846976
  have d : Dg (A.image (· + q - p)) := forall_mem_image.2 fun x h => by have := z x h; /-> x : ℕ;  h : x ∈ A;  this : (x + s) % 4096 ≠ 0 ∧ (x + s) % 4096 = x + q - p  ⊢ 0 < x + q - p ∧ x + q - p < 4096 -/ omega
  have g (x) (h : x ∈ B ∪ A.image (· + q - p)) : G x := (mem_union.1 h).imp (.inl <| sB ·) fun h => (mem_image.1 h).imp fun _ h => ⟨.inl (sA h.1), h.2⟩
  generalize A.image (· + q - p) = A' at M C d g
  --> A' : Finset ℕ
  --> M : ∀ j < 7, j = 0 ∨ Disjoint B A' → F j = if Disjoint B A' then shw (n - 5 * j) (if t = 0 then dig (B ∪ A') 0 else t) (wd (B ∪ A') j) else 1152921504606846976
  --> C : cfg A' = mov 0 (site q - site p) (cfg A);  d : Dg A';  g : ∀ x ∈ B ∪ A', G x
  have D : Disjoint (cfg B) (cfg A') ↔ Disjoint B A' := by
    rw [disjoint_left, disjoint_left, cfg, forall_mem_image]
    --> ⊢ (∀ ⦃x : ℕ⦄, x ∈ B → site x ∉ cfg A') ↔ ∀ ⦃a : ℕ⦄, a ∈ B → a ∉ A'
    exact forall₂_congr fun x h => (d.mem (by have := hB x h; omega)).not
  by_cases k : Disjoint B A' <;> simp only [Out, ← C, D, M, Nat.reduceLT, k, if_true, if_false, true_or, or_true]
  --> k : Disjoint B A'  ⊢ (long)
  obtain rfl : #(B ∪ A') = n := by rw [card_union_of_disjoint k, ← d.card, C, card_mov, hA.card, hn, add_comm]
  have d : Dg (B ∪ A') := forall_mem_union.2 ⟨hB, d⟩
  rw [show cfg B ∪ cfg A' = cfg (B ∪ A') from (image_union ..).symm]
  generalize B ∪ A' = U at u d g
  --> U : Finset ℕ;  u : #U ≤ 35;  d : Dg U;  g : ∀ x ∈ U, G x  ⊢ (long)
  generalize e : (if t = 0 then dig U 0 else t) = y
  --> eA : Ext A0 e✝;  l : e✝ + f < 1984;  y : ℕ;  e : (if t = 0 then dig U 0 else t) = y
  --> ⊢ ∃ S o, Rep S (shw (#U - 5 * 0) y (wd U 0)) (shw (#U - 5 * 1) y (wd U 1)) (shw (#U - 5 * 2) y (wd U 2)) (shw (#U - 5 * 3) y (wd U 3)) (shw (#U - 5 * 4) y (wd U 4)) (shw (#U - 5 * 5) y (wd U 5)) (shw (#U - 5 * 6) y (wd U 6)) ∧ Sm S ∧ #S = #U ∧ cfg S = mov 0 o (cfg U) ∧ (t ≠ 0 → o = -site t)
  have c (x) (h : x ∈ U) : Cl 1983 x y := c (g x h) (by subst e; split; /-> e : ℕ;  eA : Ext A0 e;  l : e + f < 1984;  x : ℕ;  h : x ∈ U;  h✝ : t = 0  ⊢ G (dig U 0) -/ exacts [g _ (dig_mem (card_pos.2 ⟨x, h⟩)), ht ‹_›])
  clear * - c e u d
  have a (x h) := site_sh (f := 0) (q := 2048) (c x h) (by simp [Cl]) (by omega)
  --> a : ∀ x ∈ U, site (x + 2048 - y) = site x + (site 2048 - site y) ∧ y < x + 2048 ∧ x + 2048 < y + 4096 ∧ (x + 2048 - y + 32) % 64 + (y + 32) % 64 = (x + 32) % 64 + (2048 + 32) % 64
  have C := cfg_image fun x h => (a x h).1
  --> C : cfg (image (fun x => x + 2048 - y) U) = mov 0 (site 2048 - site y) (cfg U)
  have D : Dg (U.image (· + 2048 - y)) := forall_mem_image.2 fun x h => by have := a x h; /-> x : ℕ;  h : x ∈ U;  this : site (x + 2048 - y) = site x + (site 2048 - site y) ∧ y < x + 2048 ∧ x + 2048 < y + 4096 ∧ (x + 2048 - y + 32) % 64 + (y + 32) % 64 = (x + 32) % 64 + (2048 + 32) % 64  ⊢ 0 < x + 2048 - y ∧ x + 2048 - y < 4096 -/ omega
  have N := congr(#$C)
  --> N : #(cfg (image (fun x => x + 2048 - y) U)) = #(mov 0 (site 2048 - site y) (cfg U))
  rw [card_mov, D.card, d.card] at N
  --> N : #(image (fun x => x + 2048 - y) U) = #U
  simp only [shw_eq d fun x h => (a x h).2.1.le]
  --> ⊢ ∃ S o, Rep S (wd (image (fun x => x + 2048 - y) U) 0) (wd (image (fun x => x + 2048 - y) U) 1) (wd (image (fun x => x + 2048 - y) U) 2) (wd (image (fun x => x + 2048 - y) U) 3) (wd (image (fun x => x + 2048 - y) U) 4) (wd (image (fun x => x + 2048 - y) U) 5) (wd (image (fun x => x + 2048 - y) U) 6) ∧ …
  exact ⟨_, _, D.rep (N ▸ u), forall_mem_image.2 fun x h => by have := a x h; have := (c x h).2.2; omega, N, C, by simp +contextual [← e]⟩

lemma mem_sites {l : List ℕ} {x} : x ∈ sites l ↔ ∃ a ∈ l, site a = x := by simp [sites]
lemma sites_sub {l : List ℕ} {m : Cfg} : sites l ⊆ m ↔ ∀ a ∈ l, site a ∈ m := by simp [subset_iff, mem_sites]
lemma Ext.place (eA : Ext A e) (hA : Dg A) (l : e < 1600) (np : Near A an) (pa : Pat a) (h : Pat x) :
    site (x + an - a) = site x - (site a - site an) ∧ (site x ∈ mov 0 (site a - site an) (cfg A) ↔ x + an - a ∈ A) := by
  have := site_sh (show Cl 384 x a by simp only [Pat, Cl] at *; omega) (eA.mid np) (by omega)
  --> this : site (x + an - a) = site x + (site an - site a) ∧ a < x + an ∧ x + an < a + 4096 ∧ (x + an - a + 32) % 64 + (a + 32) % 64 = (x + 32) % 64 + (an + 32) % 64
  rw [← neg_sub, ← sub_eq_add_neg] at this
  --> this : site (x + an - a) = site x - (site a - site an) ∧ …
  exact ⟨this.1, by rw [mem_mov, rf_zero, ← this.1, hA.mem (by omega)]⟩
lemma Ext.hasall (eA : Ext A e) (r : Rep A m0 m1 m2 m3 m4 m5 m6) (l : e < 1600) (np : Near A an) (pa : Pat (a + 1792)) (h : ∀ x ∈ pdl E, Pat x) :
    hasall E a an m0 m1 m2 m3 m4 m5 m6 ≠ 0 ↔ sites (pdl E) ⊆ mov 0 (site (a + 1792) - site an) (cfg A) := by
  rw [r.hasall (by have := (eA.mid np).2.1; have := pa.2.1; omega), sites_sub]
  --> ⊢ (∀ e ∈ pdl E, e + an - (a + 1792) ∈ A) ↔ ∀ a_1 ∈ pdl E, site a_1 ∈ mov 0 (site (a + 1792) - site an) (cfg A)
  exact forall₂_congr fun x m => (eA.place r.1 l np pa (h x m)).2.symm

lemma Cuts.join (c : Cuts (an - a) S E A) (hA : Dg A) (hS : Dg S) (hB : Dg B) (lA : #A ≤ 35) (l : a < an ∧ an < 4096 ∧ t < 512 ∧ n = #B + #S ∧ n ≤ 35) (J : j < 7) :
    letI x := Pg.join E j n a t an (wd A 0) (wd A 1) (wd A 2) (wd A 3) (wd A 4) (wd A 5) (wd A 6) (wd B 0) (wd B 1) (wd B 2) (wd B 3) (wd B 4) (wd B 5) (wd B 6)
    if #B ≤ 5 then Mrg x j n (if t = 0 then 0 else an + t - a) (an + 2304 - a) B S else Mrg x j n (if t = 0 then 0 else t + 1792) (a + 5888 - an) S B := by
  have : join7 E j n a t an (wd A 0) (wd A 1) (wd A 2) (wd A 3) (wd A 4) (wd A 5) (wd A 6) (wd B 0) (wd B 1) (wd B 2) (wd B 3) (wd B 4) (wd B 5) (wd B 6) = join7 0 j n a t an (wd S 0) (wd S 1) (wd S 2) (wd S 3) (wd S 4) (wd S 5) (wd S 6) (wd B 0) (wd B 1) (wd B 2) (wd B 3) (wd B 4) (wd B 5) (wd B 6) ∧ (#A ≤ 10 → join2 E j n a t an (wd A 0) (wd A 1) (wd B 0) (wd B 1) = join2 0 j n a t an (wd S 0) (wd S 1) (wd B 0) (wd B 1)) := by
    induction' c with E A z k c ih
    --> hA : Dg S;  lA : #S ≤ 35
    --> ⊢ … = join7 0 j n a t an (wd S 0) (wd S 1) (wd S 2) (wd S 3) (wd S 4) (wd S 5) (wd S 6) (wd B 0) (wd B 1) (wd B 2) (wd B 3) (wd B 4) (wd B 5) (wd B 6) ∧ (#S ≤ 10 → … = join2 0 j n a t an (wd S 0) (wd S 1) (wd B 0) (wd B 1))
    · simp
    --> z : E ≠ 0;  k : an - a + E % 512 ∉ A;  c : Cuts (an - a) S (E / 512) A
    --> hA : Dg (insert (an - a + E % 512) A);  lA : #(insert (an - a + E % 512) A) ≤ 35  ⊢ (long)
    specialize ih hA.tail ((card_le_card (subset_insert ..)).trans lA)
    refine ⟨?_, fun h => ?_⟩
    --> ⊢ join7 E j n a t an (wd (insert (an - a + E % 512) A) 0) (wd (insert (an - a + E % 512) A) 1) (wd (insert (an - a + E % 512) A) 2) (wd (insert (an - a + E % 512) A) 3) (wd (insert (an - a + E % 512) A) 4) (wd (insert (an - a + E % 512) A) 5) (wd (insert (an - a + E % 512) A) 6) (wd B 0) (wd B 1) (wd B 2) (wd B 3) (wd B 4) (wd B 5) (wd B 6) = …
    · rw [← ih.1, join7]; simp [↓if_neg z, Nat.sub_add_comm l.1.le, cut_wd hA k, wd_zero (j := 7) lA]
    --> h : #(insert (an - a + E % 512) A) ≤ 10
    --> ⊢ join2 E j n a t an (wd (insert (an - a + E % 512) A) 0) (wd (insert (an - a + E % 512) A) 1) (wd B 0) (wd B 1) = …
    · rw [← ih.2 ((card_le_card (subset_insert ..)).trans h), join2]; simp [↓if_neg z, Nat.sub_add_comm l.1.le, cut_wd hA k, wd_zero (j := 2) h]
  rw [join7.eq_1 0, join2.eq_1 0] at this
  by_cases b : #B ≤ 5 <;> simp only [Pg.join, add_zero, hA.wd, hB.wd, Nat.reduceMul, this.1, b, if_true, if_false]
  --> b : #B ≤ 5  ⊢ (long)
  · by_cases h : n ≤ 10 ∧ #A ≤ 10 ∧ j < 2
    --> h : n ≤ 10 ∧ #A ≤ 10 ∧ j < 2  ⊢ (long)
    · simpa only [if_pos h, Nat.sub_add_comm l.1.le] using c.fuse (n := n) (t := t) hA hB h.2.1 (by omega) h.2.2
    --> h : ¬(n ≤ 10 ∧ #A ≤ 10 ∧ j < 2)  ⊢ (long)
    · exact fun z _ => (if_neg h).trans ((if_neg id).symm.trans (mrg_eq hB hS z (by omega) (by omega) J False nofun))
  --> b : ¬#B ≤ 5
  --> ⊢ Mrg (if n ≤ 10 ∧ #A ≤ 10 ∧ j < 2 then join2 E j n a t an (wd A 0) (wd A 1) (wd B 0) (wd B 1) else mrg7 35 j n (if t = 0 then 0 else t + 1792) (a + 5888 - an) (wd S 0) (wd S 1) (wd S 2) (wd S 3) (wd S 4) (wd S 5) (wd S 6) (wd B 0) (wd B 1) (wd B 2) (wd B 3) (wd B 4) (wd B 5) (wd B 6)) j n (if t = 0 then 0 else t + 1792) (a + 5888 - an) S B
  · refine fun z _ => (ite_congr rfl (fun h => ?_) fun _ => rfl).trans (mrg_eq hS hB z (by omega) (by omega) J (n ≤ 10 ∧ #A ≤ 10 ∧ j < 2) (by omega))
    --> z : ∀ a_1 ∈ S, (a_1 + (a + 5888 - an)) % 4096 ≠ 0
    --> x✝ : j = 0 ∨ Disjoint B (image (fun a_1 => (a_1 + (a + 5888 - an)) % 4096) S)
    --> h : n ≤ 10 ∧ #A ≤ 10 ∧ j < 2
    --> ⊢ … = mrg2 35 j n (if t = 0 then 0 else t + 1792) (a + 5888 - an) (wd S 0) (wd S 1) (wd B 0) (wd B 1)
    rw [this.2 h.2.1, if_pos rfl, if_neg (hB.wd.not.2 b)]
lemma join_geo (rA : Rep A m0 m1 m2 m3 m4 m5 m6) (rB : Rep B w0 w1 w2 w3 w4 w5 w6) (eA : Ext A e) (eB : Ext B f) (l : e + f < 1984) (np : Near A an) (pa : Pat (a + 1792)) (pt : t ≠ 0 → Pat (t + 1792))
    (nd : (pdl E).Nodup) (pE : ∀ x ∈ pdl E, Pat x) (sub : sites (pdl E) ⊆ mov 0 (site (a + 1792) - site an) (cfg A)) (hn : n = #B + (#A - (pdl E).length)) (u : n ≤ 35) :
    Out (join E · n a t an m0 m1 m2 m3 m4 m5 m6 w0 w1 w2 w3 w4 w5 w6) n (t ≠ 0) (site (t + 1792)) (cfg B) (mov 0 (site (a + 1792) - site an) (cfg A) \ sites (pdl E)) := by
  obtain ⟨hA, lA, rfl, rfl, rfl, rfl, rfl, rfl, rfl⟩ := rA
  --> hA : Dg A;  lA : #A ≤ 35
  --> ⊢ Out (fun x => join E x n a t an (wd A 0) (wd A 1) (wd A 2) (wd A 3) (wd A 4) (wd A 5) (wd A 6) w0 w1 w2 w3 w4 w5 w6) n (t ≠ 0) (site (t + 1792)) (cfg B) …
  obtain ⟨hB, -, rfl, rfl, rfl, rfl, rfl, rfl, rfl⟩ := rB
  --> hB : Dg B
  --> ⊢ Out (fun x => join E x n a t an (wd A 0) (wd A 1) (wd A 2) (wd A 3) (wd A 4) (wd A 5) (wd A 6) (wd B 0) (wd B 1) (wd B 2) (wd B 3) (wd B 4) (wd B 5) (wd B 6)) n (t ≠ 0) (site (t + 1792)) (cfg B) …
  have la : a ≤ 256 ∧ 256 < an ∧ an < 4096 ∧ t < 512 := by obtain ⟨_, _⟩ := eA.mid np; have := pa.2.1; have := eB.min; unfold Pat at pt; /-> pt : t ≠ 0 → 1856 ≤ t + 1792 ∧ t + 1792 ≤ 2048 ∧ (t + 1792 + 3) % 64 ≤ 6;  left✝ : an ≤ 2048 + e;  right✝ : 2048 ≤ an + e ∧ 64 * ((an + 32) % 64) ≤ 64 * ((2048 + 32) % 64) + e ∧ 64 * ((2048 + 32) % 64) ≤ 64 * ((an + 32) % 64) + e;  this✝ : a + 1792 ≤ 2048;  this : 384 ≤ f -/ omega
  have le : e < 1600 := by have := eB.min; /-> this : 384 ≤ f -/ omega
  have pl {x} (h : Pat x) := (eA.place hA le np pa h).1
  --> pl : ∀ {x : ℕ}, Pat x → site (x + an - (a + 1792)) = site x - (site (a + 1792) - site an)
  obtain ⟨S, c, s, N, e⟩ : ∃ S, Cuts (an - a) S E A ∧ S ⊆ A ∧ #A - (pdl E).length = #S ∧
      mov 0 (site (a + 1792) - site an) (cfg A) \ sites (pdl E) = mov 0 (site (a + 1792) - site an) (cfg S) := by
    clear * - pl la hA nd pE sub
    obtain ⟨_, _, _, -⟩ := la
    --> left✝² : a ≤ 256;  left✝¹ : 256 < an;  left✝ : an < 4096
    generalize site (a + 1792) - site an = o at *
    --> o : Pt;  sub : sites (pdl E) ⊆ mov 0 o (cfg A)
    --> pl : ∀ {x : ℕ}, Pat x → site (x + an - (a + 1792)) = site x - o
    --> ⊢ ∃ S, Cuts (an - a) S E A ∧ S ⊆ A ∧ #A - (pdl E).length = #S ∧ mov 0 o (cfg A) \ sites (pdl E) = mov 0 o (cfg S)
    fun_induction pdl E generalizing A
    --> nd : [].Nodup;  pE : ∀ x ∈ [], Pat x;  sub : sites [] ⊆ mov 0 o (cfg A)
    --> ⊢ ∃ S, Cuts (an - a) S 0 A ∧ S ⊆ A ∧ #A - [].length = #S ∧ mov 0 o (cfg A) \ sites [] = mov 0 o (cfg S)
    · exact ⟨A, .nil, by simp [sites]⟩
    --> h✝ : ¬x✝ = 0
    --> ih1✝ : ∀ {A : Finset ℕ}, (pdl (x✝ / 512)).Nodup → (∀ x ∈ pdl (x✝ / 512), Pat x) → Dg A → sites (pdl (x✝ / 512)) ⊆ mov 0 o (cfg A) → ∃ S, Cuts (an - a) S (x✝ / 512) A ∧ S ⊆ A ∧ #A - (pdl (x✝ / 512)).length = #S ∧ mov 0 o (cfg A) \ sites (pdl (x✝ / 512)) = mov 0 o (cfg S)
    --> nd : ((x✝ % 512 + 1792) :: pdl (x✝ / 512)).Nodup
    --> pE : ∀ x ∈ (x✝ % 512 + 1792) :: pdl (x✝ / 512), Pat x
    --> sub : sites ((x✝ % 512 + 1792) :: pdl (x✝ / 512)) ⊆ mov 0 o (cfg A)
    --> ⊢ ∃ S, Cuts (an - a) S x✝ A ∧ S ⊆ A ∧ #A - ((x✝ % 512 + 1792) :: pdl (x✝ / 512)).length = #S ∧ mov 0 o (cfg A) \ sites ((x✝ % 512 + 1792) :: pdl (x✝ / 512)) = mov 0 o (cfg S)
    rename_i E z ih
    --> z : ¬E = 0
    --> ih : ∀ {A : Finset ℕ}, (pdl (E / 512)).Nodup → (∀ x ∈ pdl (E / 512), Pat x) → Dg A → sites (pdl (E / 512)) ⊆ mov 0 o (cfg A) → ∃ S, Cuts (an - a) S (E / 512) A ∧ S ⊆ A ∧ #A - (pdl (E / 512)).length = #S ∧ mov 0 o (cfg A) \ sites (pdl (E / 512)) = mov 0 o (cfg S)
    --> nd : ((E % 512 + 1792) :: pdl (E / 512)).Nodup;  pE : ∀ x ∈ (E % 512 + 1792) :: pdl (E / 512), Pat x
    --> sub : sites ((E % 512 + 1792) :: pdl (E / 512)) ⊆ mov 0 o (cfg A)
    --> ⊢ ∃ S, Cuts (an - a) S E A ∧ S ⊆ A ∧ #A - ((E % 512 + 1792) :: pdl (E / 512)).length = #S ∧ mov 0 o (cfg A) \ sites ((E % 512 + 1792) :: pdl (E / 512)) = mov 0 o (cfg S)
    simp only [sites_sub, List.forall_mem_cons, List.nodup_cons, List.length_cons] at sub pE nd ih ⊢
    --> sub : site (E % 512 + 1792) ∈ mov 0 o (cfg A) ∧ ∀ x ∈ pdl (E / 512), site x ∈ mov 0 o (cfg A)
    --> pE : Pat (E % 512 + 1792) ∧ ∀ x ∈ pdl (E / 512), Pat x
    --> nd : E % 512 + 1792 ∉ pdl (E / 512) ∧ (pdl (E / 512)).Nodup
    --> ih : ∀ {A : Finset ℕ}, (pdl (E / 512)).Nodup → (∀ x ∈ pdl (E / 512), Pat x) → Dg A → (∀ a ∈ pdl (E / 512), site a ∈ mov 0 o (cfg A)) → …
    --> ⊢ ∃ S, Cuts (an - a) S E A ∧ S ⊆ A ∧ #A - ((pdl (E / 512)).length + 1) = #S ∧ …
    have s := pl pE.1
    --> s : site (E % 512 + 1792 + an - (a + 1792)) = site (E % 512 + 1792) - o
    rw [show E % 512 + 1792 + an - (a + 1792) = an - a + E % 512 by omega] at s
    --> s : site (an - a + E % 512) = site (E % 512 + 1792) - o
    have m {A} (d : Dg A) : site (E % 512 + 1792) ∈ mov 0 o (cfg A) ↔ an - a + E % 512 ∈ A := by rw [mem_mov, rf_zero, ← s, d.mem (by omega)]
    obtain ⟨A, k, rfl⟩ : ∃ S, an - a + E % 512 ∉ S ∧ insert _ S = A := ⟨_, notMem_erase _ A, insert_erase ((m hA).1 sub.1)⟩
    --> k : an - a + E % 512 ∉ A;  hA : Dg (insert (an - a + E % 512) A)
    --> sub : site (E % 512 + 1792) ∈ mov 0 o (cfg (insert (an - a + E % 512) A)) ∧ ∀ x ∈ pdl (E / 512), site x ∈ mov 0 o (cfg (insert (an - a + E % 512) A))
    --> ⊢ ∃ S, Cuts (an - a) S E (insert (an - a + E % 512) A) ∧ S ⊆ insert (an - a + E % 512) A ∧ #(insert (an - a + E % 512) A) - ((pdl (E / 512)).length + 1) = #S ∧ mov 0 o (cfg (insert (an - a + E % 512) A)) \ … = mov 0 o (cfg S)
    rw [show mov 0 o (cfg (insert (an - a + E % 512) A)) = insert (site (E % 512 + 1792)) (mov 0 o (cfg A)) by ext; simp [mem_mov, cfg, s]] at sub ⊢
    --> sub : site (E % 512 + 1792) ∈ insert (site (E % 512 + 1792)) (mov 0 o (cfg A)) ∧ ∀ x ∈ pdl (E / 512), site x ∈ insert (site (E % 512 + 1792)) (mov 0 o (cfg A))
    --> ⊢ ∃ S, … ∧ S ⊆ insert (an - a + E % 512) A ∧ … ∧ insert (site (E % 512 + 1792)) (mov 0 o (cfg A)) \ … = mov 0 o (cfg S)
    obtain ⟨S, c, s, N, e⟩ := @ih A nd.2 pE.2 hA.tail fun x m =>
      (mem_insert.1 (sub.2 x m)).resolve_left fun e => nd.1 ((site_inj (by have := (pE.2 x m).2; omega) (by omega)).1 e ▸ m)
    --> S : Finset ℕ;  c : Cuts (an - a) S (E / 512) A;  s : S ⊆ A;  N : #A - (pdl (E / 512)).length = #S
    --> e : mov 0 o (cfg A) \ sites (pdl (E / 512)) = mov 0 o (cfg S)
    exact ⟨S, .cons z k c, s.trans (subset_insert ..), by simpa [k], by simp [← e, sites, sdiff_insert_of_notMem ((m hA.tail).not.2 k)]⟩
  have d : Dg S := fun _ h => hA _ (s h)
  rw [N] at hn
  --> hn : n = #B + #S
  rewrite [e]
  --> ⊢ Out … n (t ≠ 0) (site (t + 1792)) (cfg B) (mov 0 (site (a + 1792) - site an) (cfg S))
  have M (j) := c.join (j := j) (n := n) (t := t) hA d hB lA (by omega)
  by_cases c : #B ≤ 5 <;> simp only [c, if_true, if_false] at M
  --> c : #B ≤ 5
  --> M : ∀ j < 7, Mrg (join E j n a t an (wd A 0) (wd A 1) (wd A 2) (wd A 3) (wd A 4) (wd A 5) (wd A 6) (wd B 0) (wd B 1) (wd B 2) (wd B 3) (wd B 4) (wd B 5) (wd B 6)) j n (if t = 0 then 0 else an + t - a) (an + 2304 - a) B S
  · have := mrg_geo hB d subset_rfl s eB eA (by omega) (.inr pa) np (by omega) hn u M
      fun h => .inr ⟨_, .inr (pt (ite_ne_left_iff.1 h).1), by rw [if_neg (ite_ne_left_iff.1 h).1]; /-> h : (if t = 0 then 0 else an + t - a) ≠ 0  ⊢ t + 1792 + an - (a + 1792) = an + t - a -/ omega⟩
    --> this : Out (fun j => join E j n a t an (wd A 0) (wd A 1) (wd A 2) (wd A 3) (wd A 4) (wd A 5) (wd A 6) (wd B 0) (wd B 1) (wd B 2) (wd B 3) (wd B 4) (wd B 5) (wd B 6)) n ((if t = 0 then 0 else an + t - a) ≠ 0) (site (if t = 0 then 0 else an + t - a)) (cfg S) (mov 0 (site an - site (a + 1792)) (cfg B))
    simp only [Out] at this ⊢
    rw [if_congr (disjoint_comm.trans (mov_disj (g := 0) (a := site (a + 1792) - site an)).symm) rfl rfl] at this
    simp only [mov_zero, sub_add_sub_cancel, sub_self, mov_id] at this
    split <;> rename_i k <;> simp only [k, if_true, if_false] at this
    --> k : Disjoint (cfg B) (mov 0 (site (a + 1792) - site an) (cfg S))  ⊢ (long)
    · obtain ⟨S, o, r, s, c, e, z⟩ := this
      --> eA : Ext A e✝¹;  l : e✝¹ + f < 1984;  le : e✝¹ < 1600;  hn : n = #B + #S✝;  c✝¹ : Cuts (an - a) S✝ E A
      --> s✝ : S✝ ⊆ A;  N : #A - (pdl E).length = #S✝
      --> e✝ : mov 0 (site (a + 1792) - site an) (cfg A) \ sites (pdl E) = mov 0 (site (a + 1792) - site an) (cfg S✝)
      --> d : Dg S✝;  M : ∀ j < 7, Mrg … j n (if t = 0 then 0 else an + t - a) (an + 2304 - a) B S✝
      --> k : Disjoint (cfg B) (mov 0 (site (a + 1792) - site an) (cfg S✝));  o : Pt;  s : Sm S;  c : #S = n
      --> e : cfg S = mov 0 o (cfg S✝ ∪ mov 0 (site an - site (a + 1792)) (cfg B))
      --> z : (if t = 0 then 0 else an + t - a) ≠ 0 → o = -site (if t = 0 then 0 else an + t - a)  ⊢ (long)
      refine ⟨S, o + (site an - site (a + 1792)), r, s, c, by simp [e, union_comm, add_assoc], fun h => ?_⟩
      --> h : t ≠ 0  ⊢ o + (site an - site (a + 1792)) = -site (t + 1792)
      rw [z (by rw [if_neg h]; omega), if_neg h, show an + t - a = t + 1792 + an - (a + 1792) by omega, pl (pt h)]
      --> ⊢ -(site (t + 1792) - (site (a + 1792) - site an)) + (site an - site (a + 1792)) = -site (t + 1792)
      abel
    --> k : ¬Disjoint (cfg B) (mov 0 (site (a + 1792) - site an) (cfg S))
    --> this : join E 0 n a t an (wd A 0) (wd A 1) (wd A 2) (wd A 3) (wd A 4) (wd A 5) (wd A 6) (wd B 0) (wd B 1) (wd B 2) (wd B 3) (wd B 4) (wd B 5) (wd B 6) = 1152921504606846976
    --> ⊢ join E 0 n a t an (wd A 0) (wd A 1) (wd A 2) (wd A 3) (wd A 4) (wd A 5) (wd A 6) (wd B 0) (wd B 1) (wd B 2) (wd B 3) (wd B 4) (wd B 5) (wd B 6) = 1152921504606846976
    · exact this
  --> c : ¬#B ≤ 5
  --> M : ∀ j < 7, Mrg (join E j n a t an (wd A 0) (wd A 1) (wd A 2) (wd A 3) (wd A 4) (wd A 5) (wd A 6) (wd B 0) (wd B 1) (wd B 2) (wd B 3) (wd B 4) (wd B 5) (wd B 6)) j n (if t = 0 then 0 else t + 1792) (a + 5888 - an) S B
  · have := mrg_geo d hB s subset_rfl eA eB l np (.inr pa) (by omega) (by omega) u M
      fun h => .inl (.inr (by have h := (ite_ne_left_iff.1 h).1; rw [if_neg h]; /-> h✝ : (if t = 0 then 0 else t + 1792) ≠ 0;  h : ¬t = 0  ⊢ Pat (t + 1792) -/ exact pt h))
    --> this : Out (fun j => join E j n a t an (wd A 0) (wd A 1) (wd A 2) (wd A 3) (wd A 4) (wd A 5) (wd A 6) (wd B 0) (wd B 1) (wd B 2) (wd B 3) (wd B 4) (wd B 5) (wd B 6)) n ((if t = 0 then 0 else t + 1792) ≠ 0) (site (if t = 0 then 0 else t + 1792)) (cfg B) (mov 0 (site (a + 1792) - site an) (cfg S))
    by_cases z : t = 0 <;> simpa [z, Out] using this

end Pg
end
end

section -- G.Arith

noncomputable section
namespace Pg
open Chance Finset
variable {a b v w q l n Q s t k : ℕ}

lemma mul_split (a b : ℕ) : a * b = a / 2^29 * (b / 2^29) * 2^58 + (a / 2^29 * (b % 2^29) + a % 2^29 * (b / 2^29)) * 2^29 + a % 2^29 * (b % 2^29) := by
  conv_lhs => rw [← Nat.div_add_mod a (2^29), ← Nat.div_add_mod b (2^29)]
  --> ⊢ (2 ^ 29 * (a / 2 ^ 29) + a % 2 ^ 29) * (2 ^ 29 * (b / 2 ^ 29) + b % 2 ^ 29) = …
  ring
lemma mulq_eq : mulq a b = a * b / 2^58 := by have := mul_split a b; simp only [mulq, Nat.reducePow] at *; /-> this : a * b = a / 536870912 * (b / 536870912) * 288230376151711744 + (a / 536870912 * (b % 536870912) + a % 536870912 * (b / 536870912)) * 536870912 + a % 536870912 * (b % 536870912)  ⊢ a / 536870912 * (b / 536870912) + (a / 536870912 * (b % 536870912) + a % 536870912 * (b / 536870912) + a % 536870912 * (b % 536870912) / 536870912) / 536870912 = a * b / 288230376151711744 -/ omega
lemma muls_eq : muls a b = a * b / 2^34 := by have := mul_split a b; simp only [muls, Nat.reducePow] at *; /-> this : a * b = a / 536870912 * (b / 536870912) * 288230376151711744 + (a / 536870912 * (b % 536870912) + a % 536870912 * (b / 536870912)) * 536870912 + a % 536870912 * (b % 536870912)  ⊢ a / 536870912 * (b / 536870912) * 16777216 + (a / 536870912 * (b % 536870912) + a % 536870912 * (b / 536870912) + a % 536870912 * (b % 536870912) / 536870912) / 32 = a * b / 17179869184 -/ omega
lemma muldiv_eq (h : 0 < l) : muldiv a q l = a * q / l := by
  rw [muldiv, ← Nat.mul_add_div h]
  --> ⊢ (l * (a * (q / l) + a / l * (q % l)) + a % l * (q % l)) / l = a * q / l
  conv_rhs => rw [← Nat.div_add_mod a l, ← Nat.div_add_mod q l]
  --> ⊢ … = (l * (a / l) + a % l) * (l * (q / l) + q % l) / l
  nth_rw 1 [← Nat.div_add_mod a l]
  --> ⊢ (l * ((l * (a / l) + a % l) * (q / l) + a / l * (q % l)) + a % l * (q % l)) / l = …
  ring_nf
def Flo (n : ℕ) (x : ℝ) : Prop := n ≤ x ∧ x ≤ n + 1
lemma flo_div (a b : ℕ) : Flo (a / b) (a / b) := ⟨Nat.cast_div_le, by rw [← Nat.floor_div_eq_div (K := ℝ)]; /-> ⊢ ↑a / ↑b ≤ ↑⌊↑a / ↑b⌋₊ + 1 -/ exact (Nat.lt_floor_add_one _).le⟩
lemma flo_mulq (a b : ℕ) : Flo (mulq a b) (a * b / 2^58) := by rw [mulq_eq]; /-> ⊢ Flo (a * b / 2 ^ 58) (↑a * ↑b / 2 ^ 58) -/ exact_mod_cast flo_div _ _
lemma flo_muls (a b : ℕ) : Flo (muls a b) (a * b / 2^34) := by rw [muls_eq]; /-> ⊢ Flo (a * b / 2 ^ 34) (↑a * ↑b / 2 ^ 34) -/ exact_mod_cast flo_div _ _
@[simp] lemma p2_eq : p2 n = 2 ^ n := by rw [p2]
lemma pow_rat (n m : ℕ) : (2:ℝ) ^ (m - n) = 2 ^ m / 2 ^ n * 2 ^ (n - m) := by field_simp; simp only [← pow_add]; congr 1; /-> ⊢ m - n + n = m + (n - m) -/ omega
lemma flo_rho (a n m : ℕ) : Flo (rho a n m) (a * 2^m / 2^n) := by
  rw [rho]; convert flo_div _ _ using 1; simp [pow_rat n m]; /-> ⊢ ↑a * 2 ^ m / 2 ^ n = ↑a * (2 ^ m / 2 ^ n * 2 ^ (n - m)) / 2 ^ (n - m) -/ field_simp
lemma flo_scale (a n m : ℕ) : Flo (scale a n m) (a * 2^m / 2^n * (16 / 25)) := by
  rw [scale, muldiv_eq (by simp)]; convert flo_div _ _ using 1; simp [pow_rat n m]; /-> ⊢ ↑a * 2 ^ m / 2 ^ n * (16 / 25) = ↑a * (16 * (2 ^ m / 2 ^ n * 2 ^ (n - m))) / (25 * 2 ^ (n - m)) -/ field_simp
lemma Flo.share {x} (h : Flo a x) (w t : ℕ) : share w a t ≤ w * x * 2^t / 2^48 ∧ w * x * 2^t / 2^48 ≤ (share w (a + 1) t + 1 : ℕ) := by
  push_cast [Pg.share]
  --> ⊢ ↑(mulq (1024 * w) (a * p2 t)) ≤ ↑w * x * 2 ^ t / 2 ^ 48 ∧ ↑w * x * 2 ^ t / 2 ^ 48 ≤ ↑(mulq (1024 * w) ((a + 1) * p2 t)) + 1
  constructor
  --> ⊢ ↑(mulq (1024 * w) (a * p2 t)) ≤ ↑w * x * 2 ^ t / 2 ^ 48
  · grw [(flo_mulq _ _).1, ← h.1]; simp; /-> ⊢ 1024 * ↑w * (↑a * 2 ^ t) / 2 ^ 58 ≤ ↑w * ↑a * 2 ^ t / 2 ^ 48 -/ linarith
  --> ⊢ ↑w * x * 2 ^ t / 2 ^ 48 ≤ ↑(mulq (1024 * w) ((a + 1) * p2 t)) + 1
  · grw [← (flo_mulq _ _).2, h.2]; simp; /-> ⊢ ↑w * (↑a + 1) * 2 ^ t / 2 ^ 48 ≤ 1024 * ↑w * ((↑a + 1) * 2 ^ t) / 2 ^ 58 -/ linarith
lemma adiff_eq : (adiff a b : ℝ) = |(a - b : ℝ)| := by rw [adiff, Nat.cast_sub (by omega), Nat.cast_max, Nat.cast_min, max_sub_min_eq_abs']
lemma diff_le (a b v : ℕ) : |(a * b / 2^58 - v : ℝ)| ≤ adiff (mulq a b) v + 1 := by
  obtain ⟨x, y⟩ := flo_mulq a b
  --> x : ↑(mulq a b) ≤ ↑a * ↑b / 2 ^ 58;  y : ↑a * ↑b / 2 ^ 58 ≤ ↑(mulq a b) + 1
  rw [adiff_eq, abs_le]
  --> ⊢ -(|↑(mulq a b) - ↑v| + 1) ≤ ↑a * ↑b / 2 ^ 58 - ↑v ∧ ↑a * ↑b / 2 ^ 58 - ↑v ≤ |↑(mulq a b) - ↑v| + 1
  constructor <;> linarith [le_abs_self (mulq a b - v : ℝ), neg_le_abs (mulq a b - v : ℝ)]
lemma Flo.most {x} (h : Flo w x) (a b v : ℕ) : |(a * b / 2^58 - v : ℝ)| * x / 2^34 ≤ most (mulq a b) v w + 1 := by
  have := w.cast_nonneg.trans h.1
  --> this : 0 ≤ x
  grw [Pg.most, ← (flo_muls _ _).2, diff_le, h.2]
  --> ⊢ (↑(adiff (mulq a b) v) + 1) * (↑w + 1) / 2 ^ 34 ≤ ↑(adiff (mulq a b) v + 1) * ↑(w + 1) / 2 ^ 34
  simp
lemma Flo.crude {x} (h : Flo w x) (l : w < 2^64) (a b v : ℕ) :
    crude a b v w ≤ |(a * b / 2^58 - v : ℝ)| * x / 2^34 ∧ |(a * b / 2^58 - v : ℝ)| * x / 2^34 ≤ crude a b v w + cerr a b v := by
  unfold Pg.crude
  extract_lets m t
  --> m t : ℕ
  --> ⊢ ↑(muls (if v ≤ t then t - v else v - t - 1) w + (if v ≤ t then m % 536870912 else 536870912 - 1 - m % 536870912) * (w / 17179869184) / 536870912) ≤ … ∧ … ≤ ↑(muls (if v ≤ t then t - v else v - t - 1) w + (if v ≤ t then m % 536870912 else 536870912 - 1 - m % 536870912) * (w / 17179869184) / 536870912) + ↑(cerr a b v)
  have e : mulq a b = t := by rw [mulq]
  have s : a * b = t * 2^58 + m % 536870912 * 2^29 + a * b % 2^29 := by have := mul_split a b; simp only [t, m, Nat.reducePow] at this ⊢; clear * - this; generalize a * b = x at *; generalize a % _ * (b % _) = y at *; lia
  have f : m % 536870912 < 2^29 := by omega
  clear_value t m
  generalize m % 536870912 = m at *
  --> s : a * b = t * 2 ^ 58 + m * 2 ^ 29 + a * b % 2 ^ 29;  f : m < 2 ^ 29
  --> ⊢ ↑(… + (if v ≤ t then m else 536870912 - 1 - m) * (w / 17179869184) / 536870912) ≤ … ∧ … ≤ ↑(… + (if v ≤ t then m else 536870912 - 1 - m) * (w / 17179869184) / 536870912) + ↑(cerr a b v)
  obtain ⟨n, r, hn, hr, c, d⟩ : ∃ n r : ℕ, (if v ≤ t then t - v else v - t - 1) = n ∧ (if v ≤ t then m else 536870912 - 1 - m) = r ∧
      (r + 1 ≤ 2^29 ∧ n + 7 * 2^32 ≤ cerr a b v * 2^32) ∧ n * 2^58 + r * 2^29 ≤ adiff (a * b) (v * 2^58) ∧ adiff (a * b) (v * 2^58) ≤ n * 2^58 + r * 2^29 + 2^29 :=
    ⟨_, _, rfl, rfl, by simp only [cerr, e, adiff]; /-> ⊢ (… + 1 ≤ 2 ^ 29 ∧ … + 7 * 2 ^ 32 ≤ ((max t v - min t v) / 4294967296 + 8) * 2 ^ 32) ∧ (if v ≤ t then t - v else v - t - 1) * 2 ^ 58 + … * 2 ^ 29 ≤ max (a * b) (v * 2 ^ 58) - min (a * b) (v * 2 ^ 58) ∧ max (a * b) (v * 2 ^ 58) - min (a * b) (v * 2 ^ 58) ≤ (if v ≤ t then t - v else v - t - 1) * 2 ^ 58 + (if v ≤ t then m else 536870912 - 1 - m) * 2 ^ 29 + 2 ^ 29 -/ split <;> omega⟩
  rw [hn, hr, show |(a * b / 2^58 - v : ℝ)| = adiff (a * b) (v * 2^58) / 2^58 by rw [adiff_eq, div_sub' (by simp), abs_div]; /-> ⊢ |↑a * ↑b - 2 ^ 58 * ↑v| / |2 ^ 58| = |↑(a * b) - ↑(v * 2 ^ 58)| / 2 ^ 58 -/ norm_num [mul_comm]]
  --> ⊢ ↑(muls n w + r * (w / 17179869184) / 536870912) ≤ ↑(adiff (a * b) (v * 2 ^ 58)) / 2 ^ 58 * x / 2 ^ 34 ∧ ↑(adiff (a * b) (v * 2 ^ 58)) / 2 ^ 58 * x / 2 ^ 34 ≤ ↑(muls n w + r * (w / 17179869184) / 536870912) + ↑(cerr a b v)
  generalize adiff _ _ = z at d
  --> z : ℕ;  d : n * 2 ^ 58 + r * 2 ^ 29 ≤ z ∧ z ≤ n * 2 ^ 58 + r * 2 ^ 29 + 2 ^ 29
  --> ⊢ … ≤ ↑z / 2 ^ 58 * x / 2 ^ 34 ∧ ↑z / 2 ^ 58 * x / 2 ^ 34 ≤ …
  obtain ⟨a1, a2⟩ := flo_muls n w
  --> a1 : ↑(muls n w) ≤ ↑n * ↑w / 2 ^ 34;  a2 : ↑n * ↑w / 2 ^ 34 ≤ ↑(muls n w) + 1
  obtain ⟨b1, b2⟩ := flo_div w 17179869184
  --> b1 : ↑(w / 17179869184) ≤ ↑w / ↑17179869184;  b2 : ↑w / ↑17179869184 ≤ ↑(w / 17179869184) + 1
  generalize w / _ = u at *
  --> u : ℕ;  b1 : ↑u ≤ ↑w / ↑17179869184;  b2 : ↑w / ↑17179869184 ≤ ↑u + 1
  --> ⊢ ↑(muls n w + r * u / 536870912) ≤ ↑z / 2 ^ 58 * x / 2 ^ 34 ∧ ↑z / 2 ^ 58 * x / 2 ^ 34 ≤ ↑(muls n w + r * u / 536870912) + ↑(cerr a b v)
  obtain ⟨c1, c2⟩ := flo_div (r * u) 536870912
  --> c1 : ↑(r * u / 536870912) ≤ ↑(r * u) / ↑536870912
  --> c2 : ↑(r * u) / ↑536870912 ≤ ↑(r * u / 536870912) + 1
  generalize r * u / _ = y at *
  --> y : ℕ;  c1 : ↑y ≤ ↑(r * u) / ↑536870912;  c2 : ↑(r * u) / ↑536870912 ≤ ↑y + 1
  --> ⊢ ↑(muls n w + y) ≤ ↑z / 2 ^ 58 * x / 2 ^ 34 ∧ ↑z / 2 ^ 58 * x / 2 ^ 34 ≤ ↑(muls n w + y) + ↑(cerr a b v)
  rify at c d l c1 c2 b1 b2 ⊢
  --> b1 : ↑u ≤ ↑w / 17179869184;  b2 : ↑w / 17179869184 ≤ ↑u + 1
  --> c : ↑r + 1 ≤ 2 ^ 29 ∧ ↑n + 7 * 2 ^ 32 ≤ ↑(cerr a b v) * 2 ^ 32
  --> d : ↑n * 2 ^ 58 + ↑r * 2 ^ 29 ≤ ↑z ∧ ↑z ≤ ↑n * 2 ^ 58 + ↑r * 2 ^ 29 + 2 ^ 29;  l : ↑w < 2 ^ 64
  --> c1 : ↑y ≤ ↑r * ↑u / 536870912;  c2 : ↑r * ↑u / 536870912 ≤ ↑y + 1
  --> ⊢ ↑(muls n w) + ↑y ≤ ↑z / 2 ^ 58 * x / 2 ^ 34 ∧ ↑z / 2 ^ 58 * x / 2 ^ 34 ≤ ↑(muls n w) + ↑y + ↑(cerr a b v)
  have p := w.cast_nonneg.trans h.1
  --> p : 0 ≤ x
  constructor
  --> ⊢ ↑(muls n w) + ↑y ≤ ↑z / 2 ^ 58 * x / 2 ^ 34
  · linear_combination a1 + c1 + r / 2^29 * b1 + (n + r / 2^29) / 2^34 * h.1 + x / 2^92 * d.1
  --> ⊢ ↑z / 2 ^ 58 * x / 2 ^ 34 ≤ ↑(muls n w) + ↑y + ↑(cerr a b v)
  · linear_combination a2 + c2 + r / 2^29 * b2 + (n + (r + 1) / 2^29) / 2^34 * h.2 + x / 2^92 * d.2 + c.2 / 2^32 + 3 / 2^34 * n.cast_nonneg (α := ℝ)
      + (1 / 2^29 + 1 / 2^63) * c.1 + l.le / 2^63

lemma lose_le (a : ℕ) : Real.exp ((2^38 - lose a) / 2^38) ≤ (a + 2^32) / 2^38 := by
  unfold lose
  --> ⊢ Real.exp ((2 ^ 38 - ↑(have v := min (a + 4294967296) 549755813888; have b := adiff v 274877906944 / 256 + 1; 549755813888 - v + (b * b / (min v 274877906944 / 32768) + 1))) / 2 ^ 38) ≤ (↑a + 2 ^ 32) / 2 ^ 38
  extract_lets v b
  --> v b : ℕ  ⊢ Real.exp ((2 ^ 38 - ↑(549755813888 - v + …)) / 2 ^ 38) ≤ (↑a + 2 ^ 32) / 2 ^ 38
  obtain ⟨m, e, c⟩ : ∃ m, min v 274877906944 / 32768 = m ∧ 0 < m ∧ 0 < v ∧ v ≤ a + 2^32 ∧ m * 2^15 ≤ v ∧ m ≤ 2^23 ∧ adiff v 274877906944 ≤ 256 * b := ⟨_, rfl, by omega⟩
  rw [e, Nat.cast_add, Nat.cast_sub (by omega)]
  --> ⊢ Real.exp ((2 ^ 38 - (↑549755813888 - ↑v + ↑(b * b / m + 1))) / 2 ^ 38) ≤ (↑a + 2 ^ 32) / 2 ^ 38
  clear_value b v
  rify [adiff_eq] at c
  --> c : 0 < ↑m ∧ 0 < ↑v ∧ ↑v ≤ ↑a + 2 ^ 32 ∧ ↑m * 2 ^ 15 ≤ ↑v ∧ ↑m ≤ 2 ^ 23 ∧ |↑v - 274877906944| ≤ 256 * ↑b
  obtain ⟨p, q, c1, c2, c3, c4⟩ := c
  --> p : 0 < ↑m;  q : 0 < ↑v;  c1 : ↑v ≤ ↑a + 2 ^ 32;  c2 : ↑m * 2 ^ 15 ≤ ↑v;  c3 : ↑m ≤ 2 ^ 23
  --> c4 : |↑v - 274877906944| ≤ 256 * ↑b
  have c4 := sq_le_sq' (abs_le.1 c4).1 (abs_le.1 c4).2
  --> c4 : (↑v - 274877906944) ^ 2 ≤ (256 * ↑b) ^ 2
  have f := (div_le_iff₀ p).1 (flo_div (b * b) m).2
  --> f : ↑(b * b) ≤ (↑(b * b / m) + 1) * ↑m
  generalize b * b / m = y at f
  --> y : ℕ;  f : ↑(b * b) ≤ (↑y + 1) * ↑m
  --> ⊢ Real.exp ((2 ^ 38 - (↑549755813888 - ↑v + ↑(y + 1))) / 2 ^ 38) ≤ (↑a + 2 ^ 32) / 2 ^ 38
  push_cast at f ⊢
  --> f : ↑b * ↑b ≤ (↑y + 1) * ↑m
  --> ⊢ Real.exp ((2 ^ 38 - (549755813888 - ↑v + (↑y + 1))) / 2 ^ 38) ≤ (↑a + 2 ^ 32) / 2 ^ 38
  grw [← c1]
  --> ⊢ Real.exp ((2 ^ 38 - (549755813888 - ↑v + (↑y + 1))) / 2 ^ 38) ≤ ↑v / 2 ^ 38
  rw [← Real.le_log_iff_exp_le (by positivity)]
  --> ⊢ (2 ^ 38 - (549755813888 - ↑v + (↑y + 1))) / 2 ^ 38 ≤ Real.log (↑v / 2 ^ 38)
  obtain h | h := le_total (v / 2^38 : ℝ) 1
  --> h : ↑v / 2 ^ 38 ≤ 1
  · grw [← Real.sinh_le_self_iff.2 (Real.log_nonpos (by positivity) h), Real.sinh_log (by positivity)]
    --> ⊢ (2 ^ 38 - (549755813888 - ↑v + (↑y + 1))) / 2 ^ 38 ≤ (↑v / 2 ^ 38 - (↑v / 2 ^ 38)⁻¹) / 2
    field_simp
    --> ⊢ 2 * ↑v * (2 ^ 38 - (549755813888 - ↑v + (↑y + 1))) ≤ ↑v ^ 2 - 2 ^ 76
    nlinarith only [f, c4, mul_le_mul_of_nonneg_left c2 y.cast_add_one_pos.le]
  --> h : 1 ≤ ↑v / 2 ^ 38
  · have := Real.le_log_one_add_of_nonneg (sub_nonneg.2 h)
    --> this : 2 * (↑v / 2 ^ 38 - 1) / (↑v / 2 ^ 38 - 1 + 2) ≤ Real.log (1 + (↑v / 2 ^ 38 - 1))
    rw [add_sub_cancel] at this
    --> this : 2 * (↑v / 2 ^ 38 - 1) / (↑v / 2 ^ 38 - 1 + 2) ≤ Real.log (↑v / 2 ^ 38)
    grw [← this, le_div_iff₀ (by linarith)]
    --> ⊢ (2 ^ 38 - (549755813888 - ↑v + (↑y + 1))) / 2 ^ 38 * (↑v / 2 ^ 38 - 1 + 2) ≤ 2 * (↑v / 2 ^ 38 - 1)
    nlinarith only [f, c4, mul_le_mul_of_nonneg_left c3 y.cast_add_one_pos.le, mul_le_mul_of_nonneg_left h y.cast_add_one_pos.le]
lemma loss_le (a : ℕ) : Real.exp ((2^38 - loss a) / 2^38) ≤ (a + 2^32) / 2^38 := by
  rw [loss, min_def]
  --> ⊢ Real.exp ((2 ^ 38 - ↑(if lose a ≤ 1443109011456 then lose a else 1443109011456)) / 2 ^ 38) ≤ (↑a + 2 ^ 32) / 2 ^ 38
  split
  --> h✝ : lose a ≤ 1443109011456  ⊢ Real.exp ((2 ^ 38 - ↑(lose a)) / 2 ^ 38) ≤ (↑a + 2 ^ 32) / 2 ^ 38
  · exact lose_le a
  --> h✝ : ¬lose a ≤ 1443109011456
  --> ⊢ Real.exp ((2 ^ 38 - ↑1443109011456) / 2 ^ 38) ≤ (↑a + 2 ^ 32) / 2 ^ 38
  refine le_trans (b := Real.exp (-Real.log (2^6))) (Real.exp_le_exp.2 ?_) ?_
  --> ⊢ (2 ^ 38 - ↑1443109011456) / 2 ^ 38 ≤ -Real.log (2 ^ 6)
  · rw [Real.log_pow]; push_cast; /-> ⊢ (2 ^ 38 - 1443109011456) / 2 ^ 38 ≤ -(6 * Real.log 2) -/ linarith only [Real.log_two_lt_d9]
  --> ⊢ Real.exp (-Real.log (2 ^ 6)) ≤ (↑a + 2 ^ 32) / 2 ^ 38
  · rw [Real.exp_neg, Real.exp_log (by simp)]; /-> ⊢ (2 ^ 6)⁻¹ ≤ (↑a + 2 ^ 32) / 2 ^ 38 -/ linarith only [a.cast_nonneg (α := ℝ)]

lemma sgn_eq : sgn s = (-1) ^ s := by rw [sgn, neg_one_pow_eq_pow_mod_two]; /-> ⊢ (if s % 2 = 1 then -1 else 1) = (-1) ^ (s % 2) -/ rcases Nat.mod_two_eq_zero_or_one s with h | h <;> simp [h]
@[simp] lemma sgn_add : sgn (s + t) = sgn s * sgn t := by simp [sgn_eq, pow_add]
@[simp] lemma sgn_mod : sgn (s % 2) = sgn s := by simp [sgn]
@[simp] lemma sgn_lit : sgn 0 = 1 ∧ sgn 1 = -1 := by simp [sgn]
@[simp] lemma abs_sgn : |sgn s| = 1 := by simp [sgn_eq]
lemma neg_two : (-2 : ℝ) ^ t = sgn t * 2 ^ t := by rw [neg_pow, sgn_eq]
@[simp] lemma hs_mkh : hs (mkh n Q s l k) = s % 2 := by rw [hs, mkh]; /-> ⊢ (n % 64 + 64 * (Q % 512) + 32768 * (s % 2) + if Q = 0 then 0 else 65536 * (l % 64 + 64 * k)) / 32768 % 2 = s % 2 -/ split <;> omega
lemma hn_mkh (h : n < 64) : hn (mkh n Q s l k) = n := by rw [hn, mkh]; /-> ⊢ (n % 64 + 64 * (Q % 512) + 32768 * (s % 2) + if Q = 0 then 0 else 65536 * (l % 64 + 64 * k)) % 64 = n -/ split <;> omega
lemma hq_mkh (h : Q < 223) : hq (mkh n Q s l k) = Q := by rw [hq, mkh]; /-> ⊢ (n % 64 + 64 * (Q % 512) + 32768 * (s % 2) + if Q = 0 then 0 else 65536 * (l % 64 + 64 * k)) / 64 % 512 = Q -/ split <;> omega
lemma hl_mkh (h : l < 64) : hl (mkh n Q s l k) = if Q = 0 then 0 else l := by rw [hl, mkh]; /-> ⊢ (n % 64 + 64 * (Q % 512) + 32768 * (s % 2) + if Q = 0 then 0 else 65536 * (l % 64 + 64 * k)) / 65536 % 64 = if Q = 0 then 0 else l -/ split <;> omega
lemma hk_mkh : hk (mkh n Q s l k) = if Q = 0 then 0 else k := by rw [hk, mkh]; /-> ⊢ (n % 64 + 64 * (Q % 512) + 32768 * (s % 2) + if Q = 0 then 0 else 65536 * (l % 64 + 64 * k)) / 4194304 = if Q = 0 then 0 else k -/ split <;> omega
@[simp] lemma ite_one {p : Prop} [Decidable p] : (if p then 1 else 0) = 1 ↔ p := by simp
lemma rnd_eq {d} : rnd d k n = randint d k n := by simp +contextual [rnd, randint, Nat.mod_one]

end Pg
end
end

section -- G.Prob

noncomputable section
namespace Pg
open Chance Finset
open MeasureTheory ProbabilityTheory
/-! A logic of lower bounds on expectations, for functions of finitely many random choices. -/
variable {α β γ : Type} {i j k i' j' n : ℕ} {X : Draw → α} {q : α → ℝ → Prop} {p : β → ℝ → Prop} {v w : ℝ}

@[implicit_reducible] def alg (i j : ℕ) : MeasurableSpace Draw :=
  ⨆ k ∈ {k : List ℕ × ℕ | i ≤ k.1.headD k.2 ∧ k.1.headD k.2 < j}, MeasurableSpace.comap (fun d : Draw => d k) inferInstance

lemma alg_le : alg i j ≤ MeasurableSpace.pi := iSup₂_le fun k _ => (measurable_pi_apply k).comap_le

lemma alg_eval (k : List ℕ × ℕ) (h : k.1.headD k.2 = j) : Measurable[alg j (j+1)] fun d : Draw => d k :=
  .of_comap_le (le_iSup₂_of_le k ⟨h.ge, by omega⟩ le_rfl)

def Simple (i j : ℕ) (X : Draw → α) : Prop := ∃ f : @SimpleFunc Draw (alg i j) α, ⇑f = X

lemma Simple.const (x : α) : Simple i j fun _ => x := ⟨@SimpleFunc.const _ _ (alg i j) x, rfl⟩

lemma Simple.wide (h : Simple i j X) (a : i' ≤ i) (b : j ≤ j') : Simple i' j' X := by
  obtain ⟨⟨f, m, r⟩, rfl⟩ := h
  --> f : Draw → α;  m : ∀ (x : α), MeasurableSet (f ⁻¹' {x});  r : (Set.range f).Finite
  --> ⊢ Simple i' j' ⇑{ toFun := f, measurableSet_fiber' := m, finite_range' := r }
  have : alg i j ≤ alg i' j' := biSup_mono fun k h => ⟨a.trans h.1, h.2.trans_le b⟩
  exact ⟨@SimpleFunc.mk _ (alg i' j') _ f (fun x => this _ (m x)) r, rfl⟩

lemma Simple.bind (h : Simple i j X) {F : α → Draw → β} (g : ∀ x, Simple i j (F x)) : Simple i j fun d => F (X d) d := by
  obtain ⟨f, rfl⟩ := h
  --> f : SimpleFunc Draw α  ⊢ Simple i j fun d => F (f d) d
  choose g e using g
  --> g : α → SimpleFunc Draw β;  e : ∀ (x : α), ⇑(g x) = F x
  exact ⟨@SimpleFunc.bind _ _ _ (alg i j) f g, funext fun d => congrFun (e _) d⟩

lemma Simple.map (h : Simple i j X) (f : α → β) : Simple i j fun d => f (X d) := h.bind fun x => .const (f x)

lemma Simple.meas {g : Draw → ℝ} (h : Simple i j g) : Measurable[alg i j] g := by
  obtain ⟨f, rfl⟩ := h
  --> f : SimpleFunc Draw ℝ  ⊢ Measurable ⇑f
  exact @SimpleFunc.measurable _ _ (alg i j) _ f

lemma Simple.fin (h : Simple i j X) : (Set.range X).Finite := by
  obtain ⟨⟨f, m, r⟩, rfl⟩ := h
  --> f : Draw → α;  m : ∀ (x : α), MeasurableSet (f ⁻¹' {x});  r : (Set.range f).Finite
  --> ⊢ (Set.range ⇑{ toFun := f, measurableSet_fiber' := m, finite_range' := r }).Finite
  exact r

lemma Simple.int {g : Draw → ℝ} (h : Simple i j g) : Integrable g law := by
  obtain ⟨⟨f, m, r⟩, rfl⟩ := h
  --> f : Draw → ℝ;  m : ∀ (x : ℝ), MeasurableSet (f ⁻¹' {x});  r : (Set.range f).Finite
  --> ⊢ Integrable (⇑{ toFun := f, measurableSet_fiber' := m, finite_range' := r }) law
  exact SimpleFunc.integrable_of_isFiniteMeasure ⟨f, fun x => alg_le _ (m x), r⟩

lemma Simple.fubini (h : Simple i j X) {F : α → Draw → ℝ} (g : ∀ x, Simple j k (F x)) :
    ∫ d, F (X d) d ∂law = ∫ d, ∫ e, F (X d) e ∂law ∂law := by
  classical
  have I : Indep (alg i j) (alg j k) law := indep_iSup_of_disjoint (fun k => (measurable_pi_apply k).comap_le)
    (iIndepFun_infinitePi (X := … (left out)
    (Set.disjoint_left.2 fun _ a b => a.2.not_ge b.1)
  have s (x : α) := h.map fun y => if y = x then (1:ℝ) else 0
  --> s : ∀ (x : α), Simple i j fun d => if X d = x then 1 else 0
  have key (F : α → Draw → ℝ) (g : ∀ x, Simple j k (F x)) : ∫ d, F (X d) d ∂law
      = ∑ x ∈ h.fin.toFinset, (∫ d, if X d = x then (1:ℝ) else 0 ∂law) * ∫ d, F x d ∂law := by
    have J (x) : IndepFun (fun d => if X d = x then (1:ℝ) else 0) (F x) law :=
      indep_of_indep_of_le_left (indep_of_indep_of_le_right I (g x).meas.comap_le) (s x).meas.comap_le
    simp_rw [← (J _).integral_fun_mul_eq_mul_integral (s _).int.1 (g _).int.1]
    --> ⊢ ∫ (d : Draw), F (X d) d ∂law = ∑ x ∈ ⋯.toFinset, ∫ (ω : Draw), (if X ω = x then 1 else 0) * F x ω ∂law
    rw [← integral_finset_sum]
    --> ⊢ ∫ (d : Draw), F (X d) d ∂law = ∫ (a : Draw), ∑ i ∈ ⋯.toFinset, (if X a = i then 1 else 0) * F i a ∂law
    · simp
    --> ⊢ ∀ i_1 ∈ ⋯.toFinset, Integrable (fun ω => (if X ω = i_1 then 1 else 0) * F i_1 ω) law
    · exact fun x _ => (J x).integrable_mul (s x).int (g x).int
  rw [key F g, key (fun x _ => ∫ e, F x e ∂law) fun _ => .const _]
  --> ⊢ ∑ x ∈ ⋯.toFinset, (∫ (d : Draw), if X d = x then 1 else 0 ∂law) * ∫ (d : Draw), F x d ∂law = ∑ x ∈ ⋯.toFinset, (∫ (d : Draw), if X d = x then 1 else 0 ∂law) * ∫ (d : Draw), ∫ (e : Draw), F x e ∂law ∂law
  simp

lemma Simple.rand : Simple j (j+1) (randint · j n) := by
  let _ := alg j (j+1)
  have m : Measurable (randint · j n) := … (left out)
  refine ⟨@SimpleFunc.mk _ (alg _ _) _ _ (fun x => m (measurableSet_singleton x)) ((Set.finite_le_nat n).subset ?_), rfl⟩
  --> ⊢ (Set.range fun x => randint x j n) ⊆ {i | i ≤ n}
  rintro _ ⟨d, rfl⟩
  --> d : Draw  ⊢ (fun x => randint x j n) d ∈ {i | i ≤ n}
  cases n
  --> m : Measurable fun x => randint x j 0  ⊢ (fun x => randint x j 0) d ∈ {i | i ≤ 0}
  · simp [randint]
  --> m : Measurable fun x => randint x j (n✝ + 1)  ⊢ (fun x => randint x j (n✝ + 1)) d ∈ {i | i ≤ n✝ + 1}
  · exact (randint_lt d j (by omega)).le

lemma Simple.part (h : Simple i k X) : Simple j (j+1) fun d => X (part d j) := by
  obtain ⟨⟨f, m, r⟩, rfl⟩ := h
  --> f : Draw → α;  m : ∀ (x : α), MeasurableSet (f ⁻¹' {x});  r : (Set.range f).Finite
  --> ⊢ Simple j (j + 1) fun d => { toFun := f, measurableSet_fiber' := m, finite_range' := r } (Chance.part d j)
  exact ⟨@SimpleFunc.comp _ _ _ (alg j (j+1)) _ ⟨f, fun x => alg_le _ (m x), r⟩ (Chance.part · j)
    (@measurable_pi_lambda _ _ _ (alg j (j+1)) _ _ fun k => alg_eval (j :: k.1, k.2) rfl), rfl⟩

def Ex (i j : ℕ) (q : α → ℝ → Prop) (X : Draw → α) (v : ℝ) : Prop :=
  Simple i j X ∧ ∃ g, Simple i j g ∧ (∀ d, q (X d) (g d)) ∧ v ≤ ∫ d, g d ∂law

lemma Ex.pure {x : α} (h : q x v) : Ex i j q (fun _ => x) v := ⟨.const _, _, .const v, fun _ => h, by simp⟩

lemma Ex.le (h : Ex i j q X v) (e : w ≤ v) : Ex i j q X w :=
  let ⟨a, g, b, c, d⟩ := h; ⟨a, g, b, c, e.trans d⟩

lemma Ex.congr {Y : Draw → α} (h : Ex i j q X v) (f : ∀ d, Y d = X d) (e : w ≤ v) : Ex i j q Y w :=
  funext f ▸ h.le e

lemma Ex.wide (h : Ex i j q X v) (e : i' ≤ i := by omega) (f : j ≤ j' := by omega) : Ex i' j' q X v :=
  let ⟨a, g, b, c⟩ := h; ⟨a.wide e f, g, b.wide e f, c⟩

lemma Ex.bind (h : Ex i j q X v) (F : α → Draw → β) (a b : ℝ) (ha : 0 ≤ a) (e : w ≤ a * v + b)
    (H : ∀ x r, q x r → Ex j k p (F x) (a * r + b)) (h1 : i ≤ j := by omega) (h2 : j ≤ k := by omega) :
    Ex i k p (fun d => F (X d) d) w := by
  classical
  obtain ⟨s, g, t, c, l⟩ := h
  --> s : Simple i j X;  g : Draw → ℝ;  t : Simple i j g;  c : ∀ (d : Draw), q (X d) (g d)
  --> l : v ≤ ∫ (d : Draw), g d ∂law
  have u : Simple i j fun d => (⟨(X d, g d), c d⟩ : {y : α × ℝ // q y.1 y.2}) := by
    simpa [c] using s.bind fun x => t.map fun r =>
      if h : q x r then (⟨(x, r), h⟩ : {y : α × ℝ // q y.1 y.2}) else ⟨(X 0, g 0), c 0⟩
  choose S G T C L using fun y : {y : α × ℝ // q y.1 y.2} => H _ _ y.2
  --> S : ∀ (y : { y // q y.1 y.2 }), Simple j k (F (↑y).1);  G : { y // q y.1 y.2 } → Draw → ℝ
  --> T : ∀ (y : { y // q y.1 y.2 }), Simple j k (G y)
  --> C : ∀ (y : { y // q y.1 y.2 }) (d : Draw), p (F (↑y).1 d) (G y d)
  --> L : ∀ (y : { y // q y.1 y.2 }), a * (↑y).2 + b ≤ ∫ (d : Draw), G y d ∂law
  have u' := u.wide le_rfl h2
  --> u' : Simple i k fun d => ⟨(X d, g d), ⋯⟩
  refine ⟨(u'.bind fun y => (S y).wide h1 le_rfl :), _, u'.bind fun y => (T y).wide h1 le_rfl, fun d => C ⟨(_, _), c d⟩ d, ?_⟩
  --> ⊢ w ≤ ∫ (d : Draw), G ⟨(X d, g d), ⋯⟩ d ∂law
  rw [u.fubini T]
  --> ⊢ w ≤ ∫ (d : Draw), ∫ (e : Draw), G ⟨(X d, g d), ⋯⟩ e ∂law ∂law
  refine le_trans ?_ (integral_mono (t.map (a * · + b)).int (u.map fun y => ∫ e, G y e ∂law).int fun d => L ⟨(_, _), c d⟩)
  --> ⊢ w ≤ ∫ (x : Draw), a * g x + b ∂law
  rw [integral_add (t.int.const_mul a) (integrable_const b), integral_const_mul]
  --> ⊢ w ≤ a * ∫ (a : Draw), g a ∂law + ∫ (a : Draw), b ∂law
  simp only [integral_const, probReal_univ, one_smul]
  --> ⊢ w ≤ a * ∫ (a : Draw), g a ∂law + b
  nlinarith

lemma Ex.map (h : Ex i j q X v) (f : α → β) (a b : ℝ) (ha : 0 ≤ a) (e : w ≤ a * v + b)
    (H : ∀ x r, q x r → p (f x) (a * r + b)) (h1 : i ≤ j := by omega) : Ex i j p (fun d => f (X d)) w :=
  h.bind (fun x _ => f x) a b ha e fun x r h => .pure (H x r h)

lemma Ex.andThen (h : Ex i j q X v) (F : α → Draw → β)
    (H : ∀ x r, q x r → Ex j k p (F x) r) (h1 : i ≤ j := by omega) (h2 : j ≤ k := by omega) :
    Ex i k p (fun d => F (X d) d) v := h.bind F 1 0 zero_le_one (by simp) (by simpa using H)

lemma Ex.part (h : Ex i k q X v) (j : ℕ) : Ex j (j+1) q (fun d => X (part d j)) v := by
  obtain ⟨s, g, t, c, l⟩ := h
  --> s : Simple i k X;  g : Draw → ℝ;  t : Simple i k g;  c : ∀ (d : Draw), q (X d) (g d)
  --> l : v ≤ ∫ (d : Draw), g d ∂law
  refine ⟨s.part, _, t.part, fun _ => c _, ?_⟩
  --> ⊢ v ≤ ∫ (d : Draw), g (Chance.part d j) ∂law
  … (left out)

lemma Ex.bound (h : Ex i j q X v) (H : ∀ x r, q x r → r ≤ w) : v ≤ w := by
  obtain ⟨s, g, t, c, l⟩ := h
  --> s : Simple i j X;  g : Draw → ℝ;  t : Simple i j g;  c : ∀ (d : Draw), q (X d) (g d)
  --> l : v ≤ ∫ (d : Draw), g d ∂law
  simpa using l.trans (integral_mono t.int (integrable_const w) fun d => H _ _ (c d))

lemma Ex.prob (h : Ex i j q X v) (W : α → Prop) (hw : 0 ≤ w) (H : ∀ x r, q x r → r ≤ 0 ∧ (W x → r ≤ -w)) :
    w * law.real {d | W (X d)} ≤ -v := by
  obtain ⟨s, g, t, c, l⟩ := h
  --> s : Simple i j X;  g : Draw → ℝ;  t : Simple i j g;  c : ∀ (d : Draw), q (X d) (g d)
  --> l : v ≤ ∫ (d : Draw), g d ∂law
  have := mul_meas_ge_le_integral_of_nonneg (f := fun d => -g d) (.of_forall fun d => by simpa using (H _ _ (c d)).1) t.int.neg w
  --> this : w * law.real {x | w ≤ -g x} ≤ ∫ (x : Draw), -g x ∂law
  rw [integral_neg] at this
  --> this : w * law.real {x | w ≤ -g x} ≤ -∫ (a : Draw), g a ∂law
  refine le_trans ?_ (this.trans (neg_le_neg l))
  --> ⊢ w * law.real {d | W (X d)} ≤ w * law.real {x | w ≤ -g x}
  exact mul_le_mul_of_nonneg_left (measureReal_mono fun d h => le_neg.2 ((H _ _ (c d)).2 h)) hw

lemma Ex.rand (a : ℕ → ℝ) (h : 0 < n) : Ex j (j+1) (fun u r => u < n ∧ r = a u) (randint · j n) ((∑ u ∈ range n, a u) / n) := by
  refine ⟨.rand, _, Simple.rand.map a, fun d => ⟨randint_lt d j h, rfl⟩, le_of_eq ?_⟩
  --> ⊢ (∑ u ∈ range n, a u) / ↑n = ∫ (d : Draw), a (randint d j n) ∂law
  have e (d) : a (randint d j n) = ∑ u ∈ range n, {d | randint d j n = u}.indicator (fun _ => a u) d := by
    simp [Set.indicator, randint_lt d j h]
  --> e : ∀ (d : Draw), a (randint d j n) = ∑ u ∈ range n, {d | randint d j n = u}.indicator (fun x => a u) d
  have m (u) : MeasurableSet {d | randint d j n = u} := measurable_randint j n (measurableSet_singleton u)
  simp_rw [e]
  --> ⊢ (∑ u ∈ range n, a u) / ↑n = ∫ (d : Draw), ∑ u ∈ range n, {d | randint d j n = u}.indicator (fun x => a u) d ∂law
  rw [integral_finset_sum _ fun u _ => (integrable_const _).indicator (m u), sum_div]
  --> ⊢ ∑ i ∈ range n, a i / ↑n = ∑ i ∈ range n, ∫ (a_1 : Draw), {d | randint d j n = i}.indicator (fun x => a i) a_1 ∂law
  refine sum_congr rfl fun u hu => ?_
  --> u : ℕ;  hu : u ∈ range n
  --> ⊢ a u / ↑n = ∫ (a_1 : Draw), {d | randint d j n = u}.indicator (fun x => a u) a_1 ∂law
  rw [integral_indicator_const _ (m u), law_randint j (mem_range.1 hu), smul_eq_mul]
  --> ⊢ a u / ↑n = 1 / ↑n * a u
  ring

def Finds (f : ℕ → ℕ → ℕ → ℕ) (c : ℕ → ℕ) : Prop := ∀ n a u j, a ≤ j → j < a + n → (∀ i, a ≤ i → i < a + n → (u < c i ↔ j < i)) → f n a u = j

lemma Finds.mk {f g R S : ℕ → ℕ → ℕ → ℕ → ℕ} {c : ℕ → ℕ → ℕ} {m : ℕ → ℕ → ℕ → ℕ → ℕ}
    (s : ∀ a h u y, S a h u y = if u < c y (a + h) then a else a + h)
    (e : ∀ n a u y, g n a u y = S (S (S (S (S a ((n+0)/2) u y) ((n+1)/4) u y) ((n+3)/8) u y) ((n+7)/16) u y) ((n+15)/32) u y)
    (r : ∀ n a u y, R n a u y = if n ≤ 32 then g n a u y else R ((n+31)/32) (g n a u y) u y)
    (F : ∀ n a u y, f n a u y = if m n a u y ≤ 32 then g (m n a u y) a u y else R ((m n a u y + 31)/32) (g (m n a u y) a u y + 0) u y) (y)
    (M : ∀ n a u, m n a u y = n ∨ m n a u y = if 32 < n ∧ S a 32 u y = a then 32 else n := by simp only [true_or, or_true, implies_true]) : Finds (f · · · y) (c y) := by
  intro n a u j x z H
  --> n a u j : ℕ;  x : a ≤ j;  z : j < a + n;  H : ∀ (i : ℕ), a ≤ i → i < a + n → (u < c y i ↔ j < i)
  --> ⊢ (fun x1 x2 x3 => f x1 x2 x3 y) n a u = j
  let I (k b) := a ≤ b ∧ b ≤ j ∧ j < b + k ∧ b + k ≤ a + n
  have T {k b} (i : I k b) : I ((k+1)/2) (S b (k/2) u y) := by
    have := H (b + k/2); simp only [I, s] at i ⊢; /-> i : a ≤ b ∧ b ≤ j ∧ j < b + k ∧ b + k ≤ a + n;  this : a ≤ b + k / 2 → b + k / 2 < a + n → (u < c y (b + k / 2) ↔ j < b + k / 2)  ⊢ (a ≤ if u < c y (b + k / 2) then b else b + k / 2) ∧ (if u < c y (b + k / 2) then b else b + k / 2) ≤ j ∧ j < (if u < c y (b + k / 2) then b else b + k / 2) + (k + 1) / 2 ∧ (if u < c y (b + k / 2) then b else b + k / 2) + (k + 1) / 2 ≤ a + n -/ split <;> omega
  have G {k b} (i : I k b) : I ((k+31)/32) (g k b u y) := by
    rw [e]; convert T (T (T (T (T i)))) using 1
    --> ⊢ (k + 31) / 32 = (((((k + 1) / 2 + 1) / 2 + 1) / 2 + 1) / 2 + 1) / 2
    · omega
    --> ⊢ S (S (S (S (S b ((k + 0) / 2) u y) ((k + 1) / 4) u y) ((k + 3) / 8) u y) ((k + 7) / 16) u y) ((k + 15) / 32) u y = S (S (S (S (S b (k / 2) u y) ((k + 1) / 2 / 2) u y) (((k + 1) / 2 + 1) / 2 / 2) u y) ((((k + 1) / 2 + 1) / 2 + 1) / 2 / 2) u y) (((((k + 1) / 2 + 1) / 2 + 1) / 2 + 1) / 2 / 2) u y
    repeat' first | exact congrArg₂ (S · · u y) rfl (by omega) | refine congrArg₂ (S · · u y) ?_ (by omega)
  have this (k b) (i : I k b) : R k b u y = j := by
    induction' k using Nat.strong_induction_on with k ih generalizing b
    --> ih : ∀ m < k, ∀ (b : ℕ), I m b → R m b u y = j
    rw [r]; split
    --> h✝ : k ≤ 32  ⊢ g k b u y = j
    exacts [by have := (G i).2; omega, ih _ (by omega) _ (G i)]
  simp only [F, add_zero, ← r]
  --> ⊢ R (m n a u y) a u y = j
  refine this _ _ ?_
  --> ⊢ I (m n a u y) a
  specialize M n a u; specialize H (a + 32)
  --> M : m n a u y = n ∨ m n a u y = if 32 < n ∧ S a 32 u y = a then 32 else n
  --> H : a ≤ a + 32 → a + 32 < a + n → (u < c y (a + 32) ↔ j < a + 32)
  rw [s] at M
  --> M : m n a u y = n ∨ m n a u y = if 32 < n ∧ (if u < c y (a + 32) then a else a + 32) = a then 32 else n
  clear * - M H x z; simp only [I]; /-> ⊢ a ≤ a ∧ a ≤ j ∧ j < a + m n a u y ∧ a + m n a u y ≤ a + n -/ split_ifs at M <;> omega

section
variable [AddCommMonoid β] [PartialOrder β] [IsOrderedAddMonoid β] {R : α → β → Prop} {S : γ → β → Prop}
  {a b a' b' m : ℕ} {F F' : ℕ → α} {x y : β} {V : ℕ → β}

def Zone (R : α → β → Prop) (a b : ℕ) (F : ℕ → α) (x : β) : Prop :=
  a ≤ b ∧ ∃ r : ℕ → β, (∀ u, a ≤ u → u < b → R (F u) (r u)) ∧ x ≤ ∑ u ∈ Ico a b, r u

lemma Zone.of (r : ℕ → β) (h : ∀ u < n, R (F u) (r u)) (e : x ≤ ∑ u ∈ range n, r u) : Zone R 0 n F x :=
  ⟨by omega, r, fun u _ => h u, by simpa using e⟩

lemma Zone.le (h : Zone R a b F x) (e : y ≤ x) : Zone R a b F y := let ⟨a, r, b, c⟩ := h; ⟨a, r, b, e.trans c⟩

lemma Zone.nil (e : x ≤ 0) : Zone R a a F x := ⟨le_rfl, 0, by omega, by simpa⟩

lemma Zone.map {G : ℕ → γ} (h : Zone R a b F x) (e : b' + a = b + a')
    (H : ∀ u r, a + u < b → R (F (a + u)) r → S (G (a' + u)) r) : Zone S a' b' G x := by
  obtain ⟨l, r, c, s⟩ := h
  --> l : a ≤ b;  r : ℕ → β;  c : ∀ (u : ℕ), a ≤ u → u < b → R (F u) (r u);  s : x ≤ ∑ u ∈ Ico a b, r u
  refine ⟨by omega, fun u => r (a + (u - a')), fun u h1 h2 => ?_, ?_⟩
  --> u : ℕ;  h1 : a' ≤ u;  h2 : u < b'  ⊢ S (G u) ((fun u => r (a + (u - a'))) u)
  · simpa [h1] using H (u - a') _ (by omega) (c _ (by omega) (by omega))
  --> ⊢ x ≤ ∑ u ∈ Ico a' b', (fun u => r (a + (u - a'))) u
  · simpa [sum_Ico_eq_sum_range, show b' - a' = b - a by omega] using s

lemma Zone.shift (h : Zone R a b F x) (e : b' + a = b + a') (H : ∀ u, a + u < b → F' (a' + u) = F (a + u)) : Zone R a' b' F' x :=
  h.map e fun u _ l h => H u l ▸ h

lemma Zone.append (h : Zone R a b F x) (g : Zone R b m F y) : Zone R a m F (x + y) := by
  obtain ⟨l, r, c, s⟩ := h
  --> l : a ≤ b;  r : ℕ → β;  c : ∀ (u : ℕ), a ≤ u → u < b → R (F u) (r u);  s : x ≤ ∑ u ∈ Ico a b, r u
  obtain ⟨l', r', c', s'⟩ := g
  --> l' : b ≤ m;  r' : ℕ → β;  c' : ∀ (u : ℕ), b ≤ u → u < m → R (F u) (r' u)
  --> s' : y ≤ ∑ u ∈ Ico b m, r' u
  refine ⟨by omega, fun u => if u < b then r u else r' u, by grind, ?_⟩
  --> ⊢ x + y ≤ ∑ u ∈ Ico a m, (fun u => if u < b then r u else r' u) u
  rw [← sum_Ico_consecutive _ l l', sum_ite_of_true (by simp), sum_ite_of_false (by grind)]
  --> ⊢ x + y ≤ ∑ x ∈ Ico a b, r x + ∑ x ∈ Ico b m, r' x
  exact add_le_add s s'

lemma Zone.cum (c : ℕ → ℕ) (l : a ≤ b) (h : ∀ i, a ≤ i → i < b → Zone R (c i) (c (i+1)) F (V i)) :
    Zone R (c a) (c b) F (∑ i ∈ Ico a b, V i) := by
  induction' b, l using Nat.le_induction with b l ih
  --> h : ∀ (i : ℕ), a ≤ i → i < a → Zone R (c i) (c (i + 1)) F (V i)
  --> ⊢ Zone R (c a) (c a) F (∑ i ∈ Ico a a, V i)
  · exact .nil (by simp)
  --> ih : (∀ (i : ℕ), a ≤ i → i < b → Zone R (c i) (c (i + 1)) F (V i)) → Zone R (c a) (c b) F (∑ i ∈ Ico a b, V i)
  --> h : ∀ (i : ℕ), a ≤ i → i < b + 1 → Zone R (c i) (c (i + 1)) F (V i)
  --> ⊢ Zone R (c a) (c (b + 1)) F (∑ i ∈ Ico a (b + 1), V i)
  · rw [sum_Ico_succ_top l]
    --> ⊢ Zone R (c a) (c (b + 1)) F (∑ k ∈ Ico a b, V k + V b)
    exact (ih fun i x y => h i x (by omega)).append (h b l (by omega))

lemma Finds.zone {f c} (hf : Finds f c) (G : ℕ → ℕ → α) (l : a ≤ b) (h : ∀ i, a ≤ i → i < b → Zone R (c i) (c (i+1)) (G i) (V i)) :
    Zone R (c a) (c b) (fun u => G (f (b - a) a u) u) (∑ i ∈ Ico a b, V i) := by
  have mono (i j) (l : i ≤ j) (x : a ≤ i) (y : j ≤ b) : c i ≤ c j := by
    induction' j, l using Nat.le_induction with j l ih
    --> l : a ≤ b;  y : i ≤ b  ⊢ c i ≤ c i
    exacts [le_rfl, (ih (by omega)).trans (h j (by omega) y).1]
  refine .cum c l fun i x y => (h i x y).shift rfl fun u z => ?_
  --> i : ℕ;  x : a ≤ i;  y : i < b;  u : ℕ;  z : c i + u < c (i + 1)
  --> ⊢ G (f (b - a) a (c i + u)) (c i + u) = G i (c i + u)
  rw [hf _ _ _ i x (by omega) fun j _ _ => by have := mono j i; have := mono (i+1) j; /-> j : ℕ;  x✝¹ : a ≤ j;  x✝ : j < a + (b - a);  this✝ : j ≤ i → a ≤ j → i ≤ b → c j ≤ c i;  this : i + 1 ≤ j → a ≤ i + 1 → j ≤ b → c (i + 1) ≤ c j  ⊢ c i + u < c j ↔ i < j -/ omega]

lemma Zone.ite (h : Zone R 0 m F x) (g : Zone R 0 n F' y) : Zone R 0 (m + n) (fun u => if u < m then F u else F' (u - m)) (x + y) :=
  (h.shift rfl (by grind)).append (g.shift (by omega) (by simp))

lemma Zone.scan (F : ℕ → ℕ → ℕ → α) (len : ℕ → ℕ) (n i : ℕ)
    (e : ∀ f i u, F (f+1) i (len i + u) = F f (i+1) u)
    (h : ∀ f, ∀ r < n, Zone R 0 (len (i + r)) (F (f+1) (i + r)) (V r)) :
    Zone R 0 (∑ r ∈ range n, len (i + r)) (F n i) (∑ r ∈ range n, V r) := by
  induction' n with n ih generalizing i V
  --> h : ∀ (f r : ℕ), r < 0 → Zone R 0 (len (i + r)) (F (f + 1) (i + r)) (V r)
  --> ⊢ Zone R 0 (∑ r ∈ range 0, len (i + r)) (F 0 i) (∑ r ∈ range 0, V r)
  · exact .nil le_rfl
  --> ih : ∀ {V : ℕ → β} (i : ℕ), (∀ (f r : ℕ), r < n → Zone R 0 (len (i + r)) (F (f + 1) (i + r)) (V r)) → Zone R 0 (∑ r ∈ range n, len (i + r)) (F n i) (∑ r ∈ range n, V r)
  --> h : ∀ (f r : ℕ), r < n + 1 → Zone R 0 (len (i + r)) (F (f + 1) (i + r)) (V r)
  --> ⊢ Zone R 0 (∑ r ∈ range (n + 1), len (i + r)) (F (n + 1) i) (∑ r ∈ range (n + 1), V r)
  rw [sum_range_succ', sum_range_succ', add_comm _ (V 0)]
  --> ⊢ Zone R 0 (∑ k ∈ range n, len (i + (k + 1)) + len (i + 0)) (F (n + 1) i) (V 0 + ∑ k ∈ range n, V (k + 1))
  have := ih (V := fun r => V (r+1)) (i+1) fun f r l => by rw [add_assoc, add_comm 1]; /-> f r : ℕ;  l : r < n  ⊢ Zone R 0 (len (i + (r + 1))) (F (f + 1) (i + (r + 1))) (V (r + 1)) -/ exact h f _ (by omega)
  --> this : Zone R 0 (∑ r ∈ range n, len (i + 1 + r)) (F n (i + 1)) (∑ r ∈ range n, V (r + 1))
  simp only [add_assoc, add_comm 1] at this
  --> this : Zone R 0 (∑ x ∈ range n, len (i + (x + 1))) (F n (i + 1)) (∑ r ∈ range n, V (r + 1))
  exact (h n 0 (by omega)).append (this.shift rfl (by simp [e]))

lemma Zone.blocks (G : ℕ → ℕ → α) (h : ∀ i < n, Zone R 0 m (G i) (V i)) :
    Zone R 0 (n * m) (fun u => G (u / m) (u % m)) (∑ i ∈ range n, V i) := by
  simpa using Zone.cum (R := R) (F := fun u => G (u / m) (u % m)) (· * m) n.zero_le fun i _ l => (h i l).shift (by ring) fun u l => by
    --> i : ℕ;  x✝ : 0 ≤ i;  l✝ : i < n;  u : ℕ;  l : 0 + u < m
    --> ⊢ G ((i * m + u) / m) ((i * m + u) % m) = G i (0 + u)
    rw [zero_add] at l ⊢
    --> l : u < m  ⊢ G ((i * m + u) / m) ((i * m + u) % m) = G i u
    simp [add_comm (i * m), Nat.add_mul_div_right _ _ (show 0 < m by omega), Nat.div_eq_of_lt l, Nat.mod_eq_of_lt l]

lemma Zone.const {z : α} (h : 0 < n → R z x) : Zone R 0 n (fun _ => z) (n • x) :=
  .of (fun _ => x) (fun _ _ => h (by omega)) (by simp)

lemma Zone.pad {z : α} (h : Zone R 0 m F x) (g : R z 0) (l : m ≤ n) : Zone R 0 n (fun u => if u < m then F u else z) x := by
  simpa [l] using h.ite (.const (n := n - m) fun _ => g)

lemma Zone.split (h : Zone R 0 (n * m) F x) : Zone (Zone R 0 m) 0 n (fun i u => F (i * m + u)) x := by
  obtain ⟨l, r, c, s⟩ := h
  --> l : 0 ≤ n * m;  r : ℕ → β;  c : ∀ (u : ℕ), 0 ≤ u → u < n * m → R (F u) (r u)
  --> s : x ≤ ∑ u ∈ Ico 0 (n * m), r u
  refine .of (fun i => ∑ u ∈ range m, r (i * m + u)) (fun i l => .of _ (fun u l => c _ (by omega) (by nlinarith)) le_rfl) (s.trans_eq ?_)
  --> ⊢ ∑ u ∈ Ico 0 (n * m), r u = ∑ u ∈ range n, ∑ u_1 ∈ range m, r (u * m + u_1)
  clear l c s
  induction n <;> simp_all [add_mul, sum_range_add]

lemma Zone.hom {δ : Type} [AddCommMonoid δ] [PartialOrder δ] {S : α → δ → Prop} (h : Zone R a b F x) (f : β →+ δ) (m : Monotone f)
    (H : ∀ z r, R z r → S z (f r)) : Zone S a b F (f x) :=
  let ⟨l, r, c, s⟩ := h; ⟨l, fun u => f (r u), fun u x y => H _ _ (c u x y), by simpa using m s⟩

lemma Zone.bound (h : Zone R a b F x) (H : ∀ z r, R z r → r ≤ y) : x ≤ (b - a) • y := by
  obtain ⟨l, r, c, s⟩ := h
  --> l : a ≤ b;  r : ℕ → β;  c : ∀ (u : ℕ), a ≤ u → u < b → R (F u) (r u);  s : x ≤ ∑ u ∈ Ico a b, r u
  simpa using s.trans (sum_le_sum fun u h => H _ _ (c u (mem_Ico.1 h).1 (mem_Ico.1 h).2))
end

lemma Zone.ex {a b : ℕ} {F : ℕ → α} (h : Zone q a b F v) (j : ℕ) (l : a < b) :
    Ex j (j+1) q (fun d => F (a + randint d j (b - a))) (v / (b - a : ℕ)) := by
  obtain ⟨_, r, c, s⟩ := h
  --> left✝ : a ≤ b;  r : ℕ → ℝ;  c : ∀ (u : ℕ), a ≤ u → u < b → q (F u) (r u);  s : v ≤ ∑ u ∈ Ico a b, r u
  rw [sum_Ico_eq_sum_range] at s
  --> s : v ≤ ∑ k ∈ range (b - a), r (a + k)
  refine (Ex.rand (fun u => r (a + u)) (Nat.sub_pos_of_lt l)).map (fun u => F (a + u)) 1 0 zero_le_one ?_ ?_
  --> ⊢ v / ↑(b - a) ≤ 1 * ((∑ u ∈ range (b - a), r (a + u)) / ↑(b - a)) + 0
  · rw [one_mul, add_zero]; /-> ⊢ v / ↑(b - a) ≤ (∑ u ∈ range (b - a), r (a + u)) / ↑(b - a) -/ gcongr
  --> ⊢ ∀ (x : ℕ) (r_1 : ℝ), x < b - a ∧ r_1 = r (a + x) → q (F (a + x)) (1 * r_1 + 0)
  · rintro u _ ⟨h, rfl⟩
    --> u : ℕ;  h : u < b - a  ⊢ q (F (a + u)) (1 * r (a + u) + 0)
    simpa using c (a + u) (by omega) (by omega)

lemma Zone.draw {F : ℕ → α} (h : Zone q 0 n F v) (j : ℕ) (l : 0 < n) : Ex j (j+1) q (fun d => F (randint d j n)) (v / n) := by
  simpa using h.ex j l

lemma Zone.run {F : ℕ → Draw → α} (h : Zone (Ex (j+1) k q) 0 n F v) (l : 0 < n) (m : j < k := by omega) :
    Ex j k q (fun d => F (randint d j n) d) (v / n) := (h.draw j l).andThen (fun X => X) fun _ _ h => h

lemma le_ceil (m : ℕ) (h : 0 < n) : m ≤ (m + n - 1) / n * n := by
  have := Nat.lt_div_mul_add (a := m + n - 1) h
  --> this : m + n - 1 < (m + n - 1) / n * n + n
  omega

def Ep (x r : ℝ) : Prop := r ≤ -Real.exp (x / 2^38)
/-- The exponential of `X` has mean at most that of `-v`, in units of `2^38`. -/
def Mg (i j : ℕ) (X : Draw → ℝ) (v : ℝ) : Prop := Ex i j Ep X (-Real.exp (-v / 2^38))

lemma Mg.zero : Mg i j (fun _ => 0) 0 := Ex.pure (by simp [Ep])

lemma Mg.le {X} (h : Mg i j X v) (e : w ≤ v) : Mg i j X w := Ex.le h (by gcongr)

lemma Ex.neg {X} (h : Ex i j Ep X v) : v ≤ 0 := h.bound fun _ _ h => h.trans (by simp [Real.exp_nonneg])

lemma Ex.mul {X Y} (h : Ex i j Ep X v) (g : Ex j k Ep Y w) (l : i ≤ j ∧ j ≤ k) : Ex i k Ep (fun d => X d + Y d) (-w * v) := by
  have p := g.neg
  --> p : w ≤ 0
  refine Ex.bind h (fun x d => x + Y d) (-w) 0 (by simpa) (by simp) fun x r (l : _ ≤ _) =>
    Ex.map g (x + ·) (Real.exp (x / 2^38)) 0 (by positivity) (by nlinarith only [p, l]) fun y s (m : _ ≤ _) => ?_
  --> x r : ℝ;  l : r ≤ -Real.exp (x / 2 ^ 38);  y s : ℝ;  m : s ≤ -Real.exp (y / 2 ^ 38)
  --> ⊢ Ep (x + y) (Real.exp (x / 2 ^ 38) * s + 0)
  grw [Ep, add_div, Real.exp_add, m]
  --> ⊢ Real.exp (x / 2 ^ 38) * -Real.exp (y / 2 ^ 38) + 0 ≤ -(Real.exp (x / 2 ^ 38) * Real.exp (y / 2 ^ 38))
  simp

lemma Mg.add {X Y} (h : Mg i j X v) (g : Mg j k Y w) (h1 : i ≤ j := by omega) (h2 : j ≤ k := by omega) : Mg i k (fun d => X d + Y d) (v + w) :=
  (Ex.mul h g ⟨h1, h2⟩).le (by simp [add_div, Real.exp_add])

/-- The same, on average over a further uniform choice below `n`. -/
def Av (i j n : ℕ) (X : ℕ → Draw → ℝ) (v : ℝ) : Prop := Zone (Ex i j Ep) 0 n X (n • -Real.exp (-v / 2^38))

lemma Av.add {m X Y} (h : Av i j m X v) (g : Av j k n Y w) (l : i ≤ j ∧ j ≤ k) : Av i k (n * m) (fun u d => X (u % m) d + Y (u / m) d) (v + w) := by
  obtain ⟨-, r, g, s⟩ := g
  --> r : ℕ → ℝ;  g : ∀ (u : ℕ), 0 ≤ u → u < n → Ex j k Ep (Y u) (r u)
  --> s : n • -Real.exp (-w / 2 ^ 38) ≤ ∑ u ∈ Ico 0 n, r u
  refine (Zone.blocks (V := fun q => -r q * m • -Real.exp (-v / 2^38)) (fun q u d => X u d + Y q d) fun q L => ?_).le ?_
  --> q : ℕ;  L : q < n
  --> ⊢ Zone (Ex i k Ep) 0 m (fun u d => X u d + Y q d) (-r q * m • -Real.exp (-v / 2 ^ 38))
  · obtain ⟨a, t, h, s⟩ := h
    --> a : 0 ≤ m;  t : ℕ → ℝ;  h : ∀ (u : ℕ), 0 ≤ u → u < m → Ex i j Ep (X u) (t u)
    --> s : m • -Real.exp (-v / 2 ^ 38) ≤ ∑ u ∈ Ico 0 m, t u
    have g := g q q.zero_le L
    --> g : Ex j k Ep (Y q) (r q)
    exact ⟨a, _, fun u x y => (h u x y).mul g l, by rw [← mul_sum]; /-> ⊢ -r q * m • -Real.exp (-v / 2 ^ 38) ≤ -r q * ∑ i ∈ Ico 0 m, t i -/ exact mul_le_mul_of_nonneg_left s (neg_nonneg.2 g.neg)⟩
  --> ⊢ (n * m) • -Real.exp (-(v + w) / 2 ^ 38) ≤ ∑ i ∈ range n, -r i * m • -Real.exp (-v / 2 ^ 38)
  simp [← sum_mul, add_div, Real.exp_add] at s ⊢
  --> s : -(↑n * Real.exp (-w / 2 ^ 38)) ≤ ∑ x ∈ range n, r x
  --> ⊢ -(↑n * ↑m * (Real.exp (-w / 2 ^ 38) * Real.exp (-v / 2 ^ 38))) ≤ (∑ i ∈ range n, r i) * (↑m * Real.exp (-v / 2 ^ 38))
  linear_combination m * Real.exp (-v / 2^38) * s

lemma Mg.sum {X : ℕ → Draw → ℝ} {V : ℕ → ℝ} (c : ℕ → ℕ) (m : Monotone c) (h : ∀ i < n, Mg (c i) (c (i+1)) (X i) (V i)) :
    Mg (c 0) (c n) (fun d => ∑ i ∈ range n, X i d) (∑ i ∈ range n, V i) := by
  induction' n with n ih
  --> h : ∀ i < 0, Mg (c i) (c (i + 1)) (X i) (V i)
  --> ⊢ Mg (c 0) (c 0) (fun d => ∑ i ∈ range 0, X i d) (∑ i ∈ range 0, V i)
  · exact .zero
  --> ih : (∀ i < n, Mg (c i) (c (i + 1)) (X i) (V i)) → Mg (c 0) (c n) (fun d => ∑ i ∈ range n, X i d) (∑ i ∈ range n, V i)
  --> h : ∀ i < n + 1, Mg (c i) (c (i + 1)) (X i) (V i)
  --> ⊢ Mg (c 0) (c (n + 1)) (fun d => ∑ i ∈ range (n + 1), X i d) (∑ i ∈ range (n + 1), V i)
  simp only [sum_range_succ]
  --> ⊢ Mg (c 0) (c (n + 1)) (fun d => ∑ i ∈ range n, X i d + X n d) (∑ i ∈ range n, V i + V n)
  exact (ih fun i l => h i (by omega)).add (h n (by omega)) (m (by omega)) (m (by omega))

def IntLin : AddSubgroup ((ℕ → ℝ) → ℝ) := AddSubgroup.closure (Set.range fun i χ => χ i)

lemma freivalds {L} (h : L ∈ IntLin) (z : L ≠ 0) (W : ℝ → Prop) (H : ∀ x y, W x → W y → x < y + 1) :
    ∃ j, Ex 0 j (fun x r => r ≤ 0 ∧ (W x → r ≤ -1)) (fun d => L fun i => randint d i (2^30)) (-1 / 2^30) := by
  classical
  obtain ⟨c, rfl⟩ := AddSubgroup.mem_closure_range_iff.1 h
  --> c : ℕ →₀ ℤ;  h : (c.sum fun x1 x2 => x2 • fun χ => χ x1) ∈ IntLin
  --> z : (c.sum fun x1 x2 => x2 • fun χ => χ x1) ≠ 0
  --> ⊢ ∃ j, Ex 0 j (fun x r => r ≤ 0 ∧ (W x → r ≤ -1)) (fun d => c.sum (fun x1 x2 => x2 • fun χ => χ x1) fun i => ↑(randint d i (2 ^ 30))) (-1 / 2 ^ 30)
  obtain ⟨j, m, t⟩ := c.support.exists_max_image id (by contrapose! z; /-> z : c.support = ∅  ⊢ (c.sum fun x1 x2 => x2 • fun χ => χ x1) = 0 -/ simp_all)
  --> j : ℕ;  m : j ∈ c.support;  t : ∀ x' ∈ c.support, id x' ≤ id j
  have s (j) : Simple 0 j fun d => ∑ i ∈ range j, (c i * randint d i (2^30) : ℝ) := by
    induction' j with j ih
    --> m : j ∈ c.support;  t : ∀ x' ∈ c.support, id x' ≤ id j
    --> ⊢ Simple 0 0 fun d => ∑ i ∈ range 0, ↑(c i) * ↑(randint d i (2 ^ 30))
    · exact .const 0
    --> ih : Simple 0 j fun d => ∑ i ∈ range j, ↑(c i) * ↑(randint d i (2 ^ 30))
    --> ⊢ Simple 0 (j + 1) fun d => ∑ i ∈ range (j + 1), ↑(c i) * ↑(randint d i (2 ^ 30))
    simp only [sum_range_succ]
    --> ⊢ Simple 0 (j + 1) fun d => ∑ i ∈ range j, ↑(c i) * ↑(randint d i (2 ^ 30)) + ↑(c j) * ↑(randint d j (2 ^ 30))
    exact (ih.wide le_rfl j.le_succ).bind fun x => (Simple.rand.map fun u : ℕ => x + c j * u).wide j.zero_le le_rfl
  have s : Ex 0 j (fun _ r => r = -1 / 2^30) _ (-1 / 2^30) := ⟨s j, _, .const _, fun _ => rfl, by simp⟩
  --> s : Ex 0 j (fun x r => r = -1 / 2 ^ 30) (fun d => ∑ i ∈ range j, ↑(c i) * ↑(randint d i (2 ^ 30))) (-1 / 2 ^ 30)
  refine ⟨j + 1, (s.andThen (fun x d => x + c j * randint d j (2^30)) ?_).congr (fun d => ?_) le_rfl⟩
  --> ⊢ ∀ (x r : ℝ), r = -1 / 2 ^ 30 → Ex j (j + 1) (fun x r => r ≤ 0 ∧ (W x → r ≤ -1)) (fun d => x + ↑(c j) * ↑(randint d j (2 ^ 30))) r
  · rintro x _ rfl
    --> x : ℝ
    --> ⊢ Ex j (j + 1) (fun x r => r ≤ 0 ∧ (W x → r ≤ -1)) (fun d => x + ↑(c j) * ↑(randint d j (2 ^ 30))) (-1 / 2 ^ 30)
    refine (Zone.draw (v := -1) (F := fun u => x + c j * u) (.of (fun u => -if W (x + c j * u) then 1 else 0) (by grind) ?_) j (by omega)).le (by norm_num)
    --> ⊢ -1 ≤ ∑ u ∈ range (2 ^ 30), -if W (x + ↑(c j) * ↑u) then 1 else 0
    rw [sum_neg_distrib, sum_boole, neg_le_neg_iff, Nat.cast_le_one, card_le_one]
    --> ⊢ ∀ a ∈ {x_1 ∈ range (2 ^ 30) | W (x + ↑(c j) * ↑x_1)}, ∀ b ∈ {x_1 ∈ range (2 ^ 30) | W (x + ↑(c j) * ↑x_1)}, a = b
    intro a ha b hb
    --> a : ℕ;  ha : a ∈ {x_1 ∈ range (2 ^ 30) | W (x + ↑(c j) * ↑x_1)};  b : ℕ
    --> hb : b ∈ {x_1 ∈ range (2 ^ 30) | W (x + ↑(c j) * ↑x_1)}
    rw [mem_filter] at ha hb
    --> ha : a ∈ range (2 ^ 30) ∧ W (x + ↑(c j) * ↑a);  hb : b ∈ range (2 ^ 30) ∧ W (x + ↑(c j) * ↑b)
    have h1 : c j * a < c j * b + 1 := by rify; /-> ⊢ ↑(c j) * ↑a < ↑(c j) * ↑b + 1 -/ linarith only [H _ _ ha.2 hb.2]
    have h2 : c j * b < c j * a + 1 := by rify; /-> ⊢ ↑(c j) * ↑b < ↑(c j) * ↑a + 1 -/ linarith only [H _ _ hb.2 ha.2]
    exact_mod_cast mul_left_cancel₀ (Finsupp.mem_support_iff.1 m) (show c j * a = c j * b by omega)
  --> d : Draw
  --> ⊢ (c.sum (fun x1 x2 => x2 • fun χ => χ x1) fun i => ↑(randint d i (2 ^ 30))) = ∑ i ∈ range j, ↑(c i) * ↑(randint d i (2 ^ 30)) + ↑(c j) * ↑(randint d j (2 ^ 30))
  · rw [c.sum_of_support_subset (s := range (j+1)) (fun i h => mem_range_succ_iff.2 (t i h)) _ (by simp)]
    --> ⊢ ((∑ x ∈ range (j + 1), c x • fun χ => χ x) fun i => ↑(randint d i (2 ^ 30))) = …
    simp [sum_range_succ]

end Pg
end
end

section -- G.Tab



noncomputable section
namespace Pg
open Chance Finset
section
variable {a b u n : ℕ} {c : ℕ → ℕ}
def Up (c : ℕ → ℕ) (a b : ℕ) : Prop := ∀ i, a ≤ i → i < b → c i ≤ c (i+1)
lemma Up.le (h : Up c a b) (i j) (l : a ≤ i ∧ i ≤ j ∧ j ≤ b := by omega) : c i ≤ c j := by
  obtain ⟨x, l, y⟩ := l
  --> x : a ≤ i;  l : i ≤ j;  y : j ≤ b
  induction' j, l using Nat.le_induction with j l ih
  --> y : i ≤ b  ⊢ c i ≤ c i
  exacts [le_rfl, (ih (by omega)).trans (h j (by omega) y)]
lemma Up.sum {M} [AddCommMonoid M] (h : Up c a b) (l : a ≤ b) (f : ℕ → M) : ∑ i ∈ Ico a b, ∑ j ∈ Ico (c i) (c (i+1)), f j = ∑ j ∈ Ico (c a) (c b), f j := by
  induction' b, l using Nat.le_induction with b l ih
  --> h : Up c a a  ⊢ ∑ i ∈ Ico a a, ∑ j ∈ Ico (c i) (c (i + 1)), f j = ∑ j ∈ Ico (c a) (c a), f j
  · simp
  --> ih : Up c a b → ∑ i ∈ Ico a b, ∑ j ∈ Ico (c i) (c (i + 1)), f j = ∑ j ∈ Ico (c a) (c b), f j
  --> h : Up c a (b + 1)
  --> ⊢ ∑ i ∈ Ico a (b + 1), ∑ j ∈ Ico (c i) (c (i + 1)), f j = ∑ j ∈ Ico (c a) (c (b + 1)), f j
  · rw [sum_Ico_succ_top l, ih fun i x y => h i x (by omega), sum_Ico_consecutive _ (h.le a b) (h.le b (b+1))]
lemma cover (c : ℕ → ℕ) (x : c a ≤ u) (y : u < c b) (l : a ≤ b := by omega) : ∃ i, a ≤ i ∧ i < b ∧ ∃ j, c i + j < c (i+1) ∧ u = c i + j := by
  induction' b, l using Nat.le_induction with b l ih
  --> y : u < c a  ⊢ ∃ i, a ≤ i ∧ i < a ∧ ∃ j, c i + j < c (i + 1) ∧ u = c i + j
  · omega
  --> ih : u < c b → ∃ i, a ≤ i ∧ i < b ∧ ∃ j, c i + j < c (i + 1) ∧ u = c i + j;  y : u < c (b + 1)
  --> ⊢ ∃ i, a ≤ i ∧ i < b + 1 ∧ ∃ j, c i + j < c (i + 1) ∧ u = c i + j
  by_cases h : u < c b
  --> h : u < c b
  exacts [(ih h).imp fun i h => ⟨h.1, by omega, h.2.2⟩, ⟨b, l, by omega, u - c b, by omega⟩]
lemma bits_sum (p : ℕ → Prop) [DecidablePred p] (e : a = ∑ i ∈ range n, if p i then 2^i else 0) : a < 2^n ∧ ∀ i < n, a / 2^i % 2 = if p i then 1 else 0 := by
  induction' n with n ih generalizing a p
  --> e : a = ∑ i ∈ range 0, if p i then 2 ^ i else 0
  --> ⊢ a < 2 ^ 0 ∧ ∀ i < 0, a / 2 ^ i % 2 = if p i then 1 else 0
  · simp [e]
  --> ih : ∀ {a : ℕ} (p : ℕ → Prop) [inst : DecidablePred p], (a = ∑ i ∈ range n, if p i then 2 ^ i else 0) → a < 2 ^ n ∧ ∀ i < n, a / 2 ^ i % 2 = if p i then 1 else 0
  --> e : a = ∑ i ∈ range (n + 1), if p i then 2 ^ i else 0
  --> ⊢ a < 2 ^ (n + 1) ∧ ∀ i < n + 1, a / 2 ^ i % 2 = if p i then 1 else 0
  have := ih (fun i => p (i+1)) rfl
  --> this : (∑ i ∈ range n, if p (i + 1) then 2 ^ i else 0) < 2 ^ n ∧ ∀ i < n, (∑ i ∈ range n, if p (i + 1) then 2 ^ i else 0) / 2 ^ i % 2 = if p (i + 1) then 1 else 0
  simp only [sum_range_succ', pow_succ, ← ite_zero_mul, ← sum_mul, pow_zero] at e
  --> e : a = (∑ i ∈ range n, if p (i + 1) then 2 ^ i else 0) * 2 + if p 0 then 1 else 0
  generalize ∑ i ∈ range n, (if p (i+1) then 2^i else 0) = b at *
  --> b : ℕ;  this : b < 2 ^ n ∧ ∀ i < n, b / 2 ^ i % 2 = if p (i + 1) then 1 else 0
  --> e : a = b * 2 + if p 0 then 1 else 0
  simp only [Nat.forall_lt_succ_left, pow_succ', ← Nat.div_div_eq_div_mul, show a / 2 = b by lia]
  --> ⊢ a < 2 * 2 ^ n ∧ (a / 2 ^ 0 % 2 = if p 0 then 1 else 0) ∧ ∀ m < n, b / 2 ^ m % 2 = if p (m + 1) then 1 else 0
  exact ⟨by lia, by lia, this.2⟩
lemma pdl_eq (l : a < 512^n) (h : ∀ i < n, a / 512^i % 512 ≠ 0) : pdl a = (List.range n).map (a / 512^· % 512 + 1792) := by
  induction' n with n ih generalizing a <;> rw [pdl]
  --> l : a < 512 ^ 0;  h : ∀ i < 0, a / 512 ^ i % 512 ≠ 0
  --> ⊢ (if a = 0 then [] else (a % 512 + 1792) :: pdl (a / 512)) = List.map (fun x => a / 512 ^ x % 512 + 1792) (List.range 0)
  · simpa using l
  --> ih : ∀ {a : ℕ}, a < 512 ^ n → (∀ i < n, a / 512 ^ i % 512 ≠ 0) → pdl a = List.map (fun x => a / 512 ^ x % 512 + 1792) (List.range n)
  --> l : a < 512 ^ (n + 1);  h : ∀ i < n + 1, a / 512 ^ i % 512 ≠ 0
  --> ⊢ (if a = 0 then [] else (a % 512 + 1792) :: pdl (a / 512)) = List.map (fun x => a / 512 ^ x % 512 + 1792) (List.range (n + 1))
  simp only [Nat.forall_lt_succ_left, pow_succ', ← Nat.div_div_eq_div_mul] at h
  --> h : a / 512 ^ 0 % 512 ≠ 0 ∧ ∀ m < n, a / 512 / 512 ^ m % 512 ≠ 0
  simp [show a ≠ 0 by omega, ih (by omega) h.2, List.range_succ_eq_map, pow_succ', Nat.div_div_eq_div_mul]
lemma pdl_nil : pdl a = [] ↔ a = 0 := by rw [pdl]; /-> ⊢ (if a = 0 then [] else (a % 512 + 1792) :: pdl (a / 512)) = [] ↔ a = 0 -/ simp
lemma pdl_selw {w i s} (h : ∀ x ∈ sel s (pdl w) i, Pat x ∧ Pat (a + 1792)) : pdl (selw w i s a) = (sel s (pdl w) i).map (· + 256 - a) := by
  fun_induction pdl w generalizing i <;> rw [selw]
  --> h : ∀ x ∈ sel s [] i, Pat x ∧ Pat (a + 1792)
  --> ⊢ pdl (if 0 = 0 then 0 else if bit s (i % 3) = 1 then 0 % 512 + 256 - a + 512 * selw (0 / 512) (i / 3) s a else selw (0 / 512) (i / 3) s a) = List.map (fun x => x + 256 - a) (sel s [] i)
  · simp [sel, pdl_nil]
  --> h✝ : ¬x✝ = 0
  --> ih1✝ : ∀ {i : ℕ}, (∀ x ∈ sel s (pdl (x✝ / 512)) i, Pat x ∧ Pat (a + 1792)) → pdl (selw (x✝ / 512) i s a) = List.map (fun x => x + 256 - a) (sel s (pdl (x✝ / 512)) i)
  --> h : ∀ x ∈ sel s ((x✝ % 512 + 1792) :: pdl (x✝ / 512)) i, Pat x ∧ Pat (a + 1792)
  --> ⊢ pdl (if x✝ = 0 then 0 else if bit s (i % 3) = 1 then x✝ % 512 + 256 - a + 512 * selw (x✝ / 512) (i / 3) s a else selw (x✝ / 512) (i / 3) s a) = List.map (fun x => x + 256 - a) (sel s ((x✝ % 512 + 1792) :: pdl (x✝ / 512)) i)
  rename_i w z ih
  --> z : ¬w = 0
  --> ih : ∀ {i : ℕ}, (∀ x ∈ sel s (pdl (w / 512)) i, Pat x ∧ Pat (a + 1792)) → pdl (selw (w / 512) i s a) = List.map (fun x => x + 256 - a) (sel s (pdl (w / 512)) i)
  --> h : ∀ x ∈ sel s ((w % 512 + 1792) :: pdl (w / 512)) i, Pat x ∧ Pat (a + 1792)
  --> ⊢ pdl (if w = 0 then 0 else if bit s (i % 3) = 1 then w % 512 + 256 - a + 512 * selw (w / 512) (i / 3) s a else selw (w / 512) (i / 3) s a) = List.map (fun x => x + 256 - a) (sel s ((w % 512 + 1792) :: pdl (w / 512)) i)
  simp only [sel, bit, p2, if_neg z] at h ⊢
  --> h : ∀ x ∈ if s / 2 ^ (i % 3) % 2 = 1 then (w % 512 + 1792) :: sel s (pdl (w / 512)) (i / 3) else sel s (pdl (w / 512)) (i / 3), Pat x ∧ Pat (a + 1792)
  --> ⊢ pdl (if s / 2 ^ (i % 3) % 2 = 1 then … else selw (w / 512) (i / 3) s a) = List.map (fun x => x + 256 - a) (if s / 2 ^ (i % 3) % 2 = 1 then (w % 512 + 1792) :: sel s (pdl (w / 512)) (i / 3) else sel s (pdl (w / 512)) (i / 3))
  split_ifs at h ⊢
  --> h✝ : s / 2 ^ (i % 3) % 2 = 1
  --> h : ∀ x ∈ (w % 512 + 1792) :: sel s (pdl (w / 512)) (i / 3), Pat x ∧ Pat (a + 1792)
  --> ⊢ pdl (w % 512 + 256 - a + 512 * selw (w / 512) (i / 3) s a) = List.map (fun x => x + 256 - a) ((w % 512 + 1792) :: sel s (pdl (w / 512)) (i / 3))
  · rw [List.forall_mem_cons, Pat, Pat] at h
    --> h : ((1856 ≤ w % 512 + 1792 ∧ w % 512 + 1792 ≤ 2048 ∧ (w % 512 + 1792 + 3) % 64 ≤ 6) ∧ 1856 ≤ a + 1792 ∧ a + 1792 ≤ 2048 ∧ (a + 1792 + 3) % 64 ≤ 6) ∧ ∀ x ∈ sel s (pdl (w / 512)) (i / 3), Pat x ∧ 1856 ≤ a + 1792 ∧ a + 1792 ≤ 2048 ∧ (a + 1792 + 3) % 64 ≤ 6
    rw [pdl, if_neg (by omega), List.map_cons, ← ih h.2]
    --> ⊢ (… % 512 + 1792) :: pdl ((w % 512 + 256 - a + 512 * selw (w / 512) (i / 3) s a) / 512) = (w % 512 + 1792 + 256 - a) :: pdl (selw (w / 512) (i / 3) s a)
    congr 1
    --> ⊢ (w % 512 + 256 - a + 512 * selw (w / 512) (i / 3) s a) % 512 + 1792 = w % 512 + 1792 + 256 - a
    exacts [by omega, congrArg _ (by omega)]
  --> h✝ : ¬s / 2 ^ (i % 3) % 2 = 1;  h : ∀ x ∈ sel s (pdl (w / 512)) (i / 3), Pat x ∧ Pat (a + 1792)
  --> ⊢ pdl (selw (w / 512) (i / 3) s a) = List.map (fun x => x + 256 - a) (sel s (pdl (w / 512)) (i / 3))
  · exact ih h
lemma sel_ends (l : List ℕ) (h : a < 3 ^ l.length) : (sel 6 l a = [] ↔ a = 0) ∧ (sel 3 l a = [] ↔ a + 1 = 3 ^ l.length) := by
  induction' l with x l ih generalizing a
  --> h : a < 3 ^ [].length  ⊢ (sel 6 [] a = [] ↔ a = 0) ∧ (sel 3 [] a = [] ↔ a + 1 = 3 ^ [].length)
  · simpa [sel] using h
  --> x : ℕ
  --> ih : ∀ {a : ℕ}, a < 3 ^ l.length → (sel 6 l a = [] ↔ a = 0) ∧ (sel 3 l a = [] ↔ a + 1 = 3 ^ l.length)
  --> h : a < 3 ^ (x :: l).length
  --> ⊢ (sel 6 (x :: l) a = [] ↔ a = 0) ∧ (sel 3 (x :: l) a = [] ↔ a + 1 = 3 ^ (x :: l).length)
  rw [List.length_cons] at h
  --> h : a < 3 ^ (l.length + 1)
  simp [sel, ite_eq_iff, @ih (a / 3) (by omega)]
  --> ⊢ (6 / 2 ^ (a % 3) % 2 = 0 ∧ a < 3 ↔ a = 0) ∧ (3 / 2 ^ (a % 3) % 2 = 0 ∧ a / 3 + 1 = 3 ^ l.length ↔ a + 1 = 3 ^ (l.length + 1))
  obtain h | h | h : a % 3 = 0 ∨ a % 3 = 1 ∨ a % 3 = 2 := by omega
  all_goals rw [h]; omega
end

class Given : Prop where out : Facts
variable [F : Given]
def fa1 := F.1.1
def fa2 := F.1.2.1
def fa3 := F.1.2.2.1
def fa4 := F.1.2.2.2.1
def fa5 := F.1.2.2.2.2.1
def fa6 := F.1.2.2.2.2.2.1
def fa7 := F.1.2.2.2.2.2.2.1
def fa8 := F.1.2.2.2.2.2.2.2.1
def fa9 := F.1.2.2.2.2.2.2.2.2.1
def fa10 := F.1.2.2.2.2.2.2.2.2.2.1
variable [Torus] {S A B : Finset ℕ} {a b c e g i j k l n s t v x z an C E Q w0 w1 w2 w3 w4 w5 w6 : ℕ} {m P : Cfg}

def ql (Q : ℕ) := pdl (qw Q)
def qs (Q : ℕ) := sites (ql Q)
structure PatOk (Q : ℕ) : Prop where
  six : nq Q ≤ 6
  zero : nq Q = 0 ↔ Q = 0
  eq : ql Q = (List.range (nq Q)).map (ps Q · + 1792)
  len : (ql Q).length = nq Q
  pat : ∀ x ∈ ql Q, Pat x
  nd : (ql Q).Nodup
  top : Q ≠ 0 → 0 ∈ qs Q
lemma patOk (h : Q < 223) : PatOk Q := by
  obtain ⟨a, b, c, -, d⟩ := fa1.2.2.2.1 Q h
  --> a : nq Q ≤ 6;  b : min 1 (nq Q) = min 1 Q;  c : qw Q < 512 ^ nq Q
  --> d : ∀ i < 36589, (nq Q ≤ i ∨ okps Q i = 1) ∧ (vs (Q + 1) ≤ vs Q + i ∨ okv Q (vs Q + i) = 1) ∧ (vb (Q + 1) ≤ vb Q + i ∨ okord Q (vb Q + i) = 1)
  have d (i) (l : i < nq Q) := (d i (by omega)).1.resolve_left l.not_ge
  --> d : ∀ i < nq Q, okps Q i = 1
  simp only [okps, ite_one] at d
  --> d : ∀ i < nq Q, 64 ≤ ps Q i ∧ ps Q i ≤ 256 ∧ (ps Q i + 3) % 64 ≤ 6 ∧ if i = 0 then ps Q i = 256 else ps Q i < ps Q (i - 1)
  have e := pdl_eq c fun i l => by rw [← ps]; have := (d i l).1; /-> i : ℕ;  l : i < nq Q;  this : 64 ≤ ps Q i  ⊢ ps Q i ≠ 0 -/ omega
  --> e : pdl (qw Q) = List.map (fun x => qw Q / 512 ^ x % 512 + 1792) (List.range (nq Q))
  simp only [← ps.eq_1, ← ql.eq_1] at e
  --> e : ql Q = List.map (fun x => ps Q x + 1792) (List.range (nq Q))
  refine ⟨a, by omega, e, by simp [e], ?_, ?_, fun z => mem_sites.2 ⟨2048, ?_, site_mid⟩⟩ <;> rw [e]
  --> ⊢ ∀ x ∈ List.map (fun x => ps Q x + 1792) (List.range (nq Q)), Pat x
  · simp [Pat]; /-> ⊢ ∀ a < nq Q, 64 ≤ ps Q a ∧ ps Q a ≤ 256 ∧ (ps Q a + 1792 + 3) % 64 ≤ 6 -/ grind
  --> ⊢ (List.map (fun x => ps Q x + 1792) (List.range (nq Q))).Nodup
  · refine (List.IsChain.pairwise (R := (· > ·)) ?_).nodup
    --> ⊢ List.IsChain (fun x1 x2 => x1 > x2) (List.map (fun x => ps Q x + 1792) (List.range (nq Q)))
    simp [List.isChain_map, List.isChain_range]
    --> ⊢ ∀ m < nq Q - 1, ps Q (m + 1) < ps Q m
    exact fun i l => by simpa using (d (i+1) (by omega)).2.2.2
  --> z : Q ≠ 0  ⊢ 2048 ∈ List.map (fun x => ps Q x + 1792) (List.range (nq Q))
  · simp; /-> ⊢ ∃ a < nq Q, ps Q a = 256 -/ exact ⟨0, by omega, by simpa using (d 0 (by omega)).2.2.2⟩
@[simp] lemma nq_zero : nq 0 = 0 := (patOk (by omega)).zero.2 rfl
@[simp] lemma qs_zero : qs 0 = ∅ := by simp [qs, (@patOk _ _ 0 (by omega)).eq, sites]
lemma nodup_site {l : List ℕ} (n : l.Nodup) (h : ∀ x ∈ l, Pat x) : (l.map site).Nodup :=
  n.map_on fun a x b y => (site_inj (by have := (h a x).2; omega) (by have := (h b y).2; omega)).1
lemma PatOk.mem (h : PatOk Q) (l : i < nq Q) : ps Q i + 1792 ∈ ql Q := h.eq ▸ List.mem_map.2 ⟨i, by simpa, rfl⟩

def vl (v s : ℕ) := sel s (ql (vQ v)) (v - vs (vQ v))
def vS (v s : ℕ) := sites (vl v s)
lemma vs_succ : vs (Q+1) = vs Q + 3 ^ nq Q := by rw [vs]; /-> ⊢ (if Q + 1 = 0 then 0 else vs (Q + 1 - 1) + 3 ^ nq (Q + 1 - 1)) = vs Q + 3 ^ nq Q -/ simp
lemma var_of (h : Q < 223) (l : i < 3 ^ nq Q) : vs Q + i < 36589 ∧ vQ (vs Q + i) = Q := by
  have := monotone_nat_of_le_succ (f := vs) (by simp [vs_succ]) h
  --> this : vs Q.succ ≤ vs 223
  rw [fa1.1, vs_succ] at this
  --> this : vs Q + 3 ^ nq Q ≤ 36589
  have k := ((fa1.2.2.2.1 Q h).2.2.2.2 i (by omega)).2.1
  --> k : vs (Q + 1) ≤ vs Q + i ∨ okv Q (vs Q + i) = 1
  rw [okv, ite_one, vs_succ] at k
  --> k : vs Q + 3 ^ nq Q ≤ vs Q + i ∨ vQ (vs Q + i) = Q ∧ vC (vs Q + i) < 223 ∧ vR (vs Q + i) < 223 ∧ qw (vC (vs Q + i)) = vsel (vs Q + i) 6 (va (vs Q + i)) ∧ qw (vR (vs Q + i)) = vsel (vs Q + i) 3 (vt (vs Q + i))
  omega
structure VarOk (v : ℕ) : Prop where
  Q : vQ v < 223
  C : vC v < 223
  R : vR v < 223
  pat (s : ℕ) : ∀ x ∈ vl v s, Pat x
  word (s : ℕ) : pdl (vsel v s 256) = vl v s
  pa : Pat (va v + 1792)
  pt : vt v ≠ 0 → Pat (vt v + 1792)
  t0 : vt v = 0 → vR v = 0
  eC : vS v 6 = mov 0 (site (va v + 1792)) (qs (vC v))
  eR : vS v 3 = mov 0 (site (vt v + 1792)) (qs (vR v))
  len : (vl v 4).length = vN v ∧ (vl v 2).length = vT v ∧ nq (vC v) = vN v + vT v ∧ nq (vQ v) = vN v + nq (vR v) ∧ vN v + vT v ≤ 6
  ends : vs (vQ v) ≤ v ∧ v < vs (vQ v) + 3 ^ nq (vQ v) ∧ (vC v = 0 ↔ v = vs (vQ v)) ∧ (vR v = 0 ↔ v + 1 = vs (vQ v) + 3 ^ nq (vQ v))
  uC : vS v 6 = vS v 4 ∪ vS v 2 ∧ Disjoint (vS v 4) (vS v 2)
  uQ : qs (vQ v) = vS v 4 ∪ vS v 3 ∧ Disjoint (vS v 4) (vS v 3)
lemma varOk (h : v < 36589) : VarOk v := by
  obtain ⟨Q, -, q, i, l, e⟩ := cover (a := 0) vs (by rw [vs]; simp) (fa1.1 ▸ h)
  --> Q : ℕ;  q : Q < 223;  i : ℕ;  l : vs Q + i < vs (Q + 1);  e : v = vs Q + i
  have k := ((fa1.2.2.2.1 Q q).2.2.2.2 i (by omega)).2.1.resolve_left l.not_ge
  --> k : okv Q (vs Q + i) = 1
  rw [okv, ite_one, ← e] at k
  --> k : vQ v = Q ∧ vC v < 223 ∧ vR v < 223 ∧ qw (vC v) = vsel v 6 (va v) ∧ qw (vR v) = vsel v 3 (vt v)
  obtain ⟨rfl, c, r, eC, eR⟩ := k
  --> q : vQ v < 223;  l : vs (vQ v) + i < vs (vQ v + 1);  e : v = vs (vQ v) + i;  c : vC v < 223
  --> r : vR v < 223;  eC : qw (vC v) = vsel v 6 (va v);  eR : qw (vR v) = vsel v 3 (vt v)
  have p := patOk q
  --> p : PatOk (vQ v)
  have pat (s x) (h : x ∈ vl v s) := p.pat x ((sel_sub ..).subset h)
  --> pat : ∀ (s x : ℕ), x ∈ vl v s → Pat x
  have W (s a) (h : vl v s ≠ [] → Pat (a + 1792)) : pdl (vsel v s a) = (vl v s).map (· + 256 - a) := by
    rw [vsel]; /-> ⊢ pdl (selw (qw (vQ v)) (v - vs (vQ v)) s a) = List.map (fun x => x + 256 - a) (vl v s) -/ exact pdl_selw fun x m => ⟨pat s x m, h (List.ne_nil_of_mem m)⟩
  have w (s) : pdl (vsel v s 256) = vl v s := by simpa using W s 256 fun _ => pat_mid
  have t (s) (h : vsel v s 256 ≠ 0) : Pat (vsel v s 256 % 512 + 1792) := pat s _ (by rw [← w, pdl]; /-> s : ℕ;  h : vsel v s 256 ≠ 0  ⊢ vsel v s 256 % 512 + 1792 ∈ if vsel v s 256 = 0 then [] else (vsel v s 256 % 512 + 1792) :: pdl (vsel v s 256 / 512) -/ simp [h])
  have pa : Pat (va v + 1792) := by rw [va]; split; /-> h✝ : vsel v 6 256 = 0  ⊢ Pat (256 + 1792) -/ exacts [pat_mid, t _ ‹_›]
  have N {s a C} (c : C < 223) (e : qw C = vsel v s a) (h : vl v s ≠ [] → Pat (a + 1792)) :
      ((vl v s).length = nq C ∧ (vl v s = [] ↔ C = 0)) ∧ vS v s = mov 0 (site (a + 1792)) (qs C) := by
    rw [← (patOk c).zero, ← (patOk c).len, qs, ql, e, W s a h]
    --> ⊢ ((vl v s).length = (List.map (fun x => x + 256 - a) (vl v s)).length ∧ (vl v s = [] ↔ (List.map (fun x => x + 256 - a) (vl v s)).length = 0)) ∧ vS v s = mov 0 (site (a + 1792)) (sites (List.map (fun x => x + 256 - a) (vl v s)))
    refine ⟨by simp, ext fun y => ?_⟩
    --> y : Pt  ⊢ y ∈ vS v s ↔ y ∈ mov 0 (site (a + 1792)) (sites (List.map (fun x => x + 256 - a) (vl v s)))
    simp only [vS, mem_mov, mem_sites, List.mem_map, exists_exists_and_eq_and]
    --> ⊢ (∃ a ∈ vl v s, site a = y) ↔ ∃ a_1 ∈ vl v s, site (a_1 + 256 - a) = (rf 0) (y - site (a + 1792))
    refine exists_congr fun x => and_congr_right fun m => ?_
    --> x : ℕ;  m : x ∈ vl v s  ⊢ site x = y ↔ site (x + 256 - a) = (rf 0) (y - site (a + 1792))
    have := (site_sh (e := 384) (f := 0) (x := x) (p := a + 1792) (q := 2048) (by
      --> ⊢ Cl 384 x (a + 1792)
      have a := pat s x m; have b := h (List.ne_nil_of_mem m); clear * - a b; simp only [Pat, Cl] at *; omega) (by simp [Cl]) (by omega)).1
    --> this : site (x + 2048 - (a + 1792)) = site x + (site 2048 - site (a + 1792))
    rw [show x + 256 - a = x + 2048 - (a + 1792) by omega, this]
    --> ⊢ site x = y ↔ site x + (site 2048 - site (a + 1792)) = (rf 0) (y - site (a + 1792))
    simp [sub_eq_add_neg]
  obtain ⟨c1, c2⟩ := N c eC fun _ => pa
  --> c1 : (vl v 6).length = nq (vC v) ∧ (vl v 6 = [] ↔ vC v = 0)
  --> c2 : vS v 6 = mov 0 (site (va v + 1792)) (qs (vC v))
  obtain ⟨r1, r2⟩ := N r eR fun h => by rw [vt]; /-> h : vl v 3 ≠ []  ⊢ Pat (vsel v 3 256 % 512 + 1792) -/ exact t 3 (by simpa [← w, pdl_nil] using h)
  --> r1 : (vl v 3).length = nq (vR v) ∧ (vl v 3 = [] ↔ vR v = 0)
  --> r2 : vS v 3 = mov 0 (site (vt v + 1792)) (qs (vR v))
  have P := sel_perm (ql (vQ v)) (v - vs (vQ v))
  --> P : (sel 6 (ql (vQ v)) (v - vs (vQ v))).Perm (sel 4 (ql (vQ v)) (v - vs (vQ v)) ++ sel 2 (ql (vQ v)) (v - vs (vQ v))) ∧ (ql (vQ v)).Perm (sel 4 (ql (vQ v)) (v - vs (vQ v)) ++ sel 3 (ql (vQ v)) (v - vs (vQ v)))
  have U {l a b : List ℕ} (h : l.Perm (a ++ b)) (s : l.Sublist (ql (vQ v))) : sites l = sites a ∪ sites b ∧ Disjoint (sites a) (sites b) := by
    have := (h.map site).nodup ((nodup_site p.nd p.pat).sublist (s.map site))
    --> this : (List.map site (a ++ b)).Nodup
    rw [List.map_append] at this
    --> this : (List.map site a ++ List.map site b).Nodup
    simp [sites, List.toFinset_eq_of_perm _ _ (h.map site), List.disjoint_toFinset_iff_disjoint, this.disjoint]
  refine ⟨q, c, r, pat, w, pa, ?_, ?_, c2, r2, ?_, ?_, U P.1 (sel_sub ..), U P.2 (.refl _)⟩
  --> ⊢ vt v ≠ 0 → Pat (vt v + 1792)
  · rw [vt]; /-> ⊢ vsel v 3 256 % 512 ≠ 0 → Pat (vsel v 3 256 % 512 + 1792) -/ exact fun h => t 3 (by omega)
  --> ⊢ vt v = 0 → vR v = 0
  · rw [vt, ← r1.2, ← w, pdl_nil]; have := fun h => (t 3 h).1; /-> this : vsel v 3 256 ≠ 0 → 1856 ≤ vsel v 3 256 % 512 + 1792  ⊢ vsel v 3 256 % 512 = 0 → vsel v 3 256 = 0 -/ omega
  --> ⊢ (vl v 4).length = vN v ∧ (vl v 2).length = vT v ∧ nq (vC v) = vN v + vT v ∧ nq (vQ v) = vN v + nq (vR v) ∧ vN v + vT v ≤ 6
  · have a := P.1.length_eq; have b := P.2.length_eq; have := (patOk c).six; have c := c1.1; have d := r1.1
    --> a : (sel 6 (ql (vQ v)) (v - vs (vQ v))).length = (sel 4 (ql (vQ v)) (v - vs (vQ v)) ++ sel 2 (ql (vQ v)) (v - vs (vQ v))).length
    --> b : (ql (vQ v)).length = (sel 4 (ql (vQ v)) (v - vs (vQ v)) ++ sel 3 (ql (vQ v)) (v - vs (vQ v))).length
    --> this : nq (vC v) ≤ 6;  c : (vl v 6).length = nq (vC v);  d : (vl v 3).length = nq (vR v)
    simp only [vl, vT, vN, List.length_append, p.len] at a b c d ⊢
    --> c : (sel 6 (ql (vQ v)) (v - vs (vQ v))).length = nq (vC v)
    --> d : (sel 3 (ql (vQ v)) (v - vs (vQ v))).length = nq (vR v)
    --> a : … = (sel 4 (ql (vQ v)) (v - vs (vQ v))).length + (sel 2 (ql (vQ v)) (v - vs (vQ v))).length
    --> b : nq (vQ v) = (sel 4 (ql (vQ v)) (v - vs (vQ v))).length + (sel 3 (ql (vQ v)) (v - vs (vQ v))).length
    --> ⊢ (sel 4 (ql (vQ v)) (v - vs (vQ v))).length = nq (vQ v) - nq (vR v) ∧ (sel 2 (ql (vQ v)) (v - vs (vQ v))).length = nq (vC v) - (nq (vQ v) - nq (vR v)) ∧ nq (vC v) = nq (vQ v) - nq (vR v) + (nq (vC v) - (nq (vQ v) - nq (vR v))) ∧ nq (vQ v) = nq (vQ v) - nq (vR v) + nq (vR v) ∧ nq (vQ v) - nq (vR v) + (nq (vC v) - (nq (vQ v) - nq (vR v))) ≤ 6
    omega
  --> ⊢ vs (vQ v) ≤ v ∧ v < vs (vQ v) + 3 ^ nq (vQ v) ∧ (vC v = 0 ↔ v = vs (vQ v)) ∧ (vR v = 0 ↔ v + 1 = vs (vQ v) + 3 ^ nq (vQ v))
  · rw [vs_succ] at l
    --> l : vs (vQ v) + i < vs (vQ v) + 3 ^ nq (vQ v)
    have := sel_ends (a := v - vs (vQ v)) (ql (vQ v)) (by rw [p.len]; /-> ⊢ v - vs (vQ v) < 3 ^ nq (vQ v) -/ omega)
    --> this : (sel 6 (ql (vQ v)) (v - vs (vQ v)) = [] ↔ v - vs (vQ v) = 0) ∧ (sel 3 (ql (vQ v)) (v - vs (vQ v)) = [] ↔ v - vs (vQ v) + 1 = 3 ^ (ql (vQ v)).length)
    simp only [← r1.2, ← c1.2, vl, this, p.len]
    --> ⊢ vs (vQ v) ≤ v ∧ v < vs (vQ v) + 3 ^ nq (vQ v) ∧ (v - vs (vQ v) = 0 ↔ v = vs (vQ v)) ∧ (v - vs (vQ v) + 1 = 3 ^ nq (vQ v) ↔ v + 1 = vs (vQ v) + 3 ^ nq (vQ v))
    omega
lemma VarOk.nd (h : VarOk v) (s) : (vl v s).Nodup := (patOk h.Q).nd.sublist (sel_sub ..)
lemma VarOk.card (h : VarOk v) (s) : #(vS v s) = (vl v s).length := (List.toFinset_card_of_nodup (nodup_site (h.nd s) (h.pat s))).trans (by simp)

def cn (V : Cfg → Cfg → ℝ) (v : ℕ) (P m : Cfg) : ℝ := if vS v 6 ⊆ m ∧ Disjoint P (m \ vS v 4) then sgn (vT v) * V (P ∪ m \ vS v 4) (vS v 3) else 0
def br (V : Cfg → Cfg → ℝ) (Q : ℕ) (P m : Cfg) : ℝ :=
  if (#P + nq Q) % 2 * (#m % 2) = 1 then 0 else ∑ i ∈ range (3 ^ nq Q - 1), 2 ^ vT (vs Q + (i+1)) * cn V (vs Q + (i+1)) P m
lemma ad_br (φ : Op →ₗ[ℝ] ℝ) (h : Q < 223) : φ (ad (mono m ∅) (mono P (qs Q))) = br (fun P Q => φ (mono P Q)) Q P m := by
  have p := patOk h
  --> p : PatOk Q
  simp only [qs, sites, ad_mono (nodup_site p.nd p.pat), br, List.length_map, p.len, mul_eq_one, apply_ite φ, map_zero, map_sum, map_smul, sel_map, con]
  refine if_congr .rfl rfl (sum_congr rfl fun i l => ?_)
  --> i : ℕ;  l : i ∈ range (3 ^ nq Q - 1)
  --> ⊢ ((-2) ^ (sel 2 (ql Q) (i + 1)).length • if (List.map site (sel 6 (ql Q) (i + 1))).toFinset ⊆ m ∧ Disjoint P (m \ (List.map site (sel 4 (ql Q) (i + 1))).toFinset) then φ (mono (P ∪ m \ (List.map site (sel 4 (ql Q) (i + 1))).toFinset) (List.map site (sel 3 (ql Q) (i + 1))).toFinset) else 0) = 2 ^ vT (vs Q + (i + 1)) * cn (fun P Q => φ (mono P Q)) (vs Q + (i + 1)) P m
  obtain ⟨a, b⟩ := var_of (i := i+1) h (by grind)
  --> a : vs Q + (i + 1) < 36589;  b : vQ (vs Q + (i + 1)) = Q
  simp [cn, ← (varOk a).len.2.1, vS, vl, b, sites, neg_two, mul_left_comm, mul_assoc]

def KS (x : ℕ) : Finset ℕ := Classical.epsilon (Rep · (kt (2*x)) (kt (2*x+1)) 0 0 0 0 0)
def kp (x : ℕ) : Cfg := cfg (KS x)
lemma qimg_ok (h : Q < 223) (l : g < 4) : (qimg Q g < 223 ∧ qimg Q 0 = Q ∧ qimg (qimg Q g) g = Q ∧ nq (qimg Q g) = nq Q) ∧
    qs (qimg Q g) = mov g (-rf g (spt (back g (qshift Q g)))) (qs Q) := by
  have b := fa2.1
  --> b : 1338 < NI
  have k (i) (m : i < 6) : okq Q g i = 1 := by convert (fa2.2.2.2 (24*Q+6*g+i) (by omega)).2.resolve_left (by omega) using 2 <;> omega
  simp only [okq, ite_one] at k
  --> k : ∀ i < 6, qimg Q g < 223 ∧ qimg Q 0 = Q ∧ qimg (qimg Q g) g = Q ∧ nq (qimg Q g) = nq Q ∧ (nq Q ≤ i ∨ inE (qw Q) (refl g (back g (qshift Q g)) (ps (qimg Q g) i + 1792)) ≠ 0)
  obtain ⟨a, b, c, d, -⟩ := k 0 (by omega)
  --> a : qimg Q g < 223;  b : qimg Q 0 = Q;  c : qimg (qimg Q g) g = Q;  d : nq (qimg Q g) = nq Q
  have C {Q} (p : PatOk Q) : #(qs Q) = nq Q := (List.toFinset_card_of_nodup (nodup_site p.nd p.pat)).trans (by simp [p.len])
  refine ⟨⟨a, b, c, d⟩, eq_of_subset_of_card_le (sites_sub.2 ?_) (by simp [C (patOk h), C (patOk a), d])⟩
  --> ⊢ ∀ a ∈ ql (qimg Q g), site a ∈ mov g (-(rf g) (spt (back g (qshift Q g)))) (qs Q)
  simp only [(patOk a).eq, List.forall_mem_map, List.mem_range, d]
  --> ⊢ ∀ j < nq Q, site (ps (qimg Q g) j + 1792) ∈ mov g (-(rf g) (spt (back g (qshift Q g)))) (qs Q)
  intro i m
  --> i : ℕ;  m : i < nq Q
  --> ⊢ site (ps (qimg Q g) i + 1792) ∈ mov g (-(rf g) (spt (back g (qshift Q g)))) (qs Q)
  have := inE_iff.not_left.1 ((k i (m.trans_le (patOk h).six)).2.2.2.2.resolve_left m.not_ge)
  --> this : refl g (back g (qshift Q g)) (ps (qimg Q g) i + 1792) ∈ pdl (qw Q)
  exact mem_mov.2 (mem_sites.2 ⟨_, this, by simp [refl_site l (((patOk h).pat _ this).2.1.trans_lt (by omega))]⟩)
structure KeyOk (x : ℕ) : Prop where
  rep : Rep (KS x) (kt (2*x)) (kt (2*x+1)) 0 0 0 0 0
  n : #(KS x) = kn x
  card : #(kp x) = kn x
  ex : Ext (KS x) 991
  Q : kQ x < 223
lemma keyOk (h : x < 4 * NI) : KeyOk x := by
  have := (fa2.2.2.2 x h).1
  --> this : okk x = 1
  rw [okk, ite_one] at this
  --> this : kn x ≤ 10 ∧ hq (kin (x / 4)) < 223 ∧ isim (kn x) 4096 (x % 4) (back (x % 4) (if hq (kin (x / 4)) = 0 then kshift x else qshift (hq (kin (x / 4))) (x % 4))) (kt (2 * x)) (kt (2 * x + 1)) 0 0 0 0 0 (kt (2 * (4 * (x / 4)))) (kt (2 * (4 * (x / 4)) + 1)) 0 0 0 0 0 = 1 ∧ extent (kt (2 * x)) (kt (2 * x + 1)) 0 0 0 0 0 < 992
  obtain ⟨a, b, c, d⟩ := this
  --> a : kn x ≤ 10;  b : hq (kin (x / 4)) < 223
  --> c : isim (kn x) 4096 (x % 4) (back (x % 4) (if hq (kin (x / 4)) = 0 then kshift x else qshift (hq (kin (x / 4))) (x % 4))) (kt (2 * x)) (kt (2 * x + 1)) 0 0 0 0 0 (kt (2 * (4 * (x / 4)))) (kt (2 * (4 * (x / 4)) + 1)) 0 0 0 0 0 = 1
  --> d : extent (kt (2 * x)) (kt (2 * x + 1)) 0 0 0 0 0 < 992
  obtain ⟨S, r, n, -⟩ := isim_rep (by omega) c
  --> S : Finset ℕ;  r : Rep S (kt (2 * x)) (kt (2 * x + 1)) 0 0 0 0 0;  n : #S = kn x
  obtain rfl : S = KS x := r.unique (Classical.epsilon_spec (p := (Rep · _ _ 0 0 0 0 0)) ⟨S, r⟩)
  exact ⟨r, n, r.1.card.trans n, r.ext.le (by omega), by rw [kQ]; /-> ⊢ qimg (hq (kin (x / 4))) (x % 4) < 223 -/ exact (qimg_ok b (by omega)).1.1⟩
lemma key_mov (h : a < NI) (l : g < 4) : kn (4*a+g) = kn (4*a) ∧ kQ (4*a+g) = qimg (kQ (4*a)) g ∧
    ∃ o, kp (4*a+g) = mov g o (kp (4*a)) ∧ qs (kQ (4*a+g)) = mov g o (qs (kQ (4*a))) := by
  have x : 4*a+g < 4 * NI := by omega
  have := (fa2.2.2.2 _ x).1
  --> this : okk (4 * a + g) = 1
  have e : (4*a+g) / 4 = a ∧ (4*a+g) % 4 = g := by omega
  simp only [okk, ite_one, e] at this
  --> this : kn (4 * a + g) ≤ 10 ∧ hq (kin a) < 223 ∧ isim (kn (4 * a + g)) 4096 g (back g (if hq (kin a) = 0 then kshift (4 * a + g) else qshift (hq (kin a)) g)) (kt (2 * (4 * a + g))) (kt (2 * (4 * a + g) + 1)) 0 0 0 0 0 (kt (2 * (4 * a))) (kt (2 * (4 * a) + 1)) 0 0 0 0 0 = 1 ∧ extent (kt (2 * (4 * a + g))) (kt (2 * (4 * a + g) + 1)) 0 0 0 0 0 < 992
  obtain ⟨-, b, c, -⟩ := this
  --> b : hq (kin a) < 223
  --> c : isim (kn (4 * a + g)) 4096 g (back g (if hq (kin a) = 0 then kshift (4 * a + g) else qshift (hq (kin a)) g)) (kt (2 * (4 * a + g))) (kt (2 * (4 * a + g) + 1)) 0 0 0 0 0 (kt (2 * (4 * a))) (kt (2 * (4 * a) + 1)) 0 0 0 0 0 = 1
  have q := qimg_ok b l
  --> q : (qimg (hq (kin a)) g < 223 ∧ qimg (hq (kin a)) 0 = hq (kin a) ∧ qimg (qimg (hq (kin a)) g) g = hq (kin a) ∧ nq (qimg (hq (kin a)) g) = nq (hq (kin a))) ∧ qs (qimg (hq (kin a)) g) = mov g (-(rf g) (spt (back g (qshift (hq (kin a)) g)))) (qs (hq (kin a)))
  have n : kn (4*a+g) = kn (4*a) := by simp [kn, e]
  have k := @keyOk _ _ (4*a) (by omega)
  --> k : KeyOk (4 * a)
  rw [n, ← k.n] at c
  --> c : isim (#(KS (4 * a))) 4096 g … (kt (2 * (4 * a + g))) (kt (2 * (4 * a + g) + 1)) 0 0 0 0 0 (kt (2 * (4 * a))) (kt (2 * (4 * a) + 1)) 0 0 0 0 0 = 1
  obtain ⟨S, r, -, c⟩ := isim_mov k.rep l c
  --> S : Finset ℕ;  r : Rep S (kt (2 * (4 * a + g))) (kt (2 * (4 * a + g) + 1)) 0 0 0 0 0
  --> c : cfg S = mov g (-(rf g) (spt …)) (cfg (KS (4 * a)))
  rw [r.unique (keyOk x).rep] at c
  --> c : cfg (KS (4 * a + g)) = …
  refine ⟨n, by simp [kQ, ↓e, q], _, c, ?_⟩
  --> ⊢ qs (kQ (4 * a + g)) = mov g (-(rf g) (spt (back g (if hq (kin a) = 0 then kshift (4 * a + g) else qshift (hq (kin a)) g)))) (qs (kQ (4 * a)))
  split <;> simp [kQ, ↓e, q]
  --> h✝ : hq (kin a) = 0
  --> ⊢ mov g (-(rf g) (spt (back g (qshift (hq (kin a)) g)))) (qs (hq (kin a))) = mov g (-(rf g) (spt (back g (kshift (4 * a + g))))) (qs (hq (kin a)))
  simp [‹hq _ = 0›]

def ck (i : ℕ) := 4 * cid (i / 4) + i % 4
lemma cid_lt : cid a < NI := by rw [cid]; /-> ⊢ so7 a % 4294967296 % NI < NI -/ exact Nat.mod_lt _ fa2.1.pos
lemma ckOk (i) : KeyOk (ck i) := keyOk (by have := @cid_lt _ _ (i / 4); unfold ck; /-> this : cid (i / 4) < NI  ⊢ 4 * cid (i / 4) + i % 4 < 4 * NI -/ omega)
lemma cl_rep (i) : Rep (KS (ck i)) (cl (4*i)) (cl (4*i+1)) 0 0 0 0 0 := by
  convert (ckOk i).rep using 1 <;> simp only [cl, ck] <;> rw [if_pos (by omega), show _ / 16 = i / 4 by omega] <;> congr 1 <;> omega
lemma cl_su : cl (4*i+2) = dsu (cid (i/4)) := by simp [cl, show (4*i+2) / 16 = i / 4 by omega]
def cU (i : ℕ) : ℝ := sgn (cl (4*i+2)) * (cl (4*i+2) / 2 : ℕ) / 2^58
def ul (l : ℕ) : Vec := ∑ i ∈ Ico (cs (lc l)) (cs (lc (l+1))), cU i • ∑ a, ket (mov 0 a (kp (ck i)))
def ep (e : ℕ) := mov 0 (-site (e % 4096)) (kp (ck (e / 4096)))
def Ent (C l e : ℕ) : Prop := kn (ck (e / 4096)) = ldeg l ∧ Near (KS (ck (e / 4096))) (e % 4096) ∧ qs C ⊆ ep e
lemma levOk (h : l ≤ NL) : lc l ≤ lc (l+1) ∧ lc (l+1) ≤ NC ∧ ldeg l ≤ 10 ∧ (ldeg l = 0 ↔ l = NL) ∧ cs (lc l) % 4 = 0 := by
  have := fa3.2.2.2.2.2.2 0 (by omega) l (by omega)
  --> this : lc l ≤ lc (l + 1) ∧ lc (l + 1) ≤ NC ∧ ldeg l ≤ 10 ∧ min 1 (ldeg l) = min 1 (NL - l) ∧ cs (lc l) % 4 = 0 ∧ (0 < lc l ∨ lc (l + 1) ≤ 0 ∨ okcl l 0 = 1)
  omega
lemma clsOk (h : l ≤ NL) (x : lc l ≤ c) (y : c < lc (l+1)) : cs c ≤ cs (c+1) ∧
    (∀ i ∈ Ico (cs c) (cs (c+1)), kn (ck i) = ldeg l ∧ cl (4*i+2) / 2 < mx c ∧ (ldeg l = 1 → cl (4*i+2) % 2 = 0)) ∧
    (∀ C < 222, ls (C+1) c ≤ ls (C+1) (c+1) ∧ ∀ j ∈ Ico (ls (C+1) c) (ls (C+1) (c+1)), okl (C+1) l c j = 1) ∧
    ∑ C ∈ range 222, (ls (C+1) (c+1) - ls (C+1) c) = ∑ i ∈ Ico (cs c) (cs (c+1)), nfits (ldeg l) i := by
  have : okcl l c = 1 := by have := levOk h; have := fa3.2.2.2.2.2.2 c (by omega) l (by omega); /-> this✝ : lc l ≤ lc (l + 1) ∧ lc (l + 1) ≤ NC ∧ ldeg l ≤ 10 ∧ (ldeg l = 0 ↔ l = NL) ∧ cs (lc l) % 4 = 0;  this : lc l ≤ lc (l + 1) ∧ lc (l + 1) ≤ NC ∧ ldeg l ≤ 10 ∧ min 1 (ldeg l) = min 1 (NL - l) ∧ cs (lc l) % 4 = 0 ∧ (c < lc l ∨ lc (l + 1) ≤ c ∨ okcl l c = 1) -/ omega
  simp only [okcl, okc, ite_one] at this
  obtain ⟨a, b, d, e⟩ := this
  --> a : cs c ≤ cs (c + 1)
  --> b : ∀ i < cs (c + 1) - cs c, (kn (4 * cid ((cs c + i) / 4)) = ldeg l ∧ kQ (4 * cid ((cs c + i) / 4)) = 0 ∧ (ldeg l ≠ 1 ∨ dsu (cid ((cs c + i) / 4)) % 2 = 0)) ∧ cl (4 * (cs c + i) + 2) / 2 < mx c
  --> d : ∀ C < 222, ls (C + 1) c ≤ ls (C + 1) (c + 1) ∧ ∀ j < ls (C + 1) (c + 1) - ls (C + 1) c, okl (C + 1) l c (ls (C + 1) c + j) = 1
  --> e : ∑ C ∈ range 222, (ls (C + 1) (c + 1) - ls (C + 1) c) = ∑ i ∈ range (cs (c + 1) - cs c), nfits (ldeg l) (cs c + i)
  have f {a b} {p : ℕ → Prop} (h : ∀ j < b - a, p (a + j)) (j) (m : j ∈ Ico a b) : p j := by rw [mem_Ico] at m; /-> m : a ≤ j ∧ j < b -/ simpa [m] using h (j - a) (by omega)
  refine ⟨a, f fun j l => ?_, fun C l => (d C l).imp_right f, by rwa [sum_Ico_eq_sum_range]⟩
  --> h : l✝ ≤ NL;  x : lc l✝ ≤ c;  y : c < lc (l✝ + 1)
  --> b : ∀ i < cs (c + 1) - cs c, (kn (4 * cid ((cs c + i) / 4)) = ldeg l✝ ∧ kQ (4 * cid ((cs c + i) / 4)) = 0 ∧ (ldeg l✝ ≠ 1 ∨ dsu (cid ((cs c + i) / 4)) % 2 = 0)) ∧ cl (4 * (cs c + i) + 2) / 2 < mx c
  --> d : ∀ C < 222, ls (C + 1) c ≤ ls (C + 1) (c + 1) ∧ ∀ j < ls (C + 1) (c + 1) - ls (C + 1) c, okl (C + 1) l✝ c (ls (C + 1) c + j) = 1
  --> e : … = ∑ i ∈ range (cs (c + 1) - cs c), nfits (ldeg l✝) (cs c + i);  j : ℕ
  --> l : j < cs (c + 1) - cs c
  --> ⊢ kn (ck (cs c + j)) = ldeg l✝ ∧ cl (4 * (cs c + j) + 2) / 2 < mx c ∧ (ldeg l✝ = 1 → cl (4 * (cs c + j) + 2) % 2 = 0)
  have := b j l
  --> this : (kn (4 * cid ((cs c + j) / 4)) = ldeg l✝ ∧ kQ (4 * cid ((cs c + j) / 4)) = 0 ∧ (ldeg l✝ ≠ 1 ∨ dsu (cid ((cs c + j) / 4)) % 2 = 0)) ∧ cl (4 * (cs c + j) + 2) / 2 < mx c
  rw [ck, (key_mov cid_lt (by omega)).1]
  --> ⊢ kn (4 * cid ((cs c + j) / 4)) = ldeg l✝ ∧ …
  rw [cl_su] at this ⊢
  --> this : … ∧ dsu (cid ((cs c + j) / 4)) / 2 < mx c
  --> ⊢ … ∧ dsu (cid ((cs c + j) / 4)) / 2 < mx c ∧ (ldeg l✝ = 1 → dsu (cid ((cs c + j) / 4)) % 2 = 0)
  omega

def wnd (t : ℕ) (m : Cfg) : ℕ := ∑ i ∈ range 12, if site (off (t * 12 + i) + 1792) ∈ m then 2^i else 0
lemma wnd_lt : wnd t m < 4096 := (bits_sum _ (wnd.eq_1 t m)).1
lemma off_inj (h : t < 2) : Set.InjOn (fun i => off (t * 12 + i)) (Set.Iic 11) := StrictMonoOn.injOn <|
  strictMonoOn_Iic_of_lt_succ fun i l => (fa1.2.2.2.2 (t * 12 + (i + 1)) (by omega)).2.2.2.resolve_left (by omega)
lemma wbit_eq (l : a < 8192) (e : x = t * 8192 + a) : wbit x = ∑ i ∈ range 12, if a = 3840 + off (t * 12 + i) then 2^i else 0 := by
  simp only [wbit, p2, show x % 8192 = a ∧ x / 8192 = t by omega]
lemma Rep.wnd (r : Rep S w0 w1 w2 w3 w4 w5 w6) (s : Sm S) (m : an ∈ S) (h : t < 2) : Pg.win t an w0 w1 w2 w3 w4 w5 w6 = wnd t (mov 0 (-site an) (cfg S)) := by
  have a := r.1 _ m
  --> a : 0 < an ∧ an < 4096
  rw [r.win, sum_congr rfl fun x m => have := r.1 x m; wbit_eq (a := 4096 - an + x) (t := t) (by omega) (by omega), sum_comm]
  --> ⊢ (∑ y ∈ range 12, ∑ x ∈ S, if 4096 - an + x = 3840 + off (t * 12 + y) then 2 ^ y else 0) = Pg.wnd t (mov 0 (-site an) (cfg S))
  refine sum_congr rfl fun i l => ?_
  --> i : ℕ;  l : i ∈ range 12
  --> ⊢ (∑ x ∈ S, if 4096 - an + x = 3840 + off (t * 12 + i) then 2 ^ i else 0) = if site (off (t * 12 + i) + 1792) ∈ mov 0 (-site an) (cfg S) then 2 ^ i else 0
  simp only [mem_mov]
  --> ⊢ … = if (rf 0) (site (off (t * 12 + i) + 1792) - -site an) ∈ cfg S then 2 ^ i else 0
  rw [← sum_ite_eq _ _ fun _ => 2^i, r.1.sum]
  --> ⊢ … = ∑ a ∈ S, if … = site a then 2 ^ i else 0
  refine sum_congr rfl fun x n => if_congr ?_ rfl rfl
  --> x : ℕ;  n : x ∈ S
  --> ⊢ 4096 - an + x = 3840 + off (t * 12 + i) ↔ (rf 0) (site (off (t * 12 + i) + 1792) - -site an) = site x
  have := r.1 x n; have := s _ m; have := s _ n
  --> this✝¹ : 0 < x ∧ x < 4096;  this✝ : (an + 30) % 64 ≤ 60;  this : (x + 30) % 64 ≤ 60
  obtain ⟨_, -, _, -⟩ := fa1.2.2.2.2 (t * 12 + i) (by grind)
  --> left✝¹ : off (t * 12 + i) < 512;  left✝ : (off (t * 12 + i) + 3) % 64 ≤ 6
  generalize off _ = o at *
  --> o : ℕ;  left✝¹ : o < 512;  left✝ : (o + 3) % 64 ≤ 6
  --> ⊢ 4096 - an + x = 3840 + o ↔ (rf 0) (site (o + 1792) - -site an) = site x
  simp only [site, rf_zero, pt_neg, pt_sub]
  --> ⊢ 4096 - an + x = 3840 + o ↔ pt ((↑(o + 1792) + 32) / 64 - 32 - -((↑an + 32) / 64 - 32)) ((↑(o + 1792) + 32) % 64 - 32 - -((↑an + 32) % 64 - 32)) = pt ((↑x + 32) / 64 - 32) ((↑x + 32) % 64 - 32)
  rw [pt_inj (by omega)]
  --> ⊢ 4096 - an + x = 3840 + o ↔ (↑(o + 1792) + 32) / 64 - 32 - -((↑an + 32) / 64 - 32) = (↑x + 32) / 64 - 32 ∧ (↑(o + 1792) + 32) % 64 - 32 - -((↑an + 32) % 64 - 32) = (↑x + 32) % 64 - 32
  lia
lemma occ_wnd (h : t < 2) (p : Pat (a + 1792)) (l : z < 4096) (e : x = t * 8192 + (2304 - a + z)) (w : wbit x ≠ 0) :
    z ≠ 0 ∧ occ (wnd t m) x = if site z ∈ mov 0 (site (a + 1792)) m then 1 else 0 := by
  rw [occ, if_neg w]
  --> ⊢ z ≠ 0 ∧ wnd t m / wbit x % 2 = if site z ∈ mov 0 (site (a + 1792)) m then 1 else 0
  rw [wbit_eq (by omega) e] at w ⊢
  --> w : (∑ i ∈ range 12, if 2304 - a + z = 3840 + off (t * 12 + i) then 2 ^ i else 0) ≠ 0
  --> ⊢ z ≠ 0 ∧ (wnd t m / ∑ i ∈ range 12, if 2304 - a + z = 3840 + off (t * 12 + i) then 2 ^ i else 0) % 2 = …
  obtain ⟨i, n, w⟩ := exists_ne_zero_of_sum_ne_zero w
  --> i : ℕ;  n : i ∈ range 12;  w : (if 2304 - a + z = 3840 + off (t * 12 + i) then 2 ^ i else 0) ≠ 0
  simp at w n
  --> w : 2304 - a + z = 3840 + off (t * 12 + i);  n : i < 12
  obtain ⟨_, -, _, -⟩ := fa1.2.2.2.2 (t * 12 + i) (by omega)
  --> left✝¹ : off (t * 12 + i) < 512;  left✝ : (off (t * 12 + i) + 3) % 64 ≤ 6
  unfold Pat at p
  --> p : 1856 ≤ a + 1792 ∧ a + 1792 ≤ 2048 ∧ (a + 1792 + 3) % 64 ≤ 6
  rw [sum_eq_single_of_mem i (by simpa) fun j m k => if_neg fun e => k (off_inj h (by grind) (by grind) (by beta_reduce; omega)), if_pos w, (bits_sum _ (wnd.eq_1 t m)).2 i n]
  --> ⊢ z ≠ 0 ∧ (if site (off (t * 12 + i) + 1792) ∈ m then 1 else 0) = …
  refine ⟨by omega, ?_⟩
  --> ⊢ (if site (off (t * 12 + i) + 1792) ∈ m then 1 else 0) = if site z ∈ mov 0 (site (a + 1792)) m then 1 else 0
  simp only [mem_mov, site, rf_zero, pt_sub]
  --> ⊢ (if pt ((↑(off (t * 12 + i) + 1792) + 32) / 64 - 32) ((↑(off (t * 12 + i) + 1792) + 32) % 64 - 32) ∈ m then 1 else 0) = if pt ((↑z + 32) / 64 - 32 - ((↑(a + 1792) + 32) / 64 - 32)) ((↑z + 32) % 64 - 32 - ((↑(a + 1792) + 32) % 64 - 32)) ∈ m then 1 else 0
  generalize off _ = o at *
  --> o : ℕ;  w : 2304 - a + z = 3840 + o;  left✝¹ : o < 512;  left✝ : (o + 3) % 64 ≤ 6
  --> ⊢ (if pt ((↑(o + 1792) + 32) / 64 - 32) ((↑(o + 1792) + 32) % 64 - 32) ∈ m then 1 else 0) = …
  congr 3 <;> lia
lemma see_wnd (h : t < 2) (p : Pat (a + 1792)) (e : b = t * 8192 + (4096 - a)) :
    (sites (pdl E) ⊆ mov 0 (site (a + 1792)) m → see E (wnd t m) b 0 = 0) ∧
    (see E 0 b 2 = 0 → see E (wnd t m) b 0 = 0 → sites (pdl E) ⊆ mov 0 (site (a + 1792)) m) := by
  have : ∀ x ∈ pdl E, 1792 ≤ x ∧ x < 4096 := by fun_induction pdl E <;> grind
  have this (x n) := occ_wnd (m := m) (x := b + (x - 1792)) h p (this x n).2 (by have := this x n; have := p.2; /-> x : ℕ;  n : x ∈ pdl E;  this✝ : 1792 ≤ x ∧ x < 4096;  this : a + 1792 ≤ 2048 ∧ (a + 1792 + 3) % 64 ≤ 6  ⊢ b + (x - 1792) = t * 8192 + (2304 - a + x) -/ omega)
  --> this : ∀ x ∈ pdl E, wbit (b + (x - 1792)) ≠ 0 → x ≠ 0 ∧ occ (wnd t m) (b + (x - 1792)) = if site x ∈ mov 0 (site (a + 1792)) m then 1 else 0
  simp only [sites_sub, see_iff]
  --> ⊢ ((∀ a_1 ∈ pdl E, site a_1 ∈ mov 0 (site (a + 1792)) m) → ∀ e ∈ pdl E, occ (wnd t m) (b + (e - 1792)) ≠ 0) ∧ ((∀ e ∈ pdl E, occ 0 (b + (e - 1792)) ≠ 2) → (∀ e ∈ pdl E, occ (wnd t m) (b + (e - 1792)) ≠ 0) → ∀ a_3 ∈ pdl E, site a_3 ∈ mov 0 (site (a + 1792)) m)
  refine ⟨fun h x n => ?_, fun h k x n => ?_⟩
  --> h : ∀ a_1 ∈ pdl E, site a_1 ∈ mov 0 (site (a + 1792)) m;  x : ℕ;  n : x ∈ pdl E
  --> ⊢ occ (wnd t m) (b + (x - 1792)) ≠ 0
  · by_cases z : wbit (b + (x - 1792)) = 0
    --> z : wbit (b + (x - 1792)) = 0
    exacts [by simp [occ, z], by simp [this x n z, h x n]]
  --> h : ∀ e ∈ pdl E, occ 0 (b + (e - 1792)) ≠ 2;  k : ∀ e ∈ pdl E, occ (wnd t m) (b + (e - 1792)) ≠ 0
  --> x : ℕ;  n : x ∈ pdl E  ⊢ site x ∈ mov 0 (site (a + 1792)) m
  · simpa [this x n fun z => h x n (by simp [occ, z])] using k x n
lemma seeZ_wnd (r : Rep S w0 w1 w2 w3 w4 w5 w6) (p : Pat (a + 1792)) (q : Q < 223) (d : Disjoint (cfg S) (mov 0 (site (a + 1792)) m \ qs Q)) : seeZ w0 (wnd 0 m) a (qw Q) = 0 := by
  suffices ∀ w, (∀ i : ℕ, w / 4096^i % 4096 ≠ 0 → w / 4096^i % 4096 ∈ S) → seeZ w (wnd 0 m) a (qw Q) = 0 from this _ fun i => by
    --> this : ∀ (w : ℕ), (∀ (i : ℕ), w / 4096 ^ i % 4096 ≠ 0 → w / 4096 ^ i % 4096 ∈ S) → seeZ w (wnd 0 m) a (qw Q) = 0
    --> i : ℕ  ⊢ w0 / 4096 ^ i % 4096 ≠ 0 → w0 / 4096 ^ i % 4096 ∈ S
    by_cases l : i < 5
    --> l : i < 5
    · interval_cases i <;> simpa [r.2.2.1, r.1.digs] using fun h => dig_mem (not_le.1 (mt (@dig_zero S _) h))
    --> l : ¬i < 5
    · simp [Nat.div_eq_of_lt (r.lt.trans_le (Nat.pow_le_pow_right (n := 4096) (by omega) (not_lt.1 l)))]
  --> ⊢ ∀ (w : ℕ), (∀ (i : ℕ), w / 4096 ^ i % 4096 ≠ 0 → w / 4096 ^ i % 4096 ∈ S) → seeZ w (wnd 0 m) a (qw Q) = 0
  intro w
  --> w : ℕ
  induction' w using Nat.strong_induction_on with w ih
  --> ih : ∀ m_1 < w, (∀ (i : ℕ), m_1 / 4096 ^ i % 4096 ≠ 0 → m_1 / 4096 ^ i % 4096 ∈ S) → seeZ m_1 (wnd 0 m) a (qw Q) = 0
  intro h
  --> h : ∀ (i : ℕ), w / 4096 ^ i % 4096 ≠ 0 → w / 4096 ^ i % 4096 ∈ S
  rw [seeZ]
  --> ⊢ (if w = 0 then 0 else if occ (wnd 0 m) (2304 - a + w % 4096) = 1 ∧ inE (qw Q) (w % 4096) = 0 then 1 else seeZ (w / 4096) (wnd 0 m) a (qw Q)) = 0
  split_ifs with z c
  --> z : w = 0  ⊢ 0 = 0
  · rfl
  --> z : ¬w = 0;  c : occ (wnd 0 m) (2304 - a + w % 4096) = 1 ∧ inE (qw Q) (w % 4096) = 0  ⊢ False
  · obtain ⟨x, y⟩ := occ_wnd (m := m) (z := w % 4096) (x := 2304 - a + w % 4096) two_pos p (by omega) (by omega) fun z => by simp [occ, z] at c
    --> x : w % 4096 ≠ 0
    --> y : occ (wnd 0 m) (2304 - a + w % 4096) = if site (w % 4096) ∈ mov 0 (site (a + 1792)) m then 1 else 0
    simp only [y, ite_one, inE_iff] at c
    --> c : site (w % 4096) ∈ mov 0 (site (a + 1792)) m ∧ w % 4096 ∉ pdl (qw Q)
    refine disjoint_left.1 d (mem_image_of_mem _ (by simpa [x] using h 0)) (mem_sdiff.2 ⟨c.1, fun m => ?_⟩)
    --> d : Disjoint (cfg S) (mov 0 (site (a + 1792)) m✝ \ qs Q)
    --> ih : ∀ m < w, (∀ (i : ℕ), m / 4096 ^ i % 4096 ≠ 0 → m / 4096 ^ i % 4096 ∈ S) → seeZ m (wnd 0 m✝) a (qw Q) = 0
    --> y : occ (wnd 0 m✝) (2304 - a + w % 4096) = if site (w % 4096) ∈ mov 0 (site (a + 1792)) m✝ then 1 else 0
    --> c : site (w % 4096) ∈ mov 0 (site (a + 1792)) m✝ ∧ w % 4096 ∉ pdl (qw Q);  m : site (w % 4096) ∈ qs Q
    obtain ⟨y, m, e⟩ := mem_sites.1 m
    --> d : Disjoint (cfg S) (mov 0 (site (a + 1792)) m✝¹ \ qs Q)
    --> ih : ∀ m < w, (∀ (i : ℕ), m / 4096 ^ i % 4096 ≠ 0 → m / 4096 ^ i % 4096 ∈ S) → seeZ m (wnd 0 m✝¹) a (qw Q) = 0
    --> y✝ : occ (wnd 0 m✝¹) (2304 - a + w % 4096) = if site (w % 4096) ∈ mov 0 (site (a + 1792)) m✝¹ then 1 else 0
    --> c : site (w % 4096) ∈ mov 0 (site (a + 1792)) m✝¹ ∧ w % 4096 ∉ pdl (qw Q);  y : ℕ;  m : y ∈ ql Q
    --> e : site y = site (w % 4096)
    exact c.2 ((site_inj (by have := ((patOk q).pat y m).2; omega) (by omega)).1 e ▸ m)
  --> z : ¬w = 0;  c : ¬(occ (wnd 0 m) (2304 - a + w % 4096) = 1 ∧ inE (qw Q) (w % 4096) = 0)
  --> ⊢ seeZ (w / 4096) (wnd 0 m) a (qw Q) = 0
  · exact ih _ (by omega) fun i => by simpa only [pow_succ', Nat.div_div_eq_div_mul] using h (i+1)
lemma off_ne (l : i < 12) : site (off i + 1792) ≠ 0 := by have := fa1.2.2.2.2 i; /-> this : i < 24 → off i < 512 ∧ off i ≠ 256 ∧ (off i + 3) % 64 ≤ 6 ∧ (i % 12 = 0 ∨ off (i - 1) < off i) -/ rw [← site_mid, Ne, site_inj] <;> omega
lemma pop_wnd (h : 0 ∈ m) : pop (wnd 0 m) < #m := by
  simp only [pop, bit, p2]
  --> ⊢ ∑ x ∈ range 12, wnd 0 m / 2 ^ x % 2 < #m
  rw [sum_congr rfl fun i l => (bits_sum _ (wnd.eq_1 0 m)).2 i (mem_range.1 l), ← card_filter]
  --> ⊢ #({i ∈ range 12 | site (off (0 * 12 + i) + 1792) ∈ m}) < #m
  refine (card_le_card_of_injOn (fun i => site (off i + 1792)) (fun i => ?_) fun i a j b e => ?_).trans_lt (card_erase_lt_of_mem h)
  --> i : ℕ
  --> ⊢ i ∈ ↑({i ∈ range 12 | site (off (0 * 12 + i) + 1792) ∈ m}) → (fun i => site (off i + 1792)) i ∈ ↑(erase m 0)
  · simp +contextual [off_ne]
  --> i : ℕ;  a : i ∈ ↑({i ∈ range 12 | site (off (0 * 12 + i) + 1792) ∈ m});  j : ℕ
  --> b : j ∈ ↑({i ∈ range 12 | site (off (0 * 12 + i) + 1792) ∈ m})
  --> e : (fun i => site (off i + 1792)) i = (fun i => site (off i + 1792)) j  ⊢ i = j
  simp at a b e
  --> e : site (off i + 1792) = site (off j + 1792);  a : i < 12 ∧ site (off i + 1792) ∈ m
  --> b : j < 12 ∧ site (off j + 1792) ∈ m
  rw [site_inj (by have := fa1.2.2.2.2 i; omega) (by have := fa1.2.2.2.2 j; omega)] at e
  --> e : off i + 1792 = off j + 1792
  exact off_inj two_pos (by grind) (by grind) (by simpa using e)

lemma listOk (h : l ≤ NL) (x : lc l ≤ c) (y : c < lc (l+1)) (q : C < 223) : ls C c ≤ ls C (c+1) ∧
    (∀ j ∈ Ico (ls C c) (ls C (c+1)), Ent C l (pl C l j) ∧ cl (4 * (pl C l j / 4096) + 2) / 2 < mx c) ∧
    ∀ f : Vec, C ≠ 0 → (∀ m, f m ≠ 0 → qs C ⊆ m) → ∑ j ∈ Ico (ls C c) (ls C (c+1)), cU (pl C l j / 4096) * f (ep (pl C l j)) =
      ∑ i ∈ Ico (cs c) (cs (c+1)), ∑ a ∈ KS (ck i), cU i * f (mov 0 (-site a) (kp (ck i))) := by
  obtain ⟨a, b, d, e⟩ := clsOk h x y
  --> a : cs c ≤ cs (c + 1)
  --> b : ∀ i ∈ Ico (cs c) (cs (c + 1)), kn (ck i) = ldeg l ∧ cl (4 * i + 2) / 2 < mx c ∧ (ldeg l = 1 → cl (4 * i + 2) % 2 = 0)
  --> d : ∀ C < 222, ls (C + 1) c ≤ ls (C + 1) (c + 1) ∧ ∀ j ∈ Ico (ls (C + 1) c) (ls (C + 1) (c + 1)), okl (C + 1) l c j = 1
  --> e : ∑ C ∈ range 222, (ls (C + 1) (c + 1) - ls (C + 1) c) = ∑ i ∈ Ico (cs c) (cs (c + 1)), nfits (ldeg l) i
  obtain _ | C := C
  --> q : 0 < 223
  --> ⊢ ls 0 c ≤ ls 0 (c + 1) ∧ (∀ j ∈ Ico (ls 0 c) (ls 0 (c + 1)), Ent 0 l (pl 0 l j) ∧ cl (4 * (pl 0 l j / 4096) + 2) / 2 < mx c) ∧ ∀ (f : Vec), 0 ≠ 0 → (∀ (m : Cfg), f m ≠ 0 → qs 0 ⊆ m) → ∑ j ∈ Ico (ls 0 c) (ls 0 (c + 1)), cU (pl 0 l j / 4096) * f (ep (pl 0 l j)) = …
  · simp only [ls, if_true]
    --> ⊢ cs c ≤ cs (c + 1) ∧ (∀ j ∈ Ico (cs c) (cs (c + 1)), …) ∧ ∀ (f : Vec), 0 ≠ 0 → (∀ (m : Cfg), f m ≠ 0 → qs 0 ⊆ m) → ∑ x ∈ Ico (cs c) (cs (c + 1)), cU (pl 0 l x / 4096) * f (ep (pl 0 l x)) = …
    refine ⟨a, fun j m => ?_, by simp⟩
    --> j : ℕ;  m : j ∈ Ico (cs c) (cs (c + 1))
    --> ⊢ Ent 0 l (pl 0 l j) ∧ cl (4 * (pl 0 l j / 4096) + 2) / 2 < mx c
    simp [Ent, Near, pl, pat_mid, b j m, show (j * 4096 + 2048) / 4096 = j by omega]
  --> q : C + 1 < 223
  --> ⊢ ls (C + 1) c ≤ ls (C + 1) (c + 1) ∧ (∀ j ∈ Ico (ls (C + 1) c) (ls (C + 1) (c + 1)), Ent (C + 1) l (pl (C + 1) l j) ∧ cl (4 * (pl (C + 1) l j / 4096) + 2) / 2 < mx c) ∧ ∀ (f : Vec), C + 1 ≠ 0 → (∀ (m : Cfg), f m ≠ 0 → qs (C + 1) ⊆ m) → ∑ j ∈ Ico (ls (C + 1) c) (ls (C + 1) (c + 1)), cU (pl (C + 1) l j / 4096) * f (ep (pl (C + 1) l j)) = …
  let T (C) := ((Ico (cs c) (cs (c+1))).sigma fun i => KS (ck i)).filter fun x => qs (C+1) ⊆ mov 0 (-site x.2) (kp (ck x.1))
  let G (C j) : Σ _ : ℕ, ℕ := ⟨pl (C+1) l j / 4096, pl (C+1) l j % 4096⟩
  simp only [okl, ite_one] at d
  --> d : ∀ C < 222, ls (C + 1) c ≤ ls (C + 1) (c + 1) ∧ ∀ j ∈ …, cs c ≤ pl (C + 1) l j / 4096 ∧ pl (C + 1) l j / 4096 < cs (c + 1) ∧ 256 < pl (C + 1) l j % 4096 ∧ (j = ls (C + 1) c ∨ rank (pl (C + 1) l (j - 1)) < rank (pl (C + 1) l j)) ∧ hasall (qw (C + 1)) 256 (pl (C + 1) l j % 4096) (cl (4 * (pl (C + 1) l j / 4096))) (cl (4 * (pl (C + 1) l j / 4096) + 1)) 0 0 0 0 0 ≠ 0
  have M (C) (q : C < 222) (j) (m : j ∈ Ico (ls (C+1) c) (ls (C+1) (c+1))) : G C j ∈ T C := by
    obtain ⟨a, b, c, -, e⟩ := (d C q).2 j m
    --> x : lc l ≤ c✝;  y : c✝ < lc (l + 1);  a✝ : cs c✝ ≤ cs (c✝ + 1)
    --> b✝ : ∀ i ∈ Ico (cs c✝) (cs (c✝ + 1)), kn (ck i) = ldeg l ∧ cl (4 * i + 2) / 2 < mx c✝ ∧ (ldeg l = 1 → cl (4 * i + 2) % 2 = 0)
    --> e✝ : ∑ C ∈ range 222, (ls (C + 1) (c✝ + 1) - ls (C + 1) c✝) = ∑ i ∈ Ico (cs c✝) (cs (c✝ + 1)), nfits (ldeg l) i
    --> d : ∀ C < 222, ls (C + 1) c✝ ≤ ls (C + 1) (c✝ + 1) ∧ ∀ j ∈ Ico (ls (C + 1) c✝) (ls (C + 1) (c✝ + 1)), cs c✝ ≤ pl (C + 1) l j / 4096 ∧ pl (C + 1) l j / 4096 < cs (c✝ + 1) ∧ 256 < pl (C + 1) l j % 4096 ∧ (j = ls (C + 1) c✝ ∨ …) ∧ …
    --> m : j ∈ Ico (ls (C + 1) c✝) (ls (C + 1) (c✝ + 1));  a : cs c✝ ≤ pl (C + 1) l j / 4096
    --> b : pl (C + 1) l j / 4096 < cs (c✝ + 1);  c : 256 < pl (C + 1) l j % 4096
    --> e : hasall (qw (C + 1)) 256 (pl (C + 1) l j % 4096) (cl (4 * (pl (C + 1) l j / 4096))) (cl (4 * (pl (C + 1) l j / 4096) + 1)) 0 0 0 0 0 ≠ 0
    have p := @patOk _ _ (C+1) (by omega)
    --> p : PatOk (C + 1)
    obtain ⟨x, m, z⟩ := mem_sites.1 (p.top (by omega))
    --> x : ℕ;  m : x ∈ ql (C + 1);  z : site x = 0
    rw [← site_mid, site_inj (by have := (p.pat x m).2; omega) (by omega)] at z
    --> z : x = 2048
    have n := ((cl_rep _).hasall c).1 e x m
    --> n : x + pl (C + 1) l j % 4096 - (256 + 1792) ∈ KS (ck (pl (C + 1) l j / 4096))
    rw [z, Nat.add_sub_cancel_left] at n
    --> n : pl (C + 1) l j % 4096 ∈ KS (ck (pl (C + 1) l j / 4096))
    refine mem_filter.2 ⟨mem_sigma.2 ⟨mem_Ico.2 ⟨a, b⟩, n⟩, ?_⟩
    --> ⊢ qs (C + 1) ⊆ mov 0 (-site (G C j).snd) (kp (ck (G C j).fst))
    simpa [G, qs, ql, kp] using ((ckOk _).ex.hasall (a := 256) (cl_rep _) (by omega) (.inl n) pat_mid p.pat).1 e
  have I (C) (q : C < 222) : Set.InjOn (G C) (Ico (ls (C+1) c) (ls (C+1) (c+1))) := by
    rw [coe_Ico]
    --> ⊢ Set.InjOn (G C) (Set.Ico (ls (C + 1) c) (ls (C + 1) (c + 1)))
    refine .of_comp (g := fun x => x.1 * 4096 + 4096 - x.2) (strictMonoOn_of_sub_one_lt Set.ordConnected_Ico fun j z m n => ?_).injOn
    --> j : ℕ;  z : ¬IsMin j;  m : j ∈ Set.Ico (ls (C + 1) c) (ls (C + 1) (c + 1))
    --> n : j - 1 ∈ Set.Ico (ls (C + 1) c) (ls (C + 1) (c + 1))
    --> ⊢ ((fun x => x.fst * 4096 + 4096 - x.snd) ∘ G C) (j - 1) < ((fun x => x.fst * 4096 + 4096 - x.snd) ∘ G C) j
    have := ((d C q).2 j (mem_Ico.2 m)).2.2.2.1
    --> this : j = ls (C + 1) c ∨ rank (pl (C + 1) l (j - 1)) < rank (pl (C + 1) l j)
    simp [G, rank] at this z n ⊢
    --> this : j = ls (C + 1) c ∨ pl (C + 1) l (j - 1) / 4096 * 8192 + 4096 - pl (C + 1) l (j - 1) < pl (C + 1) l j / 4096 * 8192 + 4096 - pl (C + 1) l j
    --> z : ¬j = 0;  n : ls (C + 1) c ≤ j - 1 ∧ j - 1 < ls (C + 1) (c + 1)
    --> ⊢ pl (C + 1) l (j - 1) / 4096 * 4096 + 4096 - pl (C + 1) l (j - 1) % 4096 < pl (C + 1) l j / 4096 * 4096 + 4096 - pl (C + 1) l j % 4096
    clear * - this z n
    omega
  have L (C) (q : C ∈ range 222) := card_le_card_of_injOn _ (M C (mem_range.1 q)) (I C (mem_range.1 q))
  --> L : ∀ C ∈ range 222, #(Ico (ls (C + 1) c) (ls (C + 1) (c + 1))) ≤ #(T C)
  replace q : C < 222 := by omega
  have E := (sum_eq_sum_iff_of_le L).1 (le_antisymm (sum_le_sum L) (by
    --> ⊢ ∑ i ∈ range 222, #(T i) ≤ ∑ i ∈ range 222, #(Ico (ls (i + 1) c) (ls (i + 1) (c + 1)))
    simp only [Nat.card_Ico, e, T, card_filter]
    --> ⊢ (∑ x ∈ range 222, ∑ i ∈ (Ico (cs c) (cs (c + 1))).sigma fun i => KS (ck i), if qs (x + 1) ⊆ mov 0 (-site i.snd) (kp (ck i.fst)) then 1 else 0) ≤ ∑ i ∈ Ico (cs c) (cs (c + 1)), nfits (ldeg l) i
    rw [sum_comm, sum_sigma]
    --> ⊢ (∑ a ∈ Ico (cs c) (cs (c + 1)), ∑ s ∈ KS (ck a), ∑ x ∈ range 222, if qs (x + 1) ⊆ mov 0 (-site ⟨a, s⟩.snd) (kp (ck ⟨a, s⟩.fst)) then 1 else 0) ≤ …
    refine sum_le_sum fun i m => ?_
    --> i : ℕ;  m : i ∈ Ico (cs c) (cs (c + 1))
    --> ⊢ (∑ s ∈ KS (ck i), ∑ x ∈ range 222, if qs (x + 1) ⊆ mov 0 (-site ⟨i, s⟩.snd) (kp (ck ⟨i, s⟩.fst)) then 1 else 0) ≤ nfits (ldeg l) i
    rw [← sum_dig, ← (b i m).1, ← (ckOk i).n]
    --> ⊢ (∑ i_1 ∈ range #(KS (ck i)), ∑ x ∈ range 222, if qs (x + 1) ⊆ mov 0 (-site ⟨i, dig (KS (ck i)) i_1⟩.snd) (kp (ck ⟨i, dig (KS (ck i)) i_1⟩.fst)) then 1 else 0) ≤ nfits (#(KS (ck i))) i
    obtain ⟨n, e, l⟩ : ∃ n, #(KS (ck i)) = n ∧ n ≤ #(KS (ck i)) := by simp
    rw [e]
    --> ⊢ (∑ i_1 ∈ range n, …) ≤ nfits n i
    clear e
    --> e : ∑ C ∈ range 222, (ls (C + 1) (c + 1) - ls (C + 1) c) = ∑ i ∈ Ico (cs c) (cs (c + 1)), nfits (ldeg l✝) i
    induction' n with n ih
    --> l : 0 ≤ #(KS (ck i))  ⊢ (∑ i_1 ∈ range 0, …) ≤ nfits 0 i
    · exact Nat.zero_le _
    --> ih : n ≤ #(KS (ck i)) → (∑ i_1 ∈ range n, ∑ x ∈ range 222, if qs (x + 1) ⊆ mov 0 (-site ⟨i, dig (KS (ck i)) i_1⟩.snd) (kp (ck ⟨i, dig (KS (ck i)) i_1⟩.fst)) then 1 else 0) ≤ nfits n i
    --> l : n + 1 ≤ #(KS (ck i))  ⊢ (∑ i_1 ∈ range (n + 1), …) ≤ nfits (n + 1) i
    rw [sum_range_succ, nfits, if_neg (by omega), nfit]
    --> ⊢ ((∑ x ∈ range n, ∑ x_1 ∈ range 222, if qs (x_1 + 1) ⊆ mov 0 (-site ⟨i, dig (KS (ck i)) x⟩.snd) (kp (ck ⟨i, dig (KS (ck i)) x⟩.fst)) then 1 else 0) + ∑ x ∈ range 222, if qs (x + 1) ⊆ mov 0 (-site ⟨i, dig (KS (ck i)) n⟩.snd) (kp (ck ⟨i, dig (KS (ck i)) n⟩.fst)) then 1 else 0) ≤ nfits (n + 1 - 1) i + ∑ C ∈ range 222, fits (C + 1) (fwin i (leg (n + 1 - 1) (cl (4 * i)) (cl (4 * i + 1)) 0 0 0 0 0))
    refine add_le_add (ih (by omega)) (sum_le_sum fun C _ => ?_)
    --> q : C✝ < 222;  x✝ : C ∈ range 222  ⊢ (if qs (C + 1) ⊆ … then 1 else 0) ≤ …
    have r := cl_rep i
    --> r : Rep (KS (ck i)) (cl (4 * i)) (cl (4 * i + 1)) 0 0 0 0 0
    rw [Nat.add_sub_cancel, r.leg (l.trans r.2.1), fwin, r.wnd (fun x m => by have := ((ckOk i).ex.mid (.inl m)).2; omega) (dig_mem l) one_lt_two, fits]
    --> ⊢ … ≤ if see (qw (C + 1)) (wnd 1 (mov 0 (-site (dig (KS (ck i)) n)) (cfg (KS (ck i))))) 12032 0 = 0 then 1 else 0
    split
    --> h✝ : qs (C + 1) ⊆ mov 0 (-site ⟨i, dig (KS (ck i)) n⟩.snd) (kp (ck ⟨i, dig (KS (ck i)) n⟩.fst))
    --> ⊢ 1 ≤ if see (qw (C + 1)) (wnd 1 (mov 0 (-site (dig (KS (ck i)) n)) (cfg (KS (ck i))))) 12032 0 = 0 then 1 else 0
    · rw [if_pos ((see_wnd (a := 256) (b := 12032) one_lt_two pat_mid rfl).1 (by simpa))]
    --> h✝ : ¬qs (C + 1) ⊆ mov 0 (-site ⟨i, dig (KS (ck i)) n⟩.snd) (kp (ck ⟨i, dig (KS (ck i)) n⟩.fst))
    --> ⊢ 0 ≤ if see (qw (C + 1)) (wnd 1 (mov 0 (-site (dig (KS (ck i)) n)) (cfg (KS (ck i))))) 12032 0 = 0 then 1 else 0
    · omega)) C (by simpa)
  --> E : #(Ico (ls (C + 1) c) (ls (C + 1) (c + 1))) = #(T C)
  have S := surjOn_of_injOn_of_card_le _ (M C q) (I C q) E.ge
  --> S : Set.SurjOn (G C) ↑(Ico (ls (C + 1) c) (ls (C + 1) (c + 1))) ↑(T C)
  refine ⟨(d C q).1, fun j m => ?_, fun f _ z => ?_⟩
  --> j : ℕ;  m : j ∈ Ico (ls (C + 1) c) (ls (C + 1) (c + 1))
  --> ⊢ Ent (C + 1) l (pl (C + 1) l j) ∧ cl (4 * (pl (C + 1) l j / 4096) + 2) / 2 < mx c
  · obtain ⟨m, s⟩ := mem_filter.1 (M C q j m)
    --> m : G C j ∈ (Ico (cs c) (cs (c + 1))).sigma fun i => KS (ck i)
    --> s : qs (C + 1) ⊆ mov 0 (-site (G C j).snd) (kp (ck (G C j).fst))
    obtain ⟨m, n⟩ := mem_sigma.1 m
    --> m : (G C j).fst ∈ Ico (cs c) (cs (c + 1));  n : (G C j).snd ∈ KS (ck (G C j).fst)
    exact ⟨⟨(b _ m).1, .inl n, s⟩, (b _ m).2.1⟩
  --> f : Vec;  x✝ : C + 1 ≠ 0;  z : ∀ (m : Cfg), f m ≠ 0 → qs (C + 1) ⊆ m
  rw [sum_sigma']
  --> ⊢ … = ∑ x ∈ (Ico (cs c) (cs (c + 1))).sigma fun i => KS (ck i), cU x.fst * f (mov 0 (-site x.snd) (kp (ck x.fst)))
  refine sum_of_injOn _ (I C q) (fun j m => mem_of_mem_filter _ (M C q j m)) (fun x m n => ?_) fun _ _ => rfl
  --> x : (_ : ℕ) × ℕ;  m : x ∈ (Ico (cs c) (cs (c + 1))).sigma fun i => KS (ck i)
  --> n : x ∉ G C '' ↑(Ico (ls (C + 1) c) (ls (C + 1) (c + 1)))
  --> ⊢ cU x.fst * f (mov 0 (-site x.snd) (kp (ck x.fst))) = 0
  rw [not_not.1 fun h => n (S (mem_filter.2 ⟨m, z _ h⟩)), mul_zero]
lemma ls_up (h : l ≤ NL) (q : C < 223) : Up (ls C) (lc l) (lc (l+1)) := fun _ x y => (listOk h x y q).1

lemma anchor (f : Vec) (p : Pt) (h : ∀ m, f m ≠ 0 → p ∈ m) : ∑ a, f (mov 0 a m) = ∑ x ∈ m, f (mov 0 p (mov 0 (-x) m)) := by
  rw [← (Equiv.subLeft p).sum_comp, sum_subset (subset_univ m) fun x _ n => not_not.1 fun k => n (by simpa [mem_mov] using h _ k)]
  --> ⊢ ∑ i, f (mov 0 ((Equiv.subLeft p) i) m) = ∑ x, f (mov 0 p (mov 0 (-x) m))
  simp [sub_eq_add_neg]
lemma complete (h : l ≤ NL) (q : C < 223) (z : C ≠ 0) (f : Vec) (p : Pt) (k : ∀ m, f m ≠ 0 → mov 0 p (qs C) ⊆ m) :
    f ⬝ᵥ ul l = ∑ j ∈ Ico (ls C (lc l)) (ls C (lc (l+1))), cU (pl C l j / 4096) * f (mov 0 p (ep (pl C l j))) := by
  rw [ul, dotProduct_sum, ← (ls_up h q).sum (levOk h).1, ← Up.sum (fun _ x y => (clsOk h x y).1) (levOk h).1]
  --> ⊢ ∑ i ∈ Ico (lc l) (lc (l + 1)), ∑ j ∈ Ico (cs i) (cs (i + 1)), f ⬝ᵥ cU j • ∑ a, ket (mov 0 a (kp (ck j))) = ∑ i ∈ Ico (lc l) (lc (l + 1)), ∑ j ∈ Ico (ls C i) (ls C (i + 1)), …
  refine sum_congr rfl fun c m => ?_
  --> c : ℕ;  m : c ∈ Ico (lc l) (lc (l + 1))
  --> ⊢ ∑ j ∈ Ico (cs c) (cs (c + 1)), … = ∑ j ∈ Ico (ls C c) (ls C (c + 1)), …
  rw [(listOk h (mem_Ico.1 m).1 (mem_Ico.1 m).2 q).2.2 (fun m => f (mov 0 p m)) z fun m h => mov_sub.1 (k _ h)]
  --> ⊢ … = ∑ i ∈ Ico (cs c) (cs (c + 1)), ∑ a ∈ KS (ck i), cU i * f (mov 0 p (mov 0 (-site a) (kp (ck i))))
  simp only [dotProduct_smul, dotProduct_sum, dot_ket, anchor f p fun m h => k m h (by simpa [mem_mov] using (patOk q).top z), kp, (cl_rep _).1.sum, smul_eq_mul, mul_sum]
lemma ul_inv (h : l < NL) : Inv (ul l) := by
  obtain ⟨a, x⟩ := Nat.dvd_of_mod_eq_zero (levOk h.le).2.2.2.2
  --> a : ℕ;  x : cs (lc l) = 4 * a
  obtain ⟨b, y⟩ := Nat.dvd_of_mod_eq_zero (levOk h).2.2.2.2
  --> b : ℕ;  y : cs (lc l.succ) = 4 * b
  rw [ul, x, y, sum_Ico_eq_sum_range, ← Nat.mul_sub, mul_comm, sum_blocks]
  --> ⊢ Inv (∑ i ∈ range (b - a), ∑ j ∈ range 4, cU (4 * a + (4 * i + j)) • ∑ a_1, ket (mov 0 a_1 (kp (ck (4 * a + (4 * i + j))))))
  refine .sum fun i _ => ?_
  --> i : ℕ;  x✝ : i ∈ range (b - a)
  --> ⊢ Inv (∑ j ∈ range 4, cU (4 * a + (4 * i + j)) • ∑ a_1, ket (mov 0 a_1 (kp (ck (4 * a + (4 * i + j))))))
  convert (inv_orb (m := kp (4 * cid (a + i)))).smul (cU (4 * (a + i)))
  --> ⊢ ∑ j ∈ range 4, … = cU (4 * (a + i)) • orb ket (kp (4 * cid (a + i)))
  rw [orb, smul_sum]
  --> ⊢ … = ∑ x ∈ range 4, cU (4 * (a + i)) • ∑ a_1, ket (mov x a_1 (kp (4 * cid (a + i))))
  refine sum_congr rfl fun g l => ?_
  --> h : l✝ < NL;  x : cs (lc l✝) = 4 * a;  y : cs (lc l✝.succ) = 4 * b;  g : ℕ;  l : g ∈ range 4
  --> ⊢ cU (4 * a + (4 * i + g)) • ∑ a_1, ket (mov 0 a_1 (kp (ck (4 * a + (4 * i + g))))) = cU (4 * (a + i)) • ∑ a_1, ket (mov g a_1 (kp (4 * cid (a + i))))
  rw [mem_range] at l
  --> l : g < 4
  obtain ⟨-, -, o, e, -⟩ := key_mov (@cid_lt _ _ (a + i)) l
  --> o : Pt;  e : kp (4 * cid (a + i) + g) = mov g o (kp (4 * cid (a + i)))
  simp only [cU, cl_su, ck, show (4*a + (4*i+g)) / 4 = a + i ∧ (4*a + (4*i+g)) % 4 = g ∧ 4 * (a + i) / 4 = a + i by omega, e, mov_zero]
  --> ⊢ (sgn (dsu (cid (a + i))) * ↑(dsu (cid (a + i)) / 2) / 2 ^ 58) • ∑ x, ket (mov g (x + o) (kp (4 * cid (a + i)))) = (sgn (dsu (cid (a + i))) * ↑(dsu (cid (a + i)) / 2) / 2 ^ 58) • …
  exact congrArg _ (Fintype.sum_equiv (.addRight o) _ _ fun _ => rfl)
lemma clOk (h : l ≤ NL) (m : i ∈ Ico (cs (lc l)) (cs (lc (l+1)))) : #(kp (ck i)) = ldeg l ∧ (ldeg l = 1 → 0 ≤ cU i) := by
  obtain ⟨c, x, y, j, z, e⟩ := cover cs (mem_Ico.1 m).1 (mem_Ico.1 m).2 (levOk h).1
  --> c : ℕ;  x : lc l ≤ c;  y : c < lc (l + 1);  j : ℕ;  z : cs c + j < cs (c + 1);  e : i = cs c + j
  obtain ⟨a, -, b⟩ := (clsOk h x y).2.1 i (by simpa [e])
  --> a : kn (ck i) = ldeg l;  b : ldeg l = 1 → cl (4 * i + 2) % 2 = 0
  exact ⟨(ckOk i).card.trans a, fun h => by rw [cU, sgn, if_neg (by omega)]; /-> h : ldeg l = 1  ⊢ 0 ≤ 1 * ↑(cl (4 * i + 2) / 2) / 2 ^ 58 -/ positivity⟩
lemma ul_deg (h : l ≤ NL) {f g : Vec} (e : ∀ m, #m = ldeg l → f m = g m) : f ⬝ᵥ ul l = g ⬝ᵥ ul l := by
  simp only [ul, dotProduct_sum]
  --> ⊢ ∑ i ∈ Ico (cs (lc l)) (cs (lc (l + 1))), f ⬝ᵥ cU i • ∑ a, ket (mov 0 a (kp (ck i))) = ∑ i ∈ Ico (cs (lc l)) (cs (lc (l + 1))), g ⬝ᵥ cU i • ∑ a, ket (mov 0 a (kp (ck i)))
  exact sum_congr rfl fun i m => by simp [dotProduct_sum, e, clOk h m]

lemma list_zone {α} {R : α → ℝ → Prop} (h : l ≤ NL) (q : C < 223) (x : lc l ≤ a) (y : a ≤ lc (l+1)) (G : ℕ → ℕ → ℕ → α) (V : ℕ → ℝ)
    (H : ∀ m t, ls C a ≤ t → Ent C l (pl C l t) → cl (4 * (pl C l t / 4096) + 2) / 2 < m → a < lc (l+1) → Zone R 0 m (G m t) (V t)) :
    Zone R (cC C a) (cC C (lc (l+1))) (fun u => letI c := fcl (lc (l+1) - a) a u C; G (mx c) (ls C c + (u - cC C c) / mx c) ((u - cC C c) % mx c))
      (∑ t ∈ Ico (ls C a) (ls C (lc (l+1))), V t) := by
  rw [← Up.sum (fun i l => ls_up h q i (x.trans l)) y]
  --> ⊢ Zone R (cC C a) (cC C (lc (l + 1))) … (∑ i ∈ Ico a (lc (l + 1)), ∑ j ∈ Ico (ls C i) (ls C (i + 1)), V j)
  refine (Finds.mk fclS.eq_1 fcl5.eq_1 fclR.eq_1 fcl.eq_1 C).zone
    (fun c u => G (mx c) (ls C c + (u - cC C c) / mx c) ((u - cC C c) % mx c)) y fun c m n => ?_
  --> c : ℕ;  m : a ≤ c;  n : c < lc (l + 1)
  --> ⊢ Zone R (cC C c) (cC C (c + 1)) (fun u => G (mx c) (ls C c + (u - cC C c) / mx c) ((u - cC C c) % mx c)) (∑ j ∈ Ico (ls C c) (ls C (c + 1)), V j)
  rw [sum_Ico_eq_sum_range]
  --> ⊢ Zone R (cC C c) (cC C (c + 1)) … (∑ k ∈ range (ls C (c + 1) - ls C c), V (ls C c + k))
  refine (Zone.blocks (m := mx c) (fun i => G (mx c) (ls C c + i)) fun i l => ?_).shift (by rw [cC]; simp [add_comm]) (by simp)
  --> h : l✝ ≤ NL;  x : lc l✝ ≤ a;  y : a ≤ lc (l✝ + 1)
  --> H : ∀ (m t : ℕ), ls C a ≤ t → Ent C l✝ (pl C l✝ t) → cl (4 * (pl C l✝ t / 4096) + 2) / 2 < m → a < lc (l✝ + 1) → Zone R 0 m (G m t) (V t)
  --> n : c < lc (l✝ + 1);  i : ℕ;  l : i < ls C (c + 1) - ls C c
  --> ⊢ Zone R 0 (mx c) (G (mx c) (ls C c + i)) (V (ls C c + i))
  have := (listOk h (x.trans m) n q).2.1 (ls C c + i) (by simp; /-> ⊢ ls C c + i < ls C (c + 1) -/ omega)
  --> this : Ent C l✝ (pl C l✝ (ls C c + i)) ∧ cl (4 * (pl C l✝ (ls C c + i) / 4096) + 2) / 2 < mx c
  exact H _ _ (le_add_right ((ls_up h q).le a c)) this.1 this.2 (by omega)

lemma slot_ok {h} (e : slot h w0 w1 = s) (z : s ≠ 0) : w0 < 1152921504606846976 ∧ (ht s / 1048576 < NI ∧ ht (s+1) = kmask (ht s / 1048576)) ∧ ∀ {S w w2 w3 w4 w5 w6}, Rep S w0 w w2 w3 w4 w5 w6 → #S = hn h →
    w1 = w ∨ w1 = (if 5 < hn h then w else 0) → ∃ g o, cfg S = mov g o (kp (4 * (ht s / 1048576))) ∧ qs (hq h) = mov g o (qs (kQ (4 * (ht s / 1048576)))) := by
  have this (f t) (e : look f t (hq h) w0 w1 = s) : ∃ t, s = 4*t+4 ∧ ht (4*t+2) = w0 ∧ ht (4*t+3) = w1 ∧ ht (4*t+4) % 512 = hq h := by
    induction' f with f ih generalizing t <;> rw [look] at e <;> dsimp only at e <;> split_ifs at e
    --> h✝ : 0 = 0 ∨ ht (4 * t + 4) < 1048576;  e : 0 = s
    all_goals first | omega | exact ⟨_, e.symm, ‹_›⟩ | exact ih _ e
  simp only [slot, probe, ite_eq_iff, z.symm, and_false, or_false] at e
  --> e : (hn h ≤ 10 ∧ w0 < 1152921504606846976) ∧ look 99 (home (hq h) w0 w1) (hq h) w0 w1 = s
  obtain ⟨t, rfl, a, b, c⟩ := this _ _ e.2
  --> t : ℕ;  z : 4 * t + 4 ≠ 0
  --> this : ∀ (f t_1 : ℕ), look f t_1 (hq h) w0 w1 = 4 * t + 4 → ∃ t_2, 4 * t + 4 = 4 * t_2 + 4 ∧ ht (4 * t_2 + 2) = w0 ∧ ht (4 * t_2 + 3) = w1 ∧ ht (4 * t_2 + 4) % 512 = hq h
  --> e : (hn h ≤ 10 ∧ w0 < 1152921504606846976) ∧ look 99 (home (hq h) w0 w1) (hq h) w0 w1 = 4 * t + 4
  --> a : ht (4 * t + 2) = w0;  b : ht (4 * t + 3) = w1;  c : ht (4 * t + 4) % 512 = hq h
  --> ⊢ w0 < 1152921504606846976 ∧ (ht (4 * t + 4) / 1048576 < NI ∧ ht (4 * t + 4 + 1) = kmask (ht (4 * t + 4) / 1048576)) ∧ ∀ {S : Finset ℕ} {w w2 w3 w4 w5 w6 : ℕ}, Rep S w0 w w2 w3 w4 w5 w6 → #S = hn h → … → ∃ g o, cfg S = mov g o (kp (4 * (ht (4 * t + 4) / 1048576))) ∧ qs (hq h) = mov g o (qs (kQ (4 * (ht (4 * t + 4) / 1048576))))
  obtain ⟨⟨n, d⟩, -⟩ := e
  --> n : hn h ≤ 10;  d : w0 < 1152921504606846976
  simp [ht, show (4*t+2) / 4 = t ∧ (4*t+1) / 4 = t ∧ 4*t % 2 = 0 ∧ (4*t+3) % 2 = 1 by omega] at a b c
  --> a : kt (2 * min (hidx t) (4 * NI - 1)) = w0;  b : kt (2 * min (hidx t) (4 * NI - 1) + 1) = w1
  --> c : (kQ (min (hidx t) (4 * NI - 1)) + 512 * (kin (min (hidx t) (4 * NI - 1) / 4) / 32768 % 512) + 262144 * min (hidx t) (4 * NI - 1)) % 512 = hq h
  obtain ⟨x, e, l⟩ : ∃ x, min (hidx t) (4 * NI - 1) = x ∧ x < 4 * NI := ⟨_, rfl, by have := fa2.1; /-> this : 1338 < NI  ⊢ min (hidx t) (4 * NI - 1) < 4 * NI -/ omega⟩
  rw [e] at a b c
  --> c : (kQ x + 512 * (kin (x / 4) / 32768 % 512) + 262144 * x) % 512 = hq h;  b : kt (2 * x + 1) = w1
  --> a : kt (2 * x) = w0
  have k := keyOk l
  --> k : KeyOk x
  have q := k.Q
  --> q : kQ x < 223
  rw [show ht (4*t+4) / 1048576 = x / 4 by simp [ht, show (4*t+2) / 4 = t by omega, e]; /-> ⊢ (kQ x + 512 * (kin (x / 4) / 32768 % 512) + 262144 * x) / 1048576 = x / 4 -/ omega]
  --> ⊢ w0 < 1152921504606846976 ∧ (x / 4 < NI ∧ ht (4 * t + 4 + 1) = kmask (x / 4)) ∧ ∀ {S : Finset ℕ} {w w2 w3 w4 w5 w6 : ℕ}, Rep S w0 w w2 w3 w4 w5 w6 → #S = hn h → … → ∃ g o, cfg S = mov g o (kp (4 * (x / 4))) ∧ qs (hq h) = mov g o (qs (kQ (4 * (x / 4))))
  refine ⟨d, ⟨by omega, by simp [ht, show (4*t+3) / 4 = t ∧ (4*t+4+1) % 4 = 1 by omega, e]⟩, fun {S w _ _ _ _ _} r e v => ?_⟩
  --> S : Finset ℕ;  w : ℕ;  r : Rep S w0 w x✝⁴ x✝³ x✝² x✝¹ x✝;  e : #S = hn h
  --> v : w1 = w ∨ w1 = if 5 < hn h then w else 0
  obtain rfl : w1 = w := by have := r.2.2.2.1; have := @wd_zero S 1; clear * - v e this r; obtain ⟨-, -, -, _, -⟩ := r; /-> this : #S ≤ 5 * 1 → wd S 1 = 0;  left✝ : w = wd S 1 -/ lia
  obtain rfl := (r.two (by omega)).unique (a ▸ b ▸ k.rep)
  --> e : #(KS x) = hn h;  r : Rep (KS x) w0 w1 x✝⁴ x✝³ x✝² x✝¹ x✝
  --> ⊢ ∃ g o, cfg (KS x) = mov g o (kp (4 * (x / 4))) ∧ qs (hq h) = mov g o (qs (kQ (4 * (x / 4))))
  have := (key_mov (a := x / 4) (g := x % 4) (by omega) (by omega)).2.2
  --> this : ∃ o, kp (4 * (x / 4) + x % 4) = mov (x % 4) o (kp (4 * (x / 4))) ∧ qs (kQ (4 * (x / 4) + x % 4)) = mov (x % 4) o (qs (kQ (4 * (x / 4))))
  rw [Nat.div_add_mod, show kQ x = hq h by omega] at this
  --> this : ∃ o, kp x = mov (x % 4) o (kp (4 * (x / 4))) ∧ qs (hq h) = mov (x % 4) o (qs (kQ (4 * (x / 4))))
  exact ⟨_, this⟩

end Pg
end
end

section -- G.Kid

noncomputable section
namespace Pg
open Chance Finset
variable [Given] [Torus]
abbrev Val := ℕ → ℕ → Cfg → Cfg → ℝ
abbrev Nu := ℕ → ℕ → ℕ → Cfg → ℝ
variable {S A B : Finset ℕ} {a c e f g h i j k l n s t v z an Q w0 w1 w2 w3 w4 w5 w6 m0 m1 m2 m3 m4 m5 m6 : ℕ} {m P : Cfg} {V : Val} {ν : Nu} {W : Cfg → Cfg → ℝ} {F : ℕ → ℕ} {r x y : ℝ}

structure Fam (V : Val) : Prop where
  inv (l k g : ℕ) (a : Pt) (P Q : Cfg) : V l k (mov g a P) (mov g a Q) = V l k P Q
  pure (l k : ℕ) (P : Cfg) : V l k P ∅ = V 0 0 P ∅
def wt (z l k Q n : ℕ) : ℝ := Wb z l k Q n * 2 ^ nq Q / 2^n / 2^40
def nv (z : ℕ) (V : Val) : Nu := fun l k Q P => V l k P (qs Q) / wt z l k Q #P
def Bd (z : ℕ) (V : Val) : Prop := ∀ l k Q P, l ≤ NL → Q < 223 → |V l k P (qs Q)| ≤ wt z l k Q #P
lemma wt_nonneg : 0 ≤ wt z l k Q n := by unfold wt; /-> ⊢ 0 ≤ ↑(Wb z l k Q n) * 2 ^ nq Q / 2 ^ n / 2 ^ 40 -/ positivity
lemma unit_div (h : |x| ≤ y) : |x / y| ≤ 1 ∧ x / y * y = x :=
  ⟨by rw [abs_div]; exact div_le_one_of_le₀ (h.trans (le_abs_self _)) (abs_nonneg _), div_mul_cancel_of_imp (by rintro rfl; /-> h : |x| ≤ 0  ⊢ x = 0 -/ simpa using h)⟩
lemma sgn_le (h : |x| ≤ y) : sgn s * x ≤ y := le_of_abs_le (by simpa)
structure St (S : Finset ℕ) (h w0 w1 w2 w3 w4 w5 w6 : ℕ) : Prop where
  rep : Rep S w0 w1 w2 w3 w4 w5 w6
  sm : Sm S
  n : #S = hn h
  Q : hq h < 223
  l : hl h ≤ NL
def Kd (ν : Nu) (r : ℝ) (h w0 w1 w2 w3 w4 w5 w6 : ℕ) : Prop :=
  if w0 < 1152921504606846976 then ∃ S, St S h w0 w1 w2 w3 w4 w5 w6 ∧ r ≤ sgn (hs h) * ν (hl h) (hk h) (hq h) (cfg S) else r ≤ if w0 = 1152921504606846976 then 0 else 1
def Kid (ν : Nu) (F : ℕ → ℕ) (r : ℝ) : Prop := Kd ν r (F 7) (F 0) (F 1) (F 2) (F 3) (F 4) (F 5) (F 6)
lemma Kid.dead (e : F 0 = 1152921504606846976) (l : r ≤ 0) : Kid ν F r := by simpa [Kid, Kd, e]
lemma Kid.fail (e : F 0 = 1152921504606846977) (l : r ≤ 1) : Kid ν F r := by simpa [Kid, Kd, e]
lemma Kid.le (h : Kid (nv z V) F r) (b : Bd z V) : r ≤ 1 := by
  unfold Kid Kd at h
  --> h : if F 0 < 1152921504606846976 then ∃ S, St S (F 7) (F 0) (F 1) (F 2) (F 3) (F 4) (F 5) (F 6) ∧ r ≤ sgn (hs (F 7)) * nv z V (hl (F 7)) (hk (F 7)) (hq (F 7)) (cfg S) else r ≤ if F 0 = 1152921504606846976 then 0 else 1
  split_ifs at h <;> try linarith
  --> h✝ : F 0 < 1152921504606846976
  --> h : ∃ S, St S (F 7) (F 0) (F 1) (F 2) (F 3) (F 4) (F 5) (F 6) ∧ r ≤ sgn (hs (F 7)) * nv z V (hl (F 7)) (hk (F 7)) (hq (F 7)) (cfg S)
  obtain ⟨S, s, h⟩ := h
  --> S : Finset ℕ;  s : St S (F 7) (F 0) (F 1) (F 2) (F 3) (F 4) (F 5) (F 6)
  --> h : r ≤ sgn (hs (F 7)) * nv z V (hl (F 7)) (hk (F 7)) (hq (F 7)) (cfg S)
  exact h.trans (sgn_le (unit_div (b _ _ _ _ s.l s.Q)).1)
def vec (F : ℕ → ℕ) (G : (h w0 w1 w2 w3 w4 w5 w6 : ℕ) → ℕ) : ℕ :=
  letI h := if F 0 < 1152921504606846976 then F 7 else 0
  G h (F 0) (if 5 < hn h then F 1 else 0) (if 10 < hn h then F 2 else 0) (if 15 < hn h then F 3 else 0) (if 20 < hn h then F 4 else 0) (if 25 < hn h then F 5 else 0) (if 30 < hn h then F 6 else 0)
lemma Kid.vec (k : Kid ν F r) : ∃ h w0 w1 w2 w3 w4 w5 w6, Kd ν r h w0 w1 w2 w3 w4 w5 w6 ∧ ∀ G, vec F G = G h w0 w1 w2 w3 w4 w5 w6 := by
  refine ⟨_, _, _, _, _, _, _, _, ?_, fun _ => rfl⟩
  by_cases c : F 0 < 1152921504606846976 <;> simp only [Kid, Kd, c, if_true, if_false] at k ⊢
  --> c : F 0 < 1152921504606846976
  --> k : ∃ S, St S (F 7) (F 0) (F 1) (F 2) (F 3) (F 4) (F 5) (F 6) ∧ r ≤ sgn (hs (F 7)) * ν (hl (F 7)) (hk (F 7)) (hq (F 7)) (cfg S)
  --> ⊢ ∃ S, St S (F 7) (F 0) (if 5 < hn (F 7) then F 1 else 0) (if 10 < hn (F 7) then F 2 else 0) (if 15 < hn (F 7) then F 3 else 0) (if 20 < hn (F 7) then F 4 else 0) (if 25 < hn (F 7) then F 5 else 0) (if 30 < hn (F 7) then F 6 else 0) ∧ r ≤ sgn (hs (F 7)) * ν (hl (F 7)) (hk (F 7)) (hq (F 7)) (cfg S)
  · refine k.imp fun S => .imp_left fun s => {s with rep := ?_}
    --> S : Finset ℕ;  s : St S (F 7) (F 0) (F 1) (F 2) (F 3) (F 4) (F 5) (F 6)
    --> ⊢ Rep S (F 0) (if 5 < hn (F 7) then F 1 else 0) (if 10 < hn (F 7) then F 2 else 0) (if 15 < hn (F 7) then F 3 else 0) (if 20 < hn (F 7) then F 4 else 0) (if 25 < hn (F 7) then F 5 else 0) (if 30 < hn (F 7) then F 6 else 0)
    obtain ⟨a, b, c⟩ := s.rep
    --> a : Dg S;  b : #S ≤ 35
    --> c : F 0 = wd S 0 ∧ F 1 = wd S 1 ∧ F 2 = wd S 2 ∧ F 3 = wd S 3 ∧ F 4 = wd S 4 ∧ F 5 = wd S 5 ∧ F 6 = wd S 6
    simp [Rep, a, b, c, ← s.n, eq_comm (a := 0), a.wd]
  --> c : ¬F 0 < 1152921504606846976;  k : r ≤ if F 0 = 1152921504606846976 then 0 else 1
  --> ⊢ r ≤ if F 0 = 1152921504606846976 then 0 else 1
  · exact k
lemma Kd.pass {μ} (k : Kd ν r h w0 w1 w2 w3 w4 w5 w6) (l : 1152921504606846976 ≤ w0) : Kid μ (fun _ => w0) r := by simpa [Kid, Kd, l.not_gt] using k

def cv (W : Cfg → Cfg → ℝ) (v : ℕ) (P m : Cfg) : ℝ := cn W v P (mov 0 (site (va v + 1792)) m)
lemma VarOk.sub (o : VarOk v) (h : cv W v P m ≠ 0) : qs (vC v) ⊆ m := by simpa [o.eC] using (ite_ne_right_iff.1 h).1.1
lemma VarOk.small (o : VarOk v) (h : #m < nq (vC v)) : cv W v P m = 0 := not_not.1 fun k => h.not_ge <| by
  --> ⊢ nq (vC v) ≤ #m
  have p := patOk o.C
  --> p : PatOk (vC v)
  simpa [qs, sites, List.toFinset_card_of_nodup (nodup_site p.nd p.pat), p.len] using card_le_card (o.sub k)
lemma VarOk.bound (o : VarOk v) (f : Fam V) (p : 0 ≤ r) (h : ∀ s : Cfg, #s = #P + (#m - vN v) → nq (vC v) ≤ #m → |V l k s (qs (vR v))| ≤ r) : |cv (V l k) v P m| ≤ r := by
  by_cases c : #m < nq (vC v)
  --> c : #m < nq (vC v)
  · simpa [o.small c]
  --> c : ¬#m < nq (vC v)
  rw [cv, cn]
  --> ⊢ |if vS v 6 ⊆ mov 0 (site (va v + 1792)) m ∧ Disjoint P (mov 0 (site (va v + 1792)) m \ vS v 4) then sgn (vT v) * V l k (P ∪ mov 0 (site (va v + 1792)) m \ vS v 4) (vS v 3) else 0| ≤ r
  split_ifs with d
  --> d : vS v 6 ⊆ mov 0 (site (va v + 1792)) m ∧ Disjoint P (mov 0 (site (va v + 1792)) m \ vS v 4)
  --> ⊢ |sgn (vT v) * V l k (P ∪ mov 0 (site (va v + 1792)) m \ vS v 4) (vS v 3)| ≤ r
  · rw [← f.inv l k 0 (-site (vt v + 1792)), o.eR, mov_zero, neg_add_cancel, mov_id, abs_mul, abs_sgn, one_mul]
    --> ⊢ |V l k (mov 0 (-site (vt v + 1792)) (P ∪ mov 0 (site (va v + 1792)) m \ vS v 4)) (qs (vR v))| ≤ r
    refine h _ ?_ (not_lt.1 c)
    --> ⊢ #(mov 0 (-site (vt v + 1792)) (P ∪ mov 0 (site (va v + 1792)) m \ vS v 4)) = #P + (#m - vN v)
    rw [card_mov, card_union_of_disjoint d.2, card_sdiff_of_subset (union_subset_left (o.uC.1 ▸ d.1)), o.card, o.len.1, card_mov]
  --> d : ¬(vS v 6 ⊆ mov 0 (site (va v + 1792)) m ∧ Disjoint P (mov 0 (site (va v + 1792)) m \ vS v 4))
  --> ⊢ |0| ≤ r
  · simpa
lemma Bd.cv (b : Bd z V) (f : Fam V) (o : VarOk v) (h : l ≤ NL) : |cv (V l k) v P m| ≤ wt z l k (vR v) (#P + (#m - vN v)) :=
  o.bound f wt_nonneg fun _ e _ => e ▸ b _ _ _ _ h o.R
def Res (F : ℕ → ℕ) (n v : ℕ) (P m : Cfg) : Prop := (F 0 = 1152921504606846976 ∧ ∀ W, cv W v P m = 0) ∨
  ∃ S, Rep S (F 0) (F 1) (F 2) (F 3) (F 4) (F 5) (F 6) ∧ Sm S ∧ #S = n ∧ ∀ V, Fam V → ∀ l k, cv (V l k) v P m = sgn (vT v) * V l k (cfg S) (qs (vR v))
lemma VarOk.pat_of (o : VarOk v) (h : a = 256 ∨ a + 1792 ∈ ql (vC v)) : Pat (a + 1792) := by
  obtain rfl | h := h; /-> ⊢ Pat (256 + 1792) -/ exacts [pat_mid, (patOk o.C).pat _ h]
lemma join_var (o : VarOk v) (rA : Rep A m0 m1 m2 m3 m4 m5 m6) (rB : Rep B w0 w1 w2 w3 w4 w5 w6) (eA : Ext A e) (eB : Ext B f) (l : e + f < 1984) (np : Near A an) (ha : a = 256 ∨ a + 1792 ∈ ql (vC v))
    (sub : qs (vC v) ⊆ mov 0 (site (a + 1792) - site an) (cfg A)) (hn : n = #B + (#A - vN v)) (u : n ≤ 35)
    (hF : ∀ j ≠ 7, F j = join (vE v) j n (va v + a - 256) (vt v) an m0 m1 m2 m3 m4 m5 m6 w0 w1 w2 w3 w4 w5 w6) :
    Res F n v (cfg B) (mov 0 (site (a + 1792) - site an) (cfg A)) := by
  have p := o.pat_of ha; have q := o.pa
  --> p : Pat (a + 1792);  q : Pat (va v + 1792)
  unfold Pat at p q
  --> p : 1856 ≤ a + 1792 ∧ a + 1792 ≤ 2048 ∧ (a + 1792 + 3) % 64 ≤ 6
  --> q : 1856 ≤ va v + 1792 ∧ va v + 1792 ≤ 2048 ∧ (va v + 1792 + 3) % 64 ≤ 6
  have s : site (va v + a - 256 + 1792) = site (va v + 1792) + site (a + 1792) ∧ Pat (va v + a - 256 + 1792) := by
    obtain rfl | h := ha
    --> sub : qs (vC v) ⊆ mov 0 (site (256 + 1792) - site an) (cfg A)
    --> hF : ∀ (j : ℕ), j ≠ 7 → F j = join (vE v) j n (va v + 256 - 256) (vt v) an m0 m1 m2 m3 m4 m5 m6 w0 w1 w2 w3 w4 w5 w6
    --> p : 1856 ≤ 256 + 1792 ∧ 256 + 1792 ≤ 2048 ∧ (256 + 1792 + 3) % 64 ≤ 6
    --> ⊢ site (va v + 256 - 256 + 1792) = site (va v + 1792) + site (256 + 1792) ∧ Pat (va v + 256 - 256 + 1792)
    · simp [o.pa]
    --> h : a + 1792 ∈ ql (vC v)
    obtain ⟨x, m, e⟩ := mem_sites.1 (show site (va v + 1792) + site (a + 1792) ∈ vS v 6 by simpa [o.eC, mem_mov, qs] using mem_sites.2 ⟨_, h, rfl⟩)
    --> eA : Ext A e✝;  l : e✝ + f < 1984;  x : ℕ;  m : x ∈ vl v 6
    --> e : site x = site (va v + 1792) + site (a + 1792)
    have m := o.pat 6 x m
    --> m : Pat x
    rwa [show va v + a - 256 + 1792 = x by clear * - p q m e; simp only [site, pt_add, Pat] at e m; rw [pt_inj (by omega)] at e; lia, and_iff_right e]
  have w : pdl (vE v) = vl v 4 := by rw [vE, o.word]
  rw [← mov_sub (g := 0) (a := site (va v + 1792)), ← o.eC] at sub
  --> sub : vS v 6 ⊆ mov 0 (site (va v + 1792)) (mov 0 (site (a + 1792) - site an) (cfg A))
  have := join_geo (E := vE v) (n := n) rA rB eA eB l np s.2 o.pt
  --> this : (pdl (vE v)).Nodup → (∀ x ∈ pdl (vE v), Pat x) → sites (pdl (vE v)) ⊆ mov 0 (site (va v + a - 256 + 1792) - site an) (cfg A) → n = #B + (#A - (pdl (vE v)).length) → n ≤ 35 → Out (fun x => join (vE v) x n (va v + a - 256) (vt v) an m0 m1 m2 m3 m4 m5 m6 w0 w1 w2 w3 w4 w5 w6) n (vt v ≠ 0) (site (vt v + 1792)) (cfg B) (mov 0 (site (va v + a - 256 + 1792) - site an) (cfg A) \ sites (pdl (vE v)))
  rw [w, s.1, add_sub_assoc, ← mov_zero, o.len.1, ← vS] at this
  --> this : (vl v 4).Nodup → (∀ x ∈ vl v 4, Pat x) → vS v 4 ⊆ mov 0 (site (va v + 1792)) (mov 0 (site (a + 1792) - site an) (cfg A)) → n = #B + (#A - vN v) → n ≤ 35 → Out … n (vt v ≠ 0) (site (vt v + 1792)) (cfg B) (mov 0 (site (va v + 1792)) (mov 0 (site (a + 1792) - site an) (cfg A)) \ vS v 4)
  specialize this (o.nd 4) (o.pat 4) (union_subset_left (o.uC.1 ▸ sub)) hn u
  --> this : Out (fun x => join (vE v) x n (va v + a - 256) (vt v) an m0 m1 m2 m3 m4 m5 m6 w0 w1 w2 w3 w4 w5 w6) n (vt v ≠ 0) (site (vt v + 1792)) (cfg B) (mov 0 (site (va v + 1792)) (mov 0 (site (a + 1792) - site an) (cfg A)) \ vS v 4)
  simp only [Res, cv, cn, sub, true_and, hF, ne_eq, Nat.reduceEqDiff, not_false_eq_true]
  generalize mov 0 _ _ \ vS v 4 = m at this
  --> m : Cfg;  this : Out … n (vt v ≠ 0) (site (vt v + 1792)) (cfg B) m  ⊢ (long)
  by_cases d : Disjoint (cfg B) m <;> simp only [Out, d, if_true, if_false] at this ⊢
  --> d : Disjoint (cfg B) m  ⊢ (long)
  · obtain ⟨S, x, r, s, n, e, z⟩ := this
    --> eA : Ext A e✝;  l : e✝ + f < 1984;  hn : n✝ = #B + (#A - vN v);  u : n✝ ≤ 35
    --> hF : ∀ (j : ℕ), j ≠ 7 → F j = join (vE v) j n✝ (va v + a - 256) (vt v) an m0 m1 m2 m3 m4 m5 m6 w0 w1 w2 w3 w4 w5 w6
    --> S : Finset ℕ;  x : Pt;  s : Sm S;  n : #S = n✝;  e : cfg S = mov 0 x (cfg B ∪ m)
    --> z : vt v ≠ 0 → x = -site (vt v + 1792)  ⊢ (long)
    refine .inr ⟨S, r, s, n, fun V f l k => ?_⟩
    --> eB : Ext B f✝;  l✝ : e✝ + f✝ < 1984;  V : Val;  f : Fam V;  l k : ℕ
    --> ⊢ sgn (vT v) * V l k (cfg B ∪ m) (vS v 3) = sgn (vT v) * V l k (cfg S) (qs (vR v))
    rw [← f.inv l k 0 x, ← e, o.eR]
    --> ⊢ sgn (vT v) * V l k (cfg S) (mov 0 x (mov 0 (site (vt v + 1792)) (qs (vR v)))) = …
    by_cases c : vt v = 0
    --> c : vt v = 0
    exacts [by simp [o.t0 c], by simp [z c]]
  --> d : ¬Disjoint (cfg B) m
  --> this : join (vE v) 0 n (va v + a - 256) (vt v) an m0 m1 m2 m3 m4 m5 m6 w0 w1 w2 w3 w4 w5 w6 = 1152921504606846976
  --> ⊢ (long)
  · exact .inl ⟨this, by simp⟩

def Hd (h n Q s l k : ℕ) : Prop := hn h = n ∧ hq h = Q ∧ sgn (hs h) = sgn s ∧ hl h ≤ NL ∧ (Q ≠ 0 → hl h = l ∧ hk h = k)
lemma hd_mkh (a : n < 64) (b : Q < 223) (c : l ≤ NL) : Hd (mkh n Q s l k) n Q s l k := by
  simp +contextual [Hd, hn_mkh a, hq_mkh b, hk_mkh, hl_mkh (show l < 64 by have := fa3.2.1; omega), apply_ite (· ≤ NL), c]
lemma Hd.eq (H : Hd h n (vR v) s l k) (o : VarOk v) (f : Fam V) : cv (V (hl h) (hk h)) v P m = cv (V l k) v P m ∧ ∀ z, wt z (hl h) (hk h) (vR v) n = wt z l k (vR v) n := by
  by_cases c : vR v = 0
  --> c : vR v = 0
  exacts [by simp [cv, cn, o.eR, c, f.pure l, f.pure (hl h), wt, Wb, Wh], by simp [H.2.2.2.2 c]]
@[simp] lemma sgn_sgn : sgn s * (sgn s * x) = x := by simp +contextual [sgn]
lemma Res.kid (R : Res F n v P m) (o : VarOk v) (f : Fam V) (H : Hd (F 7) n (vR v) s l k) :
    Kid (nv z V) F (sgn s * (sgn (vT v) * cv (V l k) v P m / wt z l k (vR v) n)) := by
  obtain ⟨a, b⟩ | ⟨S, r, s, rfl, e⟩ := R
  --> a : F 0 = 1152921504606846976;  b : ∀ (W : Cfg → Cfg → ℝ), cv W v P m = 0
  · exact .dead a (by simp [b])
  --> S : Finset ℕ;  r : Rep S (F 0) (F 1) (F 2) (F 3) (F 4) (F 5) (F 6);  s : Sm S
  --> e : ∀ (V : Val), Fam V → ∀ (l k : ℕ), cv (V l k) v P m = sgn (vT v) * V l k (cfg S) (qs (vR v))
  --> H : Hd (F 7) (#S) (vR v) s✝ l k
  --> ⊢ Kid (nv z V) F (sgn s✝ * (sgn (vT v) * cv (V l k) v P m / wt z l k (vR v) #S))
  obtain ⟨x, y⟩ := H.eq (P := P) (m := m) o f
  --> x : cv (V (hl (F 7)) (hk (F 7))) v P m = cv (V l k) v P m
  --> y : ∀ (z : ℕ), wt z (hl (F 7)) (hk (F 7)) (vR v) #S = wt z l k (vR v) #S
  obtain ⟨a, b, c, d, -⟩ := H
  --> a : hn (F 7) = #S;  b : hq (F 7) = vR v;  c : sgn (hs (F 7)) = sgn s✝;  d : hl (F 7) ≤ NL
  rw [Kid, Kd, if_pos r.lt, ← x, ← y, e V f]
  --> ⊢ ∃ S_1, St S_1 (F 7) (F 0) (F 1) (F 2) (F 3) (F 4) (F 5) (F 6) ∧ sgn s✝ * (sgn (vT v) * (sgn (vT v) * V (hl (F 7)) (hk (F 7)) (cfg S) (qs (vR v))) / wt z (hl (F 7)) (hk (F 7)) (vR v) #S) ≤ sgn (hs (F 7)) * nv z V (hl (F 7)) (hk (F 7)) (hq (F 7)) (cfg S_1)
  exact ⟨S, ⟨r, s, a.symm, b ▸ o.R, d⟩, by simp [nv, b, c, r.1.card]⟩

def kv (V : Val) (l k v : ℕ) (P m : Cfg) : ℝ := cv (V l k) v P m / wt 0 l k (vR v) (#P + (#m - vN v))
lemma kidV_ok (f : Fam V) (b : Bd 0 V) (o : VarOk v) (rA : Rep A m0 m1 m2 m3 m4 m5 m6) (rB : Rep B w0 w1 w2 w3 w4 w5 w6) (np : Near A an) (ha : a = 256 ∨ a + 1792 ∈ ql (vC v)) (L : l ≤ NL) (s k)
    (C : t = a ∧ qs (vC v) ⊆ mov 0 (site (a + 1792) - site an) (cfg A) ∨ t = vW v ∧ an ∈ A) :
    Kid (nv 0 V) (kidV · #B #A s l k v t a an m0 m1 m2 m3 m4 m5 m6 w0 w1 w2 w3 w4 w5 w6) (sgn s * kv V l k v (cfg B) (mov 0 (site (a + 1792) - site an) (cfg A))) := by
  by_cases c : 35 < #B + (#A - vN v) ∨ 1984 ≤ extent m0 m1 m2 m3 m4 m5 m6 + extent w0 w1 w2 w3 w4 w5 w6
  --> c : 35 < #B + (#A - vN v) ∨ 1984 ≤ extent m0 m1 m2 m3 m4 m5 m6 + extent w0 w1 w2 w3 w4 w5 w6
  · exact .fail (by simp [kidV, c]) (sgn_le (unit_div (b.cv f o L)).1)
  --> c : ¬(35 < #B + (#A - vN v) ∨ 1984 ≤ extent m0 m1 m2 m3 m4 m5 m6 + extent w0 w1 w2 w3 w4 w5 w6)
  have H := rA.ext.hasall (E := qw (vC v)) rA (by have := rB.ext.min; omega) np (o.pat_of ha) (patOk o.C).pat
  --> H : hasall (qw (vC v)) a an m0 m1 m2 m3 m4 m5 m6 ≠ 0 ↔ sites (pdl (qw (vC v))) ⊆ mov 0 (site (a + 1792) - site an) (cfg A)
  have D : t ≠ a ∧ others t a an m0 m1 m2 m3 m4 m5 m6 = 0 ↔ hasall (qw (vC v)) a an m0 m1 m2 m3 m4 m5 m6 = 0 := by
    obtain ⟨e, h⟩ | ⟨rfl, h⟩ := C
    --> e : t = a;  h : qs (vC v) ⊆ mov 0 (site (a + 1792) - site an) (cfg A)
    · simp [e, H.2 h]
    --> h : an ∈ A
    --> ⊢ vW v ≠ a ∧ others (vW v) a an m0 m1 m2 m3 m4 m5 m6 = 0 ↔ hasall (qw (vC v)) a an m0 m1 m2 m3 m4 m5 m6 = 0
    have l : a < 512 ∧ a < an := by have := rB.ext.min; have := (rA.ext.mid np).2.1; have := (o.pat_of ha).2.1; /-> this✝¹ : 384 ≤ extent w0 w1 w2 w3 w4 w5 w6;  this✝ : 2048 ≤ an + extent m0 m1 m2 m3 m4 m5 m6;  this : a + 1792 ≤ 2048 -/ omega
    rw [vW, ← rA.others h l.1 l.2]
    --> ⊢ qw (vC v) ≠ a ∧ others (qw (vC v)) a an m0 m1 m2 m3 m4 m5 m6 = 0 ↔ others (qw (vC v)) a an m0 m1 m2 m3 m4 m5 m6 = 0
    exact and_iff_right_of_imp fun h e => by simp [e, others, Nat.mod_eq_of_lt l.1, Nat.div_eq_of_lt l.1] at h
  by_cases d : hasall (qw (vC v)) a an m0 m1 m2 m3 m4 m5 m6 = 0
  --> d : hasall (qw (vC v)) a an m0 m1 m2 m3 m4 m5 m6 = 0
  · exact .dead (by simp [kidV, c, D, d]) (by rw [kv, not_not.1 fun h => H.2 (o.sub h) d]; /-> ⊢ sgn s * (0 / wt 0 l k (vR v) (#(cfg B) + (#(mov 0 (site (a + 1792) - site an) (cfg A)) - vN v))) ≤ 0 -/ simp)
  --> d : ¬hasall (qw (vC v)) a an m0 m1 m2 m3 m4 m5 m6 = 0
  rw [kv, card_mov, rA.1.card, rB.1.card]
  --> ⊢ Kid (nv 0 V) … (sgn s * (cv (V l k) v (cfg B) … / wt 0 l k (vR v) (#B + (#A - vN v))))
  convert (join_var (F := (kidV · #B #A s l k v t a an m0 m1 m2 m3 m4 m5 m6 w0 w1 w2 w3 w4 w5 w6)) o rA rB rA.ext rB.ext (by omega) np ha (H.1 d) rfl (by omega)
    (by simp +contextual [kidV, c, D, d])).kid (s := s + vT v) (l := l) (k := k) (z := 0) o f
    (by simp only [kidV, if_true]; exact hd_mkh (by omega) o.R L) using 1
  --> ⊢ sgn s * … = sgn (s + vT v) * (sgn (vT v) * cv (V l k) v (cfg B) (mov 0 (site (a + 1792) - site an) (cfg A)) / wt 0 l k (vR v) (#B + (#A - vN v)))
  simp [mul_assoc, mul_div_assoc]

lemma kv_eq (o : VarOk v) (b : |cv (V l k) v P m| ≤ wt 0 l k (vR v) (#P + (#m - vN v))) :
    Wh l k (vR v) (#P + (#m - vN v)) * kv V l k v P m = cv (V l k) v P m * (2^40 * 2^#P * 2^#m / 2 ^ nq (vQ v)) := by
  by_cases c : #m < nq (vC v)
  --> c : #m < nq (vC v)
  · simp [kv, o.small c]
  --> c : ¬#m < nq (vC v)
  obtain ⟨n, e⟩ := Nat.exists_eq_add_of_le (show vN v ≤ #m by have := o.len; /-> this : (vl v 4).length = vN v ∧ (vl v 2).length = vT v ∧ nq (vC v) = vN v + vT v ∧ nq (vQ v) = vN v + nq (vR v) ∧ vN v + vT v ≤ 6 -/ omega)
  --> n : ℕ;  e : #m = vN v + n
  rw [← (unit_div b).2, ← kv]
  --> ⊢ … = kv V l k v P m * wt 0 l k (vR v) (#P + (#m - vN v)) * …
  simp [wt, Wb, e, o.len, pow_add]
  --> ⊢ ↑(Wh l k (vR v) (#P + n)) * kv V l k v P m = kv V l k v P m * (↑(Wh l k (vR v) (#P + n)) * 2 ^ nq (vR v) / (2 ^ #P * 2 ^ n) / 2 ^ 40) * (2 ^ 40 * 2 ^ #P * (2 ^ vN v * 2 ^ n) / (2 ^ vN v * 2 ^ nq (vR v)))
  field_simp
def ko (V : Val) (l k v : ℕ) (P m : Cfg) : ℝ := orb (kv V l k v P) m / #m / 4
lemma kv_sum (o : VarOk v) (c : vC v ≠ 0) (x) : ∑ a, kv V l k v P (mov g a m) = ∑ a ∈ mov g x m, kv V l k v P (mov 0 (-a) (mov g x m)) := by
  rw [← Equiv.sum_comp (.addRight x)]
  --> ⊢ ∑ i, kv V l k v P (mov g ((Equiv.addRight x) i) m) = ∑ a ∈ mov g x m, kv V l k v P (mov 0 (-a) (mov g x m))
  simpa using anchor (m := mov g x m) (kv V l k v P) 0 fun m h => o.sub (left_ne_zero_of_mul h) ((patOk o.C).top c)
lemma ko_le (o : VarOk v) (c : vC v ≠ 0) (b : ∀ m, |kv V l k v P m| ≤ 1) : |ko V l k v P m| ≤ 1 := by
  rw [ko, div_div]
  --> ⊢ |orb (kv V l k v P) m / (↑(#m) * 4)| ≤ 1
  refine (unit_div ?_).1
  --> ⊢ |orb (kv V l k v P) m| ≤ ↑(#m) * 4
  simp only [orb, kv_sum o c 0]
  --> ⊢ |∑ x ∈ range 4, ∑ a ∈ mov x 0 m, kv V l k v P (mov 0 (-a) (mov x 0 m))| ≤ ↑(#m) * 4
  grw [abs_sum_le_sum_abs, sum_le_sum fun _ _ => (abs_sum_le_sum_abs ..).trans (sum_le_sum fun _ _ => b _)]
  --> ⊢ ∑ i ∈ range 4, ∑ i ∈ mov i 0 m, 1 ≤ ↑(#m) * 4
  simp [mul_comm]
lemma ko_eq (o : VarOk v) (b : ∀ m, |cv (V l k) v P m| ≤ wt 0 l k (vR v) (#P + (#m - vN v))) :
    Wh l k (vR v) (#P + (#m - vN v)) * ko V l k v P m = orb (cv (V l k) v P) m * (2^40 * 2^#P * 2^#m / 2 ^ nq (vQ v)) / #m / 4 := by
  have this (g a) := kv_eq o (b (mov g a m))
  --> this : ∀ (g : ℕ) (a : Pt), ↑(Wh l k (vR v) (#P + (#(mov g a m) - vN v))) * kv V l k v P (mov g a m) = cv (V l k) v P (mov g a m) * (2 ^ 40 * 2 ^ #P * 2 ^ #(mov g a m) / 2 ^ nq (vQ v))
  simp only [card_mov] at this
  --> this : ∀ (g : ℕ) (a : Pt), ↑(Wh l k (vR v) (#P + (#m - vN v))) * kv V l k v P (mov g a m) = cv (V l k) v P (mov g a m) * (2 ^ 40 * 2 ^ #P * 2 ^ #m / 2 ^ nq (vQ v))
  simp only [ko, ← mul_div_assoc (Wh .. : ℝ), orb, mul_sum, sum_mul, this]
lemma ko_small (o : VarOk v) (h : #m < nq (vC v)) : ko V l k v P m = 0 := by simp [ko, orb, kv, o.small, h]

lemma Zone.scale {α β} {R : α → ℝ → Prop} {S : β → ℝ → Prop} {F G} (h : Zone R a e F x) (c : ℝ) (p : 0 ≤ c)
    (H : ∀ u r, u < e → R (F u) r → S (G u) (r / c)) : Zone S a e G (x / c) :=
  let ⟨l, r, a, b⟩ := h; ⟨l, (r · / c), fun u x y => H _ _ y (a u x y), by rw [← sum_div]; /-> ⊢ x / c ≤ (∑ i ∈ Ico a✝ e, r i) / c -/ gcongr⟩

lemma kidI_ok (f : Fam V) (b : Bd 0 V) (o : VarOk v) (c : vC v ≠ 0) (rA : Rep A m0 m1 m2 m3 m4 m5 m6) (rB : Rep B w0 w1 w2 w3 w4 w5 w6) (L : l ≤ NL) (p : nq (vC v) ≤ #A) :
    Ex 1 3 (Kid (nv 0 V)) (fun d j => kidI j #B w0 w1 w2 w3 w4 w5 w6 #A m0 m1 m2 m3 m4 m5 m6 s l k v (randint d 1 4) (randint d 2 #A)) (-sgn s * ko V l k v (cfg B) (cfg A)) := by
  have p : 0 < #A := by have := (patOk o.C).zero; /-> this : nq (vC v) = 0 ↔ vC v = 0 -/ omega
  refine (Zone.run (F := fun g d j => kidI j #B w0 w1 w2 w3 w4 w5 w6 #A m0 m1 m2 m3 m4 m5 m6 s l k v g (randint d 2 #A)) (.of (fun g => (sgn (s+1) * ∑ a, kv V l k v (cfg B) (mov g a (cfg A))) / #A)
    (fun g G => Zone.draw (F := fun i j => kidI j #B w0 w1 w2 w3 w4 w5 w6 #A m0 m1 m2 m3 m4 m5 m6 s l k v g i) ?_ 2 p) le_rfl) four_pos).le (by rw [← sum_div, ← mul_sum, ko, orb]; /-> ⊢ -sgn s * ((∑ g ∈ range 4, ∑ a, kv V l k v (cfg B) (mov g a (cfg A))) / ↑(#(cfg A)) / 4) ≤ (sgn (s + 1) * ∑ i ∈ range 4, ∑ a, kv V l k v (cfg B) (mov i a (cfg A))) / ↑(#A) / ↑4 -/ simp [mul_div_assoc, neg_div, rA.1.card])
  --> g : ℕ;  G : g < 4
  --> ⊢ Zone (Kid (nv 0 V)) 0 (#A) (fun i j => kidI j (#B) w0 w1 w2 w3 w4 w5 w6 (#A) m0 m1 m2 m3 m4 m5 m6 s l k v g i) (sgn (s + 1) * ∑ a, kv V l k v (cfg B) (mov g a (cfg A)))
  simp only [kidI]
  generalize ishift .. = t
  --> t : ℕ  ⊢ (long)
  split_ifs with h
  --> h : isim (#A) 4096 g (back g t) (iword 5 4096 g t (#A) m0 m1 m2 m3 m4 m5 m6) (iword 10 4096 g t (#A) m0 m1 m2 m3 m4 m5 m6) (iword 15 4096 g t (#A) m0 m1 m2 m3 m4 m5 m6) (iword 20 4096 g t (#A) m0 m1 m2 m3 m4 m5 m6) (iword 25 4096 g t (#A) m0 m1 m2 m3 m4 m5 m6) (iword 30 4096 g t (#A) m0 m1 m2 m3 m4 m5 m6) (iword 35 4096 g t (#A) m0 m1 m2 m3 m4 m5 m6) m0 m1 m2 m3 m4 m5 m6 = 1
  --> ⊢ (long)
  · obtain ⟨S, r, n, e⟩ := isim_mov rA G h
    --> S : Finset ℕ
    --> r : Rep S (iword 5 4096 g t (#A) m0 m1 m2 m3 m4 m5 m6) (iword 10 4096 g t (#A) m0 m1 m2 m3 m4 m5 m6) (iword 15 4096 g t (#A) m0 m1 m2 m3 m4 m5 m6) (iword 20 4096 g t (#A) m0 m1 m2 m3 m4 m5 m6) (iword 25 4096 g t (#A) m0 m1 m2 m3 m4 m5 m6) (iword 30 4096 g t (#A) m0 m1 m2 m3 m4 m5 m6) (iword 35 4096 g t (#A) m0 m1 m2 m3 m4 m5 m6)
    --> n : #S = #A;  e : cfg S = mov g (-(rf g) (spt (back g t))) (cfg A)  ⊢ (long)
    rw [kv_sum o c (-rf g (spt (back g t))), ← e, r.1.sum, ← sum_dig, mul_sum, ← n]
    refine .of _ (fun i l => ?_) le_rfl
    --> L : l✝ ≤ NL;  i : ℕ;  l : i < #S  ⊢ (long)
    simpa [n, r.leg (l.trans_le r.2.1)] using kidV_ok f b o r rB (.inl (dig_mem l)) (.inl rfl) L (s+1) k (.inr ⟨rfl, dig_mem l⟩)
  --> h : ¬isim (#A) 4096 g (back g t) (iword 5 4096 g t (#A) m0 m1 m2 m3 m4 m5 m6) (iword 10 4096 g t (#A) m0 m1 m2 m3 m4 m5 m6) (iword 15 4096 g t (#A) m0 m1 m2 m3 m4 m5 m6) (iword 20 4096 g t (#A) m0 m1 m2 m3 m4 m5 m6) (iword 25 4096 g t (#A) m0 m1 m2 m3 m4 m5 m6) (iword 30 4096 g t (#A) m0 m1 m2 m3 m4 m5 m6) (iword 35 4096 g t (#A) m0 m1 m2 m3 m4 m5 m6) m0 m1 m2 m3 m4 m5 m6 = 1
  --> ⊢ Zone (Kid (nv 0 V)) 0 (#A) (fun i j => 1152921504606846977) …
  · refine (Zone.const fun _ => Kid.fail rfl le_rfl).le ?_
    --> ⊢ sgn (s + 1) * ∑ a, kv V l k v (cfg B) (mov g a (cfg A)) ≤ #A • 1
    grw [kv_sum o c 0, mul_sum, sum_le_card_nsmul _ _ 1, card_mov, rA.1.card]
    --> ⊢ ∀ x ∈ mov g 0 (cfg A), sgn (s + 1) * kv V l k v (cfg B) (mov 0 (-x) (mov g 0 (cfg A))) ≤ 1
    exact fun _ _ => sgn_le (unit_div (b.cv f o L)).1

def gam (V : Val) (k v : ℕ) (P m : Cfg) : ℝ :=
  min (Wh LJ 1 (vR v) (#P + (#m - vN v))) (vw LJ (fold #P 12) v) * ko V LJ (k+1) v P m / vw LJ (fold #P 12) v
lemma Zone.first {α} {R : α → ℝ → Prop} {p q} (h : 0 < a → R p x) (g : R q 0) : Zone R 0 n (fun u => if u < a then p else q) (min a n * x) := by
  rw [← nsmul_eq_mul]
  --> ⊢ Zone R 0 n (fun u => if u < a then p else q) (min a n • x)
  exact ((Zone.const fun _ => h (by omega)).pad g (min_le_right a n)).shift rfl (by grind)
lemma kidD_ok (f : Fam V) (b : Bd 0 V) (o : VarOk v) (c : vC v ≠ 0) (rA : Rep A m0 m1 m2 m3 m4 m5 m6) (rB : Rep B w0 w1 w2 w3 w4 w5 w6) (p : 0 < vw LJ (fold #B 12) v) :
    Ex 0 3 (Kid (nv 0 V)) (fun d j => kidD j #B w0 w1 w2 w3 w4 w5 w6 #A m0 m1 m2 m3 m4 m5 m6 s k v d) (-sgn s * gam V k v (cfg B) (cfg A)) := by
  by_cases h : nq (vC v) ≤ #A
  --> h : nq (vC v) ≤ #A
  · refine ((Zone.first (a := Wh LJ 1 (vR v) (#B + (#A - vN v))) (fun _ => kidI_ok (s := s) (k := k+1) f b o c rA rB fa3.1.le h) (.pure (Kid.dead (F := fun _ => _) rfl le_rfl))).run p).congr
      (fun d => funext (by simp [kidD, h, ite_apply])) (le_of_eq ?_)
    --> ⊢ -sgn s * gam V k v (cfg B) (cfg A) = ↑(min (Wh LJ 1 (vR v) (#B + (#A - vN v))) (vw LJ (fold (#B) 12) v)) * (-sgn s * ko V LJ (k + 1) v (cfg B) (cfg A)) / ↑(vw LJ (fold (#B) 12) v)
    rw [gam, rA.1.card, rB.1.card]
    --> ⊢ -sgn s * (… * ko V LJ (k + 1) v (cfg B) (cfg A) / ↑(vw LJ (fold (#B) 12) v)) = ↑(min (Wh LJ 1 (vR v) (#B + (#A - vN v))) (vw LJ (fold (#B) 12) v)) * … / ↑(vw LJ (fold (#B) 12) v)
    ring
  --> h : ¬nq (vC v) ≤ #A
  · simp only [kidD, h, false_and, if_false]
    --> ⊢ Ex 0 3 (Kid (nv 0 V)) (fun d j => 1152921504606846976) (-sgn s * gam V k v (cfg B) (cfg A))
    exact .pure (.dead rfl (by simp [gam, ko_small o (rA.1.card ▸ not_le.1 h)]))

lemma Wh_congr {k' n'} (a : min k 1 = min k' 1) (b : fold n 12 = fold n' 12) : Wh l k Q n = Wh l k' Q n' := by simp only [Wh, a, b]
lemma var_pos (h : Q < 223) (l : i < 3 ^ nq Q - 1) : VarOk (vs Q + (i+1)) ∧ vQ (vs Q + (i+1)) = Q ∧ vC (vs Q + (i+1)) ≠ 0 ∧ vs Q + (i+1) < 36589 := by
  obtain ⟨a, b⟩ := var_of (i := i+1) h (by omega)
  --> a : vs Q + (i + 1) < 36589;  b : vQ (vs Q + (i + 1)) = Q
  exact ⟨varOk a, b, by simp [(varOk a).ends, b], a⟩
lemma orb_br (h : Q < 223) : orb (br W Q P) m = if (#P + nq Q) % 2 * (#m % 2) = 1 then 0 else
    ∑ i ∈ range (3 ^ nq Q - 1), 2 ^ vT (vs Q + (i+1)) * orb (cv W (vs Q + (i+1)) P) m := by
  unfold cv
  --> ⊢ orb (br W Q P) m = if (#P + nq Q) % 2 * (#m % 2) = 1 then 0 else ∑ i ∈ range (3 ^ nq Q - 1), 2 ^ vT (vs Q + (i + 1)) * orb (fun m => cn W (vs Q + (i + 1)) P (mov 0 (site (va (vs Q + (i + 1)) + 1792)) m)) m
  simp only [orb_left]
  --> ⊢ orb (br W Q P) m = if (#P + nq Q) % 2 * (#m % 2) = 1 then 0 else ∑ x ∈ range (3 ^ nq Q - 1), 2 ^ vT (vs Q + (x + 1)) * orb (cn W (vs Q + (x + 1)) P) m
  simp only [orb, br, card_mov]
  --> ⊢ (∑ x ∈ range 4, ∑ a, if (#P + nq Q) % 2 * (#m % 2) = 1 then 0 else ∑ i ∈ range (3 ^ nq Q - 1), 2 ^ vT (vs Q + (i + 1)) * cn W (vs Q + (i + 1)) P (mov x a m)) = if (#P + nq Q) % 2 * (#m % 2) = 1 then 0 else ∑ x ∈ range (3 ^ nq Q - 1), 2 ^ vT (vs Q + (x + 1)) * ∑ g ∈ range 4, ∑ a, cn W (vs Q + (x + 1)) P (mov g a m)
  split
  --> h✝ : (#P + nq Q) % 2 * (#m % 2) = 1  ⊢ ∑ x ∈ range 4, ∑ x, 0 = 0
  exacts [by simp, by simp only [sum_comm (t := range (3 ^ nq Q - 1)), mul_sum]]
lemma okw_all (a : l ≤ NL) (b : Q < 223) (c : n ≤ 20) (k) : okw l (min k 1) Q n = 1 := by
  convert fa4.2 (l * 9366 + Q * 42 + n * 2 + min k 1) (by omega) using 2 <;> omega
lemma Wh_pos : 0 < Wh 0 0 0 n ↔ 0 < n := by
  have := okw_all (Q := 0) (n := fold n 12) NL.zero_le (by omega) (by rw [fold]; lia) 0
  --> this : okw 0 (min 0 1) 0 (fold n 12) = 1
  rw [okw, ite_one, Wh_congr (n' := n) rfl (by simp only [fold]; lia)] at this
  --> this : (0 = 0 ∨ 14 ≤ fold n 12 ∨ ltot 0 (fold n 12) 0 (NL - 0) (min 0 1) < 1024 * Wt 0 (min 0 1) 0 (fold n 12)) ∧ min 1 (Wh 0 0 0 n) = min 1 (fold n 12) ∧ rho (Gz 0 * Wb 0 0 (min 0 1) 0 (fold n 12)) (fold n 12) (nq 0) < 18446744073709551615 ∧ rho (Gz 1 * Wb 1 0 (min 0 1) 0 (fold n 12)) (fold n 12) (nq 0) < 18446744073709551615 ∧ rho (Gz 2 * Wb 2 0 (min 0 1) 0 (fold n 12)) (fold n 12) (nq 0) < 18446744073709551615
  replace := this.2.1
  --> this : min 1 (Wh 0 0 0 n) = min 1 (fold n 12)
  rw [fold] at this
  --> this : min 1 (Wh 0 0 0 n) = min 1 (if n < 12 then n else 12 + n % 2)
  lia

lemma w3_le (a : Q ≠ 0) (b : l ≤ LJ) (c : (t + nq Q) % 2 * (n % 2) ≠ 1) (p : 0 < n) :
    ∑ i ∈ range (3 ^ nq Q - 1), w3v l (min k 1) (fold t 12) (fold n 18) (vs Q + (i+1)) < Wb 2 l k Q t * Wh 0 0 0 n := by
  obtain ⟨u, e, x, y, z, w, v⟩ : ∃ u, fold n 18 = u ∧ 0 < u ∧ u ≤ 19 ∧ u % 2 = n % 2 ∧ fold n 12 = fold u 12 ∧ fold t 12 % 2 = t % 2 := ⟨_, rfl, by simp only [fold]; /-> ⊢ (0 < if n < 18 then n else 18 + n % 2) ∧ (if n < 18 then n else 18 + n % 2) ≤ 19 ∧ (if n < 18 then n else 18 + n % 2) % 2 = n % 2 ∧ ((if n < 12 then n else 12 + n % 2) = if (if n < 18 then n else 18 + n % 2) < 12 then if n < 18 then n else 18 + n % 2 else 12 + (if n < 18 then n else 18 + n % 2) % 2) ∧ (if t < 12 then t else 12 + t % 2) % 2 = t % 2 -/ lia⟩
  rw [Wh_congr rfl w, e, ← Nat.div_lt_iff_lt_mul (Wh_pos.2 x)]
  --> ⊢ (∑ i ∈ range (3 ^ nq Q - 1), w3v l (min k 1) (fold t 12) u (vs Q + (i + 1))) / Wh 0 0 0 u < Wb 2 l k Q t
  simp [Wb, a, b.not_gt, W3]
  --> ⊢ … < w3max 19 l (min k 1) Q (fold t 12)
  generalize 19 = f at y
  --> f : ℕ;  y : u ≤ f  ⊢ … < w3max f l (min k 1) Q (fold t 12)
  induction' f, y using Nat.le_induction with f _ ih <;> rw [w3max, if_neg (by omega)]
  --> ⊢ … < max (w3max (u - 1) l (min k 1) Q (fold t 12)) (if (fold t 12 + nq Q) % 2 * (u % 2) = 1 then 0 else (∑ i ∈ range (3 ^ nq Q - 1), w3v l (min k 1) (fold t 12) u (vs Q + (i + 1))) / Wh 0 0 0 u + 1)
  exacts [by rw [z, ← Nat.mod_add_mod, v, Nat.mod_add_mod, if_neg c]; omega, lt_max_of_lt_left ih]
lemma w3_eq (f : Fam V) (b : Bd 0 V) (L : l ≤ NL) (q : Q < 223) (p : 0 < #m) : orb (br (V l k) Q P) m * (2^42 * 2^#P * 2^#m / 2 ^ nq Q / #m) =
    if (#P + nq Q) % 2 * (#m % 2) = 1 then 0 else
    ∑ i ∈ range (3 ^ nq Q - 1), w3v l (min k 1) (fold #P 12) (fold #m 18) (vs Q + (i+1)) * ko V l k (vs Q + (i+1)) P m := by
  rw [orb_br q, ite_mul, sum_mul]
  --> ⊢ (if (#P + nq Q) % 2 * (#m % 2) = 1 then 0 * … else ∑ i ∈ range (3 ^ nq Q - 1), 2 ^ vT (vs Q + (i + 1)) * orb (cv (V l k) (vs Q + (i + 1)) P) m * (2 ^ 42 * 2 ^ #P * 2 ^ #m / 2 ^ nq Q / ↑(#m))) = …
  refine if_congr .rfl (zero_mul _) (sum_congr rfl fun i h => ?_)
  --> i : ℕ;  h : i ∈ range (3 ^ nq Q - 1)
  --> ⊢ 2 ^ vT (vs Q + (i + 1)) * orb (cv (V l k) (vs Q + (i + 1)) P) m * (2 ^ 42 * 2 ^ #P * 2 ^ #m / 2 ^ nq Q / ↑(#m)) = ↑(w3v l (min k 1) (fold (#P) 12) (fold (#m) 18) (vs Q + (i + 1))) * ko V l k (vs Q + (i + 1)) P m
  obtain ⟨o, e, -⟩ := var_pos q (mem_range.1 h)
  --> o : VarOk (vs Q + (i + 1));  e : vQ (vs Q + (i + 1)) = Q
  generalize vs Q + (i+1) = v at o e
  --> v : ℕ;  o : VarOk v;  e : vQ v = Q
  --> ⊢ 2 ^ vT v * orb (cv (V l k) v P) m * … = ↑(w3v l (min k 1) (fold (#P) 12) (fold (#m) 18) v) * ko V l k v P m
  have := o.len.2.2
  --> this : nq (vC v) = vN v + vT v ∧ nq (vQ v) = vN v + nq (vR v) ∧ vN v + vT v ≤ 6
  have E := ko_eq (m := m) (P := P) (k := k) o fun _ => b.cv f o L
  --> E : ↑(Wh l k (vR v) (#P + (#m - vN v))) * ko V l k v P m = orb (cv (V l k) v P) m * (2 ^ 40 * 2 ^ #P * 2 ^ #m / 2 ^ nq (vQ v)) / ↑(#m) / 4
  rw [e] at E
  --> E : … = orb (cv (V l k) v P) m * (2 ^ 40 * 2 ^ #P * 2 ^ #m / 2 ^ nq Q) / ↑(#m) / 4
  rw [w3v, Wh_congr (k' := k) (n' := #P + (#m - vN v)) (by omega) (by clear * - this; simp only [fold]; /-> ⊢ (if (if #P < 12 then #P else 12 + #P % 2) + ((if #m < 18 then #m else 18 + #m % 2) - vN v) < 12 then (if #P < 12 then #P else 12 + #P % 2) + ((if #m < 18 then #m else 18 + #m % 2) - vN v) else 12 + ((if #P < 12 then #P else 12 + #P % 2) + ((if #m < 18 then #m else 18 + #m % 2) - vN v)) % 2) = if #P + (#m - vN v) < 12 then #P + (#m - vN v) else 12 + (#P + (#m - vN v)) % 2 -/ lia)]
  --> ⊢ … = ↑(if fold (#m) 18 < nq (vC v) then 0 else 16 * Wh l k (vR v) (#P + (#m - vN v)) * p2 (vT v)) * ko V l k v P m
  split_ifs with c
  --> c : fold (#m) 18 < nq (vC v)
  --> ⊢ 2 ^ vT v * orb (cv (V l k) v P) m * (2 ^ 42 * 2 ^ #P * 2 ^ #m / 2 ^ nq Q / ↑(#m)) = ↑0 * ko V l k v P m
  · rw [ko_small o (by rw [fold] at c; clear * - this c; lia)] at E
    --> E : ↑(Wh l k (vR v) (#P + (#m - vN v))) * 0 = …
    linear_combination -16 * 2 ^ vT v * E
  --> c : ¬fold (#m) 18 < nq (vC v)  ⊢ … = ↑(… * p2 (vT v)) * ko V l k v P m
  · push_cast [p2]
    --> ⊢ … = 16 * ↑(Wh l k (vR v) (#P + (#m - vN v))) * 2 ^ vT v * ko V l k v P m
    linear_combination -16 * 2 ^ vT v * E
def Ker (V U : Val) (m : Cfg) : Prop := ∀ l k Q P, Q < 223 → U l k P (qs Q) = if LJ < l then 0 else -4 * 2^#m / #m / Wh 0 0 0 #m * orb (br (V l k) Q P) m
lemma Ker.eq {U} (K : Ker V U m) (f : Fam V) (b : Bd 0 V) (L : l ≤ NL) (q : Q < 223) (p : 0 < #m) : U l k P (qs Q) =
    if Q = 0 ∨ LJ < l ∨ (#P + nq Q) % 2 * (#m % 2) = 1 then 0 else
    -(∑ i ∈ range (3 ^ nq Q - 1), w3v l (min k 1) (fold #P 12) (fold #m 18) (vs Q + (i+1)) * ko V l k (vs Q + (i+1)) P m) / Wh 0 0 0 #m * 2 ^ nq Q / 2^#P / 2^40 := by
  rw [K _ _ _ _ q, eq_div_of_mul_eq (by positivity) (w3_eq f b L q p)]
  --> ⊢ (if LJ < l then 0 else -4 * 2 ^ #m / ↑(#m) / ↑(Wh 0 0 0 #m) * ((if (#P + nq Q) % 2 * (#m % 2) = 1 then 0 else …) / (2 ^ 42 * 2 ^ #P * 2 ^ #m / 2 ^ nq Q / ↑(#m)))) = if Q = 0 ∨ LJ < l ∨ (#P + nq Q) % 2 * (#m % 2) = 1 then 0 else (-∑ i ∈ range (3 ^ nq Q - 1), ↑(w3v l (min k 1) (fold (#P) 12) (fold (#m) 18) (vs Q + (i + 1))) * ko V l k (vs Q + (i + 1)) P m) / ↑(Wh 0 0 0 #m) * 2 ^ nq Q / 2 ^ #P / 2 ^ 40
  by_cases a : Q = 0
  --> a : Q = 0
  · simp [a]
  --> a : ¬Q = 0
  simp only [a, ite_or, if_false]
  --> ⊢ … = if LJ < l then 0 else if (#P + nq Q) % 2 * (#m % 2) = 1 then 0 else …
  generalize @Finset.sum ℕ ℝ _ _ _ = x
  --> x : ℝ
  --> ⊢ (if LJ < l then 0 else … * ((if (#P + nq Q) % 2 * (#m % 2) = 1 then 0 else x) / …)) = if LJ < l then 0 else if (#P + nq Q) % 2 * (#m % 2) = 1 then 0 else -x / ↑(Wh 0 0 0 #m) * 2 ^ nq Q / 2 ^ #P / 2 ^ 40
  split_ifs <;> field_simp <;> ring
lemma Ker.bd {U} (K : Ker V U m) (f : Fam V) (b : Bd 0 V) (p : 0 < #m) : Bd 2 U := fun l k Q P L q => by
  --> ⊢ |U l k P (qs Q)| ≤ wt 2 l k Q #P
  rw [K.eq f b L q p]
  --> ⊢ |if Q = 0 ∨ LJ < l ∨ (#P + nq Q) % 2 * (#m % 2) = 1 then 0 else (-∑ i ∈ range (3 ^ nq Q - 1), ↑(w3v l (min k 1) (fold (#P) 12) (fold (#m) 18) (vs Q + (i + 1))) * ko V l k (vs Q + (i + 1)) P m) / ↑(Wh 0 0 0 #m) * 2 ^ nq Q / 2 ^ #P / 2 ^ 40| ≤ wt 2 l k Q #P
  split_ifs with c
  --> c : Q = 0 ∨ LJ < l ∨ (#P + nq Q) % 2 * (#m % 2) = 1  ⊢ |0| ≤ wt 2 l k Q #P
  · simpa using wt_nonneg
  --> c : ¬(Q = 0 ∨ LJ < l ∨ (#P + nq Q) % 2 * (#m % 2) = 1)  ⊢ |…| ≤ wt 2 l k Q #P
  simp only [wt, abs_div, abs_mul, abs_neg, abs_pow, abs_two, Nat.abs_cast]
  --> ⊢ |…| / ↑(Wh 0 0 0 #m) * 2 ^ nq Q / 2 ^ #P / 2 ^ 40 ≤ ↑(Wb 2 l k Q #P) * 2 ^ nq Q / 2 ^ #P / 2 ^ 40
  push Not at c
  --> c : Q ≠ 0 ∧ l ≤ LJ ∧ (#P + nq Q) % 2 * (#m % 2) ≠ 1
  gcongr
  --> ⊢ … ≤ ↑(Wb 2 l k Q #P)
  grw [div_le_iff₀ (mod_cast Wh_pos.2 p), ← Nat.cast_mul, ← w3_le c.1 c.2.1 c.2.2 p, abs_sum_le_sum_abs, Nat.cast_sum]
  --> ⊢ ∑ i ∈ range (3 ^ nq Q - 1), |…| ≤ ∑ x ∈ range (3 ^ nq Q - 1), ↑(w3v l (min k 1) (fold (#P) 12) (fold (#m) 18) (vs Q + (x + 1)))
  refine sum_le_sum fun i h => ?_
  --> i : ℕ;  h : i ∈ range (3 ^ nq Q - 1)
  --> ⊢ … ≤ ↑(w3v l (min k 1) (fold (#P) 12) (fold (#m) 18) (vs Q + (i + 1)))
  obtain ⟨o, -, c, -⟩ := var_pos q (mem_range.1 h)
  --> o : VarOk (vs Q + (i + 1));  c : vC (vs Q + (i + 1)) ≠ 0
  grw [abs_mul, ko_le o c fun _ => (unit_div (b.cv f o L)).1]
  --> ⊢ |↑(w3v l (min k 1) (fold (#P) 12) (fold (#m) 18) (vs Q + (i + 1)))| * 1 ≤ ↑(w3v l (min k 1) (fold (#P) 12) (fold (#m) 18) (vs Q + (i + 1)))
  simp
lemma kidA_ok {U} (K : Ker V U (cfg A)) (f : Fam V) (b : Bd 0 V) (rA : Rep A m0 m1 m2 m3 m4 m5 m6) (s : St B h w0 w1 w2 w3 w4 w5 w6) (p : 0 < #A) :
    Ex 0 3 (Kid (nv 0 V)) (fun d j => kidA j h w0 w1 w2 w3 w4 w5 w6 #A m0 m1 m2 m3 m4 m5 m6 d) (sgn (hs h) * nv 2 U (hl h) (hk h) (hq h) (cfg B)) ∨ Wb 2 (hl h) (hk h) (hq h) #B = 0 := by
  refine or_iff_not_imp_right.2 fun z => ?_
  --> z : ¬Wb 2 (hl h) (hk h) (hq h) #B = 0
  --> ⊢ Ex 0 3 (Kid (nv 0 V)) (fun d j => kidA j h w0 w1 w2 w3 w4 w5 w6 (#A) m0 m1 m2 m3 m4 m5 m6 d) (sgn (hs h) * nv 2 U (hl h) (hk h) (hq h) (cfg B))
  obtain ⟨x, y⟩ : hq h ≠ 0 ∧ hl h ≤ LJ := by simp [Wb] at z; /-> z : ¬hq h = 0 ∧ hl h ≤ LJ ∧ ¬W3 (hl h) (min (hk h) 1) (hq h) (fold (#B) 12) = 0 -/ omega
  simp only [kidA, nv, K.eq f b s.l s.Q (rA.1.card ▸ p), rA.1.card, s.rep.1.card, ← s.n, x, y.not_gt, false_or]
  split_ifs with c
  --> c : (#B + nq (hq h)) % 2 * (#A % 2) = 1
  --> ⊢ Ex 0 3 (Kid (nv 0 V)) (fun d j => 1152921504606846976) (sgn (hs h) * (0 / wt 2 (hl h) (hk h) (hq h) #B))
  · exact .pure (.dead rfl (by simp))
  --> c : ¬(#B + nq (hq h)) % 2 * (#A % 2) = 1  ⊢ (long)
  have l := w3_le (k := hk h) x y c p
  --> l : ∑ i ∈ range (3 ^ nq (hq h) - 1), w3v (hl h) (min (hk h) 1) (fold (#B) 12) (fold (#A) 18) (vs (hq h) + (i + 1)) < Wb 2 (hl h) (hk h) (hq h) #B * Wh 0 0 0 #A
  --> ⊢ (long)
  let G (f v u d j) := kidB f v j h w0 w1 w2 w3 w4 w5 w6 #A m0 m1 m2 m3 m4 m5 m6 u d
  let L := w3v (hl h) (min (hk h) 1) (fold #B 12) (fold #A 18)
  have e (f i u) : G (f+1) i (L i + u) = G f (i+1) u := by ext; simp only [G]; rw [kidB]; /-> x✝¹ : Draw  ⊢ (long) -/ simp [L, s.n]
  have D (f i u) (l : ∑ r ∈ range f, L (i + r) ≤ u) : G f i u = fun _ _ => 1152921504606846976 := by
    induction' f with f ih generalizing i u
    --> f : Fam V;  l : ∑ r ∈ range 0, L (i + r) ≤ u  ⊢ G 0 i u = fun x x_1 => 1152921504606846976
    · ext; simp only [G]; rw [kidB]; /-> x✝¹ : Draw  ⊢ (have m := if 0 = 0 then 0 else w3v (hl h) (min (hk h) 1) (fold (hn h) 12) (fold (#A) 18) i; if 0 = 0 then 1152921504606846976 else if u < m then kidI x✝ (hn h) w0 w1 w2 w3 w4 w5 w6 (#A) m0 m1 m2 m3 m4 m5 m6 (hs h) (hl h) (hk h) i (randint x✝¹ 1 4) (randint x✝¹ 2 #A) else kidB (0 - 1) (i + 1) x✝ h w0 w1 w2 w3 w4 w5 w6 (#A) m0 m1 m2 m3 m4 m5 m6 (u - m) x✝¹) = 1152921504606846976 -/ simp
    --> ih : ∀ (i u : ℕ), ∑ r ∈ range f, L (i + r) ≤ u → G f i u = fun x x_1 => 1152921504606846976
    --> l : ∑ r ∈ range (f + 1), L (i + r) ≤ u  ⊢ G (f + 1) i u = fun x x_1 => 1152921504606846976
    rw [sum_range_succ', add_zero] at l
    --> l : ∑ k ∈ range f, L (i + (k + 1)) + L i ≤ u
    rw [show u = L i + (u - L i) by omega, e, ih]
    --> ⊢ ∑ r ∈ range f, L (i + 1 + r) ≤ u - L i
    simp only [add_assoc, add_comm 1]; /-> ⊢ ∑ x ∈ range f, L (i + (x + 1)) ≤ u - L i -/ omega
  --> D : ∀ (f i u : ℕ), ∑ r ∈ range f, L (i + r) ≤ u → G f i u = fun x x_1 => 1152921504606846976
  --> ⊢ (long)
  refine ((((Zone.scan (R := Ex 1 3 _) (V := fun i => L (vs (hq h) + (i+1)) • (-sgn (hs h) * ko V (hl h) (hk h) (vs (hq h) + (i+1)) (cfg B) (cfg A)))
    G L (3 ^ nq (hq h) - 1) (vs (hq h) + 1) e fun n i l => ?_).pad (.pure (Kid.dead (F := fun _ => _) rfl le_rfl))
    (by simpa only [add_assoc, add_comm 1] using l.le)).shift rfl fun _ _ => (ite_eq_left_iff.2 fun h => (D _ _ _ (not_lt.1 h)).symm).symm).run l.pos).le (le_of_eq ?_)
  --> n i : ℕ;  l : i < 3 ^ nq (hq h) - 1
  --> ⊢ Zone (Ex 1 3 (Kid (nv 0 V))) 0 (L (vs (hq h) + 1 + i)) (G (n + 1) (vs (hq h) + 1 + i)) (L (vs (hq h) + (i + 1)) • (-sgn (hs h) * ko V (hl h) (hk h) (vs (hq h) + (i + 1)) (cfg B) (cfg A)))
  · obtain ⟨o, -, c, -⟩ := var_pos s.Q l
    --> o : VarOk (vs (hq h) + (i + 1));  c : vC (vs (hq h) + (i + 1)) ≠ 0
    rw [add_assoc, add_comm 1]
    --> ⊢ Zone (Ex 1 3 (Kid (nv 0 V))) 0 (L (vs (hq h) + (i + 1))) (G (n + 1) (vs (hq h) + (i + 1))) …
    refine (Zone.const fun p => kidI_ok f b o c rA s.rep s.l ?_).shift rfl fun u l => ?_
    --> p : 0 < L (vs (hq h) + (i + 1))  ⊢ nq (vC (vs (hq h) + (i + 1))) ≤ #A
    · have := (ite_ne_left_iff.1 ((w3v.eq_1 ..).symm.trans_ne p.ne')).1
      --> this : ¬fold (#A) 18 < nq (vC (vs (hq h) + (i + 1)))
      rw [fold] at this; clear * - this; /-> this : ¬(if #A < 18 then #A else 18 + #A % 2) < nq (vC (vs (hq h) + (i + 1))) -/ lia
    --> u : ℕ;  l : 0 + u < L (vs (hq h) + (i + 1))
    --> ⊢ G (n + 1) (vs (hq h) + (i + 1)) (0 + u) = fun d j => kidI j (#B) w0 w1 w2 w3 w4 w5 w6 (#A) m0 m1 m2 m3 m4 m5 m6 (hs h) (hl h) (hk h) (vs (hq h) + (i + 1)) (randint d 1 4) (randint d 2 #A)
    · ext; simp only [G]; rw [kidB, ← s.n]; simp only [Nat.succ_ne_zero, if_false]; exact if_pos l
  · simp only [nsmul_eq_mul, mul_left_comm _ (-sgn _), ← mul_sum, L, wt, Nat.cast_mul]
    field_simp

end Pg
end
end

section -- G.Cell

noncomputable section
namespace Pg
open Chance Finset
variable [Given] [Torus] {S A B : Finset ℕ} {a c e f g h i j k l m n o q s t v z C K Q w0 w1 w2 w3 w4 w5 w6 : ℕ} {P : Cfg} {V : Val} {W : Cfg → Cfg → ℝ} {r x y : ℝ} {u : Vec}

def Rc (V : Val) (l : ℕ) (u : Vec) (o : ℕ) : Prop := ∀ k Q P, Q < 223 → V l k P (qs Q) = V (l+1) 0 P (qs Q) + br (V l (k+1)) Q P ⬝ᵥ u / (k + o : ℕ)
lemma br_dot (i : Inv u) (p : Par (ldeg l % 2) u) : br W Q P ⬝ᵥ u =
    if dead l Q #P = 1 then 0 else ∑ i ∈ range (3 ^ nq Q - 1), 2 ^ vT (vs Q + (i+1)) * (cv W (vs Q + (i+1)) P ⬝ᵥ u) := by
  have this (v) : cv W v P ⬝ᵥ u = cn W v P ⬝ᵥ u := Fintype.sum_bijective _ (mov_bij 0 (site (va v + 1792))) _ _ fun m => by rw [i, cv]
  simp only [this]
  --> ⊢ br W Q P ⬝ᵥ u = if dead l Q #P = 1 then 0 else ∑ x ∈ range (3 ^ nq Q - 1), 2 ^ vT (vs Q + (x + 1)) * cn W (vs Q + (x + 1)) P ⬝ᵥ u
  simp only [dotProduct, mul_sum, ← sum_comm (γ := Cfg), ← mul_assoc, ← sum_mul]
  --> ⊢ ∑ i, br W Q P i * u i = if dead l Q #P = 1 then 0 else ∑ x, (∑ i ∈ range (3 ^ nq Q - 1), 2 ^ vT (vs Q + (i + 1)) * cn W (vs Q + (i + 1)) P x) * u x
  rw [← sum_const_zero (ι := Cfg) (s := univ), ← sum_ite_irrel]
  --> ⊢ ∑ i, br W Q P i * u i = ∑ x, if dead l Q #P = 1 then 0 else …
  refine sum_congr rfl fun m _ => ?_
  --> m : Cfg;  x✝ : m ∈ univ
  --> ⊢ br W Q P m * u m = if dead l Q #P = 1 then 0 else (∑ i ∈ range (3 ^ nq Q - 1), 2 ^ vT (vs Q + (i + 1)) * cn W (vs Q + (i + 1)) P m) * u m
  by_cases h : #m % 2 = ldeg l % 2
  --> h : #m % 2 = ldeg l % 2
  exacts [by simp [br, dead, h], by simp [p m h]]
lemma ul_par (h : l ≤ NL) : Par (ldeg l % 2) (ul l) := fun m n => by
  --> ⊢ ul l m = 0
  simpa [ket] using ul_deg (f := ket m) (g := fun _ => 0) h (by grind [ket_apply])
lemma cv_dot (o : VarOk v) (c : vC v ≠ 0) (h : l ≤ NL) :
    cv W v P ⬝ᵥ ul l = ∑ j ∈ Ico (ls (vC v) (lc l)) (ls (vC v) (lc (l+1))), cU (pl (vC v) l j / 4096) * cv W v P (ep (pl (vC v) l j)) := by
  simpa using complete h o.C c (cv W v P) 0 fun m h => by simpa using o.sub h

structure CellOk (c : ℕ) : Prop where
  I : ceI c < NI
  key : KeyOk (4 * ceI c)
  n : kn (4 * ceI c) = hn (ceH c)
  q : kQ (4 * ceI c) = hq (ceH c)
  Q : hq (ceH c) < 223
  l : hl (ceH c) < NL
  k : hk (ceH c) < 32
  lo : c < NL → hn (ceH c) = 0 ∧ hq (ceH c) = 0 ∧ hl (ceH c) = c ∧ hk (ceH c) = 0 ∧ ceK c = 2 * Dq (ldeg c)
  hi : NL ≤ c → hq (ceH c) ≠ 0 ∧ ceK c < 1152921504606846976 ∧ (c < kb 2453 ∨ hl (ceH c) ≠ LJ)
lemma cellOk (h : c < NCE) : CellOk c := by
  have := fa5.2.2.1 c h
  --> this : okce c (ceH c) = 1
  rw [okce, ite_one] at this
  --> this : ceI c < NI ∧ hn (ceH c) = kn (4 * ceI c) ∧ hq (ceH c) = kQ (4 * ceI c) ∧ hl (ceH c) < NL ∧ if c < NL then ceH c = 65536 * c else hq (ceH c) ≠ 0 ∧ ceK c < 1152921504606846976 ∧ (c < kb 2453 ∨ hl (ceH c) ≠ LJ)
  obtain ⟨a, b, q, l, e⟩ := this
  --> a : ceI c < NI;  b : hn (ceH c) = kn (4 * ceI c);  q : hq (ceH c) = kQ (4 * ceI c)
  --> l : hl (ceH c) < NL
  --> e : if c < NL then ceH c = 65536 * c else hq (ceH c) ≠ 0 ∧ ceK c < 1152921504606846976 ∧ (c < kb 2453 ∨ hl (ceH c) ≠ LJ)
  have k := @keyOk _ _ (4 * ceI c) (by omega)
  --> k : KeyOk (4 * ceI c)
  refine ⟨a, k, b.symm, q.symm, q ▸ k.Q, l, by rw [hk, ceH]; omega, fun h => ?_, fun h => by simpa [h.not_gt] using e⟩
  --> h : c < NL
  --> ⊢ hn (ceH c) = 0 ∧ hq (ceH c) = 0 ∧ hl (ceH c) = c ∧ hk (ceH c) = 0 ∧ ceK c = 2 * Dq (ldeg c)
  simp only [h, if_true, ceK, hn, hq, hl, hk] at e ⊢
  --> e : ceH c = 65536 * c
  --> ⊢ ceH c % 64 = 0 ∧ ceH c / 64 % 512 = 0 ∧ ceH c / 65536 % 64 = c ∧ ceH c / 4194304 = 0 ∧ True
  have := fa3.2.1
  --> this : NL < 63
  clear * - e h this
  lia
lemma nvar_le : 0 < nvar h ∧ nvar h ≤ 3 ^ nq (hq h) := by rw [nvar, vs_succ]; /-> ⊢ (0 < if hl h = LJ ∨ dead (hl h) (hq h) (hn h) = 1 then 1 else vs (hq h) + 3 ^ nq (hq h) - vs (hq h)) ∧ (if hl h = LJ ∨ dead (hl h) (hq h) (hn h) = 1 then 1 else vs (hq h) + 3 ^ nq (hq h) - vs (hq h)) ≤ 3 ^ nq (hq h) -/ split <;> simp [Nat.one_le_pow]
structure Blk (B : Finset ℕ) (v l h K w0 w1 : ℕ) : Prop where
  o : VarOk v
  L : l ≤ NL
  K : K ≤ 2^65
  n : hn h ≤ 20
  Q : hq h = vR v
  hl : hl h ≤ NL
  k : hk h < 64
  res {e g : ℕ} : Ent (vC v) l e → hn g = hn h → Res (key · g w0 w1 v e) (hn h) v (cfg B) (ep e)
lemma CellOk.blk (k : CellOk c) (l : i < nvar (ceH c)) (e : v = vs (hq (ceH c)) + i) :
    Blk (KS (4 * ceI c)) v (blev (ceH c) v) (bhd c v) (bK c v) (kt (8 * ceI c)) (kt (8 * ceI c + 1)) ∧ vQ v = hq (ceH c) ∧ (vC v = 0 ↔ i = 0) ∧
    Hd (bhd c v) (hn (ceH c) + (ldeg (blev (ceH c) v) - vN v)) (vR v) (ceK c + vT v) (if vC v = 0 then hl (ceH c) + 1 else hl (ceH c)) (if vC v = 0 then 0 else hk (ceH c) + 1) := by
  obtain ⟨o, q⟩ := e ▸ var_of k.Q (l.trans_le nvar_le.2)
  --> o : v < 36589;  q : vQ v = hq (ceH c)
  replace o := varOk o
  --> o : VarOk v
  have l := k.l; have kk := k.k
  --> l : hl (ceH c) < NL;  kk : hk (ceH c) < 32
  have L : blev (ceH c) v ≤ NL := by rw [blev]; /-> ⊢ (if vC v = 0 ∧ hq (ceH c) ≠ 0 then NL else hl (ceH c)) ≤ NL -/ split <;> omega
  have d := (levOk L).2.2.1; have t := k.key.rep.ten; have n := k.key.n.trans k.n
  --> d : ldeg (blev (ceH c) v) ≤ 10;  t : #(KS (4 * ceI c)) ≤ 10;  n : #(KS (4 * ceI c)) = hn (ceH c)
  have H : Hd (bhd c v) _ _ _ _ _ := (congrArg (Hd · _ _ _ _ _) (bhd.eq_1 c v)).mpr (hd_mkh (by omega) o.R (by split <;> omega))
  --> H : Hd (bhd c v) (hn (ceH c) + (ldeg (blev (ceH c) v) - vN v)) (vR v) (ceK c + vT v) (if vC v = 0 then hl (ceH c) + 1 else hl (ceH c)) (if vC v = 0 then 0 else hk (ceH c) + 1)
  refine ⟨⟨o, L, ?_, by rw [H.1]; omega, H.2.1, H.2.2.2.1, by simp only [bhd, hk_mkh]; split_ifs <;> omega, fun {e g} E G => ?_⟩, q, by rw [o.ends.2.2.1, q]; omega, H⟩
  --> ⊢ bK c v ≤ 2 ^ 65
  · rw [bK, show 2^65 = 2^59 * 2^6 by norm_num]
    --> ⊢ (ceK c / 2 * if vC v = 0 then hk (ceH c) + 1 else p2 (vT v)) ≤ 2 ^ 59 * 2 ^ 6
    obtain h | h := lt_or_ge c NL
    --> h : c < NL
    · have := (levOk h.le).2.2.1; have x := o.ends
      --> this : ldeg c ≤ 10
      --> x : vs (vQ v) ≤ v ∧ v < vs (vQ v) + 3 ^ nq (vQ v) ∧ (vC v = 0 ↔ v = vs (vQ v)) ∧ (vR v = 0 ↔ v + 1 = vs (vQ v) + 3 ^ nq (vQ v))
      simp [q, k.lo h] at x
      --> x : vs 0 ≤ v ∧ v ≤ vs 0 ∧ (vC v = 0 ↔ v = vs 0) ∧ (vR v = 0 ↔ v = vs 0)
      simp [k.lo h, show vC v = 0 by omega, Dq]
      --> ⊢ ldeg c * 230022230577250304 ≤ 36893488147419103232 + ldeg c % 2 * OM
      omega
    --> h : NL ≤ c
    refine Nat.mul_le_mul (by have := k.hi h; omega) ?_
    --> ⊢ (if vC v = 0 then hk (ceH c) + 1 else p2 (vT v)) ≤ 2 ^ 6
    split
    --> h✝ : vC v = 0  ⊢ hk (ceH c) + 1 ≤ 2 ^ 6
    exacts [by omega, by rw [p2]; /-> h✝ : ¬vC v = 0  ⊢ 2 ^ vT v ≤ 2 ^ 6 -/ exact Nat.pow_le_pow_right two_pos (by have := o.len; /-> this : (vl v 4).length = vN v ∧ (vl v 2).length = vT v ∧ nq (vC v) = vN v + vT v ∧ nq (vQ v) = vN v + nq (vR v) ∧ vN v + vT v ≤ 6  ⊢ vT v ≤ 6 -/ omega)]
  --> e g : ℕ;  E : Ent (vC v) (blev (ceH c) v) e;  G : hn g = hn (bhd c v)
  --> ⊢ Res (fun x => Pg.key x g (kt (8 * ceI c)) (kt (8 * ceI c + 1)) v e) (hn (bhd c v)) v (cfg (KS (4 * ceI c))) (ep e)
  have a := (ckOk _).n.trans E.1
  --> a : #(KS (ck (e / 4096))) = ldeg (blev (ceH c) v)
  simpa [ep, kp] using join_var (F := (Pg.key · g (kt (8 * ceI c)) (kt (8 * ceI c + 1)) v e)) (n := hn (bhd c v)) o (cl_rep _) k.key.rep (ckOk _).ex k.key.ex (by omega) E.2.1 (.inl rfl)
    (by simpa [ep, kp] using E.2.2) (by rw [H.1, a, n]) (by rw [H.1]; omega) (by simp +contextual [Pg.key, G, ← mul_assoc])

def tv (V : Val) (B : Finset ℕ) (v h e : ℕ) : ℝ := sgn (vT v) * cv (V (hl h) (hk h)) v (cfg B) (ep e)
def dif (h K e a : ℕ) : ℝ := sgn (hs h + cl (4 * (e / 4096) + 2)) * (K * (cl (4 * (e / 4096) + 2) / 2 : ℕ) / 2^58 - a)
def term (V : Val) (B : Finset ℕ) (v l h K w0 w1 n t : ℕ) : ℝ :=
  dif h K (pl (vC v) l t) (if t < n then tclaim h K w0 w1 v (pl (vC v) l t) else 0) * tv V B v h (pl (vC v) l t)
def lin (χ : ℕ → ℝ) (h K w0 w1 v e : ℕ) : ℝ := sgn (hs h + cl (4 * (e / 4096) + 2)) * (tclaim h K w0 w1 v e * χ (ht (tslot h w0 w1 v e) / 1048576 * 4096 + h / 65536))
def bc1 (c v : ℕ) := bhead (vC v) (blev (ceH c) v) (TH - bexp (bK c v) c v (bhd c v))
def brem (V : Val) (c v : ℕ) : ℝ := letI l := blev (ceH c) v; if live c v = 0 then 0 else
  ∑ t ∈ Ico (ls (vC v) (lc l)) (ls (vC v) (lc (l+1))), term V (KS (4 * ceI c)) v l (bhd c v) (bK c v) (kt (8 * ceI c)) (kt (8 * ceI c + 1)) (ls (vC v) (bc1 c v)) t
def blin (χ : ℕ → ℝ) (c v : ℕ) : ℝ := letI l := blev (ceH c) v; if live c v = 0 then 0 else
  ∑ t ∈ Ico (ls (vC v) (lc l)) (ls (vC v) (bc1 c v)), lin χ (bhd c v) (bK c v) (kt (8 * ceI c)) (kt (8 * ceI c + 1)) v (pl (vC v) l t)
def csum (f : ℕ → ℕ → ℝ) (c : ℕ) : ℝ := ∑ i ∈ range (nvar (ceH c)), f c (vs (hq (ceH c)) + i)
def Lin (χ : ℕ → ℝ) : ℝ := ∑ c ∈ range NCE, csum (blin χ) c + (∑ i ∈ range 254, sgn (hP i) * (hK i * χ (hsrc i / 4 * 4096))
  - (∑ c ∈ range NCE, if c < NL then 0 else sgn (ceK c) * ((ceK c / 2 * (hk (ceH c) + 1) : ℕ) * χ (ceI c * 4096 + ceH c / 65536))) - (GOAL - 1125899906842624) * χ 4096)
def chiV (V : Val) (i : ℕ) : ℝ := V (i % 64) (i / 64 % 64) (kp (4 * (i / 4096))) (qs (kQ (4 * (i / 4096))))
def cK (c : ℕ) : ℝ := sgn (ceK c) * (ceK c / 2 : ℕ)
def cval (V : Val) (c : ℕ) : ℝ := if c < NL then 0 else cK c * (hk (ceH c) + 1) * V (hl (ceH c)) (hk (ceH c)) (kp (4 * ceI c)) (qs (hq (ceH c)))
def src (f : ℕ → Cfg → ℝ) : ℝ := ∑ i ∈ range 254, sgn (hP i) * (hK i * f (kQ (hsrc i)) (kp (hsrc i)))
lemma chiV_eq (l : hk h < 64) : chiV V (a * 4096 + h / 65536) = V (hl h) (hk h) (kp (4 * a)) (qs (kQ (4 * a))) := by
  rw [hk] at *
  --> l : h / 4194304 < 64
  --> ⊢ chiV V (a * 4096 + h / 65536) = V (hl h) (h / 4194304) (kp (4 * a)) (qs (kQ (4 * a)))
  rw [chiV, hl, show (a * 4096 + h / 65536) / 4096 = a by omega]
  --> ⊢ V ((a * 4096 + h / 65536) % 64) ((a * 4096 + h / 65536) / 64 % 64) (kp (4 * a)) (qs (kQ (4 * a))) = V (h / 65536 % 64) (h / 4194304) (kp (4 * a)) (qs (kQ (4 * a)))
  congr 1 <;> omega
lemma bhead_ok (C e) (h : l ≤ NL) : lc l ≤ bhead C l e ∧ bhead C l e ≤ lc (l+1) ∧ (C = 0 → bhead C l e = lc (l+1)) := by
  have := (levOk h).1; rw [bhead]; /-> this : lc l ≤ lc (l + 1)  ⊢ (lc l ≤ if C = 0 then lc (l + 1) else max (lc l) (min (lc (l + 1)) (headc l (min 511 e)))) ∧ (if C = 0 then lc (l + 1) else max (lc l) (min (lc (l + 1)) (headc l (min 511 e)))) ≤ lc (l + 1) ∧ (C = 0 → (if C = 0 then lc (l + 1) else max (lc l) (min (lc (l + 1)) (headc l (min 511 e)))) = lc (l + 1)) -/ split <;> omega
lemma Blk.lin (b : Blk B v l h K w0 w1) (f : Fam V) (E : Ent (vC v) l e) :
    lin (chiV V) h K w0 w1 v e = sgn (hs h + cl (4 * (e / 4096) + 2)) * (tclaim h K w0 w1 v e * tv V B v h e) := by
  by_cases z : tslot h w0 w1 v e = 0
  --> z : tslot h w0 w1 v e = 0
  · simp [Pg.lin, tclaim, claim, z]
  --> z : ¬tslot h w0 w1 v e = 0
  obtain ⟨x, -, y⟩ := slot_ok (tslot.eq_1 ..).symm z
  --> x : key 0 h w0 w1 v e < 1152921504606846976
  --> y : ∀ {S : Finset ℕ} {w w2 w3 w4 w5 w6 : ℕ}, Rep S (key 0 h w0 w1 v e) w w2 w3 w4 w5 w6 → #S = hn h → ((if 5 < hn h then key 1 h w0 w1 v e else 0) = w ∨ (if 5 < hn h then key 1 h w0 w1 v e else 0) = if 5 < hn h then w else 0) → ∃ g o, cfg S = mov g o (kp (4 * (ht (tslot h w0 w1 v e) / 1048576))) ∧ qs (hq h) = mov g o (qs (kQ (4 * (ht (tslot h w0 w1 v e) / 1048576))))
  obtain ⟨S, r, -, n, k⟩ := (b.res E rfl).resolve_left fun h => x.ne h.1
  --> S : Finset ℕ
  --> r : Rep S ((fun x => key x h w0 w1 v e) 0) ((fun x => key x h w0 w1 v e) 1) ((fun x => key x h w0 w1 v e) 2) ((fun x => key x h w0 w1 v e) 3) ((fun x => key x h w0 w1 v e) 4) ((fun x => key x h w0 w1 v e) 5) ((fun x => key x h w0 w1 v e) 6)
  --> n : #S = hn h
  --> k : ∀ (V : Val), Fam V → ∀ (l k : ℕ), cv (V l k) v (cfg B) (ep e) = sgn (vT v) * V l k (cfg S) (qs (vR v))
  obtain ⟨g, o, x, y⟩ := y r n (.inr rfl)
  --> g : ℕ;  o : Pt;  x : cfg S = mov g o (kp (4 * (ht (tslot h w0 w1 v e) / 1048576)))
  --> y : qs (hq h) = mov g o (qs (kQ (4 * (ht (tslot h w0 w1 v e) / 1048576))))
  rw [Pg.lin, chiV_eq b.k, tv, k V f, sgn_sgn, ← b.Q, x, y, f.inv]
lemma ent_of (h : l ≤ NL) (q : C < 223) (m : t ∈ Ico (ls C (lc l)) (ls C (lc (l+1)))) : Ent C l (pl C l t) := by
  obtain ⟨c, x, y, j, z, e⟩ := cover (ls C) (mem_Ico.1 m).1 (mem_Ico.1 m).2 (levOk h).1
  --> c : ℕ;  x : lc l ≤ c;  y : c < lc (l + 1);  j : ℕ;  z : ls C c + j < ls C (c + 1);  e : t = ls C c + j
  exact ((listOk h x y q).2.1 t (by simpa [e])).1
lemma CellOk.block (k : CellOk c) (f : Fam V) (l : i < nvar (ceH c)) (e : v = vs (hq (ceH c)) + i) : letI l := blev (ceH c) v
    brem V c v + blin (chiV V) c v = sgn (ceK c) * bK c v * ∑ t ∈ Ico (ls (vC v) (lc l)) (ls (vC v) (lc (l+1))),
      cU (pl (vC v) l t / 4096) * cv (V (hl (bhd c v)) (hk (bhd c v))) v (kp (4 * ceI c)) (ep (pl (vC v) l t)) := by
  obtain ⟨b, -, -, H⟩ := k.blk l e
  --> b : Blk (KS (4 * ceI c)) v (blev (ceH c) v) (bhd c v) (bK c v) (kt (8 * ceI c)) (kt (8 * ceI c + 1))
  --> H : Hd (bhd c v) (hn (ceH c) + (ldeg (blev (ceH c) v) - vN v)) (vR v) (ceK c + vT v) (if vC v = 0 then hl (ceH c) + 1 else hl (ceH c)) (if vC v = 0 then 0 else hk (ceH c) + 1)
  rw [brem, blin]
  generalize E : blev (ceH c) v = l at b
  --> l : ℕ;  E : blev (ceH c) v = l
  --> b : Blk (KS (4 * ceI c)) v l (bhd c v) (bK c v) (kt (8 * ceI c)) (kt (8 * ceI c + 1))  ⊢ (long)
  split_ifs with z
  --> z : live c v = 0
  --> ⊢ 0 + 0 = sgn (ceK c) * ↑(bK c v) * ∑ t ∈ Ico (ls (vC v) (lc l)) (ls (vC v) (lc (l + 1))), cU (pl (vC v) l t / 4096) * cv (V (hl (bhd c v)) (hk (bhd c v))) v (kp (4 * ceI c)) (ep (pl (vC v) l t))
  · rw [sum_eq_zero fun t m => ?_]
    --> ⊢ 0 + 0 = sgn (ceK c) * ↑(bK c v) * 0
    · simp
    --> t : ℕ;  m : t ∈ Ico (ls (vC v) (lc l)) (ls (vC v) (lc (l + 1)))
    --> ⊢ cU (pl (vC v) l t / 4096) * cv (V (hl (bhd c v)) (hk (bhd c v))) v (kp (4 * ceI c)) (ep (pl (vC v) l t)) = 0
    refine mul_eq_zero_of_right _ (if_neg fun ⟨x, y⟩ => ?_)
    --> x✝ : vS v 6 ⊆ mov 0 (site (va v + 1792)) (ep (pl (vC v) l t)) ∧ Disjoint (kp (4 * ceI c)) (mov 0 (site (va v + 1792)) (ep (pl (vC v) l t)) \ vS v 4)
    --> x : vS v 6 ⊆ mov 0 (site (va v + 1792)) (ep (pl (vC v) l t))
    --> y : Disjoint (kp (4 * ceI c)) (mov 0 (site (va v + 1792)) (ep (pl (vC v) l t)) \ vS v 4)  ⊢ False
    rw [live, if_neg] at z
    --> z : 1 = 0
    · omega
    --> z : (if lcnt (hl (ceH c)) (vC v) = 0 ∨ clash (vtw v) (kt (8 * ceI c)) (kt (8 * ceI c + 1)) ≠ 0 then 0 else 1) = 0
    --> ⊢ ¬(lcnt (hl (ceH c)) (vC v) = 0 ∨ clash (vtw v) (kt (8 * ceI c)) (kt (8 * ceI c + 1)) ≠ 0)
    have r := k.key.rep
    --> r : Rep (KS (4 * ceI c)) (kt (2 * (4 * ceI c))) (kt (2 * (4 * ceI c) + 1)) 0 0 0 0 0
    simp only [← mul_assoc, Nat.reduceMul] at r
    --> r : Rep (KS (4 * ceI c)) (kt (8 * ceI c)) (kt (8 * ceI c + 1)) 0 0 0 0 0
    rw [not_or, not_not, r.clash, vtw, b.o.word, lcnt]
    --> ⊢ ¬(if vC v = 0 then 1 else ls (vC v) (lc (hl (ceH c) + 1)) - ls (vC v) (lc (hl (ceH c)))) = 0 ∧ ∀ e ∈ vl v 2, e ∉ KS (4 * ceI c)
    refine ⟨by split_ifs with h; exacts [by simp, by simp [← E, blev, h] at m; omega], fun a m n => ?_⟩
    --> a : ℕ;  m : a ∈ vl v 2;  n : a ∈ KS (4 * ceI c)  ⊢ False
    have m := mem_sites.2 ⟨a, m, rfl⟩
    --> m : site a ∈ sites (vl v 2)
    exact disjoint_left.1 y (mem_image_of_mem _ n) (mem_sdiff.2 ⟨x (b.o.uC.1 ▸ mem_union_right _ m), disjoint_right.1 b.o.uC.2 m⟩)
  --> z : ¬live c v = 0  ⊢ (long)
  have L : ls (vC v) (bc1 c v) ≤ ls (vC v) (lc (l+1)) := (ls_up b.L b.o.C).le _ _ (by simp [bc1, E, bhead_ok _ _ b.L])
  rw [← Ico_filter_lt_of_le_right L, sum_filter, ← sum_add_distrib, mul_sum]
  refine sum_congr rfl fun t m => ?_
  --> t : ℕ;  m : t ∈ Ico (ls (vC v) (lc l)) (ls (vC v) (lc (l + 1)))
  --> ⊢ (term V (KS (4 * ceI c)) v l (bhd c v) (bK c v) (kt (8 * ceI c)) (kt (8 * ceI c + 1)) (ls (vC v) (bc1 c v)) t + if t < ls (vC v) (bc1 c v) then lin (chiV V) (bhd c v) (bK c v) (kt (8 * ceI c)) (kt (8 * ceI c + 1)) v (pl (vC v) l t) else 0) = sgn (ceK c) * ↑(bK c v) * (cU (pl (vC v) l t / 4096) * cv (V (hl (bhd c v)) (hk (bhd c v))) v (kp (4 * ceI c)) (ep (pl (vC v) l t)))
  simp only [b.lin f (ent_of b.L b.o.C m), term, dif, tv, sgn_add, H.2.2.1, cU, kp]
  rw [sgn.eq_1 (vT v)]
  split_ifs <;> push_cast <;> ring
lemma cv_base (q : Q < 223) : cv W (vs Q) ∅ P = W P (qs Q) ∧ cv W (vs Q) P ∅ = W P (qs Q) := by
  obtain ⟨o, e⟩ := var_of (i := 0) q (by simp)
  --> o : vs Q + 0 < 36589;  e : vQ (vs Q + 0) = Q
  replace o := varOk o
  --> o : VarOk (vs Q + 0)
  rw [add_zero] at o e
  --> e : vQ (vs Q) = Q;  o : VarOk (vs Q)
  simp [cv, cn, va, ← pdl_nil (a := vsel ..), o.word, ← o.len.2.1, vS, vl, e, sites, qs]
lemma ul_LJ : ul LJ = 0 := by simp [ul, fa3.2.2.1]
lemma CellOk.total (k : CellOk c) (f : Fam V) (R : NL ≤ c → Rc V (hl (ceH c)) (ul (hl (ceH c))) 1) :
    csum (brem V) c + csum (blin (chiV V)) c = cval V c + if c < NL then Dq (ldeg c) * ∑ i ∈ Ico (cs (lc c)) (cs (lc (c+1))), cU i * V 0 0 (kp (ck i)) ∅ else 0 := by
  rw [csum, csum, ← sum_add_distrib, ← Nat.sub_add_cancel nvar_le.1, sum_range_succ', k.block f nvar_le.1 rfl]
  obtain ⟨b, -, z, H⟩ := k.blk nvar_le.1 rfl
  --> b : Blk (KS (4 * ceI c)) (vs (hq (ceH c)) + 0) (blev (ceH c) (vs (hq (ceH c)) + 0)) (bhd c (vs (hq (ceH c)) + 0)) (bK c (vs (hq (ceH c)) + 0)) (kt (8 * ceI c)) (kt (8 * ceI c + 1))
  --> z : vC (vs (hq (ceH c)) + 0) = 0 ↔ 0 = 0
  --> H : Hd (bhd c (vs (hq (ceH c)) + 0)) (hn (ceH c) + (ldeg (blev (ceH c) (vs (hq (ceH c)) + 0)) - vN (vs (hq (ceH c)) + 0))) (vR (vs (hq (ceH c)) + 0)) (ceK c + vT (vs (hq (ceH c)) + 0)) (if vC (vs (hq (ceH c)) + 0) = 0 then hl (ceH c) + 1 else hl (ceH c)) (if vC (vs (hq (ceH c)) + 0) = 0 then 0 else hk (ceH c) + 1)
  --> ⊢ (long)
  simp only [H.eq b.o f]
  have e (j) : (j * 4096 + 2048) / 4096 = j := by omega
  simp only [iff_true, add_zero] at z
  --> z : vC (vs (hq (ceH c))) = 0  ⊢ (long)
  obtain h | h := lt_or_ge c NL
  --> h : c < NL  ⊢ (long)
  · simp only [k.lo h] at z
    --> z : vC (vs 0) = 0  ⊢ (long)
    simp [k.lo h, z, cval, h, nvar, vs_succ, bK, blev, ls, pl, e, ep, card_eq_zero.1 ((k.key.card.trans k.n).trans (k.lo h).1), cv_base, f.pure (c+1), sgn]
  --> h : NL ≤ c  ⊢ (long)
  have Z := card_eq_zero.1 ((clOk (i := cs (lc NL)) le_rfl (by simp [fa3.2.2.2.2.1])).1.trans ((levOk le_rfl).2.2.2.1.2 rfl))
  --> Z : kp (ck (cs (lc NL))) = ∅  ⊢ (long)
  rw [cval, if_neg h.not_gt, if_neg h.not_gt, R h _ _ _ k.Q, add_zero (_ * _), mul_add (_ * _), add_comm]
  congr 1
  · simp [z, bK, blev, (k.hi h).1, ls, pl, e, ep, fa3.2.2.2.2.1, Z, cv_base k.Q, cU, fa3.2.2.2.2.2.1, sgn.eq_1 576460752303423488, cK]
    --> ⊢ sgn (ceK c) * (↑(ceK c / 2) * (↑(hk (ceH c)) + 1)) * (288230376151711744 / 2 ^ 58 * V (hl (ceH c) + 1) 0 (kp (4 * ceI c)) (qs (hq (ceH c)))) = sgn (ceK c) * ↑(ceK c / 2) * (↑(hk (ceH c)) + 1) * V (hl (ceH c) + 1) 0 (kp (4 * ceI c)) (qs (hq (ceH c)))
    ring
  --> ⊢ ∑ k ∈ range (nvar (ceH c) - Nat.succ 0), (brem V c (vs (hq (ceH c)) + (k + 1)) + blin (chiV V) c (vs (hq (ceH c)) + (k + 1))) = cK c * (↑(hk (ceH c)) + 1) * (br (V (hl (ceH c)) (hk (ceH c) + 1)) (hq (ceH c)) (kp (4 * ceI c)) ⬝ᵥ ul (hl (ceH c)) / ↑(hk (ceH c) + 1))
  rw [Nat.cast_succ, mul_assoc, mul_div_cancel₀ _ (by positivity)]
  --> ⊢ ∑ k ∈ range (nvar (ceH c) - Nat.succ 0), (brem V c (vs (hq (ceH c)) + (k + 1)) + blin (chiV V) c (vs (hq (ceH c)) + (k + 1))) = cK c * br (V (hl (ceH c)) (hk (ceH c) + 1)) (hq (ceH c)) (kp (4 * ceI c)) ⬝ᵥ ul (hl (ceH c))
  by_cases j : hl (ceH c) = LJ
  --> j : hl (ceH c) = LJ
  · simp [nvar, j, ul_LJ]
  --> j : ¬hl (ceH c) = LJ
  rw [br_dot (ul_inv k.l) (ul_par k.l.le), k.key.card, k.n]
  --> ⊢ … = cK c * if dead (hl (ceH c)) (hq (ceH c)) (hn (ceH c)) = 1 then 0 else ∑ i ∈ range (3 ^ nq (hq (ceH c)) - 1), 2 ^ vT (vs (hq (ceH c)) + (i + 1)) * cv (V (hl (ceH c)) (hk (ceH c) + 1)) (vs (hq (ceH c)) + (i + 1)) (kp (4 * ceI c)) ⬝ᵥ ul (hl (ceH c))
  split_ifs with d
  --> d : dead (hl (ceH c)) (hq (ceH c)) (hn (ceH c)) = 1  ⊢ … = cK c * 0
  · simp [nvar, d]
  --> d : ¬dead (hl (ceH c)) (hq (ceH c)) (hn (ceH c)) = 1
  --> ⊢ ∑ k ∈ range (nvar (ceH c) - Nat.succ 0), (brem V c (vs (hq (ceH c)) + (k + 1)) + blin (chiV V) c (vs (hq (ceH c)) + (k + 1))) = cK c * ∑ i ∈ range (3 ^ nq (hq (ceH c)) - 1), 2 ^ vT (vs (hq (ceH c)) + (i + 1)) * cv (V (hl (ceH c)) (hk (ceH c) + 1)) (vs (hq (ceH c)) + (i + 1)) (kp (4 * ceI c)) ⬝ᵥ ul (hl (ceH c))
  have n : nvar (ceH c) = 3 ^ nq (hq (ceH c)) := by simp [nvar, j, d, vs_succ]
  rw [← n, mul_sum]
  --> ⊢ … = ∑ i ∈ range (nvar (ceH c) - 1), cK c * (2 ^ vT (vs (hq (ceH c)) + (i + 1)) * …)
  refine sum_congr rfl fun i l => ?_
  --> i : ℕ;  l : i ∈ range (nvar (ceH c) - 1)
  --> ⊢ brem V c (vs (hq (ceH c)) + (i + 1)) + blin (chiV V) c (vs (hq (ceH c)) + (i + 1)) = …
  have l := Nat.add_lt_of_lt_sub (mem_range.1 l)
  --> l : i + 1 < nvar (ceH c)
  obtain ⟨b, -, z, H⟩ := k.blk l rfl
  --> b : Blk (KS (4 * ceI c)) (vs (hq (ceH c)) + (i + 1)) (blev (ceH c) (vs (hq (ceH c)) + (i + 1))) (bhd c (vs (hq (ceH c)) + (i + 1))) (bK c (vs (hq (ceH c)) + (i + 1))) (kt (8 * ceI c)) (kt (8 * ceI c + 1))
  --> z : vC (vs (hq (ceH c)) + (i + 1)) = 0 ↔ i + 1 = 0
  --> H : Hd (bhd c (vs (hq (ceH c)) + (i + 1))) (hn (ceH c) + (ldeg (blev (ceH c) (vs (hq (ceH c)) + (i + 1))) - vN (vs (hq (ceH c)) + (i + 1)))) (vR (vs (hq (ceH c)) + (i + 1))) (ceK c + vT (vs (hq (ceH c)) + (i + 1))) (if vC (vs (hq (ceH c)) + (i + 1)) = 0 then hl (ceH c) + 1 else hl (ceH c)) (if vC (vs (hq (ceH c)) + (i + 1)) = 0 then 0 else hk (ceH c) + 1)
  rw [k.block f l rfl, cv_dot b.o (by omega) k.l.le]
  simp only [H.eq b.o f, z, bK, blev, Nat.succ_ne_zero, false_and, if_false, cK, p2, Nat.cast_mul, Nat.cast_pow, Nat.cast_ofNat, mul_assoc]
lemma okh_all (h : i < 254) (l : j < 8) : okh i j (hsrc i) = 1 := by
  simpa only [show (8*i+j) / 8 = i ∧ (8*i+j) % 8 = j by omega] using (fa10.2.2 (8*i+j) (by omega)).1
lemma hsrc_lt (h : i < 254) : hsrc i < 4 * NI := by have := okh_all (j := 0) h (by omega); rw [okh, ite_one] at this; /-> this : hsrc i < 4 * NI ∧ (hP i / 128 % 512 + 3) % 64 ≤ 6 ∧ kn (hsrc i) = hP i / 16 % 8 ∧ nq (kQ (hsrc i)) = hP i / 2 % 8 ∧ (kn (hsrc i) ≤ 0 ∨ leg 0 (kt (2 * hsrc i)) (kt (2 * hsrc i + 1)) 0 0 0 0 0 + hP i / 128 % 512 = hP i / 65536 / 512 ^ 0 % 512 + 2048) ∧ (nq (kQ (hsrc i)) ≤ 0 ∨ ps (kQ (hsrc i)) 0 + hP i / 128 % 512 = hQ i / 512 ^ 0 % 512 + 256) -/ exact this.1
class Exact : Prop where out (χ : ℕ → ℝ) : Lin χ = 0
lemma telescope [Exact] (f : Fam V) : src (fun Q P => V 0 0 P (qs Q)) = ∑ c ∈ range NCE, (cval V c - csum (blin (chiV V)) c) + (GOAL - 1125899906842624) * V 0 0 {0} ∅ := by
  have E := Exact.out (chiV V)
  --> E : Lin (chiV V) = 0
  have e (a) : chiV V (a * 4096) = V 0 0 (kp (4 * a)) (qs (kQ (4 * a))) := by simpa [hk, hl] using @chiV_eq _ _ a 0 V
  obtain ⟨x, h⟩ := card_eq_one.1 ((@keyOk _ _ 4 (by have := fa2.1; omega)).card.trans fa2.2.1)
  --> x : Pt;  h : kp 4 = {x}
  have o : chiV V 4096 = V 0 0 {0} ∅ := by simpa [e 1, h, fa2.2.2.1] using f.inv 0 0 0 x {0} ∅
  rw [Lin, o] at E
  --> E : ∑ c ∈ range NCE, csum (blin (chiV V)) c + ((∑ i ∈ range 254, sgn (hP i) * (↑(hK i) * chiV V (hsrc i / 4 * 4096)) - ∑ c ∈ range NCE, if c < NL then 0 else sgn (ceK c) * (↑(ceK c / 2 * (hk (ceH c) + 1)) * chiV V (ceI c * 4096 + ceH c / 65536))) - (↑GOAL - 1125899906842624) * V 0 0 {0} ∅) = 0
  rw [src, sum_sub_distrib]
  --> ⊢ ∑ i ∈ range 254, sgn (hP i) * (↑(hK i) * V 0 0 (kp (hsrc i)) (qs (kQ (hsrc i)))) = ∑ x ∈ range NCE, cval V x - ∑ x ∈ range NCE, csum (blin (chiV V)) x + …
  have {a b c d x y : ℝ} (E : a + (b - c - d) = 0) (p : b = x) (q : c = y) : x = y - a + d := by linarith only [E, p, q]
  refine this E (sum_congr rfl fun i l => ?_) (sum_congr rfl fun c l => ?_) <;> rw [mem_range] at l
  --> i : ℕ;  l : i < 254  ⊢ sgn (hP i) * (↑(hK i) * chiV V (hsrc i / 4 * 4096)) = …
  · obtain ⟨-, -, o, a, b⟩ := key_mov (a := hsrc i / 4) (g := hsrc i % 4) (by have := hsrc_lt l; omega) (by omega)
    --> o : Pt;  a : kp (4 * (hsrc i / 4) + hsrc i % 4) = mov (hsrc i % 4) o (kp (4 * (hsrc i / 4)))
    --> b : qs (kQ (4 * (hsrc i / 4) + hsrc i % 4)) = mov (hsrc i % 4) o (qs (kQ (4 * (hsrc i / 4))))
    rw [Nat.div_add_mod] at a b
    --> a : kp (hsrc i) = mov (hsrc i % 4) o (kp (4 * (hsrc i / 4)))
    --> b : qs (kQ (hsrc i)) = mov (hsrc i % 4) o (qs (kQ (4 * (hsrc i / 4))))
    rw [a, b, f.inv, e]
  --> c : ℕ;  l : c < NCE
  --> ⊢ (if c < NL then 0 else sgn (ceK c) * (↑(ceK c / 2 * (hk (ceH c) + 1)) * chiV V (ceI c * 4096 + ceH c / 65536))) = cval V c
  · simp [chiV_eq ((cellOk l).k.trans (by omega)), cval, cK, (cellOk l).q, mul_assoc]

def wth (z h : ℕ) : ℝ := wt z (hl h) (hk h) (hq h) (hn h)
lemma Blk.bound (b : Blk B v l h K w0 w1) (f : Fam V) (d : Bd z V) (E : Ent (vC v) l e) : |tv V B v h e| ≤ wth z h := by
  obtain ⟨-, e⟩ | ⟨S, r, -, n, e⟩ := b.res E rfl
  --> E : Ent (vC v) l e✝;  e : ∀ (W : Cfg → Cfg → ℝ), cv W v (cfg B) (ep e✝) = 0
  --> ⊢ |tv V B v h e✝| ≤ wth z h
  · simp [tv, e, wth, wt_nonneg]
  --> E : Ent (vC v) l e✝;  S : Finset ℕ
  --> r : Rep S ((fun x => key x h w0 w1 v e✝) 0) ((fun x => key x h w0 w1 v e✝) 1) ((fun x => key x h w0 w1 v e✝) 2) ((fun x => key x h w0 w1 v e✝) 3) ((fun x => key x h w0 w1 v e✝) 4) ((fun x => key x h w0 w1 v e✝) 5) ((fun x => key x h w0 w1 v e✝) 6)
  --> n : #S = hn h
  --> e : ∀ (V : Val), Fam V → ∀ (l k : ℕ), cv (V l k) v (cfg B) (ep e✝) = sgn (vT v) * V l k (cfg S) (qs (vR v))
  --> ⊢ |tv V B v h e✝| ≤ wth z h
  · simpa [tv, e V f, wth, b.Q, r.1.card, n] using d _ (hk h) _ (cfg S) b.hl b.o.R
lemma Blk.dead (b : Blk B v l h K w0 w1) (E : Ent (vC v) l e) (z : key 0 h w0 w1 v e = 1152921504606846976) : tv V B v h e = 0 := by
  obtain ⟨-, e⟩ | ⟨S, r, -⟩ := b.res E rfl
  --> E : Ent (vC v) l e✝;  z : key 0 h w0 w1 v e✝ = 1152921504606846976
  --> e : ∀ (W : Cfg → Cfg → ℝ), cv W v (cfg B) (ep e✝) = 0  ⊢ tv V B v h e✝ = 0
  exacts [by simp [tv, e], (r.lt.ne z).elim]
lemma Blk.kid (b : Blk B v l h K w0 w1) (f : Fam V) (E : Ent (vC v) l e) (H : Hd g (hn h) (vR v) s (Pg.hl h) (hk h)) :
    Kid (nv z V) (key · g w0 w1 v e) (sgn s * (tv V B v h e / wth z h)) := by
  rw [wth, b.Q]
  --> ⊢ Kid (nv z V) (fun x => key x g w0 w1 v e) (sgn s * (tv V B v h e / wt z (Pg.hl h) (hk h) (vR v) (hn h)))
  exact (b.res E H.1).kid b.o f (by simpa [key])
lemma Blk.wq (b : Blk B v l h K w0 w1) (l : z < 3) : Flo (Wq z h) (Gz z * wth z h * 2^40) ∧ Wq z h < 2^64 := by
  rw [Wq]
  --> ⊢ Flo (rho (Gz z * Wb z (Pg.hl h) (hk h) (hq h) (hn h)) (hn h) (nq (hq h))) (↑(Gz z) * wth z h * 2 ^ 40) ∧ rho (Gz z * Wb z (Pg.hl h) (hk h) (hq h) (hn h)) (hn h) (nq (hq h)) < 2 ^ 64
  refine ⟨by convert flo_rho _ _ _ using 1; simp [wth, wt]; field_simp, ?_⟩
  --> ⊢ rho (Gz z * Wb z (Pg.hl h) (hk h) (hq h) (hn h)) (hn h) (nq (hq h)) < 2 ^ 64
  have := okw_all b.hl (b.Q ▸ b.o.R) b.n (hk h)
  --> this : okw (Pg.hl h) (min (hk h) 1) (hq h) (hn h) = 1
  have e (z l k Q n) : Wb z l (min k 1) Q n = Wb z l k Q n := by simp [Wb, Wh]
  simp only [okw, ite_one, e] at this
  interval_cases z <;> omega
lemma nsel_le : nsel z h ≤ nvar h := by have := @nvar_le _ _ h; rw [nsel]; /-> this : 0 < nvar h ∧ nvar h ≤ 3 ^ nq (hq h)  ⊢ (if z ≠ 0 then if hl h < LJ then nvar h else 0 else if (hn h + nq (hq h)) % 2 = 1 then 0 else if ldeg (hl h) % 2 = 1 then min 1 (hq h) else nvar h) ≤ nvar h -/ split_ifs <;> omega
lemma CellOk.skip (k : CellOk c) (f : Fam V) (d : Bd (z+1) V) (l : i < nvar (ceH c)) (n : nsel z (ceH c) ≤ i) (e : v = vs (hq (ceH c)) + i) :
    brem V c v = 0 ∧ blin (chiV V) c v = 0 := by
  obtain ⟨b, q, x, H⟩ := k.blk l e
  --> b : Blk (KS (4 * ceI c)) v (blev (ceH c) v) (bhd c v) (bK c v) (kt (8 * ceI c)) (kt (8 * ceI c + 1))
  --> q : vQ v = hq (ceH c);  x : vC v = 0 ↔ i = 0
  --> H : Hd (bhd c v) (hn (ceH c) + (ldeg (blev (ceH c) v) - vN v)) (vR v) (ceK c + vT v) (if vC v = 0 then hl (ceH c) + 1 else hl (ceH c)) (if vC v = 0 then 0 else hk (ceH c) + 1)
  have T (t) (m : t ∈ _) := have E := ent_of b.L b.o.C m; show tv V (KS (4 * ceI c)) v (bhd c v) (pl (vC v) (blev (ceH c) v) t) = 0 by
    by_cases s : #(ep (pl (vC v) (blev (ceH c) v) t)) < nq (vC v)
    --> s : #(ep (pl (vC v) (blev (ceH c) v) t)) < nq (vC v)
    · simp [tv, b.o.small s]
    --> s : ¬#(ep (pl (vC v) (blev (ceH c) v) t)) < nq (vC v)
    rw [ep, card_mov, (ckOk _).card, E.1] at s
    --> s : ¬ldeg (blev (ceH c) v) < nq (vC v)
    suffices Wb (z+1) (hl (bhd c v)) (hk (bhd c v)) (vR v) (hn (bhd c v)) = 0 by simpa [wth, wt, b.Q, this] using b.bound f d E
    have a := b.o.len.2.2; have t := (levOk le_rfl).2.2.2.1.2 rfl; have u := H.2.2.2.2
    --> m : t✝ ∈ Ico (ls (vC v) (lc (blev (ceH c) v))) (ls (vC v) (lc (blev (ceH c) v + 1)))
    --> E : Ent (vC v) (blev (ceH c) v) (pl (vC v) (blev (ceH c) v) t✝)
    --> a : nq (vC v) = vN v + vT v ∧ nq (vQ v) = vN v + nq (vR v) ∧ vN v + vT v ≤ 6;  t : ldeg NL = 0
    --> u : vR v ≠ 0 → (hl (bhd c v) = if vC v = 0 then hl (ceH c) + 1 else hl (ceH c)) ∧ hk (bhd c v) = if vC v = 0 then 0 else hk (ceH c) + 1
    rw [q] at a
    --> a : nq (vC v) = vN v + vT v ∧ nq (hq (ceH c)) = vN v + nq (vR v) ∧ vN v + vT v ≤ 6
    rw [H.1]
    --> ⊢ Wb (z + 1) (hl (bhd c v)) (hk (bhd c v)) (vR v) (hn (ceH c) + (ldeg (blev (ceH c) v) - vN v)) = 0
    clear * - a t u s n x l k
    obtain _ | z := z <;> simp [nsel, nvar, Wb] at l n ⊢
    --> l : i < if hl (ceH c) = LJ ∨ dead (hl (ceH c)) (hq (ceH c)) (hn (ceH c)) = 1 then 1 else vs (hq (ceH c) + 1) - vs (hq (ceH c))
    --> n : (if (hn (ceH c) + nq (hq (ceH c))) % 2 = 1 then 0 else if ldeg (hl (ceH c)) % 2 = 1 then min 1 (hq (ceH c)) else if hl (ceH c) = LJ ∨ dead (hl (ceH c)) (hq (ceH c)) (hn (ceH c)) = 1 then 1 else vs (hq (ceH c) + 1) - vs (hq (ceH c))) ≤ i
    --> ⊢ 1 - (hn (ceH c) + (ldeg (blev (ceH c) v) - vN v) + nq (vR v)) % 2 = 0 ∨ Wh (hl (bhd c v)) (hk (bhd c v)) (vR v) … = 0
    · have : hq (ceH c) = 0 → hn (ceH c) + nq (hq (ceH c)) = 0 := fun h => by simp [k.lo (not_le.1 fun l => (k.hi l).1 h)]
      left; simp only [dead, mul_eq_one] at l n; unfold blev at s ⊢; clear u; split_ifs at l n s ⊢ <;> omega
    --> l : i < if hl (ceH c) = LJ ∨ dead (hl (ceH c)) (hq (ceH c)) (hn (ceH c)) = 1 then 1 else vs (hq (ceH c) + 1) - vs (hq (ceH c))
    --> n : (if hl (ceH c) < LJ then if hl (ceH c) = LJ ∨ dead (hl (ceH c)) (hq (ceH c)) (hn (ceH c)) = 1 then 1 else vs (hq (ceH c) + 1) - vs (hq (ceH c)) else 0) ≤ i
    --> ⊢ ¬vR v = 0 → hl (bhd c v) ≤ LJ → W3 (hl (bhd c v)) (min (hk (bhd c v)) 1) (vR v) (fold … 12) = 0
    · intros; exfalso; clear a t s; /-> a✝¹ : ¬vR v = 0;  a✝ : hl (bhd c v) ≤ LJ  ⊢ False -/ lia
  --> T : ∀ t ∈ Ico (ls (vC v) (lc (blev (ceH c) v))) (ls (vC v) (lc (blev (ceH c) v + 1))), tv V (KS (4 * ceI c)) v (bhd c v) (pl (vC v) (blev (ceH c) v) t) = 0
  have B : brem V c v = 0 := by simp +contextual [brem, term, T]
  have := k.block f l e
  --> this : brem V c v + blin (chiV V) c v = sgn (ceK c) * ↑(bK c v) * ∑ t ∈ Ico (ls (vC v) (lc (blev (ceH c) v))) (ls (vC v) (lc (blev (ceH c) v + 1))), cU (pl (vC v) (blev (ceH c) v) t / 4096) * cv (V (hl (bhd c v)) (hk (bhd c v))) v (kp (4 * ceI c)) (ep (pl (vC v) (blev (ceH c) v) t))
  rw [sum_eq_zero fun t m => mul_eq_zero_of_right _ (by simpa [tv, sgn_eq, kp] using T t m)] at this
  --> this : brem V c v + blin (chiV V) c v = sgn (ceK c) * ↑(bK c v) * 0
  simpa [B] using this
lemma kb_up : Up kb 0 2453 := fun i _ l => (fa5.2.2.2 i l).1
lemma bucket (l : i < 2453) (m : c ∈ Ico (kb i) (kb (i+1))) : c < NCE ∧ NL ≤ c ∧ hn (ceH c) = i % 11 ∧ hq (ceH c) = i / 11 ∧ hl (ceH c) = LJ ∧ hk (ceH c) = 0 := by
  rw [mem_Ico] at m
  --> m : kb i ≤ c ∧ c < kb (i + 1)
  have := (fa5.2.2.2 i l).2 (c - kb i) (by omega)
  --> this : ceH (kb i + (c - kb i)) = i % 11 + i / 11 * 64 + 65536 * LJ
  rw [Nat.add_sub_cancel' m.1] at this
  --> this : ceH c = i % 11 + i / 11 * 64 + 65536 * LJ
  rw [hn, hq, hl, hk, this]
  --> ⊢ c < NCE ∧ NL ≤ c ∧ (i % 11 + i / 11 * 64 + 65536 * LJ) % 64 = i % 11 ∧ (i % 11 + i / 11 * 64 + 65536 * LJ) / 64 % 512 = i / 11 ∧ (i % 11 + i / 11 * 64 + 65536 * LJ) / 65536 % 64 = LJ ∧ (i % 11 + i / 11 * 64 + 65536 * LJ) / 4194304 = 0
  have := kb_up.le 0 i; have := kb_up.le (i+1) 2453; have := fa5.1; have := fa5.2.1; have := fa3.1.trans fa3.2.1
  --> this✝³ : kb 0 ≤ kb i;  this✝² : kb (i + 1) ≤ kb 2453;  this✝¹ : kb 0 = NL;  this✝ : kb 2453 ≤ NCE
  --> this : LJ < 63
  and_intros <;> lia
lemma telescope2 [Exact] (f : Fam V) (d : Bd 2 V) (R : ∀ l < LJ, Rc V l (ul l) 1) :
    src (fun Q P => V 0 0 P (qs Q)) = ∑ c ∈ range NCE, csum (brem V) c + ∑ c ∈ Ico (kb 0) (kb 2453), cval V c := by
  have z (P) : V 0 0 P ∅ = 0 := by simpa [wt, Wb] using d 0 0 0 P
  rw [telescope f, z, mul_zero, add_zero, ← inter_eq_right.2 (show Ico (kb 0) (kb 2453) ⊆ range NCE by have := fa5.2.1; grind), ← sum_ite_mem, ← sum_add_distrib]
  --> ⊢ ∑ c ∈ range NCE, (cval V c - csum (blin (chiV V)) c) = ∑ x ∈ range NCE, (csum (brem V) x + if x ∈ Ico (kb 0) (kb 2453) then cval V x else 0)
  refine sum_congr rfl fun c l => ?_
  --> c : ℕ;  l : c ∈ range NCE
  --> ⊢ cval V c - csum (blin (chiV V)) c = csum (brem V) c + if c ∈ Ico (kb 0) (kb 2453) then cval V c else 0
  have k := cellOk (mem_range.1 l)
  --> k : CellOk c
  have M : c ∈ Ico (kb 0) (kb 2453) ↔ NL ≤ c ∧ hl (ceH c) = LJ := by
    refine mem_Ico.trans ⟨fun h => ?_, by have := k.hi; have := fa5.1; /-> this✝ : NL ≤ c → hq (ceH c) ≠ 0 ∧ ceK c < 1152921504606846976 ∧ (c < kb 2453 ∨ hl (ceH c) ≠ LJ);  this : kb 0 = NL  ⊢ NL ≤ c ∧ hl (ceH c) = LJ → kb 0 ≤ c ∧ c < kb 2453 -/ omega⟩
    --> h : kb 0 ≤ c ∧ c < kb 2453  ⊢ NL ≤ c ∧ hl (ceH c) = LJ
    obtain ⟨i, -, l, j, a, e⟩ := cover kb h.1 h.2
    --> i : ℕ;  l : i < 2453;  j : ℕ;  a : kb i + j < kb (i + 1);  e : c = kb i + j
    simp [bucket (c := c) l (by simpa [e])]
  simp only [M]
  --> ⊢ cval V c - csum (blin (chiV V)) c = csum (brem V) c + if NL ≤ c ∧ hl (ceH c) = LJ then cval V c else 0
  obtain h | h := lt_or_ge (hl (ceH c)) LJ
  --> h : hl (ceH c) < LJ
  · simpa [z, h.ne, sub_eq_iff_eq_add] using (k.total f fun _ => R _ h).symm
  --> h : LJ ≤ hl (ceH c)
  have this (i l) := k.skip (i := i) f d (mem_range.1 l) (by simp [nsel, h.not_gt]) rfl
  --> this : ∀ i ∈ range (nvar (ceH c)), brem V c (vs (hq (ceH c)) + i) = 0 ∧ blin (chiV V) c (vs (hq (ceH c)) + i) = 0
  simp +contextual only [csum, this, sum_const_zero, sub_zero, zero_add]
  --> ⊢ cval V c = if NL ≤ c ∧ hl (ceH c) = LJ then cval V c else 0
  refine (ite_eq_left_iff.2 fun a => .symm ?_).symm
  --> a : ¬(NL ≤ c ∧ hl (ceH c) = LJ)  ⊢ cval V c = 0
  rw [cval, ite_eq_left_iff]
  --> ⊢ ¬c < NL → cK c * (↑(hk (ceH c)) + 1) * V (hl (ceH c)) (hk (ceH c)) (kp (4 * ceI c)) (qs (hq (ceH c))) = 0
  refine fun b => mul_eq_zero_of_right _ ?_
  --> b : ¬c < NL  ⊢ V (hl (ceH c)) (hk (ceH c)) (kp (4 * ceI c)) (qs (hq (ceH c))) = 0
  simpa [wt, Wb, show LJ < hl (ceH c) by omega] using d _ _ _ _ k.l.le k.Q


end Pg
end
end

section -- G.Blind

noncomputable section
namespace Pg
open Chance Finset
variable [Given] [Torus] {S A B : Finset ℕ} {a c e f g h i j k l m n o q s t v z C K Q w0 w1 w2 w3 w4 w5 w6 : ℕ} {P : Cfg} {V : Val} {W : Cfg → Cfg → ℝ} {r x y : ℝ} {u : Vec}
lemma Zone.strata {α} {R : α → ℝ → Prop} {F p} (h : Zone R a e F x) (z : R p 0) (l : 0 < q) :
    Zone (Zone R 0 q) 0 ((e - a + q - 1) / q) (fun i u => if i * q + u < e - a then F (a + (i * q + u)) else p) x :=
  ((h.shift (F' := fun u => F (a + u)) (by have := h.1; omega) (by simp)).pad z (le_ceil _ l)).split
lemma step_ok {w} (h : Flo w x) (l : w < 2^64) (k : K ≤ 2^65) (e) : 0 < bstep K w e ∧ K * bstep K w e / 2^58 * x / 2^34 ≤ 154618822656 := by
  grw [h.2]
  --> ⊢ 0 < bstep K w e ∧ ↑K * ↑(bstep K w e) / 2 ^ 58 * (↑w + 1) / 2 ^ 34 ≤ 154618822656
  simp only [bstep]
  --> ⊢ (0 < if muls (mulq K (bguess K w e + 1) + 1) (w + 1) < 154618822656 then bguess K w e + 1 else 1) ∧ ↑K * ↑(if muls (mulq K (bguess K w e + 1) + 1) (w + 1) < 154618822656 then bguess K w e + 1 else 1) / 2 ^ 58 * (↑w + 1) / 2 ^ 34 ≤ 154618822656
  generalize bguess K w e = q
  --> q : ℕ
  --> ⊢ (0 < if muls (mulq K (q + 1) + 1) (w + 1) < 154618822656 then q + 1 else 1) ∧ ↑K * ↑(if muls (mulq K (q + 1) + 1) (w + 1) < 154618822656 then q + 1 else 1) / 2 ^ 58 * (↑w + 1) / 2 ^ 34 ≤ 154618822656
  split_ifs with c <;> refine ⟨by omega, ?_⟩
  --> c : muls (mulq K (q + 1) + 1) (w + 1) < 154618822656
  --> ⊢ ↑K * ↑(q + 1) / 2 ^ 58 * (↑w + 1) / 2 ^ 34 ≤ 154618822656
  · grw [(flo_mulq _ _).2, ← Nat.cast_add_one, ← Nat.cast_add_one, (flo_muls _ _).2]
    --> ⊢ ↑(muls (mulq K (q + 1) + 1) (w + 1)) + 1 ≤ 154618822656
    exact_mod_cast c
  --> c : ¬muls (mulq K (q + 1) + 1) (w + 1) < 154618822656
  --> ⊢ ↑K * ↑1 / 2 ^ 58 * (↑w + 1) / 2 ^ 34 ≤ 154618822656
  · grw [k, ← Nat.cast_add_one, Nat.add_one_le_of_lt l]
    --> ⊢ ↑(2 ^ 65) * ↑1 / 2 ^ 58 * ↑(2 ^ 64) / 2 ^ 34 ≤ 154618822656
    norm_num
def BK (z : ℕ) (V : Val) (F : ℕ → ℕ) (r : ℝ) : Prop := Kid (nv z V) F r ∧ (F 0 < 1152921504606846976 → wth z (F 7) ≠ 0)
lemma BK.dead : BK z V (fun _ => 1152921504606846976) 0 := ⟨.dead rfl le_rfl, by simp⟩
lemma abs_dif : |dif h K e a| = |(K * (cl (4 * (e / 4096) + 2) / 2 : ℕ) / 2^58 - a : ℝ)| := by simp [dif]
lemma frac_zone {α} {R : α → ℝ → Prop} {a b c} (p : 0 ≤ x) (l : x ≤ n) (u : y ≤ 1) (A : 0 < x → R a y) (B : R b 1) (C : R c 0) :
    Zone R 0 n (fun s => if (s + 1 : ℕ) ≤ x then a else if s < x then b else c) (x * y) := by
  refine .of (fun s => if (s + 1 : ℕ) ≤ x then y else if s < x then 1 else 0) (fun s _ => ?_) ?_
  --> s : ℕ;  x✝ : s < n
  --> ⊢ R (if ↑(s + 1) ≤ x then a else if ↑s < x then b else c) (if ↑(s + 1) ≤ x then y else if ↑s < x then 1 else 0)
  · split_ifs with h; /-> h : ↑(s + 1) ≤ x  ⊢ R a y -/ exacts [A (h.trans_lt' (by positivity)), B, C]
  --> ⊢ x * y ≤ ∑ u ∈ range n, if ↑(u + 1) ≤ x then y else if ↑u < x then 1 else 0
  refine le_trans (b := (∑ s ∈ range n, (min ↑(s + 1) x - min ↑s x)) * y) (by rw [sum_range_sub fun s : ℕ => min (s : ℝ) x]; simp [p, l]) ?_
  --> ⊢ (∑ s ∈ range n, (min (↑(s + 1)) x - min (↑s) x)) * y ≤ …
  rw [sum_mul]
  --> ⊢ ∑ i ∈ range n, (min (↑(i + 1)) x - min (↑i) x) * y ≤ …
  gcongr with s
  --> s : ℕ;  a✝ : s ∈ range n
  --> ⊢ (min (↑(s + 1)) x - min (↑s) x) * y ≤ if ↑(s + 1) ≤ x then y else if ↑s < x then 1 else 0
  simp only [min_def, Nat.cast_succ]
  --> ⊢ ((if ↑s + 1 ≤ x then ↑s + 1 else x) - if ↑s ≤ x then ↑s else x) * y ≤ if ↑s + 1 ≤ x then y else if ↑s < x then 1 else 0
  split_ifs <;> nlinarith
lemma Blk.bterm (b : Blk B v l h K w0 w1) (f : Fam V) (d : Bd (z+1) V) (E : Ent (vC v) l (pl (vC v) l t)) (p : 0 < m)
    (L : |dif h K (pl (vC v) l t) (if t < n then tclaim h K w0 w1 v (pl (vC v) l t) else 0)| * (Gz (z+1) * wth (z+1) h * 2^40) / 2^34 * q ≤ m * 154618822656) :
    Ex 2 3 (BK (z+1) V) (fun d j => bterm z j h K w0 w1 v (pl (vC v) l t) t n q m (randint d 2 154618822656)) (Gz (z+1) * 64 / 154618822656 * term V B v l h K w0 w1 n t * q / m) := by
  unfold term
  --> ⊢ Ex 2 3 (BK (z + 1) V) … (↑(Gz (z + 1)) * 64 / 154618822656 * (dif h K (pl (vC v) l t) (if t < n then tclaim h K w0 w1 v (pl (vC v) l t) else 0) * tv V B v h (pl (vC v) l t)) * ↑q / ↑m)
  generalize pl (vC v) l t = e at *
  --> e : ℕ;  E : Ent (vC v) l e
  --> L : |dif h K e (if t < n then tclaim h K w0 w1 v e else 0)| * … / 2 ^ 34 * ↑q ≤ ↑m * 154618822656
  --> ⊢ Ex 2 3 (BK (z + 1) V) (fun d j => Pg.bterm z j h K w0 w1 v e t n q m (randint d 2 154618822656)) (↑(Gz (z + 1)) * 64 / 154618822656 * (dif h K e (if t < n then tclaim h K w0 w1 v e else 0) * tv V B v h e) * ↑q / ↑m)
  obtain ⟨u, U⟩ := unit_div (b.bound f d E)
  --> u : |tv V B v h e / wth (z + 1) h| ≤ 1
  --> U : tv V B v h e / wth (z + 1) h * wth (z + 1) h = tv V B v h e
  obtain ⟨x, X⟩ : ∃ x, x = dif h K e (if t < n then tclaim h K w0 w1 v e else 0) * (Gz (z+1) * wth (z+1) h * q * 2^98) := ⟨_, rfl⟩
  have M : 0 < (m * 2^92 : ℝ) := by positivity
  have F (j s) : Pg.bterm z j h K w0 w1 v e t n q m s = if (s + 1 : ℕ) ≤ |x| / (m * 2^92) then
      key j (mkh (hn h) (hq h) (if x < 0 then 1 else 0) (Pg.hl h) (hk h)) w0 w1 v e else if s < |x| / (m * 2^92) then 1152921504606846977 else 1152921504606846976 := by
    unfold Pg.bterm
    extract_lets su y
    --> su : ℕ;  y : ℝ
    --> ⊢ (if ↑(s + 1) * ↑m * 4951760157141521099596496896 ≤ |y| then key j (mkh (hn h) (hq h) (if y < 0 then 1 else 0) (Pg.hl h) (hk h)) w0 w1 v e else if ↑s * ↑m * 4951760157141521099596496896 < |y| then 1152921504606846977 else 1152921504606846976) = …
    simp only [show y = x by simp only [y, X, su, dif, wth, wt, p2]; push_cast; ring, le_div_iff₀ M, lt_div_iff₀ M, ← mul_assoc]
    --> ⊢ (if … ≤ |x| then … else if ↑s * ↑m * 4951760157141521099596496896 < |x| then 1152921504606846977 else 1152921504606846976) = if ↑(s + 1) * ↑m * 2 ^ 92 ≤ |x| then key j (mkh (hn h) (hq h) (if x < 0 then 1 else 0) (Pg.hl h) (hk h)) w0 w1 v e else if ↑s * ↑m * 2 ^ 92 < |x| then 1152921504606846977 else 1152921504606846976
    norm_num
  have A : |x| / (m * 2^92) ≤ (154618822656 : ℕ) := by
    have : 0 ≤ wth (z+1) h := wt_nonneg
    rw [div_le_iff₀ M, X, abs_mul, abs_of_nonneg (a := _ * _) (by positivity)]
    --> ⊢ |dif h K e (if t < n then tclaim h K w0 w1 v e else 0)| * (↑(Gz (z + 1)) * wth (z + 1) h * ↑q * 2 ^ 98) ≤ ↑154618822656 * (↑m * 2 ^ 92)
    linear_combination 2^92 * L
  refine ((frac_zone (R := BK (z+1) V) (b := fun _ => 1152921504606846977) (by positivity) A (sgn_le (s := if x < 0 then 1 else 0) u)
    (fun p => have H := hd_mkh (b.n.trans_lt (by omega)) b.o.R b.hl; ⟨b.kid f E H, fun _ k => ?_⟩) ⟨.fail rfl le_rfl, by simp⟩ .dead).draw 2 (by omega)).congr
    (fun d => funext fun j => by simp only [F, ite_apply, b.Q]) (le_of_eq ?_)
  --> p : 0 < |x| / (↑m * 2 ^ 92)
  --> H : Hd (mkh (hn h) (vR v) (if x < 0 then 1 else 0) (Pg.hl h) (hk h)) (hn h) (vR v) (if x < 0 then 1 else 0) (Pg.hl h) (hk h)
  --> x✝ : key 0 (mkh (hn h) (vR v) (if x < 0 then 1 else 0) (Pg.hl h) (hk h)) w0 w1 v e < 1152921504606846976
  --> k : wth (z + 1) (key 7 (mkh (hn h) (vR v) (if x < 0 then 1 else 0) (Pg.hl h) (hk h)) w0 w1 v e) = 0
  --> ⊢ False
  · rw [key, if_pos rfl, wth, H.1, H.2.1, (H.eq (P := ∅) (m := ∅) b.o f).2] at k
    --> k : wt (z + 1) (Pg.hl h) (hk h) (vR v) (hn h) = 0
    simp [X, wth, b.Q, k] at p
  --> ⊢ … / ↑m = |x| / (↑m * 2 ^ 92) * (sgn (if x < 0 then 1 else 0) * (tv V B v h e / wth (z + 1) h)) / ↑154618822656
  have : |x| * sgn (if x < 0 then 1 else 0) = x := by split_ifs with c; /-> c : x < 0  ⊢ |x| * sgn 1 = x -/ exacts [by simp [abs_of_neg c], by simpa using c]
  linear_combination -(tv V B v h e / wth (z+1) h / m / 2^92 / 154618822656) * (this + X) - Gz (z+1) * 64 / 154618822656 * dif h K e (if t < n then tclaim h K w0 w1 v e else 0) * q / m * U
lemma lt_ceil (h : 0 < m) : j < (n - i + m - 1) / m ↔ i + m * j < n := by rw [Nat.lt_div_iff_mul_lt h, mul_comm]; /-> ⊢ m * j < n - i + m - 1 - (m - 1) ↔ i + m * j < n -/ omega
lemma Zone.rep {α} {R : α → ℝ → Prop} {F p} (h : R p (x / n)) (l : 0 < n) (e : ∀ u < n, F u = p) : Zone R 0 n F x :=
  .of (fun _ => x / n) (fun u l => e u l ▸ h) (by simp [mul_div_cancel₀, l.ne'])
lemma Blk.heads {w} (b : Blk B v l h K w0 w1) (f : Fam V) (d : Bd (z+1) V) (W : Flo w (Gz (z+1) * wth (z+1) h * 2^40)) (E : ∀ r < k, Ent (vC v) l (pl (vC v) l (t + m * r)) ∧ t + m * r < n) :
    Zone (Ex 1 3 (BK (z+1) V)) 0 (∑ r ∈ range k, tmass h K w w0 w1 v (pl (vC v) l (t + m * r))) (fun u d j => bheads k 0 z j l h K w w0 w1 v n t m u (randint d 2 154618822656))
      (∑ r ∈ range k, Gz (z+1) * 64 / 154618822656 * term V B v l h K w0 w1 n (t + m * r)) := by
  refine (Zone.scan (fun k r u d j => bheads k r z j l h K w w0 w1 v n t m u (randint d 2 154618822656)) (fun r => tmass h K w w0 w1 v (pl (vC v) l (t + m * r))) k 0
    (by intros; ext; rw [bheads]; simp) fun _ r L => ?_).shift (by simp) (by simp)
  --> r : ℕ;  L : r < k
  --> ⊢ Zone (Ex 1 3 (BK (z + 1) V)) 0 (tmass h K w w0 w1 v (pl (vC v) l (t + m * (0 + r)))) (fun u d j => bheads (x✝ + 1) (0 + r) z j l h K w w0 w1 v n t m u (randint d 2 154618822656)) (↑(Gz (z + 1)) * 64 / 154618822656 * …)
  simp only [zero_add]
  --> ⊢ Zone (Ex 1 3 (BK (z + 1) V)) 0 (tmass h K w w0 w1 v (pl (vC v) l (t + m * r))) (fun u d j => bheads (x✝ + 1) r z j l h K w w0 w1 v n t m u (randint d 2 154618822656)) …
  by_cases c : key 0 h w0 w1 v (pl (vC v) l (t + m * r)) = 1152921504606846976
  --> c : key 0 h w0 w1 v (pl (vC v) l (t + m * r)) = 1152921504606846976
  · rw [tmass, if_pos c]; /-> ⊢ Zone (Ex 1 3 (BK (z + 1) V)) 0 0 … … -/ exact .nil (by simp [term, b.dead (E r L).1 c])
  --> c : ¬key 0 h w0 w1 v (pl (vC v) l (t + m * r)) = 1152921504606846976
  have e := (tmass.eq_1 _ K w _ _ _ _).trans (if_neg c)
  --> e : tmass h K w w0 w1 v (pl (vC v) l (t + m * r)) = most (mulq K (cl (4 * (pl (vC v) l (t + m * r) / 4096) + 2) / 2)) (tclaim h K w0 w1 v (pl (vC v) l (t + m * r))) w / 154618822656 + 1
  refine .rep (((b.bterm (n := n) (q := 1) f d (E r L).1 (Nat.zero_lt_of_lt e.ge) ?_).le (by rw [Nat.cast_one, mul_one])).wide) (by omega) fun u l => by ext; rw [bheads]; simp [l]
  --> ⊢ |dif h K (pl (vC v) l (t + m * r)) (if t + m * r < n then tclaim h K w0 w1 v (pl (vC v) l (t + m * r)) else 0)| * (↑(Gz (z + 1)) * wth (z + 1) h * 2 ^ 40) / 2 ^ 34 * ↑1 ≤ ↑… * 154618822656
  grw [if_pos (E r L).2, abs_dif, W.most, e]
  --> ⊢ (↑(most (mulq K (cl (4 * (pl (vC v) l (t + m * r) / 4096) + 2) / 2)) (tclaim h K w0 w1 v (pl (vC v) l (t + m * r))) w) + 1) * ↑1 ≤ ↑(most (mulq K (cl (4 * (pl (vC v) l (t + m * r) / 4096) + 2) / 2)) (tclaim h K w0 w1 v (pl (vC v) l (t + m * r))) w / 154618822656 + 1) * 154618822656
  norm_cast
  --> ⊢ (… + 1) * 1 ≤ (most (mulq K (cl (4 * (pl (vC v) l (t + m * r) / 4096) + 2) / 2)) (tclaim h K w0 w1 v (pl (vC v) l (t + m * r))) w / 154618822656 + 1) * 154618822656
  omega
lemma Blk.tail (b : Blk B v l h K w0 w1) (f : Fam V) (d : Bd (z+1) V) (a : lc l ≤ c ∧ c ≤ lc (l+1) ∧ (vC v = 0 → c = lc (l+1)))
    (s : 0 < q ∧ K * q / 2^58 * (Gz (z+1) * wth (z+1) h * 2^40) / 2^34 ≤ 154618822656) :
    Zone (Ex 1 3 (BK (z+1) V)) 0 ((cC (vC v) (lc (l+1)) - cC (vC v) c + q - 1) / q)
      (fun u d j => btail z j l h K w0 w1 v n c q (cC (vC v) c + (u * q + randint d 1 q)) (randint d 2 154618822656))
      (∑ t ∈ Ico (ls (vC v) c) (ls (vC v) (lc (l+1))), Gz (z+1) * 64 / 154618822656 * term V B v l h K w0 w1 n t) := by
  refine (((list_zone (R := Ex 2 3 (BK (z+1) V)) b.L b.o.C a.1 a.2.1 (fun m t _ d j => Pg.bterm z j h K w0 w1 v (pl (vC v) l t) t n q m (randint d 2 154618822656)) _
    fun m t _ E u x => .rep (b.bterm f d E u.pos ?_) u.pos fun _ _ => rfl).strata (.pure .dead) s.1).scale q q.cast_nonneg
    fun u r _ Z => (Z.run s.1).congr (fun d => funext fun j => by simp only [btail, ite_apply, Nat.lt_sub_iff_add_lt']) le_rfl).le (by simp [← sum_mul, s.1.ne'])
  --> m t : ℕ;  x✝ : ls (vC v) c ≤ t;  E : Ent (vC v) l (pl (vC v) l t)
  --> u : cl (4 * (pl (vC v) l t / 4096) + 2) / 2 < m;  x : c < lc (l + 1)
  --> ⊢ |dif h K (pl (vC v) l t) (if t < n then tclaim h K w0 w1 v (pl (vC v) l t) else 0)| * (↑(Gz (z + 1)) * wth (z + 1) h * 2 ^ 40) / 2 ^ 34 * ↑q ≤ ↑m * 154618822656
  have : 0 ≤ wth (z+1) h := wt_nonneg
  generalize pl (vC v) l t = e at u
  --> e : ℕ;  u : cl (4 * (e / 4096) + 2) / 2 < m
  --> ⊢ |dif h K e (if t < n then tclaim h K w0 w1 v e else 0)| * … / 2 ^ 34 * ↑q ≤ ↑m * 154618822656
  have c : (if t < n then tclaim h K w0 w1 v e else 0) ≤ 2 * mulq K (cl (4 * (e / 4096) + 2) / 2) := by rw [tclaim, claim]; /-> ⊢ (if t < n then if tslot h w0 w1 v e = 0 then 0 else min (approx (vC v) h (mulq K (cl (4 * (e / 4096) + 2) / 2)) (tslot h w0 w1 v e) e % 576460752303423488) (if vC v = 0 then 576460752303423488 else …) else 0) ≤ 2 * mulq K (cl (4 * (e / 4096) + 2) / 2) -/ split_ifs <;> omega
  generalize (if t < n then _ else 0) = a at c
  --> a : ℕ;  c : a ≤ 2 * mulq K (cl (4 * (e / 4096) + 2) / 2)
  --> ⊢ |dif h K e a| * (↑(Gz (z + 1)) * wth (z + 1) h * 2 ^ 40) / 2 ^ 34 * ↑q ≤ ↑m * 154618822656
  grw [abs_dif, abs_le.2 (_ : -(K * m / 2^58 : ℝ) ≤ _ ∧ _)]
  --> ⊢ ↑K * ↑m / 2 ^ 58 * (↑(Gz (z + 1)) * wth (z + 1) h * 2 ^ 40) / 2 ^ 34 * ↑q ≤ ↑m * 154618822656
  · linear_combination (m : ℝ) * s.2
  --> ⊢ -(↑K * ↑m / 2 ^ 58) ≤ ↑K * ↑(cl (4 * (e / 4096) + 2) / 2) / 2 ^ 58 - ↑a ∧ ↑K * ↑(cl (4 * (e / 4096) + 2) / 2) / 2 ^ 58 - ↑a ≤ ↑K * ↑m / 2 ^ 58
  generalize cl _ / 2 = y at c u
  --> y : ℕ;  c : a ≤ 2 * mulq K y;  u : y < m
  --> ⊢ -(↑K * ↑m / 2 ^ 58) ≤ ↑K * ↑y / 2 ^ 58 - ↑a ∧ ↑K * ↑y / 2 ^ 58 - ↑a ≤ ↑K * ↑m / 2 ^ 58
  rify at c u
  --> c : ↑a ≤ 2 * ↑(mulq K y);  u : ↑y < ↑m
  grw [(flo_mulq _ _).1] at c
  --> c : ↑a ≤ 2 * (↑K * ↑y / 2 ^ 58)
  have := mul_le_mul_of_nonneg_left u.le K.cast_nonneg
  --> this : ↑K * ↑y ≤ ↑K * ↑m
  constructor <;> linarith only [c, this, a.cast_nonneg (α := ℝ)]
lemma sum_lace (p : 0 < m) (f : ℕ → ℝ) : ∑ i ∈ range m, ∑ r ∈ range ((n - a - i + m - 1) / m), f (a + i + m * r) = ∑ t ∈ Ico a n, f t := by
  rw [sum_sigma', sum_Ico_eq_sum_range]
  --> ⊢ ∑ x ∈ (range m).sigma fun i => range ((n - a - i + m - 1) / m), f (a + x.fst + m * x.snd) = ∑ k ∈ range (n - a), f (a + k)
  refine sum_nbij' (fun x => x.1 + m * x.2) (fun t => ⟨t % m, t / m⟩) ?_ ?_ ?_ ?_ (by simp [add_assoc]) <;>
    simp +contextual [lt_ceil p, Nat.mod_add_div, Nat.mod_lt _ p, Nat.add_mul_div_left _ _ p, Nat.mod_eq_of_lt, Nat.div_eq_of_lt]
lemma CellOk.blind (k : CellOk c) (Z : z < 2) (f : Fam V) (d : Bd (z+1) V) (l : i < nvar (ceH c)) (e : v = vs (hq (ceH c)) + i) (p : 0 < m) : ∃ x : ℕ → ℝ,
    (∀ i, Zone (Ex 1 3 (BK (z+1) V)) 0 (blen z c v i m) (fun u d j => bblock z j c v i m u d) (x i)) ∧ ∑ i ∈ range (m+1), x i = Gz (z+1) * 64 / 154618822656 * brem V c v := by
  have b := (k.blk l e).1
  --> b : Blk (KS (4 * ceI c)) v (blev (ceH c) v) (bhd c v) (bK c v) (kt (8 * ceI c)) (kt (8 * ceI c + 1))
  by_cases a : live c v = 0 <;> simp only [blen, brem, a, if_true, if_false, nblind, bblock, p.ne', ← bc1.eq_1]
  --> a : live c v = 0  ⊢ (long)
  · exact ⟨0, fun _ => .nil le_rfl, by simp⟩
  --> a : ¬live c v = 0  ⊢ (long)
  have a : _ ≤ bc1 c v ∧ bc1 c v ≤ _ ∧ (_ → bc1 c v = _) := bhead_ok _ _ b.L
  --> a : lc (blev (ceH c) v) ≤ bc1 c v ∧ bc1 c v ≤ lc (blev (ceH c) v + 1) ∧ (vC v = 0 → bc1 c v = lc (blev (ceH c) v + 1))
  --> ⊢ (long)
  generalize blev _ _ = l, bhd c v = h, bK c v = K, kt (8 * _) = w0, kt (_ + 1) = w1, bc1 c v = c1, KS _ = B at a b ⊢
  --> l h K w0 w1 c1 : ℕ;  B : Finset ℕ;  a : lc l ≤ c1 ∧ c1 ≤ lc (l + 1) ∧ (vC v = 0 → c1 = lc (l + 1))
  --> b : Blk B v l h K w0 w1  ⊢ (long)
  obtain ⟨W, w⟩ := b.wq (z := z+1) (by omega)
  --> W : Flo (Wq (z + 1) h) (↑(Gz (z + 1)) * wth (z + 1) h * 2 ^ 40);  w : Wq (z + 1) h < 2 ^ 64  ⊢ (long)
  generalize bcut .. = e
  --> e : ℕ  ⊢ (long)
  obtain ⟨c2, e, x, y⟩ : ∃ c, min c1 (bhead (vC v) l e) = c ∧ (lc l ≤ c ∧ c ≤ lc (l+1) ∧ (vC v = 0 → c = lc (l+1))) ∧ c ≤ c1 :=
    ⟨_, rfl, by have := bhead_ok (vC v) e b.L; /-> this : lc l ≤ bhead (vC v) l e ∧ bhead (vC v) l e ≤ lc (l + 1) ∧ (vC v = 0 → bhead (vC v) l e = lc (l + 1))  ⊢ (lc l ≤ min c1 (bhead (vC v) l e) ∧ min c1 (bhead (vC v) l e) ≤ lc (l + 1) ∧ (vC v = 0 → min c1 (bhead (vC v) l e) = lc (l + 1))) ∧ min c1 (bhead (vC v) l e) ≤ c1 -/ omega⟩
  have U := ls_up b.L b.o.C
  --> U : Up (ls (vC v)) (lc l) (lc (l + 1))  ⊢ (long)
  rw [e, mul_sum, ← sum_Ico_consecutive _ (U.le (lc l) c2) (U.le c2 (lc (l+1))), ← sum_lace p]
  have {p : ℕ → ℝ → Prop} {x y} (a : p m y) (b : ∀ i ≠ m, p i (x i)) : ∃ z : ℕ → ℝ, (∀ i, p i (z i)) ∧ ∑ i ∈ range (m+1), z i = (range m).sum x + y :=
    ⟨fun i => if i = m then y else x i, by clear * - a b; grind, by rw [sum_range_succ, if_pos rfl, sum_ite_of_false fun _ h => (mem_range.1 h).ne]⟩
  refine @this (fun i => Zone _ _ _ _) _ _ (by simpa only [if_true] using b.tail f d x (step_ok W w b.K _)) fun i n => ?_
  --> l✝ : i✝ < nvar (ceH c);  e✝¹ : v = vs (hq (ceH c)) + i✝;  n : i ≠ m  ⊢ (long)
  simp only [n, if_false]
  refine b.heads f d W fun r l => ?_
  --> a : lc l✝ ≤ c1 ∧ c1 ≤ lc (l✝ + 1) ∧ (vC v = 0 → c1 = lc (l✝ + 1));  b : Blk B v l✝ h K w0 w1
  --> e : min c1 (bhead (vC v) l✝ e✝) = c2
  --> x : lc l✝ ≤ c2 ∧ c2 ≤ lc (l✝ + 1) ∧ (vC v = 0 → c2 = lc (l✝ + 1))
  --> U : Up (ls (vC v)) (lc l✝) (lc (l✝ + 1));  r : ℕ
  --> l : r < (ls (vC v) c2 - ls (vC v) (lc l✝) - i + m - 1) / m
  --> ⊢ Ent (vC v) l✝ (pl (vC v) l✝ (ls (vC v) (lc l✝) + i + m * r)) ∧ ls (vC v) (lc l✝) + i + m * r < ls (vC v) c1
  rw [lt_ceil p] at l
  --> l : i + m * r < ls (vC v) c2 - ls (vC v) (lc l✝)
  have := U.le c2 c1; have := U.le c2 _ ⟨x.1, x.2.1, le_rfl⟩
  --> this✝ : ls (vC v) c2 ≤ ls (vC v) c1;  this : ls (vC v) c2 ≤ ls (vC v) (lc (l✝ + 1))
  exact ⟨ent_of b.L b.o.C (by rw [mem_Ico]; omega), by omega⟩
lemma Zone.cumul {α β} [AddCommMonoid β] [PartialOrder β] [IsOrderedAddMonoid β] {R : α → β → Prop} {F x} (h : Zone R 0 n F x) (E : e = a + n) :
    Zone R a e (fun u => F (u - a)) x := h.shift (by omega) (by simp)
theorem blind (Z : z < 2) (f : Fam V) (d : Bd (z+1) V) :
    letI x := Gz (z+1) * 64 / 154618822656 * (∑ c ∈ range NCE, csum (brem V) c) / (if z = 0 then NB else N3 : ℕ); x < 1 ∧ Ex 0 3 (BK (z+1) V) (fun d j => broot z j d) x := by
  obtain ⟨-, r, a, s⟩ := (Finds.mk fcellS.eq_1 fcell5.eq_1 fcellR.eq_1 fcell.eq_1 z).zone
    (R := fun x : ℕ × _ => Zone (Ex 1 3 (BK (z+1) V)) 0 x.1 x.2) (V := fun c => Gz (z+1) * 64 / 154618822656 * csum (brem V) c)
    (fun c x => (bsum z c (x - cumi z c) (nit z c - 1), fun u d j => bscan (nsel z (ceH c)) (vs (hq (ceH c))) z j c (x - cumi z c) (nit z c - 1) u d)) NCE.zero_le fun c _ l => by
    --> c : ℕ;  x✝ : 0 ≤ c;  l : c < NCE
    --> ⊢ Zone (fun x => Zone (Ex 1 3 (BK (z + 1) V)) 0 x.1 x.2) (cumi z c) (cumi z (c + 1)) (fun x => (bsum z c (x - cumi z c) (nit z c - 1), fun u d j => bscan (nsel z (ceH c)) (vs (hq (ceH c))) z j c (x - cumi z c) (nit z c - 1) u d)) (↑(Gz (z + 1)) * 64 / 154618822656 * csum (brem V) c)
    have k := cellOk l
    --> k : CellOk c
    rw [csum, ← sum_subset (range_mono (@nsel_le _ _ _ z)) fun i l n => (k.skip f d (mem_range.1 l) (by simpa using n) rfl).1, cumi.eq_1 z (c+1)]
    --> ⊢ Zone … (cumi z c) (if c + 1 = 0 then 0 else cumi z (c + 1 - 1) + nit z (c + 1 - 1)) … (↑(Gz (z + 1)) * 64 / 154618822656 * ∑ x ∈ range (nsel z (ceH c)), brem V c (vs (hq (ceH c)) + x))
    by_cases e : nsel z (ceH c) = 0
    --> e : nsel z (ceH c) = 0
    · simpa [e, nit] using Zone.nil le_rfl
    --> e : ¬nsel z (ceH c) = 0
    obtain ⟨m, e⟩ : ∃ m, nit z c = m + 1 + 1 := ⟨_, by rw [nit, if_neg e]⟩
    choose! x a s using fun i (l : i ∈ range (nsel z (ceH c))) => k.blind Z f d ((mem_range.1 l).trans_le nsel_le) rfl m.succ_pos
    --> x : ℕ → ℕ → ℝ
    --> a : ∀ i ∈ range (nsel z (ceH c)), ∀ (i_1 : ℕ), Zone (Ex 1 3 (BK (z + 1) V)) 0 (blen z c (vs (hq (ceH c)) + i) i_1 m.succ) (fun u d j => bblock z j c (vs (hq (ceH c)) + i) i_1 m.succ u d) (x i i_1)
    --> s : ∀ i ∈ range (nsel z (ceH c)), ∑ i_1 ∈ range (m.succ + 1), x i i_1 = ↑(Gz (z + 1)) * 64 / 154618822656 * brem V c (vs (hq (ceH c)) + i)
    refine Zone.cumul (F := fun i => (bsum z c i _, fun u d j => bscan _ _ z j c i _ u d)) (n := m + 1 + 1)
      (.of (fun i => ∑ r ∈ range (nsel z (ceH c)), x r i) (fun i _ => ?_) (by rw [sum_comm, sum_congr rfl s, mul_sum])) (by simp [e])
    --> i : ℕ;  x✝ : i < m + 1 + 1
    --> ⊢ Zone (Ex 1 3 (BK (z + 1) V)) 0 (bsum z c i (nit z c - 1), fun u d j => bscan (nsel z (ceH c)) (vs (hq (ceH c))) z j c i (nit z c - 1) u d).1 (bsum z c i (nit z c - 1), fun u d j => bscan (nsel z (ceH c)) (vs (hq (ceH c))) z j c i (nit z c - 1) u d).2 (∑ r ∈ range (nsel z (ceH c)), x r i)
    simp only [e, bsum, Nat.add_sub_cancel]
    --> ⊢ Zone (Ex 1 3 (BK (z + 1) V)) 0 (∑ r ∈ range (nsel z (ceH c)), blen z c (vs (hq (ceH c)) + r) i (m + 1)) (fun u d j => bscan (nsel z (ceH c)) (vs (hq (ceH c))) z j c i (m + 1) u d) …
    exact Zone.scan (fun f v u d j => bscan f v z j c i (m+1) u d) (blen z c · i (m+1)) _ _ (by intros; ext; rw [bscan]; /-> x✝¹ : Draw  ⊢ (have n := blen z c i✝ i (m + 1); if f✝ + 1 = 0 then 1152921504606846976 else if blen z c i✝ i (m + 1) + u✝ < n then bblock z x✝ c i✝ i (m + 1) (blen z c i✝ i (m + 1) + u✝) x✝¹ else bscan (f✝ + 1 - 1) (i✝ + 1) z x✝ c i (m + 1) (blen z c i✝ i (m + 1) + u✝ - n) x✝¹) = bscan f✝ (i✝ + 1) z x✝ c i (m + 1) u✝ x✝¹ -/ simp)
      fun _ r l => (a r (by simpa) i).shift rfl fun u l => by ext; rw [bscan]; /-> r : ℕ;  l✝ : r < nsel z (ceH c);  u : ℕ;  l : 0 + u < blen z c (vs (hq (ceH c)) + r) i m.succ;  x✝¹ : Draw  ⊢ (have n := …; if x✝² + 1 = 0 then 1152921504606846976 else if 0 + u < n then bblock z x✝ c (vs (hq (ceH c)) + r) i (m + 1) (0 + u) x✝¹ else bscan (x✝² + 1 - 1) (vs (hq (ceH c)) + r + 1) z x✝ c i (m + 1) (0 + u - n) x✝¹) = bblock z x✝ c (vs (hq (ceH c)) + r) i m.succ (0 + u) x✝¹ -/ simp only [l, Nat.succ_ne_zero, if_true, if_false]
  --> r : ℕ → ℝ
  --> s : ∑ i ∈ Ico 0 NCE, ↑(Gz (z + 1)) * 64 / 154618822656 * csum (brem V) i ≤ ∑ u ∈ Ico (cumi z 0) (cumi z NCE), r u
  rw [cumi.eq_1 z 0, if_pos rfl] at a s
  --> a : ∀ (u : ℕ), 0 ≤ u → u < cumi z NCE → (fun x => Zone (Ex 1 3 (BK (z + 1) V)) 0 x.1 x.2) ((fun u => (bsum z (fcell (NCE - 0) 0 u z) (u - cumi z (fcell (NCE - 0) 0 u z)) (nit z (fcell (NCE - 0) 0 u z) - 1), fun u_1 d j => bscan (nsel z (ceH (fcell (NCE - 0) 0 u z))) (vs (hq (ceH (fcell (NCE - 0) 0 u z)))) z j (fcell (NCE - 0) 0 u z) (u - cumi z (fcell (NCE - 0) 0 u z)) (nit z (fcell (NCE - 0) 0 u z) - 1) u_1 d)) u) (r u)
  --> s : ∑ i ∈ Ico 0 NCE, ↑(Gz (z + 1)) * 64 / 154618822656 * csum (brem V) i ≤ ∑ u ∈ Ico 0 (cumi z NCE), r u
  have := (Finds.mk fitemS.eq_1 fitem5.eq_1 fitemR.eq_1 fitem.eq_1 z).zone _ (Nat.zero_le _)
    fun i x y => (a i x y).cumul (by rw [cumb]; simp [cblind, y.not_ge])
  rw [cumb.eq_1 z 0, if_pos rfl] at this
  have L : cumb z (cumi z NCE) < if z = 0 then NB else N3 := by interval_cases z <;> simp [fa8]
  rw [mul_sum, range_eq_Ico, div_lt_one (mod_cast L.pos)]
  --> ⊢ ∑ i ∈ Ico 0 NCE, ↑(Gz (z + 1)) * 64 / 154618822656 * csum (brem V) i < ↑(if z = 0 then NB else N3) ∧ Ex 0 3 (BK (z + 1) V) (fun d j => broot z j d) ((∑ i ∈ Ico 0 NCE, ↑(Gz (z + 1)) * 64 / 154618822656 * csum (brem V) i) / ↑(if z = 0 then NB else N3))
  refine ⟨((this.le s).bound fun _ _ h => h.bound fun _ _ h => h.1.le d).trans_lt (by rwa [nsmul_one, Nat.cast_lt]),
    (((this.le s).pad (.pure .dead) L.le).run L.pos).congr (fun d => funext fun j => ?_) le_rfl⟩
  --> d : Draw;  j : ℕ  ⊢ (long)
  simp only [broot, ite_apply, Nat.sub_zero]

end Pg
end
end

section -- G.Pend

noncomputable section
namespace Pg
open Chance Finset
variable [Given] [Torus] {S A B : Finset ℕ} {a b c e f g h i j k l md mo n o q s t v z C Q w0 w1 w2 w3 w4 w5 w6 : ℕ} {P m : Cfg} {V U : Val} {r x y : ℝ} {u δ : Vec}

def dm (δ γ : Vec) : ℝ := (∑ m, #m / 2^#m * γ m * δ m) / (Fintype.card Pt * AD / 2^58)
def lu (δ : Vec) (md l : ℕ) : Vec := if l = LJ ∧ md ≠ 0 then δ else ul l
structure Tow (V : Val) (δ : Vec) (md : ℕ) : Prop where
  fam : Fam V
  unit (P : Cfg) : |V 0 0 P ∅| ≤ wt 0 0 0 0 #P
  inv : Inv δ
  par : Par 0 δ
  ball (γ : Vec) : (∀ m, |γ m| ≤ 1) → dm δ γ ≤ 1
  top (k : ℕ) (P Q : Cfg) : Q ≠ ∅ → V NL k P Q = 0
  rc : ∀ l < NL, Rc V l (lu δ md l) (if l = LJ then md else 1)
  ker (m : Cfg) : ∃ U, Fam U ∧ Ker V U m ∧ ∀ l < LJ, Rc U l (ul l) 1
  cov {Q R g : ℕ} {a : Pt} (P m : Cfg) : Q < 223 → R < 223 → qs R = mov g a (qs Q) → br (V LJ 0) R (mov g a P) (mov g a m) = br (V LJ 0) Q P m
def Samp (δ : Vec) (N : Draw → ℕ → ℕ) : Prop := ∀ γ, Inv γ → (∀ m, |γ m| ≤ 1) → Ex 0 9 (Kid fun _ _ _ m => -γ m) N (dm δ γ)
def kids (N : Draw → ℕ → ℕ) (h w0 w1 w2 w3 w4 w5 w6 c : ℕ) (d : Draw) (j : ℕ) : ℕ :=
  vec (fun i => if c % 8 = 4 then broot 1 i (part d 5) else if c % 8 = 6 then N (part d 5) i else 1152921504606846976) fun eh e0 e1 e2 e3 e4 e5 e6 => kid j h w0 w1 w2 w3 w4 w5 w6 c eh e0 e1 e2 e3 e4 e5 e6 d
structure Ctx where
  A : Prop
  V : Val
  δ : Vec
  N : Draw → ℕ → ℕ
  (md h w0 w1 w2 w3 w4 w5 w6 : ℕ)
  cv : ℕ → ℝ
  ph : ℝ
  T : Tow V δ md
  hA : A → Bd 0 V ∧ Samp δ N
  le (c : ℕ) : |cv c| ≤ ph - 1
  cv0 (c : ℕ) : c % 8 ≠ 2 → cv c = 0
def Tow.ctx (T : Tow V δ md) : Ctx := ⟨False, V, δ, 0, md, 0, 0, 0, 0, 0, 0, 0, 0, 0, 1, T, by simp, by simp, by simp⟩
lemma Ex.mono {α} {p q : α → ℝ → Prop} {X} (h : Ex i j p X x) (H : ∀ d r, p (X d) r → q (X d) r) : Ex i j q X x :=
  let ⟨a, g, b, c, d⟩ := h; ⟨a, g, b, fun d => H d _ (c d), d⟩
lemma orb_mov {f : Vec} {a} : orb f (mov g a m) = orb f m := orb_right (Q := ∅) fun m _ => f m
lemma orb_dot (i : Inv u) (f : Vec) : orb f ⬝ᵥ u = 4 * (Fintype.card Pt * (f ⬝ᵥ u)) := by
  have this (g a) : ∑ m, f (mov g a m) * u m = f ⬝ᵥ u := Fintype.sum_bijective _ (mov_bij g a) _ _ fun m => by rw [i]
  rw [dotProduct]
  --> ⊢ ∑ i, orb f i * u i = 4 * (↑(Fintype.card Pt) * f ⬝ᵥ u)
  simp [orb, sum_mul, sum_comm (γ := Cfg), this]
lemma pars_pos : 0 < AD ∧ 0 < WM ∧ 0 < A3 := by
  obtain ⟨-, -, -, a, b, c, d⟩ := fa8
  --> a : cumb 0 (cumi 0 NCE) < NB;  b : cumb 1 (cumi 1 NCE) < N3
  --> c : ↑NB * 154618822656 * 4503599627370496 = ↑AD * 100 * ↑G0 * ↑WM
  --> d : ↑N3 * 154618822656 * 274877906944 = ↑A3 * 100 * ↑G3
  and_intros <;> refine Nat.pos_of_ne_zero fun h => ?_ <;> simp [h, a.pos.ne', b.pos.ne'] at c d
lemma tilt_eq : tilt e n / 16 = 2^(e % 16) * n ∧ tilt e n % 16 = e % 16 := by rw [tilt, p2]; /-> ⊢ (16 * (2 ^ (e % 16) * n) + e % 16) / 16 = 2 ^ (e % 16) * n ∧ (16 * (2 ^ (e % 16) * n) + e % 16) % 16 = e % 16 -/ omega
lemma cum_eq : (a * 16 + n) / 16 = a + n / 16 ∧ (a * 16 + n) % 16 = n % 16 := by omega

namespace Ctx
variable (X : Ctx) {F G : ℕ → Draw → ℕ}
def Ok (c : ℕ) (r : ℝ) : Prop := r ≤ 1 ∧ (X.A → Ex 5 7 (Kid (nv 0 X.V)) (kids X.N X.h X.w0 X.w1 X.w2 X.w3 X.w4 X.w5 X.w6 c) r)
def Code (c : ℕ) (r : ℝ) : Prop := X.Ok c (r + X.cv c)
def Sc (b c : ℕ) (r : ℝ) : Prop := c % 32 ≤ b ∧ X.Code (c / 32) (r * 2 ^ (c % 32))
def Pos (i b : ℕ) (F : Draw → ℕ) (p : ℝ × ℝ) : Prop := Ex i 3 (X.Sc b) F p.1 ∧ p.1 + X.ph * p.2 ≤ 0 ∧ p.2 ≤ 0
def Zn (i b n : ℕ) (F : ℕ → Draw → ℕ) (x : ℝ) (M : ℕ) : Prop := Zone (X.Pos i b) 0 n F (x, -M)
def At (S : Finset ℕ) : Prop := St S X.h X.w0 X.w1 X.w2 X.w3 X.w4 X.w5 X.w6
variable {X}
lemma one_le : 1 ≤ X.ph := sub_nonneg.1 ((abs_nonneg _).trans (X.le 0))
lemma Ok.code (h : X.Ok c r) (n : c % 8 ≠ 2 := by omega) : X.Code c r := by rwa [Code, X.cv0 c n, add_zero]
lemma ok1 (h : r ≤ 1) : X.Ok 1 r := ⟨h, fun _ => (Ex.pure (Kid.fail (F := fun _ => _) rfl h)).congr (fun _ => funext (by simp [kids, vec, kid])) le_rfl⟩
lemma ok0 : X.Ok 0 0 := ⟨by simp, fun _ => (Ex.pure (Kid.dead (F := fun _ => _) rfl le_rfl)).congr (fun _ => funext (by simp [kids, vec, kid])) le_rfl⟩
lemma pos0 : X.Pos i b (fun _ => 0) 0 := ⟨.pure (by simpa [Sc] using ok0.code), by simp⟩
lemma mass_le {p} (h : Zone (X.Pos i b) a n F p) : p.1 + X.ph * p.2 ≤ 0 ∧ p.2 ≤ 0 := by
  obtain ⟨-, r, h, s⟩ := h
  --> r : ℕ → ℝ × ℝ;  h : ∀ (u : ℕ), a ≤ u → u < n → X.Pos i b (F u) (r u);  s : p ≤ ∑ u ∈ Ico a n, r u
  have := X.one_le
  --> this : 1 ≤ X.ph
  grw [s.1, s.2, Prod.fst_sum, Prod.snd_sum, mul_sum, ← sum_add_distrib]
  --> ⊢ ∑ x ∈ Ico a n, ((r x).1 + X.ph * (r x).2) ≤ 0 ∧ ∑ c ∈ Ico a n, (r c).2 ≤ 0
  constructor <;> exact sum_nonpos fun u m => by simp [(h u (mem_Ico.1 m).1 (mem_Ico.1 m).2).2]
lemma Zn.congr (h : X.Zn i b n F x a) (l : k = n ∧ a ≤ c) (f : ∀ u < n, ∀ d, G u d = F u d) (e : y ≤ x) : X.Zn i b k G y c :=
  (Zone.shift h l.1 fun _ l => funext (f _ l)).le ⟨e, by simp [l]⟩
lemma Zn.nil : X.Zn i b 0 F 0 0 := Zone.nil (by simp [Prod.le_def])
lemma Zn.ite (h : X.Zn i b n F x a) (g : X.Zn i b k G y c) : X.Zn i b (n + k) (fun u d => if u < n then F u d else G (u - n) d) (x + y) (a + c) :=
  ((Zone.ite h g).shift rfl fun _ _ => funext fun _ => (ite_apply ..).symm).le (by simp [add_comm])
lemma Zn.imp (h : X.Zn i b n F x a) (e) (l : e + b ≤ c ∧ c < 32) (I : i ≤ 3 := by omega) : X.Zn i c (2^e * n) (fun u d => e + F (u / 2^e) d) x a := by
  obtain ⟨-, r, h, s⟩ := h
  --> r : ℕ → ℝ × ℝ;  h : ∀ (u : ℕ), 0 ≤ u → u < n → X.Pos i b (F u) (r u)
  --> s : (x, -↑a) ≤ ∑ u ∈ Ico 0 n, r u
  rw [mul_comm]
  --> ⊢ X.Zn i c (n * 2 ^ e) (fun u d => e + F (u / 2 ^ e) d) x a
  refine (Zone.blocks (V := r) (fun u _ d => e + F u d) fun u m => (Zone.const (x := (2^e : ℝ)⁻¹ • r u) fun _ => ?_).le (by simp [Prod.le_def])).le (by simpa using s)
  --> u : ℕ;  m : u < n;  x✝ : 0 < 2 ^ e  ⊢ X.Pos i c (fun d => e + F u d) ((2 ^ e)⁻¹ • r u)
  obtain ⟨a, b, c⟩ := h u u.zero_le m
  --> l : e + b✝ ≤ c✝ ∧ c✝ < 32;  h : ∀ (u : ℕ), 0 ≤ u → u < n → X.Pos i b✝ (F u) (r u)
  --> s : (x, -↑a✝) ≤ ∑ u ∈ Ico 0 n, r u;  a : Ex i 3 (X.Sc b✝) (F u) (r u).1
  --> b : (r u).1 + X.ph * (r u).2 ≤ 0;  c : (r u).2 ≤ 0
  --> ⊢ X.Pos i c✝ (fun d => e + F u d) ((2 ^ e)⁻¹ • r u)
  refine ⟨a.map (e + ·) (2^e)⁻¹ 0 (by positivity) (by simp) (fun c r ⟨x, y⟩ => ?_), ?_⟩
  --> l : e + b✝ ≤ c✝¹ ∧ c✝¹ < 32;  h : ∀ (u : ℕ), 0 ≤ u → u < n → X.Pos i b✝ (F u) (r✝ u)
  --> s : (x✝², -↑a✝) ≤ ∑ u ∈ Ico 0 n, r✝ u;  a : Ex i 3 (X.Sc b✝) (F u) (r✝ u).1
  --> b : (r✝ u).1 + X.ph * (r✝ u).2 ≤ 0;  c✝ : (r✝ u).2 ≤ 0;  c : ℕ;  r : ℝ;  x✝ : X.Sc b✝ c r
  --> x : c % 32 ≤ b✝;  y : X.Code (c / 32) (r * 2 ^ (c % 32))  ⊢ X.Sc c✝¹ (e + c) ((2 ^ e)⁻¹ * r + 0)
  · simp only [Sc, show (e + c) / 32 = c / 32 ∧ (e + c) % 32 = e + c % 32 by omega]
    --> ⊢ e + c % 32 ≤ c✝¹ ∧ X.Code (c / 32) (((2 ^ e)⁻¹ * r + 0) * 2 ^ (e + c % 32))
    exact ⟨by omega, by convert y using 1; field_simp; /-> ⊢ (r + 2 ^ e * 0) * 2 ^ (e + c % 32) = 2 ^ e * r * 2 ^ (c % 32) -/ ring⟩
  --> ⊢ ((2 ^ e)⁻¹ • r u).1 + X.ph * ((2 ^ e)⁻¹ • r u).2 ≤ 0 ∧ ((2 ^ e)⁻¹ • r u).2 ≤ 0
  · simp only [Prod.smul_fst, Prod.smul_snd, smul_eq_mul]
    --> ⊢ (2 ^ e)⁻¹ * (r u).1 + X.ph * ((2 ^ e)⁻¹ * (r u).2) ≤ 0 ∧ (2 ^ e)⁻¹ * (r u).2 ≤ 0
    exact ⟨by linear_combination (2^e)⁻¹ * b, by linear_combination (2^e)⁻¹ * c⟩
lemma Zn.avg (h : X.Zn 2 b n F x a) (p : 0 < o) (l : n ≤ k * o) (m : a ≤ c * o) :
    X.Zn 1 b k (fun u d => if u * o + randint d 1 o < n then F (u * o + randint d 1 o) d else 0) (x / o) c := by
  obtain ⟨-, r, h, s⟩ := (Zone.pad h pos0 l).split
  --> r : ℕ → ℝ × ℝ
  --> h : ∀ (u : ℕ), 0 ≤ u → u < k → Zone (X.Pos 2 b) 0 o ((fun i u => if i * o + u < n then F (i * o + u) else fun x => 0) u) (r u)
  --> s : (x, -↑a) ≤ ∑ u ∈ Ico 0 k, r u
  refine .of (fun u => (o : ℝ)⁻¹ • r u) (fun u l => ?_) ?_
  --> u : ℕ;  l : u < k
  --> ⊢ X.Pos 1 b (fun d => if u * o + randint d 1 o < n then F (u * o + randint d 1 o) d else 0) ((↑o)⁻¹ • r u)
  · have h := h u u.zero_le l
    --> h : Zone (X.Pos 2 b) 0 o ((fun i u => if i * o + u < n then F (i * o + u) else fun x => 0) u) (r u)
    obtain ⟨b, c⟩ := mass_le h
    --> h✝¹ : X.Zn 2 b✝ n F x a;  m : a ≤ c✝ * o
    --> h✝ : ∀ (u : ℕ), 0 ≤ u → u < k → Zone (X.Pos 2 b✝) 0 o ((fun i u => if i * o + u < n then F (i * o + u) else fun x => 0) u) (r u)
    --> h : Zone (X.Pos 2 b✝) 0 o ((fun i u => if i * o + u < n then F (i * o + u) else fun x => 0) u) (r u)
    --> b : (r u).1 + X.ph * (r u).2 ≤ 0;  c : (r u).2 ≤ 0
    --> ⊢ X.Pos 1 b✝ (fun d => if u * o + randint d 1 o < n then F (u * o + randint d 1 o) d else 0) ((↑o)⁻¹ • r u)
    refine ⟨((h.hom (.fst ℝ ℝ) monotone_fst fun _ _ h => h.1).run p).congr (by simp [ite_apply]) (by simp [inv_mul_eq_div]), ?_⟩
    --> ⊢ ((↑o)⁻¹ • r u).1 + X.ph * ((↑o)⁻¹ • r u).2 ≤ 0 ∧ ((↑o)⁻¹ • r u).2 ≤ 0
    simp only [Prod.smul_fst, Prod.smul_snd, smul_eq_mul]
    --> ⊢ (↑o)⁻¹ * (r u).1 + X.ph * ((↑o)⁻¹ * (r u).2) ≤ 0 ∧ (↑o)⁻¹ * (r u).2 ≤ 0
    exact ⟨by linear_combination b / (o : ℝ), by linear_combination c / (o : ℝ)⟩
  --> ⊢ (x / ↑o, -↑c) ≤ ∑ u ∈ range k, (↑o)⁻¹ • r u
  · grw [← smul_sum, range_eq_Ico, ← s]
    --> ⊢ (x / ↑o, -↑c) ≤ (↑o)⁻¹ • (x, -↑a)
    simp [inv_mul_eq_div, div_le_iff₀ (Nat.cast_pos.2 p : (0:ℝ) < o), ← Nat.cast_mul, m]
lemma Zn.find {f c} (hf : Finds f c) (l : a ≤ n) (M : ℕ → ℕ) (G : ℕ → ℕ → Draw → ℕ) (V : ℕ → ℝ)
    (h : ∀ j, a ≤ j → j < n → ∃ k m, X.Zn i b k (G j) (V j) m ∧ c (j+1) = c j + k ∧ M (j+1) = M j + m) :
    X.Zn i b (c n - c a) (fun u => letI j := f (n - a) a (c a + u); G j (c a + u - c j)) (∑ j ∈ Ico a n, V j) (M n - M a) := by
  choose! k m z e E using h
  --> k m : ℕ → ℕ;  z : ∀ (j : ℕ), a ≤ j → j < n → X.Zn i b (k j) (G j) (V j) (m j)
  --> e : ∀ (j : ℕ), a ≤ j → j < n → c (j + 1) = c j + k j
  --> E : ∀ (j : ℕ), a ≤ j → j < n → M (j + 1) = M j + m j
  have := hf.zone _ l fun j x y => Zone.cumul (z j x y) (e j x y)
  --> this : Zone (X.Pos i b) (c a) (c n) (fun u => G (f (n - a) a u) (u - c (f (n - a) a u))) (∑ i ∈ Ico a n, (V i, -↑(m i)))
  refine (this.shift (by have := this.1; omega) (by simp)).le ⟨by simp [Prod.fst_sum], ?_⟩
  --> ⊢ (∑ j ∈ Ico a n, V j, -↑(M n - M a)).2 ≤ (∑ i ∈ Ico a n, (V i, -↑(m i))).2
  rw [Nat.cast_sub (Up.le (a := a) (b := n) (fun j x y => by simp [E j x y]) a n), ← sum_Ico_sub (fun j => (M j : ℝ)) l, Prod.snd_sum, ← sum_neg_distrib]
  --> ⊢ (∑ j ∈ Ico a n, V j, ∑ x ∈ Ico a n, -(↑(M (x + 1)) - ↑(M x))).2 ≤ ∑ c ∈ Ico a n, (V c, -↑(m c)).2
  dsimp only
  --> ⊢ ∑ x ∈ Ico a n, -(↑(M (x + 1)) - ↑(M x)) ≤ ∑ c ∈ Ico a n, -↑(m c)
  refine sum_le_sum fun j m => ?_
  --> z : ∀ (j : ℕ), a ≤ j → j < n → X.Zn i b (k j) (G j) (V j) (m✝ j)
  --> E : ∀ (j : ℕ), a ≤ j → j < n → M (j + 1) = M j + m✝ j
  --> this : Zone (X.Pos i b) (c a) (c n) … (∑ i ∈ Ico a n, (V i, -↑(m✝ i)));  j : ℕ;  m : j ∈ Ico a n
  --> ⊢ -(↑(M (j + 1)) - ↑(M j)) ≤ -↑(m✝ j)
  simp [E j (mem_Ico.1 m).1 (mem_Ico.1 m).2]
lemma round {F} (l : a ≤ x ∧ x ≤ n) (u : y ≤ 1) (h : 0 < x → Ex i 3 X.Code F (y - r)) (I : i ≤ 3 := by omega) :
    X.Zn i 0 n (fun u d => 32 * if a ≤ u then 1 else F d) (x * y - a * r) n := by
  obtain ⟨k, rfl⟩ := Nat.exists_eq_add_of_le (Nat.cast_le.1 (l.1.trans l.2))
  --> k : ℕ;  l : ↑a ≤ x ∧ x ≤ ↑(a + k)
  --> ⊢ X.Zn i 0 (a + k) (fun u d => 32 * if a ≤ u then 1 else F d) (x * y - ↑a * r) (a + k)
  have {F r} (h : Ex i 3 X.Code F r) : X.Pos i 0 (fun d => 32 * F d) (r, -1) :=
    ⟨h.map (32 * ·) 1 0 zero_le_one (by simp) (by simp [Sc]), by simpa using h.bound fun c r h => by linarith only [h.1, (abs_le.1 (X.le c)).1]⟩
  refine (((Zone.const (n := a) fun p => this (h (l.1.trans_lt' (mod_cast p)))).ite (.const (n := k) fun _ => this (.pure (ok1 le_rfl).code))).shift rfl
    fun _ _ => by split_ifs <;> first | omega | rfl).le ?_
  --> ⊢ (x * y - ↑a * r, -↑(a + k)) ≤ a • (y - r, -1) + k • (1, -1)
  simp [add_comm] at l ⊢
  --> l : ↑a ≤ x ∧ x ≤ ↑a + ↑k  ⊢ x * y ≤ ↑a * r + (↑a * (y - r) + ↑k)
  nlinarith only [l.1, l.2, u]
lemma round1 (l : a ≤ x ∧ x ≤ n) (u : y ≤ 1) (h : 0 < x → X.Code c y) (I : i ≤ 3 := by omega) : X.Zn i 0 n (fun u _ => 32 * if a ≤ u then 1 else c) (x * y) n := by
  simpa using round (r := 0) l u fun p => .pure (by simpa using h p)
lemma round2 {F} (l : a ≤ x ∧ x ≤ n) (E : x = r * (e - b : ℕ)) (p : 0 ≤ r) (u : y ≤ (e - b : ℕ)) {c} (h : Zone X.Code b e F (y - c)) (I : i < 3 := by omega) :
    X.Zn i 0 n (fun u d => 32 * if a ≤ u then 1 else F (b + randint d i (e - b))) (r * y - a * (c / (e - b : ℕ))) n := by
  refine (round (r := c / (e - b : ℕ)) l (div_le_one_of_le₀ u (by simp))
    fun p => ((h.ex i (by contrapose! p; simp [E, p])).le (sub_div ..).ge).wide).congr (by simp) (by simp) (sub_le_sub_right ?_ _)
  --> ⊢ r * y ≤ x * (y / ↑(e - b))
  generalize ((e - b : ℕ) : ℝ) = s at *
  --> s : ℝ;  E : x = r * s;  u : y ≤ s  ⊢ r * y ≤ x * (y / s)
  by_cases z : s = 0
  --> z : s = 0
  · subst z; simp; /-> E : x = r * 0;  u : y ≤ 0  ⊢ r * y ≤ 0 -/ nlinarith only [p, u]
  --> z : ¬s = 0
  · rw [E]; field_simp; /-> ⊢ r * y ≤ r * y -/ rfl
lemma codes {F} (h : Zone (fun c r => X.Ok c r ∧ c % 8 ≠ 2) b e F y) : y ≤ (e - b : ℕ) ∧ Zone X.Code b e F (y - 0) :=
  ⟨by simpa using h.bound fun _ _ h => h.1.1, by rw [sub_zero]; /-> ⊢ Zone X.Code b e F y -/ exact h.map rfl fun _ _ _ h => h.1.code h.2⟩

lemma ok6 (o : VarOk v) (c : vC v ≠ 0) (K : k < 16) (p : 0 < vw LJ (fold #P 12) v) (γ : ∀ m, |gam X.V k v P m| ≤ 1) (H : X.A → ∃ B, X.At B ∧ cfg B = P) :
    X.Ok (6 + 8 * (k + 16 * v)) (dm X.δ (gam X.V k v P)) := by
  refine ⟨X.T.ball _ γ, fun a => ?_⟩
  --> a : X.A
  --> ⊢ Ex 5 7 (Kid (nv 0 X.V)) (kids X.N X.h X.w0 X.w1 X.w2 X.w3 X.w4 X.w5 X.w6 (6 + 8 * (k + 16 * v))) (dm X.δ (gam X.V k v P))
  obtain ⟨B, s, rfl⟩ := H a
  --> B : Finset ℕ;  s : X.At B;  p : 0 < vw LJ (fold (#(cfg B)) 12) v
  --> γ : ∀ (m : Cfg), |gam X.V k v (cfg B) m| ≤ 1;  H : X.A → ∃ B_1, X.At B_1 ∧ cfg B_1 = cfg B
  --> ⊢ Ex 5 7 (Kid (nv 0 X.V)) … (dm X.δ (gam X.V k v (cfg B)))
  obtain ⟨b, N⟩ := X.hA a
  --> b : Bd 0 X.V;  N : Samp X.δ X.N
  generalize e : 6 + 8 * _ = C
  --> C : ℕ;  e : 6 + 8 * (k + 16 * v) = C
  --> ⊢ Ex 5 7 (Kid (nv 0 X.V)) (kids X.N X.h X.w0 X.w1 X.w2 X.w3 X.w4 X.w5 X.w6 C) (dm X.δ (gam X.V k v (cfg B)))
  refine (((N _ (by simp [Inv, gam, ko, orb_mov]) γ).part 5).andThen (fun F d j => vec F fun eh e0 e1 e2 e3 e4 e5 e6 => if 1152921504606846976 ≤ e0 then e0 else kidD j #B X.w0 X.w1 X.w2 X.w3 X.w4 X.w5 X.w6 (hn eh) e0 e1 e2 e3 e4 e5 e6 (hs eh) k v (part d 6))
    fun F r h => ?_).congr (fun d => funext fun j => by simp [kids, kid, s.n, show ¬C < 2 ∧ C % 8 = 6 ∧ C / 8 % 16 = k ∧ C / 128 = v by omega, -Order.lt_two_iff]) le_rfl
  --> F : ℕ → ℕ;  r : ℝ;  h : Kid (fun x x_1 x_2 m => -gam X.V k v (cfg B) m) F r
  --> ⊢ Ex (5 + 1) 7 (Kid (nv 0 X.V)) (fun d j => vec F fun eh e0 e1 e2 e3 e4 e5 e6 => if 1152921504606846976 ≤ e0 then e0 else kidD j (#B) X.w0 X.w1 X.w2 X.w3 X.w4 X.w5 X.w6 (hn eh) e0 e1 e2 e3 e4 e5 e6 (hs eh) k v (part d 6)) r
  obtain ⟨eh, e0, e1, e2, e3, e4, e5, e6, h, e⟩ := h.vec
  --> eh e0 e1 e2 e3 e4 e5 e6 : ℕ
  --> h : Kd (fun x x_1 x_2 m => -gam X.V k v (cfg B) m) r eh e0 e1 e2 e3 e4 e5 e6
  --> e : ∀ (G : ℕ → ℕ → ℕ → ℕ → ℕ → ℕ → ℕ → ℕ → ℕ), vec F G = G eh e0 e1 e2 e3 e4 e5 e6
  simp only [e]
  --> ⊢ Ex (5 + 1) 7 (Kid (nv 0 X.V)) (fun d j => …) r
  split_ifs with l
  --> l : 1152921504606846976 ≤ e0  ⊢ Ex (5 + 1) 7 (Kid (nv 0 X.V)) (fun d j => e0) r
  · exact .pure (h.pass l)
  --> l : ¬1152921504606846976 ≤ e0  ⊢ Ex (5 + 1) 7 (Kid (nv 0 X.V)) (fun d j => …) r
  obtain ⟨A, t, l⟩ := (if_pos (not_le.1 l)).mp h
  --> A : Finset ℕ;  t : St A eh e0 e1 e2 e3 e4 e5 e6
  --> l : r ≤ sgn (hs eh) * (fun x x_1 x_2 m => -gam X.V k v (cfg B) m) (hl eh) (hk eh) (hq eh) (cfg A)
  rw [← t.n]
  --> ⊢ Ex (5 + 1) 7 (Kid (nv 0 X.V)) (fun d j => kidD j (#B) X.w0 X.w1 X.w2 X.w3 X.w4 X.w5 X.w6 (#A) e0 e1 e2 e3 e4 e5 e6 (hs eh) k v (part d 6)) r
  exact ((kidD_ok X.T.fam b o c t.rep s.rep (s.rep.1.card ▸ p)).part 6).le (by simpa using l)
lemma ok5 (o : VarOk v) (c : vC v ≠ 0) (V : v < 36589) (L : l < NL) (K : k < 16) (E : Ent (vC v) l (pl (vC v) l t)) (s : X.At B) (b : Bd 0 X.V) :
    Ex 5 7 (Kid (nv 0 X.V)) (kids X.N X.h X.w0 X.w1 X.w2 X.w3 X.w4 X.w5 X.w6 (5 + 8 * (l + 64 * (k + 16 * (v + 65536 * t)))))
      (sgn (cl (4 * (pl (vC v) l t / 4096) + 2)) * kv X.V l (k+1) v (cfg B) (ep (pl (vC v) l t))) := by
  generalize e : 5 + 8 * _ = C
  --> C : ℕ;  e : 5 + 8 * (l + 64 * (k + 16 * (v + 65536 * t))) = C
  --> ⊢ Ex 5 7 (Kid (nv 0 X.V)) (kids X.N X.h X.w0 X.w1 X.w2 X.w3 X.w4 X.w5 X.w6 C) …
  have := fa3.2.1
  --> this : NL < 63
  refine (Ex.pure (kidV_ok X.T.fam b o (cl_rep _) s.rep E.2.1 (.inl rfl) L.le (cl (4 * (pl (vC v) l t / 4096) + 2)) (k+1) (.inl ⟨rfl, by simpa [ep, kp] using E.2.2⟩))).congr (fun _ => funext fun j => ?_) (by simp [ep, kp])
  --> x✝ : Draw;  j : ℕ
  --> ⊢ kids X.N X.h X.w0 X.w1 X.w2 X.w3 X.w4 X.w5 X.w6 C x✝ j = kidV j (#B) (#(KS (ck (pl (vC v) l t / 4096)))) … l (k + 1) v 256 256 (pl (vC v) l t % 4096) (cl (4 * (pl (vC v) l t / 4096))) (cl (4 * (pl (vC v) l t / 4096) + 1)) 0 0 0 0 0 X.w0 X.w1 X.w2 X.w3 X.w4 X.w5 X.w6
  rw [pl, if_neg c] at E ⊢
  --> E : Ent (vC v) l (plT t)
  --> ⊢ … = kidV j (#B) (#(KS (ck (plT t / 4096)))) (cl (4 * (plT t / 4096) + 2)) l (k + 1) v 256 256 (plT t % 4096) (cl (4 * (plT t / 4096))) (cl (4 * (plT t / 4096) + 1)) 0 0 0 0 0 X.w0 X.w1 X.w2 X.w3 X.w4 X.w5 X.w6
  simp [kids, kid, vec, kidL, s.n, (ckOk _).n, E.1, -Order.lt_two_iff,
    show ¬C < 2 ∧ C % 8 = 5 ∧ C / 8 % 64 = l ∧ C / 512 % 16 = k ∧ C / 8192 % 65536 = v ∧ C / 536870912 = t by and_intros <;> omega]
lemma znW (o : VarOk v) (c : vC v ≠ 0) (V : v < 36589) (L : l < NL) (M : l = LJ → X.md ≠ 0) (H : X.A → ∃ B, X.At B ∧ cfg B = P)
    (b : ∀ m, |Pg.cv (X.V l (k+1)) v P m| ≤ wt 0 l (k+1) (vR v) (#P + (#m - vN v))) :
    letI n := share (vw l (fold #P 12) v) (LM l (vC v) + 1) (vT v) + 1
    X.Zn 2 0 n (fun u d => 32 * pickW (fold #P 12) l k v u d) (2 ^ vT v * (Pg.cv (X.V l (k+1)) v P ⬝ᵥ lu X.δ X.md l) * (2^50 * 2^#P / 2 ^ nq (vQ v))) n := by
  obtain rfl | J := eq_or_ne l LJ
  --> L : LJ < NL;  M : LJ = LJ → X.md ≠ 0
  --> b : ∀ (m : Cfg), |Pg.cv (X.V LJ (k + 1)) v P m| ≤ wt 0 LJ (k + 1) (vR v) (#P + (#m - vN v))
  --> ⊢ X.Zn 2 0 (share (vw LJ (fold (#P) 12) v) (LM LJ (vC v) + 1) (vT v) + 1) (fun u d => 32 * pickW (fold (#P) 12) LJ k v u d) (2 ^ vT v * Pg.cv (X.V LJ (k + 1)) v P ⬝ᵥ lu X.δ X.md LJ * (2 ^ 50 * 2 ^ #P / 2 ^ nq (vQ v))) (share (vw LJ (fold (#P) 12) v) (LM LJ (vC v) + 1) (vT v) + 1)
  · have γ (m) : |gam X.V k v P m| ≤ 1 := (unit_div (by grw [abs_mul, ko_le o c fun m => (unit_div (b m)).1, Nat.abs_cast]; simp)).1
    simp only [pickW, LM, if_true]
    --> ⊢ X.Zn 2 0 (share (vw LJ (fold (#P) 12) v) (AD + 1) (vT v) + 1) (fun u d => 32 * if share (vw LJ (fold (#P) 12) v) AD (vT v) ≤ u then 1 else if 16 ≤ k then 1 else 6 + 8 * (k + 16 * v)) … (share (vw LJ (fold (#P) 12) v) (AD + 1) (vT v) + 1)
    refine (round1 (c := if 16 ≤ k then 1 else 6 + 8 * (k + 16 * v)) (Flo.share (x := AD) ⟨le_rfl, by simp⟩ _ _) (X.T.ball _ γ) fun p => ?_).congr ⟨rfl, le_rfl⟩ (fun _ _ _ => rfl) (le_of_eq ?_)
    --> p : 0 < ↑(vw LJ (fold (#P) 12) v) * ↑AD * 2 ^ vT v / 2 ^ 48
    --> ⊢ X.Code (if 16 ≤ k then 1 else 6 + 8 * (k + 16 * v)) (dm X.δ (gam X.V k v P))
    · split
      --> h✝ : 16 ≤ k  ⊢ X.Code 1 (dm X.δ (gam X.V k v P))
      exacts [(ok1 (X.T.ball _ γ)).code, (ok6 o c (by omega) (Nat.pos_of_ne_zero fun h => by simp [h] at p) γ H).code]
    --> ⊢ … * (2 ^ 50 * 2 ^ #P / 2 ^ nq (vQ v)) = ↑(vw LJ (fold (#P) 12) v) * ↑AD * 2 ^ vT v / 2 ^ 48 * dm X.δ (gam X.V k v P)
    have : vw LJ (fold #P 12) v * ∑ m, #m / 2^#m * gam X.V k v P m * X.δ m = orb (Pg.cv (X.V LJ (k+1)) v P) ⬝ᵥ X.δ * (2^38 * 2^#P / 2 ^ nq (vQ v)) := by
      rw [dotProduct, mul_sum, sum_mul]
      --> ⊢ ∑ i, ↑(vw LJ (fold (#P) 12) v) * (↑(#i) / 2 ^ #i * gam X.V k v P i * X.δ i) = ∑ i, orb (Pg.cv (X.V LJ (k + 1)) v P) i * X.δ i * (2 ^ 38 * 2 ^ #P / 2 ^ nq (vQ v))
      refine sum_congr rfl fun m _ => ?_
      --> m : Finset Pt;  x✝ : m ∈ univ
      --> ⊢ ↑(vw LJ (fold (#P) 12) v) * (↑(#m) / 2 ^ #m * gam X.V k v P m * X.δ m) = orb (Pg.cv (X.V LJ (k + 1)) v P) m * X.δ m * (2 ^ 38 * 2 ^ #P / 2 ^ nq (vQ v))
      by_cases a : #m < nq (vC v)
      --> a : #m < nq (vC v)
      · simp [gam, ko_small o a, orb, o.small, a]
      --> a : ¬#m < nq (vC v)
      by_cases e : #m % 2 ≠ 0
      --> e : #m % 2 ≠ 0
      · simp [X.T.par m e]
      --> e : ¬#m % 2 ≠ 0
      have p : 0 < #m := by have := (patOk o.C).zero; omega
      have w : Wh LJ (k+1) (vR v) (#P + (#m - vN v)) ≤ vw LJ (fold #P 12) v := by
        obtain ⟨t, l, e⟩ : ∃ t < 7, fold (#P + (#m - vN v)) 12 = fold (fold #P 12 + vadd LJ v) 12 + 2 * t :=
          ⟨(fold (#P + (#m - vN v)) 12 - fold (fold #P 12 + vadd LJ v) 12) / 2, by have := o.len.2.2.1; clear * - this a e p; simp [fold, vadd]; /-> this : nq (vC v) = vN v + vT v  ⊢ (long) -/ lia⟩
        rw [Wh_congr (k' := 1) (by omega) (.trans (by simp only [fold]; clear * -; lia) (congrArg (fold · 12) e)), vw, if_pos rfl, Wm]
        interval_cases t <;> simp
      rw [gam, Wh_congr (k' := k+1) (by omega) rfl, min_eq_left w]
      --> ⊢ ↑(vw LJ (fold (#P) 12) v) * (↑(#m) / 2 ^ #m * (↑(Wh LJ (k + 1) (vR v) (#P + (#m - vN v))) * ko X.V LJ (k + 1) v P m / ↑(vw LJ (fold (#P) 12) v)) * X.δ m) = …
      have := (unit_div (x := Wh LJ (k+1) (vR v) (#P + (#m - vN v))) (y := vw LJ (fold #P 12) v) (by simpa)).2
      --> this : ↑(Wh LJ (k + 1) (vR v) (#P + (#m - vN v))) / ↑(vw LJ (fold (#P) 12) v) * ↑(vw LJ (fold (#P) 12) v) = ↑(Wh LJ (k + 1) (vR v) (#P + (#m - vN v)))
      linear_combination (norm := (field_simp; ring)) #m / 2^#m * X.δ m * (ko X.V LJ (k+1) v P m * this + ko_eq (m := m) o b)
    have a := pars_pos.1
    --> a : 0 < AD
    rw [orb_dot X.T.inv] at this
    --> this : … = 4 * (↑(Fintype.card Pt) * Pg.cv (X.V LJ (k + 1)) v P ⬝ᵥ X.δ) * (2 ^ 38 * 2 ^ #P / 2 ^ nq (vQ v))
    rw [lu, if_pos ⟨rfl, M rfl⟩, dm]
    --> ⊢ 2 ^ vT v * Pg.cv (X.V LJ (k + 1)) v P ⬝ᵥ X.δ * (2 ^ 50 * 2 ^ #P / 2 ^ nq (vQ v)) = … * ((∑ m, ↑(#m) / 2 ^ #m * gam X.V k v P m * X.δ m) / (↑(Fintype.card Pt) * ↑AD / 2 ^ 58))
    generalize @Finset.sum Cfg ℝ _ _ _ = x at this
    --> x : ℝ;  this : ↑(vw LJ (fold (#P) 12) v) * x = …  ⊢ … = … * (x / (↑(Fintype.card Pt) * ↑AD / 2 ^ 58))
    linear_combination (norm := (field_simp; ring)) -2^10 * 2 ^ vT v / Fintype.card Pt * this
  --> J : l ≠ LJ
  have Z := codes (X := X) (list_zone L.le o.C le_rfl (levOk L.le).1
    (fun _ t r => if 16 ≤ k then 1 else if r < cl (4 * (pl (vC v) l t / 4096) + 2) / 2 then 5 + 8 * (l + 64 * (k + 16 * (v + 65536 * t))) else 0)
    (fun t => (cl (4 * (pl (vC v) l t / 4096) + 2) / 2 : ℕ) * (sgn (cl (4 * (pl (vC v) l t / 4096) + 2)) * kv X.V l (k+1) v P (ep (pl (vC v) l t)))) fun m t _ E u _ => by
    --> m t : ℕ;  x✝¹ : ls (vC v) (lc l) ≤ t;  E : Ent (vC v) l (pl (vC v) l t)
    --> u : cl (4 * (pl (vC v) l t / 4096) + 2) / 2 < m;  x✝ : lc l < lc (l + 1)
    --> ⊢ Zone (fun c r => X.Ok c r ∧ c % 8 ≠ 2) 0 m (fun r => if 16 ≤ k then 1 else if r < cl (4 * (pl (vC v) l t / 4096) + 2) / 2 then 5 + 8 * (l + 64 * (k + 16 * (v + 65536 * t))) else 0) (↑(cl (4 * (pl (vC v) l t / 4096) + 2) / 2) * (sgn (cl (4 * (pl (vC v) l t / 4096) + 2)) * kv X.V l (k + 1) v P (ep (pl (vC v) l t))))
    conv => arg 5; rw [← min_eq_left u.le]
    --> ⊢ Zone (fun c r => X.Ok c r ∧ c % 8 ≠ 2) 0 m … (↑(min … m) * …)
    have this (s m) := sgn_le (s := s) (unit_div (b m)).1
    --> this : ∀ (s : ℕ) (m : Cfg), sgn s * (Pg.cv (X.V l (k + 1)) v P m / wt 0 l (k + 1) (vR v) (#P + (#m - vN v))) ≤ 1
    split_ifs
    --> h✝ : 16 ≤ k  ⊢ Zone (fun c r => X.Ok c r ∧ c % 8 ≠ 2) 0 m (fun r => 1) …
    · exact (Zone.first (p := 1) (q := 1) (by exact fun _ => ⟨ok1 (this ..), by omega⟩) <| by exact ⟨ok1 zero_le_one, by omega⟩).shift rfl (by simp)
    --> h✝ : ¬16 ≤ k  ⊢ Zone (fun c r => X.Ok c r ∧ c % 8 ≠ 2) 0 m (fun r => …) …
    refine .first (fun _ => ⟨⟨this .., fun a => ?_⟩, by omega⟩) ⟨ok0, by omega⟩
    --> x✝ : 0 < cl (4 * (pl (vC v) l t / 4096) + 2) / 2;  a : X.A
    --> ⊢ Ex 5 7 (Kid (nv 0 X.V)) (kids X.N X.h X.w0 X.w1 X.w2 X.w3 X.w4 X.w5 X.w6 (5 + …)) …
    obtain ⟨B, s, rfl⟩ := H a
    --> B : Finset ℕ;  s : X.At B;  H : X.A → ∃ B_1, X.At B_1 ∧ cfg B_1 = cfg B
    --> b : ∀ (m : Cfg), |Pg.cv (X.V l (k + 1)) v (cfg B) m| ≤ wt 0 l (k + 1) (vR v) (#(cfg B) + (#m - vN v))
    --> this : ∀ (s : ℕ) (m : Cfg), sgn s * (Pg.cv (X.V l (k + 1)) v (cfg B) m / wt 0 l (k + 1) (vR v) (#(cfg B) + (#m - vN v))) ≤ 1
    --> ⊢ Ex 5 7 (Kid (nv 0 X.V)) … (… * kv X.V l (k + 1) v (cfg B) (ep (pl (vC v) l t)))
    exact ok5 o c V L (by omega) E s (X.hA a).1)
  simp only [pickW, LM, J, if_false, pickE, lu, false_and]
  refine (round2 (r := vw l (fold #P 12) v * 2 ^ vT v / 2 ^ ldeg l / 2^48) ((flo_rho ..).share _ _) (by ring) (by positivity) Z.1 Z.2).congr ⟨rfl, le_rfl⟩ (fun _ _ _ => rfl) (le_of_eq ?_)
  simp only [cv_dot o c L.le, zero_div, mul_zero, sub_zero, mul_sum, sum_mul]
  refine sum_congr rfl fun t m => ?_
  --> t : ℕ;  m : t ∈ Ico (ls (vC v) (lc l)) (ls (vC v) (lc (l + 1)))
  --> ⊢ 2 ^ vT v * (cU (pl (vC v) l t / 4096) * Pg.cv (X.V l (k + 1)) v P (ep (pl (vC v) l t))) * (2 ^ 50 * 2 ^ #P / 2 ^ nq (vQ v)) = ↑(vw l (fold (#P) 12) v) * 2 ^ vT v / 2 ^ ldeg l / 2 ^ 48 * (↑(cl (4 * (pl (vC v) l t / 4096) + 2) / 2) * (sgn (cl (4 * (pl (vC v) l t / 4096) + 2)) * kv X.V l (k + 1) v P (ep (pl (vC v) l t))))
  have E := (ent_of L.le o.C m).1
  --> E : kn (ck (pl (vC v) l t / 4096)) = ldeg l
  generalize pl _ _ t = e at E
  --> e : ℕ;  E : kn (ck (e / 4096)) = ldeg l
  --> ⊢ 2 ^ vT v * (cU (e / 4096) * Pg.cv (X.V l (k + 1)) v P (ep e)) * (2 ^ 50 * 2 ^ #P / 2 ^ nq (vQ v)) = … * (↑(cl (4 * (e / 4096) + 2) / 2) * (sgn (cl (4 * (e / 4096) + 2)) * kv X.V l (k + 1) v P (ep e)))
  have := kv_eq o (b (ep e))
  --> this : ↑(Wh l (k + 1) (vR v) (#P + (#(ep e) - vN v))) * kv X.V l (k + 1) v P (ep e) = Pg.cv (X.V l (k + 1)) v P (ep e) * (2 ^ 40 * 2 ^ #P * 2 ^ #(ep e) / 2 ^ nq (vQ v))
  rw [show #(ep e) = ldeg l by rw [ep, card_mov, (ckOk _).card, E], Wh_congr (k' := 1) (n' := fold #P 12 + (ldeg l - vN v)) (by omega) (by simp only [fold]; clear * -; lia)] at this
  --> this : ↑(Wh l 1 (vR v) (fold (#P) 12 + (ldeg l - vN v))) * kv X.V l (k + 1) v P (ep e) = Pg.cv (X.V l (k + 1)) v P (ep e) * (2 ^ 40 * 2 ^ #P * 2 ^ ldeg l / 2 ^ nq (vQ v))
  rw [vw, if_neg J, vadd, if_pos J, cU]
  --> ⊢ 2 ^ vT v * (sgn (cl (4 * (e / 4096) + 2)) * ↑(cl (4 * (e / 4096) + 2) / 2) / 2 ^ 58 * Pg.cv (X.V l (k + 1)) v P (ep e)) * (2 ^ 50 * 2 ^ #P / 2 ^ nq (vQ v)) = ↑(Wh l 1 (vR v) (fold (#P) 12 + (ldeg l - vN v))) * 2 ^ vT v / 2 ^ ldeg l / 2 ^ 48 * …
  linear_combination (norm := (field_simp; ring)) -2 ^ vT v / 2 ^ ldeg l / 2^48 * (cl (4 * (e / 4096) + 2) / 2 : ℕ) * sgn (cl (4 * (e / 4096) + 2)) * this
lemma znL (q : Q < 223) (Z : Q ≠ 0) (H : X.A → ∃ B, X.At B ∧ cfg B = P) (e : l + f = NL)
    (b : ∀ l k R (m : Cfg), l ≤ NL → R < 223 → #P + nq R < #m + nq Q → |X.V l k m (qs R)| ≤ wt 0 l k R #m) (z k) (z2 : z < 2 := by omega) :
    X.Zn 1 (30 * min z 1) (ltot z (fold #P 12) Q f k) (pickL f X.md z (fold #P 12) Q k) (X.V l k P (qs Q) * (2^50 * 2^#P / 2 ^ nq Q)) (ltot 0 (fold #P 12) Q f k) := by
  induction' f with f ih generalizing l k
  --> e : l + 0 = NL
  --> ⊢ X.Zn 1 (30 * min z 1) (ltot z (fold (#P) 12) Q 0 k) (pickL 0 X.md z (fold (#P) 12) Q k) … (ltot 0 (fold (#P) 12) Q 0 k)
  · simpa [ltot, show l = NL from e, X.T.top _ _ _ (ne_empty_of_mem ((patOk q).top Z))] using Zn.nil
  --> ih : ∀ {l : ℕ}, l + f = NL → ∀ (k : ℕ), X.Zn 1 (30 * min z 1) (ltot z (fold (#P) 12) Q f k) (pickL f X.md z (fold (#P) 12) Q k) (X.V l k P (qs Q) * (2 ^ 50 * 2 ^ #P / 2 ^ nq Q)) (ltot 0 (fold (#P) 12) Q f k)
  --> e : l + (f + 1) = NL
  --> ⊢ X.Zn 1 (30 * min z 1) (ltot z (fold (#P) 12) Q (f + 1) k) (pickL (f + 1) X.md z (fold (#P) 12) Q k) … (ltot 0 (fold (#P) 12) Q (f + 1) k)
  have L : l < NL := by omega
  have E : NL - (f+1) = l := by omega
  have T (z n) : ltot z n Q (f+1) k = lsum z n Q l / (k+1) + 1 + ltot z n Q f 0 := by rw [ltot, lcu]; /-> ⊢ (if f + 1 = 0 then 0 else lsum z n Q (NL - (f + 1)) / (k + 1) + 1 + if f + 1 - 1 = 0 then 0 else lsum z n Q (NL - (f + 1 - 1)) + 1 + lcu z n Q (f + 1 - 1 - 1)) = … -/ simp [ltot, E]
  rw [T, T, X.T.rc l L k Q P q, add_comm (X.V ..), add_mul]
  --> ⊢ X.Zn 1 (30 * min z 1) (lsum z (fold (#P) 12) Q l / (k + 1) + 1 + ltot z (fold (#P) 12) Q f 0) … (br (X.V l (k + 1)) Q P ⬝ᵥ lu X.δ X.md l / ↑(k + if l = LJ then X.md else 1) * (2 ^ 50 * 2 ^ #P / 2 ^ nq Q) + X.V (l + 1) 0 P (qs Q) * (2 ^ 50 * 2 ^ #P / 2 ^ nq Q)) (lsum 0 (fold (#P) 12) Q l / (k + 1) + 1 + ltot 0 (fold (#P) 12) Q f 0)
  generalize O : (k + if l = LJ then _ else 1) = o
  --> o : ℕ;  O : (k + if l = LJ then X.md else 1) = o
  --> ⊢ X.Zn 1 (30 * min z 1) … … (… / ↑o * (2 ^ 50 * 2 ^ #P / 2 ^ nq Q) + …) …
  refine (Zn.ite (F := fun u d => if X.md = 0 ∧ l = LJ then 0 else pickV z (fold #P 12) Q l k (u * o + randint d 1 o) d) ?_ (@ih (l+1) (by omega) 0)).congr
    ⟨rfl, le_rfl⟩ (fun u _ d => by rw [pickL]; simp [E, O, rnd_eq]) le_rfl
  --> ⊢ X.Zn 1 (30 * min z 1) (lsum z (fold (#P) 12) Q l / (k + 1) + 1) (fun u d => if X.md = 0 ∧ l = LJ then 0 else pickV z (fold (#P) 12) Q l k (u * o + randint d 1 o) d) (… * (2 ^ 50 * 2 ^ #P / 2 ^ nq Q)) (lsum 0 (fold (#P) 12) Q l / (k + 1) + 1)
  clear ih T
  split_ifs with c
  --> c : X.md = 0 ∧ l = LJ  ⊢ X.Zn 1 (30 * min z 1) … (fun u d => 0) … …
  · exact (Zone.const fun _ => pos0).le ⟨by simp [lu, c, ul_LJ], by simp [-Nat.cast_add]⟩
  --> c : ¬(X.md = 0 ∧ l = LJ)  ⊢ X.Zn 1 (30 * min z 1) … (fun u d => …) … …
  have O : k < o := by clear * - O c; lia
  have U (n) : n ≤ (n / (k+1) + 1) * o := by nlinarith only [O, Nat.lt_div_mul_add (a := n) k.succ_pos, Nat.zero_le (n / (k+1))]
  rw [br_dot (l := l) (by rw [lu]; split; exacts [X.T.inv, ul_inv L]) (by rw [lu]; split; /-> h✝ : l = LJ ∧ X.md ≠ 0  ⊢ Par (ldeg l % 2) X.δ -/ exacts [by simpa [*, fa3.2.2.2.1] using X.T.par, ul_par L.le])]
  --> ⊢ X.Zn 1 (30 * min z 1) … … ((if dead l Q #P = 1 then 0 else ∑ i ∈ range (3 ^ nq Q - 1), 2 ^ vT (vs Q + (i + 1)) * Pg.cv (X.V l (k + 1)) (vs Q + (i + 1)) P ⬝ᵥ lu X.δ X.md l) / ↑o * (2 ^ 50 * 2 ^ #P / 2 ^ nq Q)) …
  simp only [pickV]
  refine (Zn.avg (F := fun u d => letI v := fvc (vs (Q+1) - 1 - vs Q) (vs Q) u (28 * l + 2 * fold #P 12 + z); letI e := vc (28 * l + 2 * fold #P 12 + z) (v+1) % 16
    e + 32 * pickW (fold #P 12) l k (v+1) ((u - vc (28 * l + 2 * fold #P 12 + z) v / 16) / p2 e) d) ?_ O.pos (U _) (U _)).congr ⟨rfl, le_rfl⟩ (fun _ _ _ => rfl) (div_mul_eq_mul_div ..).le
  rw [show dead l Q #P = dead l Q (fold #P 12) by simp only [dead, fold]; congr 1; clear * -; lia, lsum, lsum]
  split_ifs with d
  --> d : dead l Q (fold (#P) 12) = 1  ⊢ (long)
  · simpa using Zn.nil
  --> d : ¬dead l Q (fold (#P) 12) = 1  ⊢ (long)
  have v0 (y) : vc y (vs Q) = 0 := by obtain ⟨a, b⟩ := var_of (i := 0) q (by simp); rw [add_zero] at a b; rw [vc]; /-> a : vs Q < 36589;  b : vQ (vs Q) = Q  ⊢ (if vs Q = 0 ∨ vC (vs Q) = 0 then 0 else vc y (vs Q - 1) / 16 * 16 + vlen y (vs Q - 1)) = 0 -/ simp [(varOk a).ends, b]
  rw [vs_succ, Nat.add_sub_assoc (Nat.one_le_pow _ 3 (by omega))]
  refine (Zn.find (a := vs Q) (n := vs Q + (3 ^ nq Q - 1)) (Finds.mk (c := (vc · · / 16)) fvcS.eq_1 fvc5.eq_1 fvcR.eq_1 fvc.eq_1 (28 * l + 2 * fold #P 12 + z))
    (by omega) (vc (28 * l + 2 * fold #P 12 + 0) · / 16) (fun v u d => letI e := vc (28 * l + 2 * fold #P 12 + z) (v+1) % 16; e + 32 * pickW (fold #P 12) l k (v+1) (u / 2^e) d)
    (fun v => 2 ^ vT (v+1) * (Pg.cv (X.V l (k+1)) (v+1) P ⬝ᵥ lu X.δ X.md l) * (2^50 * 2^#P / 2 ^ nq Q)) fun v x y => ?_).congr
    (by simp [v0]) (by simp [v0]) (by simp [sum_Ico_eq_sum_range, sum_mul, add_assoc])
  --> v : ℕ;  x : vs Q ≤ v;  y : v < vs Q + (3 ^ nq Q - 1)  ⊢ (long)
  have := var_pos (i := v - vs Q) q (by omega)
  --> this : VarOk (vs Q + (v - vs Q + 1)) ∧ vQ (vs Q + (v - vs Q + 1)) = Q ∧ vC (vs Q + (v - vs Q + 1)) ≠ 0 ∧ vs Q + (v - vs Q + 1) < 36589
  --> ⊢ (long)
  rw [← add_assoc, Nat.add_sub_cancel' x] at this
  --> this : VarOk (v + 1) ∧ vQ (v + 1) = Q ∧ vC (v + 1) ≠ 0 ∧ v + 1 < 36589  ⊢ (long)
  obtain ⟨o, rfl, C, V⟩ := this
  --> O✝ : (k + if l = LJ then X.md else 1) = o✝;  O : k < o✝;  U : ∀ (n : ℕ), n ≤ (n / (k + 1) + 1) * o✝
  --> o : VarOk (v + 1);  q : vQ (v + 1) < 223;  Z : vQ (v + 1) ≠ 0
  --> b : ∀ (l k R : ℕ) (m : Cfg), l ≤ NL → R < 223 → #P + nq R < #m + nq (vQ (v + 1)) → |X.V l k m (qs R)| ≤ wt 0 l k R #m
  --> d : ¬dead l (vQ (v + 1)) (fold (#P) 12) = 1;  v0 : ∀ (y : ℕ), vc y (vs (vQ (v + 1))) = 0
  --> x : vs (vQ (v + 1)) ≤ v;  y : v < vs (vQ (v + 1)) + (3 ^ nq (vQ (v + 1)) - 1);  C : vC (v + 1) ≠ 0
  --> V : v + 1 < 36589  ⊢ (long)
  have K (z) (h : z < 2) : letI n := fold #P 12; vc (28 * l + 2 * n + z) (v+1) = vc (28 * l + 2 * n + z) v / 16 * 16 +
      tilt (if z = 0 then 0 else vio n l (v+1)) (share (vw l n (v+1)) (LM l (vC (v+1)) + 1) (vT (v+1)) + 1) := by
    have : fold #P 12 < 14 := by rw [fold]; /-> ⊢ (if #P < 12 then #P else 12 + #P % 2) < 14 -/ split <;> omega
    generalize e : _ + z = y
    --> y : ℕ;  e : 28 * l + 2 * fold (#P) 12 + z = y  ⊢ vc y (v + 1) = vc y v / 16 * 16 + …
    rw [vc]; /-> ⊢ (if v + 1 = 0 ∨ vC (v + 1) = 0 then 0 else vc y (v + 1 - 1) / 16 * 16 + vlen y (v + 1 - 1)) = … -/ simp [C, vlen, d, ↓show y / 28 = l ∧ y / 2 % 14 = fold #P 12 ∧ y % 2 = z by clear * - this e h; omega]
  refine ⟨_, _, (znW o C V L (by omega) H fun m => o.bound X.T.fam wt_nonneg fun s e h => e ▸ b _ _ _ _ L.le o.R (by have := o.len; have := (patOk o.C).zero; omega)).imp _
    ⟨by simp only [K z z2, cum_eq, tilt_eq]; split <;> omega, by omega⟩, ?_⟩
  --> ⊢ vc (28 * l + 2 * fold (#P) 12 + z) (v + 1) / 16 = vc (28 * l + 2 * fold (#P) 12 + z) v / 16 + 2 ^ (vc (28 * l + 2 * fold (#P) 12 + z) (v + 1) % 16) * (share (vw l (fold (#P) 12) (v + 1)) (LM l (vC (v + 1)) + 1) (vT (v + 1)) + 1) ∧ vc (28 * l + 2 * fold (#P) 12 + 0) (v + 1) / 16 = vc (28 * l + 2 * fold (#P) 12 + 0) v / 16 + (share (vw l (fold (#P) 12) (v + 1)) (LM l (vC (v + 1)) + 1) (vT (v + 1)) + 1)
  simp only [K z z2, K 0 two_pos, cum_eq, tilt_eq]; /-> ⊢ True ∧ … + 2 ^ ((if True then 0 else vio (fold (#P) 12) l (v + 1)) % 16) * … = vc (28 * l + 2 * fold (#P) 12 + 0) v / 16 + (share (vw l (fold (#P) 12) (v + 1)) (LM l (vC (v + 1)) + 1) (vT (v + 1)) + 1) -/ simp
end Ctx

lemma ltot_le (L : l ≤ NL) (q : Q < 223) (z : Q ≠ 0) : ltot 0 (fold n 12) Q (NL - l) k < 1024 * Wh l k Q n := by
  have a : fold n 12 < 14 := by rw [fold]; /-> ⊢ (if n < 12 then n else 12 + n % 2) < 14 -/ lia
  have := okw_all (n := fold n 12) L q (by omega) k
  --> this : okw l (min k 1) Q (fold n 12) = 1
  rw [okw, ite_one] at this
  --> this : (Q = 0 ∨ 14 ≤ fold n 12 ∨ ltot 0 (fold n 12) Q (NL - l) (min k 1) < 1024 * Wt l (min k 1) Q (fold n 12)) ∧ min 1 (Wh 0 0 0 (fold n 12)) = min 1 (fold n 12) ∧ rho (Gz 0 * Wb 0 l (min k 1) Q (fold n 12)) (fold n 12) (nq Q) < 18446744073709551615 ∧ rho (Gz 1 * Wb 1 l (min k 1) Q (fold n 12)) (fold n 12) (nq Q) < 18446744073709551615 ∧ rho (Gz 2 * Wb 2 l (min k 1) Q (fold n 12)) (fold n 12) (nq Q) < 18446744073709551615
  grw [Wh, if_neg z, ← (this.1.resolve_left z).resolve_left a.not_ge, ltot, ltot]
  --> ⊢ (if NL - l = 0 then 0 else lsum 0 (fold n 12) Q (NL - (NL - l)) / (k + 1) + 1 + lcu 0 (fold n 12) Q (NL - l - 1)) ≤ if NL - l = 0 then 0 else lsum 0 (fold n 12) Q (NL - (NL - l)) / (min k 1 + 1) + 1 + lcu 0 (fold n 12) Q (NL - l - 1)
  split
  --> h✝ : NL - l = 0  ⊢ 0 ≤ 0
  exacts [le_rfl, by gcongr; /-> h✝ : ¬NL - l = 0  ⊢ min k 1 ≤ k -/ omega]
lemma br_smul {W} : br (x • W) Q P = x • br W Q P := by ext; /-> ⊢ br (x • W) Q P x✝ = (x • br W Q P) x✝ -/ simp [br, cn, mul_sum, mul_left_comm x]
lemma Fam.smul (f : Fam V) : Fam (x • V) := ⟨by simp [f.inv], fun l => by simp [f.pure l]⟩
lemma Rc.smul (h : Rc V l u o) : Rc (x • V) l u o := fun k Q P q => by simp [br_smul, h k Q P q]; /-> ⊢ x * (V (l + 1) 0 P (qs Q) + br (V l (k + 1)) Q P ⬝ᵥ u / (↑k + ↑o)) = x * V (l + 1) 0 P (qs Q) + x * br (V l (k + 1)) Q P ⬝ᵥ u / (↑k + ↑o) -/ ring
lemma Tow.sgn (T : Tow V δ md) (s) : Tow (sgn s • V) δ md :=
  ⟨T.fam.smul, by simpa using T.unit, T.inv, T.par, T.ball, by simp +contextual [T.top], fun l h => (T.rc l h).smul,
    fun m => let ⟨U, f, k, r⟩ := T.ker m; ⟨Pg.sgn s • U, f.smul, fun _ _ _ _ q => by simp [k _ _ _ _ q, br_smul, orb, ← mul_sum, mul_left_comm], fun l h => (r l h).smul⟩,
    fun P m a b c => by simp [br_smul, T.cov P m a b c]⟩
theorem Tow.bd (T : Tow V δ md) : Bd 0 V := by
  intro l k Q P L q
  --> l k Q : ℕ;  P : Cfg;  L : l ≤ NL;  q : Q < 223  ⊢ |V l k P (qs Q)| ≤ wt 0 l k Q #P
  induction' e : Fintype.card Pt + nq Q - #P using Nat.strong_induction_on with n ih generalizing l k Q P
  --> n : ℕ
  --> ih : ∀ m < n, ∀ (l k Q : ℕ) (P : Cfg), l ≤ NL → Q < 223 → Fintype.card Pt + nq Q - #P = m → |V l k P (qs Q)| ≤ wt 0 l k Q #P
  --> e : Fintype.card Pt + nq Q - #P = n
  obtain rfl | z := eq_or_ne Q 0
  --> q : 0 < 223;  e : Fintype.card Pt + nq 0 - #P = n  ⊢ |V l k P (qs 0)| ≤ wt 0 l k 0 #P
  · simpa [T.fam.pure l, wt, Wb, Wh] using T.unit P
  --> z : Q ≠ 0
  have this (U) (T : Tow U δ md) (h : ∀ l k P Q, |U l k P Q| = |V l k P Q|) : U l k P (qs Q) ≤ wt 0 l k Q #P := by
    have := (Ctx.mass_le (T.ctx.znL (P := P) q z False.elim (Nat.add_sub_cancel' L)
      (fun l k R m a b c => (h ..).trans_le (ih _ (by have := m.card_le_univ; omega) l k R m a b rfl)) 0 k)).1
    --> this : (T.ctx.V l k P (qs Q) * (2 ^ 50 * 2 ^ #P / 2 ^ nq Q), -↑(ltot 0 (fold (#P) 12) Q (NL - l) k)).1 + T.ctx.ph * (T.ctx.V l k P (qs Q) * (2 ^ 50 * 2 ^ #P / 2 ^ nq Q), -↑(ltot 0 (fold (#P) 12) Q (NL - l) k)).2 ≤ 0
    simp only [Tow.ctx, one_mul] at this
    --> this : U l k P (qs Q) * (2 ^ 50 * 2 ^ #P / 2 ^ nq Q) + -↑(ltot 0 (fold (#P) 12) Q (NL - l) k) ≤ 0
    grw [ltot_le L q z] at this
    --> this : U l k P (qs Q) * (2 ^ 50 * 2 ^ #P / 2 ^ nq Q) + -↑(1024 * Wh l k Q #P) < 0
    rw [wt, Wb, if_pos rfl]
    --> ⊢ U l k P (qs Q) ≤ ↑(Wh l k Q #P) * 2 ^ nq Q / 2 ^ #P / 2 ^ 40
    push_cast at this
    --> this : U l k P (qs Q) * (2 ^ 50 * 2 ^ #P / 2 ^ nq Q) + -(1024 * ↑(Wh l k Q #P)) < 0
    linear_combination (norm := (field_simp; ring_nf; rfl)) 2 ^ nq Q / 2^#P / 2^50 * this
  refine abs_le'.2 ⟨this V T (by simp), by simpa using this _ (T.sgn 1) (by simp)⟩

end Pg
end
end

section -- G.Src



noncomputable section
namespace Pg
open Chance Finset
variable [Given] [Torus] {c f g i j k l md n s Q : ℕ} {a : Pt} {P m : Cfg} {δ v Y : Vec} {A B r : Op} {φ : Op →ₗ[ℝ] ℝ}

def Mo : Model := ⟨(100 * 2^50 : ℝ)⁻¹ • ∑ a, pev a htab, ∑ l ∈ range NL, ul l, 209204 / 102400, OM / (100 * 2^50), WM / 2^50,
  WM / 2^50 * (Fintype.card Pt * AD / 2^58), wt 0 0 0 0⟩
def Sy (φ : Op →ₗ[ℝ] ℝ) : Prop := ∀ {g a A B}, SemiconjBy (rot g a) A B → φ B = φ A
lemma fix_H1 : Fix Mo.H1 := fun g a => by
  --> ⊢ Commute (rot g a) Mo.H1
  rw [show Mo.H1 = _ from eq_sub_of_add_eq' (eq_sub_of_add_eq (frame htab_ok).symm)]
  --> ⊢ Commute (rot g a) ((tay oT 0) H0 - (-2202 / 102400 * ↑(Fintype.card Pt)) • 1 - (209204 / 102400) • num)
  exact ((fix_oT.tay fix_H0 g a).sub_right (.smul_right (.one_right _) _)).sub_right (rot_dg.smul_right _)
lemma wset_hw {w} {f : ℕ → ℕ} (p : (c + 3) % 64 ≤ 6) (h : ∀ j < n, f j + c = w / 512^j % 512 + 2048 ∧ (f j + 20) % 64 ≤ 40) :
    wset a (hw w n) = mov 0 (a + site (c + 1792)) (sites ((List.range n).map f)) := by
  ext x
  --> x : Pt  ⊢ x ∈ wset a (hw w n) ↔ x ∈ mov 0 (a + site (c + 1792)) (sites (List.map f (List.range n)))
  simp only [mem_wset, hw, mem_mov, mem_sites, List.mem_map, exists_exists_and_eq_and, List.mem_range, rf_zero, eq_sub_iff_add_eq, wpt, add_comm a, ← add_assoc, Fin.val_ofNat]
  --> ⊢ (∃ a_1 < n, site (w / 512 ^ a_1 % 512 + 1792) + a = x) ↔ ∃ a_1 < n, site (f a_1) + site (c + 1792) + a = x
  refine exists_congr fun j => and_congr_right fun l => Eq.congr_left (congrArg (· + a) ?_)
  --> j : ℕ;  l : j < n  ⊢ site (w / 512 ^ j % 512 + 1792) = site (f j) + site (c + 1792)
  specialize h j l
  --> h : f j + c = w / 512 ^ j % 512 + 2048 ∧ (f j + 20) % 64 ≤ 40
  generalize _ % 512 = y at h
  --> y : ℕ;  h : f j + c = y + 2048 ∧ (f j + 20) % 64 ≤ 40
  --> ⊢ site (y + 1792) = site (f j) + site (c + 1792)
  simp only [site, pt_add]
  --> ⊢ pt ((↑(y + 1792) + 32) / 64 - 32) ((↑(y + 1792) + 32) % 64 - 32) = pt ((↑(f j) + 32) / 64 - 32 + ((↑(c + 1792) + 32) / 64 - 32)) ((↑(f j) + 32) % 64 - 32 + ((↑(c + 1792) + 32) % 64 - 32))
  congr 1 <;> lia
lemma Sy.H1 (s : Sy φ) : φ Mo.H1 = Fintype.card Pt / (100 * 2^50) * src fun Q P => φ (mono P (qs Q)) := by
  suffices ∀ a, φ (pev a htab) = src fun Q P => φ (mono P (qs Q)) by simp only [Mo, map_smul, map_sum, this]; simp; /-> this : ∀ (a : Pt), φ (pev a htab) = src fun Q P => φ (mono P (qs Q))  ⊢ (2 ^ 50)⁻¹ * 100⁻¹ * (↑(Fintype.card Pt) * src fun Q P => φ (mono P (qs Q))) = … -/ ring
  intro a
  --> a : Pt
  rewrite [pev, htab, List.map_map, ← List.sum_toFinset _ List.nodup_range, List.toFinset_range, map_sum, src]
  --> ⊢ ∑ x ∈ range 254, φ (((fun t => ↑t.2 • (oz (wset a t.1.1) * ob (wset a t.1.2))) ∘ fun i => ((hw (hP i / 65536) (hP i / 16 % 8), hw (hQ i) (hP i / 2 % 8)), (if hP i % 2 = 1 then -1 else 1) * ↑(hK i))) x) = ∑ i ∈ range 254, sgn (hP i) * (↑(hK i) * φ (mono (kp (hsrc i)) (qs (kQ (hsrc i)))))
  refine sum_congr rfl fun i l => ?_
  --> i : ℕ;  l : i ∈ range 254
  --> ⊢ φ (((fun t => ↑t.2 • (oz (wset a t.1.1) * ob (wset a t.1.2))) ∘ fun i => ((hw (hP i / 65536) (hP i / 16 % 8), hw (hQ i) (hP i / 2 % 8)), (if hP i % 2 = 1 then -1 else 1) * ↑(hK i))) i) = sgn (hP i) * (↑(hK i) * φ (mono (kp (hsrc i)) (qs (kQ (hsrc i)))))
  rw [mem_range] at l
  --> l : i < 254
  have o (j h) := okh_all (j := j) l h
  --> o : ∀ j < 8, okh i j (hsrc i) = 1
  simp only [okh, ite_one] at o
  --> o : ∀ j < 8, hsrc i < 4 * NI ∧ (hP i / 128 % 512 + 3) % 64 ≤ 6 ∧ kn (hsrc i) = hP i / 16 % 8 ∧ nq (kQ (hsrc i)) = hP i / 2 % 8 ∧ (kn (hsrc i) ≤ j ∨ leg j (kt (2 * hsrc i)) (kt (2 * hsrc i + 1)) 0 0 0 0 0 + hP i / 128 % 512 = hP i / 65536 / 512 ^ j % 512 + 2048) ∧ (nq (kQ (hsrc i)) ≤ j ∨ ps (kQ (hsrc i)) j + hP i / 128 % 512 = hQ i / 512 ^ j % 512 + 256)
  obtain ⟨k, p, x, y, -⟩ := o 0 (by omega)
  --> k : hsrc i < 4 * NI;  p : (hP i / 128 % 512 + 3) % 64 ≤ 6;  x : kn (hsrc i) = hP i / 16 % 8
  --> y : nq (kQ (hsrc i)) = hP i / 2 % 8
  replace k := keyOk k
  --> k : KeyOk (hsrc i)
  have q := patOk k.Q
  --> q : PatOk (kQ (hsrc i))
  have e (S) : sites ((List.range #S).map (dig S)) = cfg S := by
    ext x
    --> x : Pt  ⊢ x ∈ sites (List.map (dig S) (List.range #S)) ↔ x ∈ cfg S
    symm
    --> ⊢ x ∈ cfg S ↔ x ∈ sites (List.map (dig S) (List.range #S))
    simpa [Multiset.mem_sum, mem_sites, cfg, eq_comm] using congr(x ∈ $(sum_dig (S := S) fun a => ({site a} : Multiset Pt))).symm
  simp only [Function.comp_apply, map_smul]
  --> ⊢ ↑((if hP i % 2 = 1 then -1 else 1) * ↑(hK i)) • φ (oz (wset a (hw (hP i / 65536) (hP i / 16 % 8))) * ob (wset a (hw (hQ i) (hP i / 2 % 8)))) = …
  rw [wset_hw (f := dig (KS (hsrc i))) p, wset_hw (f := (ps (kQ (hsrc i)) · + 1792)) p, ← x, ← y, ← k.n, e, ← q.eq, ← qs, ← kp, mono, eps_even, mul_one]
  --> ⊢ … • φ (oz (mov 0 (a + site (hP i / 128 % 512 + 1792)) (kp (hsrc i))) * ob (mov 0 (a + site (hP i / 128 % 512 + 1792)) (qs (kQ (hsrc i))))) = sgn (hP i) * (↑(hK i) * φ (oz (kp (hsrc i)) * ob (qs (kQ (hsrc i)))))
  · rw [s (rot_oz.mul_right rot_ob)]; /-> ⊢ … • … = sgn (hP i) * (↑(hK i) * φ (oz (kp (hsrc i)) * ob (qs (kQ (hsrc i))))) -/ simp [sgn]
  --> ⊢ (#(kp (hsrc i)) + #(qs (kQ (hsrc i)))) % 2 = 0
  · rw [k.card, qs, sites, List.toFinset_card_of_nodup (nodup_site q.nd q.pat), List.length_map, q.len, x, y, htab_even i l]
  --> ⊢ ∀ j < hP i / 2 % 8, ps (kQ (hsrc i)) j + 1792 + hP i / 128 % 512 = hQ i / 512 ^ j % 512 + 2048 ∧ (ps (kQ (hsrc i)) j + 1792 + 20) % 64 ≤ 40
  all_goals intro j l; have a := (o j (by omega)).2.2.2.2
  --> j : ℕ;  l : j < hP i / 2 % 8
  --> a : (kn (hsrc i) ≤ j ∨ leg j (kt (2 * hsrc i)) (kt (2 * hsrc i + 1)) 0 0 0 0 0 + hP i / 128 % 512 = hP i / 65536 / 512 ^ j % 512 + 2048) ∧ (nq (kQ (hsrc i)) ≤ j ∨ ps (kQ (hsrc i)) j + hP i / 128 % 512 = hQ i / 512 ^ j % 512 + 256)
  · have := (q.pat _ (q.mem (y ▸ l))).2.2; /-> this : (ps (kQ (hsrc i)) j + 1792 + 3) % 64 ≤ 6 -/ omega
  --> j : ℕ;  l : j < hP i / 16 % 8
  --> a : (kn (hsrc i) ≤ j ∨ leg j (kt (2 * hsrc i)) (kt (2 * hsrc i + 1)) 0 0 0 0 0 + hP i / 128 % 512 = hP i / 65536 / 512 ^ j % 512 + 2048) ∧ (nq (kQ (hsrc i)) ≤ j ∨ ps (kQ (hsrc i)) j + hP i / 128 % 512 = hQ i / 512 ^ j % 512 + 256)
  --> ⊢ dig (KS (hsrc i)) j + hP i / 128 % 512 = hP i / 65536 / 512 ^ j % 512 + 2048 ∧ (dig (KS (hsrc i)) j + 20) % 64 ≤ 40
  · have := (k.ex.mid (.inl (dig_mem (k.n ▸ x ▸ l)))).2.2
    --> this : 64 * ((dig (KS (hsrc i)) j + 32) % 64) ≤ 64 * ((2048 + 32) % 64) + 991 ∧ 64 * ((2048 + 32) % 64) ≤ 64 * ((dig (KS (hsrc i)) j + 32) % 64) + 991
    rw [k.rep.leg (by omega)] at a
    --> a : (kn (hsrc i) ≤ j ∨ dig (KS (hsrc i)) j + hP i / 128 % 512 = hP i / 65536 / 512 ^ j % 512 + 2048) ∧ …
    omega

def Ψ (δ : Vec) (md : ℕ) : ℕ → ℕ → ℕ → Op →L[ℝ] Op
  | 0, _, _ => 1
  | f+1, l, k => Ψ δ md f (l+1) 0 * tay (cre (lu δ md l)) (k + if l = LJ then md - 1 else 0)
lemma Ψ_keep (p : Op → Op → Prop) (e : f ≤ NL - l) (h : ∀ l < NL, ∀ k A B, p A B → p (tay (cre (lu δ md l)) k A) (tay (cre (lu δ md l)) k B)) (s : p A B) :
    p (Ψ δ md f l k A) (Ψ δ md f l k B) := by
  induction' f with f ih generalizing l k A B
  --> e : 0 ≤ NL - l  ⊢ p ((Ψ δ md 0 l k) A) ((Ψ δ md 0 l k) B)
  · exact s
  --> ih : ∀ {k l : ℕ} {A B : Op}, f ≤ NL - l → p A B → p ((Ψ δ md f l k) A) ((Ψ δ md f l k) B)
  --> e : f + 1 ≤ NL - l  ⊢ p ((Ψ δ md (f + 1) l k) A) ((Ψ δ md (f + 1) l k) B)
  simp only [Ψ, ContinuousLinearMap.mul_apply]
  --> ⊢ p ((Ψ δ md f (l + 1) 0) ((tay (cre (lu δ md l)) (k + if l = LJ then md - 1 else 0)) A)) ((Ψ δ md f (l + 1) 0) ((tay (cre (lu δ md l)) (k + if l = LJ then md - 1 else 0)) B))
  exact ih (by omega) (h l (by omega) _ _ _ s)
lemma Ψ_eq : Ψ δ md f l 0 A = tay (cre (if l ≤ LJ ∧ LJ < l + f ∧ md ≠ 0 then δ else 0)) (md - 1) (tay (cre (∑ i ∈ Ico l (l + f), ul i)) 0 A) := by
  induction' f with f ih generalizing l A
  --> ⊢ (Ψ δ md 0 l 0) A = (tay (cre (if l ≤ LJ ∧ LJ < l + 0 ∧ md ≠ 0 then δ else 0)) (md - 1)) ((tay (cre (∑ i ∈ Ico l (l + 0), ul i)) 0) A)
  · rw [if_neg (by omega)]; /-> ⊢ (Ψ δ md 0 l 0) A = (tay (cre 0) (md - 1)) ((tay (cre (∑ i ∈ Ico l (l + 0), ul i)) 0) A) -/ simp [Ψ]
  --> ih : ∀ {l : ℕ} {A : Op}, (Ψ δ md f l 0) A = (tay (cre (if l ≤ LJ ∧ LJ < l + f ∧ md ≠ 0 then δ else 0)) (md - 1)) ((tay (cre (∑ i ∈ Ico l (l + f), ul i)) 0) A)
  --> ⊢ (Ψ δ md (f + 1) l 0) A = (tay (cre (if l ≤ LJ ∧ LJ < l + (f + 1) ∧ md ≠ 0 then δ else 0)) (md - 1)) ((tay (cre (∑ i ∈ Ico l (l + (f + 1)), ul i)) 0) A)
  rw [Ψ, ContinuousLinearMap.mul_apply, ih, sum_eq_sum_Ico_succ_bot (a := l) (by omega), map_add, tay_add (cre_comm _ _), add_assoc, add_comm 1, lu]
  --> ⊢ (tay (cre (if l + 1 ≤ LJ ∧ LJ < l + (f + 1) ∧ md ≠ 0 then δ else 0)) (md - 1)) ((tay (cre (∑ i ∈ Ico (l + 1) (l + (f + 1)), ul i)) 0) ((tay (cre (if l = LJ ∧ md ≠ 0 then δ else ul l)) (0 + if l = LJ then md - 1 else 0)) A)) = … ((tay (cre (∑ k ∈ Ico (l + 1) (l + (f + 1)), ul k)) 0) ((tay (cre (ul l)) 0) A))
  obtain rfl | h := eq_or_ne l LJ
  --> ⊢ (tay (cre (if LJ + 1 ≤ LJ ∧ LJ < LJ + (f + 1) ∧ md ≠ 0 then δ else 0)) (md - 1)) ((tay (cre (∑ i ∈ Ico (LJ + 1) (LJ + (f + 1)), ul i)) 0) ((tay (cre (if LJ = LJ ∧ md ≠ 0 then δ else ul LJ)) (0 + if LJ = LJ then md - 1 else 0)) A)) = (tay (cre (if LJ ≤ LJ ∧ LJ < LJ + (f + 1) ∧ md ≠ 0 then δ else 0)) (md - 1)) ((tay (cre (∑ k ∈ Ico (LJ + 1) (LJ + (f + 1)), ul k)) 0) ((tay (cre (ul LJ)) 0) A))
  · simp [-map_sum, ul_LJ, tay_comm (k := md - 1) (cre_comm _ _)]
  --> h : l ≠ LJ
  · simp [h, h.le_iff_lt]
lemma Ψ_ad (L : l < NL) : Ψ δ md (NL - l) l k A = Ψ δ md (NL - (l+1)) (l+1) 0 A + ((k + if l = LJ then md else 1 : ℕ) : ℝ)⁻¹ • Ψ δ md (NL - l) l (k+1) (ad (cre (lu δ md l)) A) := by
  simp only [show NL - l = NL - (l+1) + 1 by omega, Ψ, ContinuousLinearMap.mul_apply]
  --> ⊢ (Ψ δ md (NL - (l + 1)) (l + 1) 0) ((tay (cre (lu δ md l)) (k + if l = LJ then md - 1 else 0)) A) = (Ψ δ md (NL - (l + 1)) (l + 1) 0) A + (↑(k + if l = LJ then md else 1))⁻¹ • (Ψ δ md (NL - (l + 1)) (l + 1) 0) ((tay (cre (lu δ md l)) (k + 1 + if l = LJ then md - 1 else 0)) ((ad (cre (lu δ md l))) A))
  rw [tay_rec, map_add, map_smul, add_right_comm k]
  --> ⊢ (Ψ δ md (NL - (l + 1)) (l + 1) 0) A + (↑(k + if l = LJ then md - 1 else 0) + 1)⁻¹ • … = (Ψ δ md (NL - (l + 1)) (l + 1) 0) A + (↑(k + if l = LJ then md else 1))⁻¹ • (Ψ δ md (NL - (l + 1)) (l + 1) 0) ((tay (cre (lu δ md l)) (k + 1 + if l = LJ then md - 1 else 0)) ((ad (cre (lu δ md l))) A))
  by_cases h : l = LJ ∧ md = 0
  --> h : l = LJ ∧ md = 0
  · simp [h, lu, ul_LJ]
  --> h : ¬(l = LJ ∧ md = 0)
  · rw [← Nat.cast_add_one, show (k + if l = LJ then md - 1 else 0) + 1 = k + if l = LJ then md else 1 by lia]
def Φ (Y δ : Vec) (md l k : ℕ) : Op →ₗ[ℝ] ℝ := ⟨⟨fun A => Y ⬝ᵥ Ψ δ md (NL - l) l k A (ket ∅), by simp⟩, by simp⟩
lemma Φ_eq : Φ Y δ md l k A = Y ⬝ᵥ Ψ δ md (NL - l) l k A (ket ∅) := rfl
def TV (Y δ : Vec) (md : ℕ) : Val := fun l k P Q => Φ Y δ md l k (mono P Q)
lemma TV_smul {x : ℝ} : TV (x • Y) δ md = x • TV Y δ md := by ext; /-> x✝¹ x✝ : Cfg  ⊢ TV (x • Y) δ md x✝³ x✝² x✝¹ x✝ = (x • TV Y δ md) x✝³ x✝² x✝¹ x✝ -/ exact smul_dotProduct ..
@[simp] lemma TV_pure : TV Y δ md l k P ∅ = Y P := by
  rw [TV, Φ_eq, Ψ_keep (B := 0) (fun A _ => A = cre (ket P)) le_rfl (by rintro _ - _ _ - rfl; exact tay_fix (cre_comm _ _)) cre_ket.symm]
  --> ⊢ Y ⬝ᵥ (cre (ket P)) (ket ∅) = Y P
  simp
lemma Φ_sy (y : Inv Y) (d : Inv δ) : Sy (Φ Y δ md l k) := fun s =>
  y.semi (Ψ_keep _ le_rfl (fun l h _ _ _ => tay_semi (Inv.fix (by rw [lu]; split; exacts [d, ul_inv h]) _ _)) s)
lemma Φ_rec (L : l < NL) : Φ Y δ md l k A = Φ Y δ md (l+1) 0 A + Φ Y δ md l (k+1) (ad (cre (lu δ md l)) A) / (k + if l = LJ then md else 1 : ℕ) := by
  rw [Φ_eq, Ψ_ad L, ContinuousLinearMap.add_apply, dotProduct_add, ContinuousLinearMap.smul_apply, dotProduct_smul, smul_eq_mul, inv_mul_eq_div]
  --> ⊢ Y ⬝ᵥ ((Ψ δ md (NL - (l + 1)) (l + 1) 0) A) (ket ∅) + Y ⬝ᵥ ((Ψ δ md (NL - l) l (k + 1)) ((ad (cre (lu δ md l))) A)) (ket ∅) / ↑(k + if l = LJ then md else 1) = …
  rfl
lemma Φ_top : Φ Y δ md 0 0 A = Y ⬝ᵥ tay (cre (if md = 0 then 0 else δ)) (md - 1) (tay (cre Mo.u) 0 A) (ket ∅) := by
  simp only [Φ_eq, Ψ_eq, Nat.zero_le, zero_add, Nat.sub_zero, fa3.1, true_and, ite_not, ← range_eq_Ico]
  --> ⊢ Y ⬝ᵥ (… ((tay (cre (∑ x ∈ range NL, ul x)) 0) A)) (ket ∅) = Y ⬝ᵥ ((tay (cre (if md = 0 then 0 else δ)) (md - 1)) ((tay (cre Mo.u) 0) A)) (ket ∅)
  rfl
lemma cre_br (q : Q < 223) : φ (ad (cre v) (mono P (qs Q))) = br (fun P Q => φ (mono P Q)) Q P ⬝ᵥ v := by
  simp [cre_eq, ad_br φ q, dotProduct, mul_comm]
def kap (φ : Op →ₗ[ℝ] ℝ) (m : Cfg) : Op →ₗ[ℝ] ℝ := orb (fun s => φ ∘ₗ (ad (mono s ∅)).1) m
lemma kap_eq : kap φ m A = orb (fun s => φ (ad (mono s ∅) A)) m := by simp [kap, orb]
lemma Sy.ad (s : Sy φ) (h : SemiconjBy (rot g a) A B) : φ (ad (mono (mov g a m) ∅) B) = φ (ad (mono m ∅) A) := s (ad_semi (rot_mono (Q := ∅)) h)
lemma Sy.kap (s : Sy φ) : Sy (kap φ m) := fun {g a _ _} h => by rw [kap_eq, kap_eq, ← orb_left (g := g) (a := a)]; /-> ⊢ orb (fun s => φ ((Pg.ad (mono (mov g a s) ∅)) x✝)) m = orb (fun s => φ ((Pg.ad (mono s ∅)) x✝¹)) m -/ simp only [Sy.ad s h]
lemma slack_even (h : n % 2 = 0) : Mo.slack n = n / 2^n * WM / 2^50 := by simp [Model.slack, h, Mo]; /-> ⊢ ↑n * (↑WM / 2 ^ 50) / 2 ^ n = ↑n / 2 ^ n * ↑WM / 2 ^ 50 -/ ring
lemma dm_eq (p : Par 0 δ) : dm δ v = (∑ m, Mo.slack #m * v m * δ m) / Mo.R := by
  have := pars_pos.2.1
  --> this : 0 < WM
  rw [dm, sum_div, sum_div]
  --> ⊢ ∑ i, ↑(#i) / 2 ^ #i * v i * δ i / (↑(Fintype.card Pt) * ↑AD / 2 ^ 58) = ∑ i, Mo.slack #i * v i * δ i / Mo.R
  refine sum_congr rfl fun m _ => ?_
  --> m : Finset Pt;  x✝ : m ∈ univ
  --> ⊢ ↑(#m) / 2 ^ #m * v m * δ m / (↑(Fintype.card Pt) * ↑AD / 2 ^ 58) = Mo.slack #m * v m * δ m / Mo.R
  by_cases h : #m % 2 = 0
  --> h : #m % 2 = 0
  exacts [by rw [slack_even h, Mo]; field_simp, by simp [p m h]]
lemma R_pos : 0 < Mo.R := by obtain ⟨a, b, -⟩ := pars_pos; have := Fintype.card_pos (α := Pt); simp only [Mo]; /-> a : 0 < AD;  b : 0 < WM;  this : 0 < Fintype.card Pt  ⊢ 0 < ↑WM / 2 ^ 50 * (↑(Fintype.card Pt) * ↑AD / 2 ^ 58) -/ positivity
lemma tower (b : Mo.Ball δ) (u : Mo.Unit Y) (md) : Tow (TV Y δ md) δ md := by
  have s (l k) : Sy (Φ Y δ md l k) := Φ_sy u.1 b.1
  refine ⟨⟨fun l k _ _ _ _ => s l k rot_mono, by simp⟩, fun P => TV_pure ▸ u.2 P, b.1, b.2.1, fun γ h => ?_, by simp +contextual [TV, Φ_eq, Ψ],
    fun l L k Q P q => by rw [TV, Φ_rec L, cre_br q]; rfl, fun m => ?_, fun P m x y e => ?_⟩
  --> γ : Vec;  h : ∀ (m : Cfg), |γ m| ≤ 1  ⊢ dm δ γ ≤ 1
  · grw [dm_eq b.2.1, div_le_one R_pos, ← b.2.2.2]
    --> ⊢ ∑ m, Mo.slack #m * γ m * δ m ≤ Mo.nrm δ
    refine sum_le_sum fun m _ => ?_
    --> m : Finset Pt;  x✝ : m ∈ univ  ⊢ Mo.slack #m * γ m * δ m ≤ Mo.slack #m * |δ m|
    have : 0 ≤ Mo.slack #m := by simp only [Model.slack, Mo, wt]; /-> ⊢ 0 ≤ if #m % 2 = 1 then ↑(Wb 0 0 0 0 #m) * 2 ^ nq 0 / 2 ^ #m / 2 ^ 40 / 8 else ↑(#m) * (↑WM / 2 ^ 50) / 2 ^ #m -/ positivity
    grw [mul_assoc, le_abs_self (γ m * _), abs_mul, h, one_mul]
  --> m : Cfg  ⊢ ∃ U, Fam U ∧ Ker (TV Y δ md) U m ∧ ∀ l < LJ, Rc U l (ul l) 1
  · unfold Ker
    --> ⊢ ∃ U, Fam U ∧ (∀ (l k Q : ℕ) (P : Cfg), Q < 223 → U l k P (qs Q) = if LJ < l then 0 else -4 * 2 ^ #m / ↑(#m) / ↑(Wh 0 0 0 #m) * orb (br (TV Y δ md l k) Q P) m) ∧ ∀ l < LJ, Rc U l (ul l) 1
    generalize (_ / _ : ℝ) = c
    --> c : ℝ
    --> ⊢ ∃ U, Fam U ∧ (∀ (l k Q : ℕ) (P : Cfg), Q < 223 → U l k P (qs Q) = if LJ < l then 0 else c * orb (br (TV Y δ md l k) Q P) m) ∧ ∀ l < LJ, Rc U l (ul l) 1
    refine ⟨c • fun l k P Q => if LJ < l then 0 else kap (Φ Y δ md l k) m (mono P Q), .smul ⟨fun l k _ _ _ _ => by rw [Sy.kap (s l k) rot_mono], fun l k P => ?_⟩,
      fun l k Q P q => by simp only [Pi.smul_apply, smul_eq_mul, mul_ite, mul_zero, kap_eq, ad_br _ q]; rfl, fun l L => .smul fun k Q P q => ?_⟩
    --> l k : ℕ;  P : Cfg
    --> ⊢ (if LJ < l then 0 else (kap (Φ Y δ md l k) m) (mono P ∅)) = if LJ < 0 then 0 else (kap (Φ Y δ md 0 0) m) (mono P ∅)
    · have this (φ s) := ad_br (m := s) (P := P) φ (Q := 0) (by omega)
      --> this : ∀ (φ : Op →ₗ[ℝ] ℝ) (s : Cfg), φ ((ad (mono s ∅)) (mono P (qs 0))) = br (fun P Q => φ (mono P Q)) 0 P s
      rw [qs_zero] at this
      --> this : ∀ (φ : Op →ₗ[ℝ] ℝ) (s : Cfg), φ ((ad (mono s ∅)) (mono P ∅)) = br (fun P Q => φ (mono P Q)) 0 P s
      simp [kap_eq, this, br, orb]
    --> l : ℕ;  L : l < LJ;  k Q : ℕ;  P : Cfg;  q : Q < 223
    --> ⊢ (if LJ < l then 0 else (kap (Φ Y δ md l k) m) (mono P (qs Q))) = (if LJ < l + 1 then 0 else (kap (Φ Y δ md (l + 1) 0) m) (mono P (qs Q))) + br (fun P Q => if LJ < l then 0 else (kap (Φ Y δ md l (k + 1)) m) (mono P Q)) Q P ⬝ᵥ ul l / ↑(k + 1)
    simp only [L.not_gt, if_false, show ¬LJ < l + 1 by omega, ← cre_br q]
    --> ⊢ … = … + (kap (Φ Y δ md l (k + 1)) m) ((ad (cre (ul l))) (mono P (qs Q))) / ↑(k + 1)
    simp only [kap_eq, orb, sum_div, ← sum_add_distrib, Φ_rec (k := k) (L.trans fa3.1), lu, L.ne, false_and, if_false, ← cre_ket, ad_comm (cre_comm (ul l) _)]
  --> a✝ : Pt;  P m : Cfg;  x : Q✝ < 223;  y : R✝ < 223;  e : qs R✝ = mov g✝ a✝ (qs Q✝)
  --> ⊢ br (TV Y δ md LJ 0) R✝ (mov g✝ a✝ P) (mov g✝ a✝ m) = br (TV Y δ md LJ 0) Q✝ P m
  · unfold TV
    --> ⊢ br (fun P Q => (Φ Y δ md LJ 0) (mono P Q)) R✝ (mov g✝ a✝ P) (mov g✝ a✝ m) = br (fun P Q => (Φ Y δ md LJ 0) (mono P Q)) Q✝ P m
    rw [← ad_br _ x, ← ad_br _ y, e, Sy.ad (s _ _) rot_mono]
lemma jac_src (d : Inv δ) (y : Inv Y) : Y ⬝ᵥ Mo.jac δ k (ket m) = (src fun Q P => orb (br (TV Y δ (k+1) 0 0) Q P) m) / 400 / 2^50 := by
  have s : Sy (Φ Y δ (k+1) 0 0) := Φ_sy y d
  have := Sy.H1 (Sy.kap (m := m) s)
  --> this : (kap (Φ Y δ (k + 1) 0 0) m) Mo.H1 = ↑(Fintype.card Pt) / (100 * 2 ^ 50) * src fun Q P => (kap (Φ Y δ (k + 1) 0 0) m) (mono P (qs Q))
  simp +contextual only [kap_eq, src, fun i l φ m P => ad_br (m := m) (P := P) φ (keyOk (hsrc_lt (i := i) (mem_range.1 l))).Q] at this
  --> this : orb (fun s => (Φ Y δ (k + 1) 0 0) ((ad (mono s ∅)) Mo.H1)) m = ↑(Fintype.card Pt) / (100 * 2 ^ 50) * ∑ x ∈ range 254, sgn (hP x) * (↑(hK x) * orb (fun s => br (fun P Q => (Φ Y δ (k + 1) 0 0) (mono P Q)) (kQ (hsrc x)) (kp (hsrc x)) s) m)
  unfold src TV
  --> ⊢ Y ⬝ᵥ Mo.jac δ k (ket m) = (∑ i ∈ range 254, sgn (hP i) * (↑(hK i) * orb (br (fun P Q => (Φ Y δ (k + 1) 0 0) (mono P Q)) (kQ (hsrc i)) (kp (hsrc i))) m)) / 400 / 2 ^ 50
  generalize @Finset.sum ℕ ℝ _ _ _ = x at this
  --> x : ℝ
  --> this : orb (fun s => (Φ Y δ (k + 1) 0 0) ((ad (mono s ∅)) Mo.H1)) m = ↑(Fintype.card Pt) / (100 * 2 ^ 50) * x
  --> ⊢ Y ⬝ᵥ Mo.jac δ k (ket m) = x / 400 / 2 ^ 50
  simp only [orb, Sy.ad s (fix_H1 _ _)] at this
  --> this : ∑ x ∈ range 4, ∑ x, (Φ Y δ (k + 1) 0 0) ((ad (mono m ∅)) Mo.H1) = ↑(Fintype.card Pt) / (100 * 2 ^ 50) * x
  rw [Φ_top, if_neg (by omega), Nat.add_sub_cancel, ← cre_ket, ← Model.jac] at this
  --> this : ∑ x ∈ range 4, ∑ x, Y ⬝ᵥ Mo.jac δ k (ket m) = ↑(Fintype.card Pt) / (100 * 2 ^ 50) * x
  simp [orb] at this
  --> this : 4 * (↑(Fintype.card Pt) * Y ⬝ᵥ Mo.jac δ k (ket m)) = ↑(Fintype.card Pt) / (100 * 2 ^ 50) * x
  field_simp at this
  --> this : 4 * Y ⬝ᵥ Mo.jac δ k (ket m) * 100 * 2 ^ 50 = x
  linarith
lemma Dq_eq : (Dq n : ℝ) = n * (209204 * 2^40) - (n % 2 : ℕ) * OM := by
  rw [Dq, Nat.cast_sub (Nat.mul_le_mul (Nat.mod_le ..) (by have := fa7.1; omega))]; /-> ⊢ ↑(n * 230022230577250304) - ↑(n % 2 * OM) = ↑n * (209204 * 2 ^ 40) - ↑(n % 2) * ↑OM -/ norm_num
lemma D_eq : Mo.D n = Dq n / 100 / 2^50 := by rw [Dq_eq, Model.D, Mo]; ring
lemma res_eq [Exact] (T : Tow (TV Y δ 0) δ 0) (y : Inv Y) :
    Y ⬝ᵥ Mo.res 0 = Fintype.card Pt / (100 * 2^50) * (∑ c ∈ range NCE, csum (brem (TV Y δ 0)) c + (GOAL - 1125899906842624) * Y {0}) := by
  have e := Sy.H1 (@Φ_sy _ _ 0 0 0 _ _ y T.inv)
  --> e : (Φ Y δ 0 0 0) Mo.H1 = ↑(Fintype.card Pt) / (100 * 2 ^ 50) * src fun Q P => (Φ Y δ 0 0 0) (mono P (qs Q))
  rw [Φ_top, if_pos rfl] at e
  --> e : Y ⬝ᵥ ((tay (cre 0) (0 - 1)) ((tay (cre Mo.u) 0) Mo.H1)) (ket ∅) = …
  have this (c l) := have k := cellOk (c := c) (mem_range.1 l); eq_sub_of_add_eq' <| k.total T.fam fun _ => by
    --> c : ℕ;  l : c ∈ range NCE;  k : CellOk c;  x✝ : NL ≤ c
    --> ⊢ Rc (TV Y δ 0) (hl (ceH c)) (ul (hl (ceH c))) 1
    by_cases h : hl (ceH c) = LJ <;> simpa [Rc, lu, h, ul_LJ] using T.rc _ k.l
  --> this : ∀ c ∈ range NCE, csum (blin (chiV (TV Y δ 0))) c = (cval (TV Y δ 0) c + if c < NL then ↑(Dq (ldeg c)) * ∑ i ∈ Ico (cs (lc c)) (cs (lc (c + 1))), cU i * TV Y δ 0 0 0 (kp (ck i)) ∅ else 0) - csum (brem (TV Y δ 0)) c
  have N : {c ∈ range NCE | c < NL} = range NL := by have := kb_up.le 0 2453; have := fa5.1; have := fa5.2.1; ext; simp; /-> this✝¹ : kb 0 ≤ kb 2453;  this✝ : kb 0 = NL;  this : kb 2453 ≤ NCE;  a✝ : ℕ  ⊢ a✝ < NL → a✝ < NCE -/ omega
  rewrite [Model.res, dotProduct_add, e, show src (fun Q P => Φ Y δ 0 0 0 (mono P (qs Q))) = _ from telescope T.fam, sum_sub_distrib, sum_congr rfl this, sum_sub_distrib, sum_add_distrib, ← sum_filter, N, TV_pure]
  --> ⊢ ↑(Fintype.card Pt) / (100 * 2 ^ 50) * (∑ x ∈ range NCE, cval (TV Y δ 0) x - (∑ x ∈ range NCE, cval (TV Y δ 0) x + ∑ a ∈ range NL, ↑(Dq (ldeg a)) * ∑ i ∈ Ico (cs (lc a)) (cs (lc (a + 1))), cU i * TV Y δ 0 0 0 (kp (ck i)) ∅ - ∑ x ∈ range NCE, csum (brem (TV Y δ 0)) x) + (↑GOAL - 1125899906842624) * Y {0}) + Y ⬝ᵥ (dg Mo.D) (Mo.u + 0) = …
  suffices Y ⬝ᵥ dg Mo.D (Mo.u + 0) = Fintype.card Pt / (100 * 2^50) * ∑ c ∈ range NL, Dq (ldeg c) * ∑ i ∈ Ico (cs (lc c)) (cs (lc (c+1))), cU i * TV Y δ 0 0 0 (kp (ck i)) ∅ by
    --> this : Y ⬝ᵥ (dg Mo.D) (Mo.u + 0) = ↑(Fintype.card Pt) / (100 * 2 ^ 50) * ∑ c ∈ range NL, …
    rw [this]; /-> ⊢ … + ↑(Fintype.card Pt) / (100 * 2 ^ 50) * ∑ c ∈ range NL, ↑(Dq (ldeg c)) * ∑ i ∈ Ico (cs (lc c)) (cs (lc (c + 1))), cU i * TV Y δ 0 0 0 (kp (ck i)) ∅ = … -/ ring
  simp only [add_zero, show Mo.u = ∑ l ∈ range NL, ul l from rfl, ul, map_sum, dotProduct_sum, mul_sum]
  --> ⊢ ∑ x ∈ range NL, ∑ i ∈ Ico (cs (lc x)) (cs (lc (x + 1))), Y ⬝ᵥ (dg Mo.D) (cU i • ∑ a, ket (mov 0 a (kp (ck i)))) = ∑ x ∈ range NL, ∑ i ∈ Ico (cs (lc x)) (cs (lc (x + 1))), ↑(Fintype.card Pt) / (100 * 2 ^ 50) * (↑(Dq (ldeg x)) * (cU i * TV Y δ 0 0 0 (kp (ck i)) ∅))
  refine sum_congr rfl fun l L => sum_congr rfl fun i m => ?_
  --> l : ℕ;  L : l ∈ range NL;  i : ℕ;  m : i ∈ Ico (cs (lc l)) (cs (lc (l + 1)))
  --> ⊢ … = ↑(Fintype.card Pt) / (100 * 2 ^ 50) * (↑(Dq (ldeg l)) * (cU i * TV Y δ 0 0 0 (kp (ck i)) ∅))
  simp [dotProduct_sum, clOk (mem_range.1 L).le m, y 0, D_eq]
  --> ⊢ cU i * (↑(Fintype.card Pt) * (↑(Dq (ldeg l)) / 100 / 2 ^ 50 * Y (kp (ck i)))) = ↑(Fintype.card Pt) / (100 * 2 ^ 50) * (↑(Dq (ldeg l)) * (cU i * Y (kp (ck i))))
  ring
lemma tay_kill {𝔸 : Type} [NormedRing 𝔸] [NormedAlgebra ℝ 𝔸] [CompleteSpace 𝔸] {r u A B : 𝔸} (e : r * u = B * r) (h : r * A = 0) : r * tay u k A = 0 := by
  refine ((tay_sum u A k).mul_left r).unique (hasSum_zero.congr_fun fun j => (mul_smul_comm ..).trans (smul_eq_zero_of_right _ ?_))
  --> j : ℕ  ⊢ r * (ad u ^ j) A = 0
  induction' j with j ih generalizing A
  --> ⊢ r * (ad u ^ 0) A = 0
  exacts [h, @ih (ad u A) (by simp [ad_eq, mul_sub, ← mul_assoc, h, e]; /-> ih : ∀ {A : 𝔸}, r * A = 0 → r * (ad u ^ j) A = 0  ⊢ B * r * A = 0 -/ simp [mul_assoc, h])]
lemma TV_odd (p : Par 0 Y) (h : (#P + #m) % 2 = 1) : TV Y δ md l k P m = 0 := by
  rw [TV, Φ_eq, ← show eps 1 Y = Y by simpa [par_iff] using p, eps_dot, ← ContinuousLinearMap.mul_apply,
    Ψ_keep (B := 0) (fun A _ => eps 1 * A = 0) le_rfl (fun l _ k A _ h => ?_) (by simp [eps_mono, h])]
  --> ⊢ Y ⬝ᵥ 0 (ket ∅) = 0
  · simp
  --> x✝¹ : l < NL;  A x✝ : Op;  h : eps 1 * A = 0  ⊢ eps 1 * (tay (cre (lu δ md l)) k) A = 0
  obtain ⟨B, e⟩ := tri_cre (v := lu δ md l)
  --> B : Op;  e : SemiconjBy (eps 1) (cre (lu δ md l)) B
  exact tay_kill (𝔸 := Op) e h
lemma even_root [Exact] (b : Mo.Ball δ) (u : Mo.Unit Y) (p : Par 0 Y) :
    Y ⬝ᵥ Mo.res 0 / Mo.R < 1 ∧ Ex 0 3 (Kid (nv 0 (TV Y δ 0))) (fun d j => broot 0 j d) (Y ⬝ᵥ Mo.res 0 / Mo.R) := by
  have T := tower b u 0
  --> T : Tow (TV Y δ 0) δ 0
  have e (l k Q P) (q : Q < 223) : wt 1 l k Q #P = wt 0 l k Q #P ∨ TV Y δ 0 l k P (qs Q) = 0 :=
    (Nat.mod_two_eq_zero_or_one (#P + nq Q)).imp (fun h => by simp [wt, Wb, h]) fun h => TV_odd p (by
      --> l k Q : ℕ;  P : Finset Pt;  q : Q < 223;  h : (#P + nq Q) % 2 = 1  ⊢ (#P + #(qs Q)) % 2 = 1
      have q := patOk q; /-> q : PatOk Q -/ rwa [qs, sites, List.toFinset_card_of_nodup (nodup_site q.nd q.pat), List.length_map, q.len])
  refine Eq.subst (motive := fun x => x < 1 ∧ Ex _ _ _ _ x) ?_ ((blind two_pos T.fam fun l k Q P L q => ?_).imp_right (·.mono fun d r h => ?_))
  rotate_left
  --> l k Q : ℕ;  P : Cfg;  L : l ≤ NL;  q : Q < 223  ⊢ |TV Y δ 0 l k P (qs Q)| ≤ wt (0 + 1) l k Q #P
  · obtain e | e := e l k Q P q; /-> e : wt 1 l k Q #P = wt 0 l k Q #P -/ exacts [e ▸ T.bd l k Q P L q, by simp [e, wt_nonneg]]
  --> x✝ : Ex 0 3 (BK (0 + 1) (TV Y δ 0)) (fun d j => broot 0 j d) ((↑(Gz (0 + 1)) * 64 / 154618822656 * ∑ c ∈ range NCE, csum (brem (TV Y δ 0)) c) / ↑(if 0 = 0 then NB else N3))
  --> d : Draw;  r : ℝ;  h : BK (0 + 1) (TV Y δ 0) (fun j => broot 0 j d) r
  --> ⊢ Kid (nv 0 (TV Y δ 0)) (fun j => broot 0 j d) r
  · replace h := h.1
    --> h : Kid (nv (0 + 1) (TV Y δ 0)) (fun j => broot 0 j d) r
    unfold Kid Kd at h ⊢
    split_ifs at h ⊢ <;> try exact h
    --> h✝ : (fun j => broot 0 j d) 0 < 1152921504606846976
    --> h : ∃ S, St S ((fun j => broot 0 j d) 7) ((fun j => broot 0 j d) 0) ((fun j => broot 0 j d) 1) ((fun j => broot 0 j d) 2) ((fun j => broot 0 j d) 3) ((fun j => broot 0 j d) 4) ((fun j => broot 0 j d) 5) ((fun j => broot 0 j d) 6) ∧ r ≤ sgn (hs ((fun j => broot 0 j d) 7)) * nv (0 + 1) (TV Y δ 0) (hl ((fun j => broot 0 j d) 7)) (hk ((fun j => broot 0 j d) 7)) (hq ((fun j => broot 0 j d) 7)) (cfg S)
    --> ⊢ ∃ S, St S ((fun j => broot 0 j d) 7) ((fun j => broot 0 j d) 0) ((fun j => broot 0 j d) 1) ((fun j => broot 0 j d) 2) ((fun j => broot 0 j d) 3) ((fun j => broot 0 j d) 4) ((fun j => broot 0 j d) 5) ((fun j => broot 0 j d) 6) ∧ r ≤ sgn (hs ((fun j => broot 0 j d) 7)) * nv 0 (TV Y δ 0) (hl ((fun j => broot 0 j d) 7)) (hk ((fun j => broot 0 j d) 7)) (hq ((fun j => broot 0 j d) 7)) (cfg S)
    exact h.imp fun S ⟨s, h⟩ => ⟨s, by obtain e | e := e (hl (broot 0 7 d)) (hk (broot 0 7 d)) _ (cfg S) s.Q <;> simpa [nv, e] using h⟩
  --> ⊢ (↑(Gz (0 + 1)) * 64 / 154618822656 * ∑ c ∈ range NCE, csum (brem (TV Y δ 0)) c) / ↑(if 0 = 0 then NB else N3) = Y ⬝ᵥ Mo.res 0 / Mo.R
  have := fa8.1; obtain ⟨_, _, -⟩ := pars_pos
  --> this : 0 < G0;  left✝¹ : 0 < AD;  left✝ : 0 < WM
  rw [res_eq T u.1, p {0} (by simp), if_pos rfl, show (NB : ℝ) = AD * 100 * G0 * WM / 154618822656 / 2^52 by linarith only [fa8.2.2.2.2.2.1]]
  --> ⊢ … / (↑AD * 100 * ↑G0 * ↑WM / 154618822656 / 2 ^ 52) = ↑(Fintype.card Pt) / (100 * 2 ^ 50) * (∑ c ∈ range NCE, csum (brem (TV Y δ 0)) c + (↑GOAL - 1125899906842624) * 0) / Mo.R
  simp [Gz, Mo]
  --> ⊢ (↑G0 * 64 / 154618822656 * …) / … = (↑(Fintype.card Pt) / (100 * 2 ^ 50) * …) / (↑WM / 2 ^ 50 * (↑(Fintype.card Pt) * ↑AD / 2 ^ 58))
  field_simp
  --> ⊢ 64 * ∑ c ∈ range NCE, csum (brem (TV Y δ 0)) c = (∑ c ∈ range NCE, csum (brem (TV Y δ 0)) c) * 2 ^ 6
  ring

end Pg
end
end

section -- G.Tier

noncomputable section
namespace Pg
open Chance Finset
variable [Given] [Torus] {a b c g i j k n t v x C Q : ℕ} {P m : Cfg} {W : Cfg → Cfg → ℝ}

def full (W : Cfg → Cfg → ℝ) (P Q m : Cfg) : ℝ := if Q ⊆ m ∧ Disjoint P (m \ Q) then W (P ∪ m \ Q) ∅ else 0
lemma VarOk.full (o : VarOk v) (z : vR v = 0) : vT v = 0 ∧ ∀ W P m, cn W v P m = full W P (qs (vQ v)) m := by
  have a : vS v 3 = ∅ := by simp [o.eR, z]
  have b : vS v 4 = qs (vQ v) := by simp [o.uQ, a]
  have c : vS v 2 = ∅ := o.uC.2.eq_bot_of_ge (b ▸ sites_sub.2 fun x m => mem_sites.2 ⟨x, (sel_sub ..).subset m, rfl⟩)
  simp [cn, Pg.full, ← o.len.2.1, ← o.card, a, b, c, o.uC]
lemma topOk (h : t < NT) : ftop NT 0 (topc t) = t ∧ NL ≤ topc t ∧ topc t < kb 2453 := by simpa using (fa6.2.2.2.2.2 (4*t) (by omega)).2
lemma groupOk (K : k < NG) (G : g ∈ Ico (gb k) (gb (k+1))) : gs g < gs (g+1) ∧ ∀ j ∈ Ico (gs g) (gs (g+1)), okm k g (memb j) = 1 := by
  simp only [mem_Ico] at *
  --> G : gb k ≤ g ∧ g < gb (k + 1)
  --> ⊢ gs g < gs (g + 1) ∧ ∀ (j : ℕ), gs g ≤ j ∧ j < gs (g + 1) → okm k g (memb j) = 1
  have := (fa6.2.2.2.2.1 k K).2 (g - gb k) (by omega)
  --> this : gs (gb k + (g - gb k)) < gs (gb k + (g - gb k) + 1) ∧ ∀ j < gs (gb k + (g - gb k) + 1) - gs (gb k + (g - gb k)), okm k (gb k + (g - gb k)) (memb (gs (gb k + (g - gb k)) + j)) = 1
  rw [Nat.add_sub_cancel' G.1] at this
  --> this : gs g < gs (g + 1) ∧ ∀ j < gs (g + 1) - gs g, okm k g (memb (gs g + j)) = 1
  exact ⟨this.1, fun j l => by simpa [l] using this.2 (j - gs g) (by omega)⟩
lemma member (h : okm k g x = 1) : (x < 32 * NT ∧ site (ma x + 1792) ∈ qs (kQ (mkey x)) ∧ (kn (mkey x) + nq (kQ (mkey x))) % 2 = kd k % 2) ∧
    VarOk (gv g) ∧ vR (gv g) = 0 ∧ ga g + 1792 ∈ ql (vC (gv g)) ∧ gn g + 6 = kd k + vN (gv g) ∧ ∃ Z, Rep Z (gt (4*g)) (gt (4*g+1)) 0 0 0 0 0 ∧ #Z = gn g ∧
    ∀ V m, Fam V → full (V LJ 0) (kp (mkey x)) (qs (kQ (mkey x))) (mov 0 (site (ma x + 1792)) m) =
      if see (vE (mv x)) (wnd 0 m) (4096 - ma x) 0 = 0 then cv (V LJ 0) (gv g) (cfg Z) (mov 0 (site (ga g + 1792)) m) else 0 := by
  rw [okm, ite_one, Ne, Ne, inE_iff, not_not, ← ql] at h
  obtain ⟨X, o, q, h, z0, z1, n, p, Q, C, R, a, G, s, w, d⟩ := h
  --> X : x < 32 * NT;  o : mv x < 36589;  q : vQ (mv x) = kQ (mkey x)
  --> h : ¬hasall (vE (mv x)) 256 2048 (kt (2 * mkey x)) (kt (2 * mkey x + 1)) 0 0 0 0 0 = 0
  --> z0 : mZ 0 x = gt (4 * g);  z1 : mZ 1 x = gt (4 * g + 1);  n : mn x = gn g;  p : gv g < 36589
  --> Q : vQ (gv g) = vR (mv x);  C : vC (gv g) = vR (mv x);  R : vR (gv g) = 0;  a : va (gv g) = 256
  --> G : ga g + 1792 ∈ ql (vR (mv x));  s : ga g + vt (mv x) = ma x + 256
  --> w : see (vE (mv x)) 0 (4096 - ma x) 2 = 0;  d : gn g + 6 = kd k + vN (gv g)
  replace o := varOk o; replace p := varOk p
  --> o : VarOk (mv x);  p : VarOk (gv g)
  have K : KeyOk (mkey x) := keyOk (by have := (cellOk ((@topOk _ _ (x/32) (by omega)).2.2.trans_le fa5.2.1)).I; rw [mkey]; /-> this : ceI (topc (x / 32)) < NI  ⊢ 4 * ceI (topc (x / 32)) + x / 8 % 4 < 4 * NI -/ omega)
  have E : pdl (vE (mv x)) = vl (mv x) 4 := by rw [vE, o.word]
  have h := (K.ex.hasall (a := 256) K.rep (by omega) (.inr pat_mid) pat_mid (E ▸ o.pat 4)).1 h
  --> h : sites (pdl (vE (mv x))) ⊆ mov 0 (site (256 + 1792) - site 2048) (cfg (KS (mkey x)))
  have N := mn.eq_1 x; have := K.n; have := K.rep.ten
  --> N : mn x = kn (mkey x) - vN (mv x);  this✝ : #(KS (mkey x)) = kn (mkey x);  this : #(KS (mkey x)) ≤ 10
  obtain ⟨Z, t, r, -, c, e, T⟩ := (if_pos (by simp [cfg])).mp <| join_geo (n := mn x) K.rep (B := ∅) (w0 := 0) (w1 := 0) (w2 := 0) (w3 := 0) (w4 := 0) (w5 := 0) (w6 := 0)
    (by simp [Rep, Dg, wd_zero (S := ∅) (Nat.zero_le _)]) K.ex (fun _ _ a b => K.ex (a.imp_left nofun) (b.imp_left nofun)) (by omega) (.inr pat_mid) (a := 256) pat_mid o.pt
    (E ▸ o.nd 4) (E ▸ o.pat 4) h (by simp [E, o.len, K.n, mn]) (by omega)
  --> Z : Finset ℕ;  t : Pt;  c : #Z = mn x
  --> e : cfg Z = mov 0 t (cfg ∅ ∪ mov 0 (site (256 + 1792) - site 2048) (cfg (KS (mkey x))) \ sites (pdl (vE (mv x))))
  --> T : vt (mv x) ≠ 0 → t = -site (vt (mv x) + 1792)
  replace r := r.two (by omega)
  --> r : Rep Z ((fun x_1 => join (vE (mv x)) x_1 (mn x) 256 (vt (mv x)) 2048 (kt (2 * mkey x)) (kt (2 * mkey x + 1)) 0 0 0 0 0 0 0 0 0 0 0 0) 0) ((fun x_1 => join (vE (mv x)) x_1 (mn x) 256 (vt (mv x)) 2048 (kt (2 * mkey x)) (kt (2 * mkey x + 1)) 0 0 0 0 0 0 0 0 0 0 0 0) 1) 0 0 0 0 0
  beta_reduce at r
  --> r : Rep Z (join (vE (mv x)) 0 (mn x) 256 (vt (mv x)) 2048 (kt (2 * mkey x)) (kt (2 * mkey x + 1)) 0 0 0 0 0 0 0 0 0 0 0 0) (join (vE (mv x)) 1 (mn x) 256 (vt (mv x)) 2048 (kt (2 * mkey x)) (kt (2 * mkey x + 1)) 0 0 0 0 0 0 0 0 0 0 0 0) 0 0 0 0 0
  rw [← mZ, ← mZ, z0, z1] at r
  --> r : Rep Z (gt (4 * g)) (gt (4 * g + 1)) 0 0 0 0 0
  have t0 : vt (mv x) ≠ 0 := fun h => by simp [o.t0 h, (@patOk _ _ 0 (by omega)).eq] at G
  have M : site (vt (mv x) + 1792) + site (ga g + 1792) ∈ vS (mv x) 3 := by simpa [o.eR, mem_mov, qs] using mem_sites.2 ⟨_, G, rfl⟩
  obtain ⟨y, A, S⟩ := mem_sites.1 M
  --> y : ℕ;  A : y ∈ vl (mv x) 3;  S : site y = site (vt (mv x) + 1792) + site (ga g + 1792)
  replace A := o.pat 3 y A
  --> A : Pat y
  obtain rfl : y = ma x + 1792 := by
    have a := o.pt t0; have b := (patOk o.R).pat _ G
    --> a : Pat (vt (mv x) + 1792);  b : Pat (ga g + 1792)
    clear * - a b A S s; simp only [site, pt_add, Pat] at *; rw [pt_inj (by omega)] at S; /-> A : 1856 ≤ y ∧ y ≤ 2048 ∧ (y + 3) % 64 ≤ 6;  a : 1856 ≤ vt (mv x) + 1792 ∧ vt (mv x) + 1792 ≤ 2048 ∧ (vt (mv x) + 1792 + 3) % 64 ≤ 6;  b : 1856 ≤ ga g + 1792 ∧ ga g + 1792 ≤ 2048 ∧ (ga g + 1792 + 3) % 64 ≤ 6;  S : (↑y + 32) / 64 - 32 = (↑(vt (mv x) + 1792) + 32) / 64 - 32 + ((↑(ga g + 1792) + 32) / 64 - 32) ∧ (↑y + 32) % 64 - 32 = (↑(vt (mv x) + 1792) + 32) % 64 - 32 + ((↑(ga g + 1792) + 32) % 64 - 32) -/ lia
  refine ⟨⟨X, by simp [← q, o.uQ, S, M], ?_⟩, p, R, C ▸ G, d, Z, r, c.trans n, fun V m f => ?_⟩ <;> rw [E, sub_self, mov_id, ← vS, ← kp] at h
  --> h : vS (mv x) 4 ⊆ kp (mkey x)  ⊢ (kn (mkey x) + nq (kQ (mkey x))) % 2 = kd k % 2
  · have a := card_le_card h; have b := p.len.2.2.2.1
    --> a : #(vS (mv x) 4) ≤ #(kp (mkey x));  b : nq (vQ (gv g)) = vN (gv g) + nq (vR (gv g))
    rw [o.card, o.len.1, K.card] at a
    --> a : vN (mv x) ≤ kn (mkey x)
    rw [Q, R, nq_zero] at b
    --> b : nq (vR (mv x)) = vN (gv g) + 0
    rw [← q, o.len.2.2.2.1]
    --> ⊢ (kn (mkey x) + (vN (mv x) + nq (vR (mv x)))) % 2 = kd k % 2
    omega
  --> h : vS (mv x) 4 ⊆ kp (mkey x);  V : Val;  m : Cfg;  f : Fam V
  have := see_wnd (m := m) (E := vE (mv x)) (b := 4096 - ma x) two_pos A (by omega)
  --> this : (sites (pdl (vE (mv x))) ⊆ mov 0 (site (ma x + 1792)) m → see (vE (mv x)) (wnd 0 m) (4096 - ma x) 0 = 0) ∧ (see (vE (mv x)) 0 (4096 - ma x) 2 = 0 → see (vE (mv x)) (wnd 0 m) (4096 - ma x) 0 = 0 → sites (pdl (vE (mv x))) ⊆ mov 0 (site (ma x + 1792)) m)
  simp only [Iff.intro (this.2 w) this.1, cv, p.full R, a, site_mid, mov_id, Q, e, T t0, E, ← vS.eq_1, ← q, o.uQ, sub_self, ← kp.eq_1, Nat.reduceAdd]
  --> ⊢ full (V LJ 0) (kp (mkey x)) (vS (mv x) 4 ∪ vS (mv x) 3) (mov 0 (site (ma x + 1792)) m) = if vS (mv x) 4 ⊆ mov 0 (site (ma x + 1792)) m then full (V LJ 0) (mov 0 (-site (vt (mv x) + 1792)) (cfg ∅ ∪ kp (mkey x) \ vS (mv x) 4)) (qs (vR (mv x))) (mov 0 (site (ga g + 1792)) m) else 0
  have I (a P Q m) : full (V LJ 0) P Q m = full (V LJ 0) (mov 0 a P) (mov 0 a Q) (mov 0 a m) := by
    simp only [full, ← mov_sdiff, ← mov_union, mov_sub, mov_disj, ← f.inv LJ 0 0 a (P ∪ _), mov_empty]
  rw [I (site (vt (mv x) + 1792)) _ (qs _), ← o.eR, mov_zero, mov_zero, ← S, add_neg_cancel, mov_id, cfg, image_empty, empty_union]
  --> ⊢ … = if … then full (V LJ 0) (kp (mkey x) \ vS (mv x) 4) (vS (mv x) 3) (mov 0 (site (ma x + 1792)) m) else 0
  have d := o.uQ.2
  --> d : Disjoint (vS (mv x) 4) (vS (mv x) 3)
  clear * - h d
  generalize mov _ _ m = m, vS _ 4 = E, vS _ 3 = R, kp _ = P at *
  --> E R P : Cfg;  h : E ⊆ P;  d : Disjoint E R
  --> ⊢ full (V LJ 0) P (E ∪ R) m = if E ⊆ m then full (V LJ 0) (P \ E) R m else 0
  by_cases e : E ⊆ m <;> simp only [full, union_subset_iff, e, true_and, false_and, if_true, if_false, disjoint_left] at d ⊢
  --> e : E ⊆ m;  d : ∀ ⦃a : Pt⦄, a ∈ E → a ∉ R
  --> ⊢ (if R ⊆ m ∧ ∀ ⦃a : Pt⦄, a ∈ P → a ∉ m \ (E ∪ R) then V LJ 0 (P ∪ m \ (E ∪ R)) ∅ else 0) = if R ⊆ m ∧ ∀ ⦃a : Pt⦄, a ∈ P \ E → a ∉ m \ R then V LJ 0 (P \ E ∪ m \ R) ∅ else 0
  exact if_congr (and_congr_right' (forall_congr' (by grind))) (congrArg (V LJ 0 · ∅) (by grind)) rfl

def J1 (W : Cfg → Cfg → ℝ) (k : ℕ) (m : Cfg) : ℝ := if kd k % 2 * (#m % 2) = 1 then 0 else ∑ g ∈ Ico (gb k) (gb (k+1)), ∑ j ∈ Ico (gs g) (gs (g+1)),
  letI x := memb j; mK x * (sgn (ceK (topc (x / 32))) * full W (kp (mkey x)) (qs (kQ (mkey x))) (mov 0 (site (ma x + 1792)) m))
def Kv (W : Cfg → Cfg → ℝ) (v i : ℕ) (m : Cfg) : ℝ := if (i / 4 + nq (vQ v)) % 2 * (#m % 2) = 1 then 0 else
  letI b := qimg (vQ v) (i % 4) * 11 + i / 4
  ∑ c ∈ Ico (kb b) (kb (b+1)), ktail (min 1 (vR v)) c * (sgn (ceK c) * (2 ^ vT v * cv W v (kp (4 * ceI c + i % 4)) m))
def J2 (W : Cfg → Cfg → ℝ) (i : ℕ) (m : Cfg) : ℝ := if i < 1338 ∧ i % 6 < nq (i / 6) then
  ∑ j ∈ Ico (vb (i / 6)) (vb (i / 6 + 1)), ∑ t ∈ range 44, Kv W (vord j) t (mov 0 (site (ps (i / 6) (i % 6) + 1792)) m) / nq (i / 6) else 0
def Zv (W : Cfg → Cfg → ℝ) (m : Cfg) (c g v : ℕ) : ℝ := if vC v ≠ 0 ∧ vQ v = kQ (4 * ceI c + g) then
  if (kn (4 * ceI c + g) + nq (vQ v)) % 2 * (#m % 2) = 1 then 0 else (2 ^ vT v * ∑ a, cn W v (kp (4 * ceI c + g)) (mov 0 a m)) else 0
lemma tier1 : ∑ x ∈ m, ∑ k ∈ range NG, J1 W k (mov 0 (-x) m) =
    ∑ t ∈ range NT, cK (topc t) * ∑ g ∈ range 4, ∑ v ∈ range (vs 223), if vR v = 0 then Zv W m (topc t) g v else 0 := by
  obtain ⟨F, e⟩ : ∃ F : ℕ → ℕ → ℝ, ∀ t g, (∑ v ∈ range (vs 223), if vR v = 0 then Zv W m (topc t) g v else 0) = F t g := ⟨_, fun _ _ => rfl⟩
  have U : Up gb 0 NG := fun k _ l => (fa6.2.2.2.2.1 k l).1
  have C (g) (a : gb 0 ≤ g) (b : g < gb NG) : ∃ k < NG, g ∈ Ico (gb k) (gb (k+1)) := (cover gb a b).imp (by simp; /-> g : ℕ;  a : gb 0 ≤ g;  b : g < gb NG  ⊢ ∀ a < NG, ∀ (x : ℕ), gb a + x < gb (a + 1) → g = gb a + x → a < NG ∧ gb a ≤ g ∧ g < gb (a + 1) -/ omega)
  have V : Up gs (gb 0) (gb NG) := fun g a b => let ⟨_, k, g⟩ := C g a b; (groupOk k g).1.le
  trans ∑ j ∈ Ico (gs (gb 0)) (gs (gb NG)), ∑ t ∈ range (NT * 4), (if memb j / 8 = t then mK (memb j) else 0 : ℕ) * (sgn (ceK (topc (t / 4))) * F (t / 4) (t % 4))
  --> ⊢ … = ∑ j ∈ Ico (gs (gb 0)) (gs (gb NG)), ∑ t ∈ range (NT * 4), ↑(if memb j / 8 = t then mK (memb j) else 0) * (sgn (ceK (topc (t / 4))) * F (t / 4) (t % 4))
  · rw [sum_comm, ← V.sum (U.le 0 NG), ← U.sum NG.zero_le, ← range_eq_Ico]
    --> ⊢ ∑ y ∈ range NG, ∑ x ∈ m, J1 W y (mov 0 (-x) m) = ∑ i ∈ range NG, ∑ j ∈ Ico (gb i) (gb (i + 1)), ∑ j ∈ Ico (gs j) (gs (j + 1)), …
    refine sum_congr rfl fun k K => ?_
    --> k : ℕ;  K : k ∈ range NG  ⊢ ∑ x ∈ m, J1 W k (mov 0 (-x) m) = ∑ j ∈ Ico (gb k) (gb (k + 1)), …
    simp only [J1, card_mov, sum_ite_irrel, sum_const_zero, sum_comm (γ := Pt), ← mul_sum]
    --> ⊢ (if kd k % 2 * (#m % 2) = 1 then 0 else ∑ x ∈ Ico (gb k) (gb (k + 1)), ∑ x ∈ Ico (gs x) (gs (x + 1)), ↑(mK (memb x)) * (sgn (ceK (topc (memb x / 32))) * ∑ i ∈ m, full W (kp (mkey (memb x))) (qs (kQ (mkey (memb x)))) (mov 0 (site (ma (memb x) + 1792)) (mov 0 (-i) m)))) = …
    rw [← ite_not, ← boole_mul]
    --> ⊢ (if ¬kd k % 2 * (#m % 2) = 1 then 1 else 0) * … = …
    simp only [mul_sum (ι := ℕ)]
    --> ⊢ ∑ x ∈ Ico (gb k) (gb (k + 1)), ∑ i ∈ Ico (gs x) (gs (x + 1)), … * (↑(mK (memb i)) * (sgn (ceK (topc (memb i / 32))) * ∑ i_1 ∈ m, full W (kp (mkey (memb i))) (qs (kQ (mkey (memb i)))) (mov 0 (site (ma (memb i) + 1792)) (mov 0 (-i_1) m)))) = …
    refine sum_congr rfl fun g G => sum_congr rfl fun j J => ?_
    --> g : ℕ;  G : g ∈ Ico (gb k) (gb (k + 1));  j : ℕ;  J : j ∈ Ico (gs g) (gs (g + 1))
    --> ⊢ … * (↑(mK (memb j)) * (sgn (ceK (topc (memb j / 32))) * ∑ i ∈ m, full W (kp (mkey (memb j))) (qs (kQ (mkey (memb j)))) (mov 0 (site (ma (memb j) + 1792)) (mov 0 (-i) m)))) = …
    obtain ⟨a, b, c⟩ := (member ((groupOk (mem_range.1 K) G).2 j J)).1
    --> a : memb j < 32 * NT;  b : site (ma (memb j) + 1792) ∈ qs (kQ (mkey (memb j)))
    --> c : (kn (mkey (memb j)) + nq (kQ (mkey (memb j)))) % 2 = kd k % 2
    generalize memb j = x at a b c
    --> x : ℕ;  a : x < 32 * NT;  b : site (ma x + 1792) ∈ qs (kQ (mkey x))
    --> c : (kn (mkey x) + nq (kQ (mkey x))) % 2 = kd k % 2
    --> ⊢ … * (↑(mK x) * (sgn (ceK (topc (x / 32))) * ∑ i ∈ m, full W (kp (mkey x)) (qs (kQ (mkey x))) (mov 0 (site (ma x + 1792)) (mov 0 (-i) m)))) = ∑ t ∈ range (NT * 4), ↑(if x / 8 = t then mK x else 0) * …
    have q := (@keyOk _ _ (mkey x) (by have := (cellOk ((@topOk _ _ (x/32) (by omega)).2.2.trans_le fa5.2.1)).I; rw [mkey]; omega)).Q
    --> q : kQ (mkey x) < 223
    have p : 1 < 3 ^ nq (kQ (mkey x)) := Nat.one_lt_pow (fun h => by simp [(patOk q).zero.1 h] at b) (by omega)
    obtain ⟨o, Q, C, V⟩ := var_pos (i := 3 ^ nq (kQ (mkey x)) - 2) q (by omega)
    --> o : VarOk (vs (kQ (mkey x)) + (3 ^ nq (kQ (mkey x)) - 2 + 1))
    --> Q : vQ (vs (kQ (mkey x)) + (3 ^ nq (kQ (mkey x)) - 2 + 1)) = kQ (mkey x)
    --> C : vC (vs (kQ (mkey x)) + (3 ^ nq (kQ (mkey x)) - 2 + 1)) ≠ 0
    --> V : vs (kQ (mkey x)) + (3 ^ nq (kQ (mkey x)) - 2 + 1) < 36589
    have R := o.ends.2.2.2.2 (by rw [Q]; /-> ⊢ vs (kQ (mkey x)) + (3 ^ nq (kQ (mkey x)) - 2 + 1) + 1 = vs (kQ (mkey x)) + 3 ^ nq (kQ (mkey x)) -/ omega)
    --> R : vR (vs (kQ (mkey x)) + (3 ^ nq (kQ (mkey x)) - 2 + 1)) = 0
    generalize vs _ + _ = v at o Q C V R
    --> v : ℕ;  o : VarOk v;  Q : vQ v = kQ (mkey x);  C : vC v ≠ 0;  V : v < 36589;  R : vR v = 0
    simp only [Nat.cast_ite, ite_mul, Nat.cast_zero, zero_mul, sum_ite_eq, mem_range, show x / 8 < NT * 4 ∧ x / 8 / 4 = x / 32 by omega, if_true, ← e]
    --> ⊢ (if ¬kd k % 2 * (#m % 2) = 1 then 1 * … else 0) = ↑(mK x) * (sgn (ceK (topc (x / 32))) * ∑ x_1 ∈ range (vs 223), if vR x_1 = 0 then Zv W m (topc (x / 32)) (x / 8 % 4) x_1 else 0)
    rw [sum_eq_single_of_mem v (mem_range.2 (fa1.1 ▸ V)), ← anchor (full W _ _) _ fun _ h => (ite_ne_right_iff.1 h).1.1 b]
    --> ⊢ (if ¬kd k % 2 * (#m % 2) = 1 then 1 * (↑(mK x) * (sgn (ceK (topc (x / 32))) * ∑ a, full W (kp (mkey x)) (qs (kQ (mkey x))) (mov 0 a m))) else 0) = ↑(mK x) * (sgn (ceK (topc (x / 32))) * if vR v = 0 then Zv W m (topc (x / 32)) (x / 8 % 4) v else 0)
    · simp only [Zv, ← mkey.eq_1]; /-> ⊢ … = ↑(mK x) * (sgn (ceK (topc (x / 32))) * if vR v = 0 then if vC v ≠ 0 ∧ vQ v = kQ (mkey x) then if (kn (mkey x) + nq (vQ v)) % 2 * (#m % 2) = 1 then 0 else 2 ^ vT v * ∑ x_1, cn W v (kp (mkey x)) (mov 0 x_1 m) else 0 else 0) -/ simp [R, C, Q, c, o.full R, -mul_eq_one]
    --> ⊢ ∀ b ∈ range (vs 223), b ≠ v → (if vR b = 0 then Zv W m (topc (x / 32)) (x / 8 % 4) b else 0) = 0
    · intro u l n
      --> u : ℕ;  l : u ∈ range (vs 223);  n : u ≠ v
      --> ⊢ (if vR u = 0 then Zv W m (topc (x / 32)) (x / 8 % 4) u else 0) = 0
      simp only [Zv, ← mkey.eq_1, ite_eq_right_iff]
      --> ⊢ vR u = 0 → vC u ≠ 0 ∧ vQ u = kQ (mkey x) → (if (kn (mkey x) + nq (vQ u)) % 2 * (#m % 2) = 1 then 0 else 2 ^ vT u * ∑ x_1, cn W u (kp (mkey x)) (mov 0 x_1 m)) = 0
      intro a b
      --> a : vR u = 0;  b : vC u ≠ 0 ∧ vQ u = kQ (mkey x)
      have a := (varOk (fa1.1 ▸ mem_range.1 l)).ends.2.2.2.1 a
      --> a : u + 1 = vs (vQ u) + 3 ^ nq (vQ u)
      rw [b.2, ← Q, ← o.ends.2.2.2.1 R] at a
      --> a : u + 1 = v + 1
      omega
  --> ⊢ ∑ j ∈ Ico (gs (gb 0)) (gs (gb NG)), ∑ t ∈ range (NT * 4), ↑(if memb j / 8 = t then mK (memb j) else 0) * (sgn (ceK (topc (t / 4))) * F (t / 4) (t % 4)) = …
  rw [sum_comm, sum_blocks, fa6.2.2.1, fa6.2.2.2.1, ← range_eq_Ico]
  --> ⊢ ∑ i ∈ range NT, ∑ j ∈ range 4, ∑ x ∈ range (gs (gb NG)), ↑(if memb x / 8 = 4 * i + j then mK (memb x) else 0) * (sgn (ceK (topc ((4 * i + j) / 4))) * F ((4 * i + j) / 4) ((4 * i + j) % 4)) = …
  simp only [e, mul_sum, ← sum_mul, ← Nat.cast_sum]
  --> ⊢ ∑ x ∈ range NT, ∑ x_1 ∈ range 4, ↑(∑ x_2 ∈ range (gs (gb NG)), if memb x_2 / 8 = 4 * x + x_1 then mK (memb x_2) else 0) * (sgn (ceK (topc ((4 * x + x_1) / 4))) * F ((4 * x + x_1) / 4) ((4 * x + x_1) % 4)) = ∑ x ∈ range NT, ∑ i ∈ range 4, cK (topc x) * F x i
  refine sum_congr rfl fun t a => sum_congr rfl fun g b => ?_
  --> t : ℕ;  a : t ∈ range NT;  g : ℕ;  b : g ∈ range 4
  --> ⊢ ↑(∑ x ∈ range (gs (gb NG)), if memb x / 8 = 4 * t + g then mK (memb x) else 0) * (sgn (ceK (topc ((4 * t + g) / 4))) * F ((4 * t + g) / 4) ((4 * t + g) % 4)) = cK (topc t) * F t g
  rw [mem_range] at a b
  --> a : t < NT;  b : g < 4
  simp only [(fa6.2.2.2.2.2 (4*t+g) (by omega)).1, show (4*t+g) / 4 = t ∧ (4*t+g) % 4 = g by omega, cK]
  --> ⊢ ↑(ceK (topc t) / 2) * (sgn (ceK (topc t)) * F t g) = sgn (ceK (topc t)) * ↑(ceK (topc t) / 2) * F t g
  ring
lemma ordOk (q : C < 223) (m : j ∈ Ico (vb C) (vb (C+1))) : vord j < 36589 ∧ vC (vord j) = C ∧ (j = 0 ∨ vC (vord (j-1)) * 36589 + vord (j-1) < vC (vord j) * 36589 + vord j) := by
  have := Up.le (a := 0) (fun C _ l => (fa1.2.2.2.1 C l).2.2.2.1) (C+1) 223
  --> this : vb (C + 1) ≤ vb 223
  rw [mem_Ico, fa1.2.2.1] at *
  --> m : vb C ≤ j ∧ j < vb (C + 1);  this : vb (C + 1) ≤ 36589
  have := ((fa1.2.2.2.1 C q).2.2.2.2 (j - vb C) (by omega)).2.2.resolve_left (by omega)
  --> this : okord C (vb C + (j - vb C)) = 1
  rwa [Nat.add_sub_cancel' m.1, okord, ite_one] at this
lemma sum_ord (f : ℕ → ℝ) : ∑ C ∈ range 223, ∑ j ∈ Ico (vb C) (vb (C+1)), f (vord j) = ∑ v ∈ range (vs 223), f v := by
  rewrite [range_eq_Ico, Up.sum (fun C _ l => (fa1.2.2.2.1 C l).2.2.2.1) (by omega), fa1.2.1, fa1.2.2.1, ← fa1.1, ← range_eq_Ico]
  --> ⊢ ∑ j ∈ range (vs 223), f (vord j) = ∑ v ∈ range (vs 223), f v
  have this (j) (l : j < vs 223) : vord j < vs 223 ∧ (j = 0 ∨ vC (vord (j-1)) * 36589 + vord (j-1) < vC (vord j) * 36589 + vord j) := by
    rw [fa1.1] at *
    --> l : j < 36589
    --> ⊢ vord j < 36589 ∧ (j = 0 ∨ vC (vord (j - 1)) * 36589 + vord (j - 1) < vC (vord j) * 36589 + vord j)
    obtain ⟨C, -, q, i, a, e⟩ := cover (a := 0) vb (by simp [fa1.2.1]) (fa1.2.2.1 ▸ l)
    --> C : ℕ;  q : C < 223;  i : ℕ;  a : vb C + i < vb (C + 1);  e : j = vb C + i
    exact (ordOk q (by simpa [e])).imp_right (·.2)
  generalize vs 223 = n at this
  --> n : ℕ
  --> this : ∀ j < n, vord j < n ∧ (j = 0 ∨ vC (vord (j - 1)) * 36589 + vord (j - 1) < vC (vord j) * 36589 + vord j)
  --> ⊢ ∑ j ∈ range n, f (vord j) = ∑ v ∈ range n, f v
  have M : Set.MapsTo vord (range n) (range n) := fun j l => by simp_all
  have I : Set.InjOn vord (range n) := by
    rw [coe_range]
    --> ⊢ Set.InjOn vord (Set.Iio n)
    exact .of_comp (g := fun v => vC v * 36589 + v) (strictMonoOn_of_sub_one_lt Set.ordConnected_Iio fun j z m _ => (this j m).2.resolve_left (by simpa using z)).injOn
  exact sum_nbij _ M I (surjOn_of_injOn_of_card_le _ M I le_rfl) fun _ _ => rfl
lemma Kv_sub (o : VarOk v) (h : Kv W v i m ≠ 0) : qs (vC v) ⊆ m := by
  contrapose h
  --> h : ¬qs (vC v) ⊆ m  ⊢ Kv W v i m = 0
  simp [Kv, fun P => not_not.1 (mt (o.sub (W := W) (P := P)) h)]
lemma tier2 : ∑ x ∈ m, ∑ i ∈ range (224 * 6), J2 W i (mov 0 (-x) m) =
    ∑ v ∈ range (vs 223), ∑ g ∈ range 4, ∑ c ∈ Ico (kb 0) (kb 2453), ktail (min 1 (vR v)) c * (sgn (ceK c) * Zv W m c g v) := by
  rewrite [sum_comm, sum_blocks, sum_range_succ, ← sum_ord, add_eq_left.2 (by simp [J2])]
  --> ⊢ ∑ x ∈ range 223, ∑ j ∈ range 6, ∑ x_1 ∈ m, J2 W (6 * x + j) (mov 0 (-x_1) m) = ∑ C ∈ range 223, ∑ j ∈ Ico (vb C) (vb (C + 1)), ∑ g ∈ range 4, ∑ c ∈ Ico (kb 0) (kb 2453), ↑(ktail (min 1 (vR (vord j))) c) * (sgn (ceK c) * Zv W m c g (vord j))
  refine sum_congr rfl fun C q => ?_
  --> C : ℕ;  q : C ∈ range 223  ⊢ ∑ j ∈ range 6, ∑ x ∈ m, J2 W (6 * C + j) (mov 0 (-x) m) = …
  rw [mem_range] at q
  --> q : C < 223
  have p := patOk q; have := p.six
  --> p : PatOk C;  this : nq C ≤ 6
  trans ∑ i ∈ range (nq C), ∑ j ∈ Ico (vb C) (vb (C+1)), (∑ t ∈ range (11 * 4), ∑ a, Kv W (vord j) t (mov 0 a m)) / nq C
  --> ⊢ … = ∑ i ∈ range (nq C), ∑ j ∈ Ico (vb C) (vb (C + 1)), (∑ t ∈ range (11 * 4), ∑ a, Kv W (vord j) t (mov 0 a m)) / ↑(nq C)
  · refine (sum_subset_zero_on_sdiff (range_mono this) (fun i l => sum_eq_zero fun _ _ => if_neg (by simp at l; simp [show (6*C+i) / 6 = C by omega]; omega)) fun i l => ?_).symm
    --> i : ℕ;  l : i ∈ range (nq C)
    --> ⊢ … = ∑ x ∈ m, if 6 * C + i < 1338 ∧ (6 * C + i) % 6 < nq ((6 * C + i) / 6) then ∑ j ∈ Ico (vb ((6 * C + i) / 6)) (vb ((6 * C + i) / 6 + 1)), ∑ t ∈ range 44, Kv W (vord j) t (mov 0 (site (ps ((6 * C + i) / 6) ((6 * C + i) % 6) + 1792)) (mov 0 (-x) m)) / ↑(nq ((6 * C + i) / 6)) else 0
    rw [mem_range] at l
    --> l : i < nq C
    simp only [J2, show 6*C+i < 1338 ∧ (6*C+i) / 6 = C ∧ (6*C+i) % 6 = i by omega, l, and_self, if_true, sum_comm (s := m), ← sum_div]
    --> ⊢ (∑ i ∈ Ico (vb C) (vb (C + 1)), ∑ t ∈ range (11 * 4), ∑ a, Kv W (vord i) t (mov 0 a m)) / ↑(nq C) = (∑ x ∈ Ico (vb C) (vb (C + 1)), ∑ y ∈ range 44, ∑ x_1 ∈ m, Kv W (vord x) y (mov 0 (site (ps C i + 1792)) (mov 0 (-x_1) m))) / ↑(nq C)
    refine congrArg (· / _) (sum_congr rfl fun j J => sum_congr rfl fun t _ => anchor _ _ fun m h => Kv_sub (varOk (ordOk q J).1) h ?_)
    --> j : ℕ;  J : j ∈ Ico (vb C) (vb (C + 1));  t : ℕ;  x✝ : t ∈ range 44;  h : Kv W (vord j) t m ≠ 0
    --> ⊢ site (ps C i + 1792) ∈ qs (vC (vord j))
    rw [(ordOk q J).2.1]
    --> ⊢ site (ps C i + 1792) ∈ qs C
    exact mem_sites.2 ⟨_, p.mem l, rfl⟩
  --> ⊢ ∑ i ∈ range (nq C), ∑ j ∈ Ico (vb C) (vb (C + 1)), (∑ t ∈ range (11 * 4), ∑ a, Kv W (vord j) t (mov 0 a m)) / ↑(nq C) = …
  refine sum_comm.trans (sum_congr rfl fun j J => ?_)
  --> j : ℕ;  J : j ∈ Ico (vb C) (vb (C + 1))  ⊢ ∑ x ∈ range (nq C), … = …
  obtain ⟨o, rfl, -⟩ := ordOk q J
  --> o : vord j < 36589;  q : vC (vord j) < 223;  p : PatOk (vC (vord j));  this : nq (vC (vord j)) ≤ 6
  --> J : j ∈ Ico (vb (vC (vord j))) (vb (vC (vord j) + 1))
  --> ⊢ ∑ x ∈ range (nq (vC (vord j))), … / ↑(nq (vC (vord j))) = …
  replace o := varOk o
  --> o : VarOk (vord j)
  generalize vord j = v at p o
  --> v : ℕ;  p : PatOk (vC v);  o : VarOk v
  --> ⊢ ∑ x ∈ range (nq (vC v)), (∑ t ∈ range (11 * 4), ∑ a, Kv W v t (mov 0 a m)) / ↑(nq (vC v)) = ∑ g ∈ range 4, ∑ c ∈ Ico (kb 0) (kb 2453), ↑(ktail (min 1 (vR v)) c) * (sgn (ceK c) * Zv W m c g v)
  by_cases z : vC v = 0
  --> z : vC v = 0
  · simp [z, Zv]
  --> z : ¬vC v = 0
  rewrite [sum_const, card_range, nsmul_eq_mul, mul_div_cancel₀ _ (by simpa [p.zero]), sum_blocks, sum_comm]
  --> ⊢ ∑ y ∈ range 4, ∑ x ∈ range 11, ∑ a, Kv W v (4 * x + y) (mov 0 a m) = …
  refine sum_congr rfl fun g G => ?_
  --> g : ℕ;  G : g ∈ range 4  ⊢ ∑ x ∈ range 11, ∑ a, Kv W v (4 * x + g) (mov 0 a m) = …
  rw [mem_range] at G
  --> G : g < 4
  have Q := (qimg_ok o.Q G).1
  --> Q : qimg (vQ v) g < 223 ∧ qimg (vQ v) 0 = vQ v ∧ qimg (qimg (vQ v) g) g = vQ v ∧ nq (qimg (vQ v) g) = nq (vQ v)
  have B {Q p c} (q : Q ∈ range 223) (l : p ∈ range 11) (m : c ∈ Ico (kb (11*Q+p)) (kb (11*Q+p+1))) : kn (4 * ceI c + g) = p ∧ kQ (4 * ceI c + g) = qimg Q g := by
    rw [mem_range] at q l
    --> q : Q < 223;  l : p < 11
    obtain ⟨a, b⟩ := bucket (by omega) m
    --> a : c < NCE
    --> b : NL ≤ c ∧ hn (ceH c) = (11 * Q + p) % 11 ∧ hq (ceH c) = (11 * Q + p) / 11 ∧ hl (ceH c) = LJ ∧ hk (ceH c) = 0
    have k := cellOk a
    --> k : CellOk c
    simp only [key_mov k.I G, k.n, k.q, b, show (11*Q+p) % 11 = p ∧ (11*Q+p) / 11 = Q by omega, and_self]
  rewrite [← kb_up.sum (by omega), ← range_eq_Ico, show 2453 = 223 * 11 from rfl, sum_blocks, sum_eq_single_of_mem _ (mem_range.2 Q.1)]
  --> ⊢ … = ∑ j ∈ range 11, ∑ j ∈ Ico (kb (11 * qimg (vQ v) g + j)) (kb (11 * qimg (vQ v) g + j + 1)), ↑(ktail (min 1 (vR v)) j) * (sgn (ceK j) * Zv W m j g v)
  · refine sum_congr rfl fun p l => ?_
    --> p : ℕ;  l : p ∈ range 11
    --> ⊢ ∑ a, Kv W v (4 * p + g) (mov 0 a m) = ∑ j ∈ Ico (kb (11 * qimg (vQ v) g + p)) (kb (11 * qimg (vQ v) g + p + 1)), …
    have this (P) : ∑ a, cv W v P (mov 0 a m) = ∑ a, cn W v P (mov 0 a m) := Fintype.sum_equiv (.addLeft (site (va v + 1792))) _ _ (by simp [cv])
    simp +contextual only [Kv, Zv, B (mem_range.2 Q.1) l, Q, show (4*p+g) / 4 = p ∧ (4*p+g) % 4 = g by omega]
    simp [z, sum_comm (γ := Pt), ← mul_sum, this, mul_comm 11]
  --> ⊢ ∀ b ∈ range 223, b ≠ qimg (vQ v) g → ∑ j ∈ range 11, ∑ j ∈ Ico (kb (11 * b + j)) (kb (11 * b + j + 1)), ↑(ktail (min 1 (vR v)) j) * (sgn (ceK j) * Zv W m j g v) = 0
  · refine fun R q n => sum_eq_zero fun p l => sum_eq_zero fun c m => mul_eq_zero_of_right _ <| mul_eq_zero_of_right _ (if_neg fun h => n ?_)
    --> R : ℕ;  q : R ∈ range 223;  n : R ≠ qimg (vQ v) g;  p : ℕ;  l : p ∈ range 11;  c : ℕ
    --> m : c ∈ Ico (kb (11 * R + p)) (kb (11 * R + p + 1));  h : vC v ≠ 0 ∧ vQ v = kQ (4 * ceI c + g)
    --> ⊢ R = qimg (vQ v) g
    rw [h.2, (B q l m).2, (qimg_ok (mem_range.1 q) G).1.2.2.1]
lemma tiers (cov : ∀ {Q R g a} P m, Q < 223 → R < 223 → qs R = mov g a (qs Q) → br W R (mov g a P) (mov g a m) = br W Q P m) :
    ∑ x ∈ m, (∑ k ∈ range NG, J1 W k (mov 0 (-x) m) + ∑ i ∈ range (224 * 6), J2 W i (mov 0 (-x) m)) =
    ∑ c ∈ Ico (kb 0) (kb 2453), cK c * orb (br W (hq (ceH c)) (kp (4 * ceI c))) m := by
  have this (f : ℕ → ℝ) : ∑ t ∈ range NT, f (topc t) = ∑ c ∈ Ico (kb 0) (kb 2453), if topc (ftop NT 0 c % NT) = c then f c else 0 := by
    rw [← sum_filter]
    --> ⊢ ∑ t ∈ range NT, f (topc t) = ∑ a ∈ Ico (kb 0) (kb 2453) with topc (ftop NT 0 a % NT) = a, f a
    refine sum_nbij' topc (ftop NT 0 · % NT) ?_ ?_ ?_ ?_ fun _ _ => rfl <;> simp +contextual [topOk, Nat.mod_eq_of_lt, fa5.1, Nat.mod_lt _ fa6.1]
  rewrite [sum_add_distrib, tier1, tier2, this fun c => cK c * ∑ g ∈ _, ∑ v ∈ _, if vR v = 0 then Zv W m c g v else 0, sum_comm_cycle, ← sum_add_distrib]
  --> ⊢ ∑ x ∈ Ico (kb 0) (kb 2453), ((if topc (ftop NT 0 x % NT) = x then cK x * ∑ g ∈ range 4, ∑ v ∈ range (vs 223), if vR v = 0 then Zv W m x g v else 0 else 0) + ∑ x_1 ∈ range (vs 223), ∑ y ∈ range 4, ↑(ktail (min 1 (vR x_1)) x) * (sgn (ceK x) * Zv W m x y x_1)) = …
  refine sum_congr rfl fun c l => ?_
  --> c : ℕ;  l : c ∈ Ico (kb 0) (kb 2453)
  --> ⊢ (if topc (ftop NT 0 c % NT) = c then cK c * ∑ g ∈ range 4, ∑ v ∈ range (vs 223), if vR v = 0 then Zv W m c g v else 0 else 0) + ∑ x ∈ range (vs 223), ∑ y ∈ range 4, ↑(ktail (min 1 (vR x)) c) * (sgn (ceK c) * Zv W m c y x) = …
  have k := cellOk ((mem_Ico.1 l).2.trans_le fa5.2.1)
  --> k : CellOk c
  rewrite [← ite_zero_mul, sum_comm (t := range 4), orb, mul_sum, mul_sum, ← sum_add_distrib]
  --> ⊢ ∑ x ∈ range 4, (((if topc (ftop NT 0 c % NT) = c then cK c else 0) * ∑ v ∈ range (vs 223), if vR v = 0 then Zv W m c x v else 0) + ∑ x_1 ∈ range (vs 223), ↑(ktail (min 1 (vR x_1)) c) * (sgn (ceK c) * Zv W m c x x_1)) = ∑ i ∈ range 4, cK c * ∑ a, br W (hq (ceH c)) (kp (4 * ceI c)) (mov i a m)
  refine sum_congr rfl fun g G => ?_
  --> g : ℕ;  G : g ∈ range 4
  --> ⊢ (… * ∑ v ∈ range (vs 223), if vR v = 0 then Zv W m c g v else 0) + ∑ x ∈ range (vs 223), ↑(ktail (min 1 (vR x)) c) * (sgn (ceK c) * Zv W m c g x) = cK c * ∑ a, br W (hq (ceH c)) (kp (4 * ceI c)) (mov g a m)
  rw [mem_range] at G
  --> G : g < 4
  obtain ⟨-, -, o, a, b⟩ := key_mov k.I G
  --> o : Pt;  a : kp (4 * ceI c + g) = mov g o (kp (4 * ceI c))
  --> b : qs (kQ (4 * ceI c + g)) = mov g o (qs (kQ (4 * ceI c)))
  have K := @keyOk _ _ (4 * ceI c + g) (by have := k.I; /-> this : ceI c < NI  ⊢ 4 * ceI c + g < 4 * NI -/ omega)
  --> K : KeyOk (4 * ceI c + g)
  trans cK c * ∑ v ∈ range (vs 223), Zv W m c g v
  --> ⊢ … = cK c * ∑ v ∈ range (vs 223), Zv W m c g v
  · rw [mul_sum, mul_sum, ← sum_add_distrib]
    --> ⊢ ∑ x ∈ range (vs 223), ((… * if vR x = 0 then Zv W m c g x else 0) + …) = ∑ i ∈ range (vs 223), cK c * Zv W m c g i
    refine sum_congr rfl fun v _ => ?_
    --> v : ℕ;  x✝ : v ∈ range (vs 223)
    --> ⊢ (… * if vR v = 0 then Zv W m c g v else 0) + ↑(ktail (min 1 (vR v)) c) * (sgn (ceK c) * Zv W m c g v) = cK c * Zv W m c g v
    by_cases a : vR v = 0 <;> by_cases b : topc (ftop NT 0 c % NT) = c <;> simp [cK, ktail, a, b, mul_comm (sgn _), mul_assoc]
  --> ⊢ cK c * ∑ v ∈ range (vs 223), Zv W m c g v = cK c * ∑ a, br W (hq (ceH c)) (kp (4 * ceI c)) (mov g a m)
  refine congrArg _ (.trans (b := ∑ a, br W (kQ (4 * ceI c + g)) (kp (4 * ceI c + g)) (mov 0 a m)) ?_
    (Fintype.sum_equiv ⟨fun x => rf g (x - o), (rf g · + o), fun _ => by simp, fun _ => by simp⟩ _ _ fun x => by
      --> x : Pt
      --> ⊢ br W (kQ (4 * ceI c + g)) (kp (4 * ceI c + g)) (mov 0 x m) = br W (hq (ceH c)) (kp (4 * ceI c)) (mov g ({ toFun := fun x => (rf g) (x - o), invFun := fun x => (rf g) x + o, left_inv := ⋯, right_inv := ⋯ } x) m)
      rw [← cov _ _ k.Q K.Q (k.q ▸ b), ← a]; /-> ⊢ … = br W (kQ (4 * ceI c + g)) (kp (4 * ceI c + g)) (mov g o …) -/ simp [mov_mov]))
  --> ⊢ ∑ v ∈ range (vs 223), Zv W m c g v = ∑ a, br W (kQ (4 * ceI c + g)) (kp (4 * ceI c + g)) (mov 0 a m)
  simp only [br, card_mov, sum_ite_irrel, sum_const_zero, sum_comm (γ := Pt), ← mul_sum]
  --> ⊢ ∑ v ∈ range (vs 223), Zv W m c g v = if (#(kp (4 * ceI c + g)) + nq (kQ (4 * ceI c + g))) % 2 * (#m % 2) = 1 then 0 else ∑ x ∈ range (3 ^ nq (kQ (4 * ceI c + g)) - 1), 2 ^ vT (vs (kQ (4 * ceI c + g)) + (x + 1)) * ∑ i, cn W (vs (kQ (4 * ceI c + g)) + (x + 1)) (kp (4 * ceI c + g)) (mov 0 i m)
  rw [← ite_not, ← boole_mul, mul_sum]
  --> ⊢ ∑ v ∈ range (vs 223), Zv W m c g v = ∑ i ∈ …, (if ¬(#(kp (4 * ceI c + g)) + nq (kQ (4 * ceI c + g))) % 2 * (#m % 2) = 1 then 1 else 0) * (2 ^ vT (vs (kQ (4 * ceI c + g)) + (i + 1)) * ∑ i_1, cn W (vs (kQ (4 * ceI c + g)) + (i + 1)) (kp (4 * ceI c + g)) (mov 0 i_1 m))
  refine (sum_of_injOn (fun i => vs (kQ (4 * ceI c + g)) + (i+1)) (by simp [Set.InjOn]) (fun i l => mem_range.2 (fa1.1 ▸ (var_pos K.Q (mem_range.1 l)).2.2.2))
    (fun v l n => if_neg fun h => n ⟨v - vs (vQ v) - 1, ?_⟩) fun i l => by simp [Zv, K.card, var_pos K.Q (mem_range.1 l), -mul_eq_one]).symm
  --> v : ℕ;  l : v ∈ range (vs 223)
  --> n : v ∉ (fun i => vs (kQ (4 * ceI c + g)) + (i + 1)) '' ↑(range (3 ^ nq (kQ (4 * ceI c + g)) - 1))
  --> h : vC v ≠ 0 ∧ vQ v = kQ (4 * ceI c + g)
  --> ⊢ v - vs (vQ v) - 1 ∈ ↑(range (3 ^ nq (kQ (4 * ceI c + g)) - 1)) ∧ (fun i => vs (kQ (4 * ceI c + g)) + (i + 1)) (v - vs (vQ v) - 1) = v
  have := (varOk (fa1.1 ▸ mem_range.1 l)).ends
  --> this : vs (vQ v) ≤ v ∧ v < vs (vQ v) + 3 ^ nq (vQ v) ∧ (vC v = 0 ↔ v = vs (vQ v)) ∧ (vR v = 0 ↔ v + 1 = vs (vQ v) + 3 ^ nq (vQ v))
  simp [← h.2]
  --> ⊢ v - vs (vQ v) - 1 < 3 ^ nq (vQ v) - 1 ∧ vs (vQ v) + (v - vs (vQ v) - 1 + 1) = v
  omega

end Pg
end
end

section -- G.Pure


noncomputable section
namespace Pg
open Chance Finset
variable [Given] [Torus] {S Z : Finset ℕ} {a b c e f g h i j k l md mo n s t v w z an C Q : ℕ} {P m : Cfg} {V U : Val} {r x y : ℝ} {δ : Vec}

lemma amp_ok (K : k < NG) (G : g ∈ Ico (gb k) (gb (k+1))) (f : Fam V) (r : Rep Z (gt (4*g)) (gt (4*g+1)) 0 0 0 0 0) :
    sgn (amp (wnd 0 m) g) * (amp (wnd 0 m) g / 2 : ℕ) * cv (V LJ 0) (gv g) (cfg Z) (mov 0 (site (ga g + 1792)) m) = -∑ j ∈ Ico (gs g) (gs (g+1)),
    letI x := memb j; mK x * (sgn (ceK (topc (x / 32))) * full (V LJ 0) (kp (mkey x)) (qs (kQ (mkey x))) (mov 0 (site (ma x + 1792)) m)) := by
  obtain ⟨l, M⟩ := groupOk K G
  --> l : gs g < gs (g + 1);  M : ∀ j ∈ Ico (gs g) (gs (g + 1)), okm k g (memb j) = 1
  have F (j J) := have h := (member (M j J)).2.2.2.2.2.choose_spec; h.1.unique r ▸ h.2.2 V m f
  --> F : ∀ j ∈ Ico (gs g) (gs (g + 1)), full (V LJ 0) (kp (mkey (memb j))) (qs (kQ (mkey (memb j)))) (mov 0 (site (ma (memb j) + 1792)) m) = if see (vE (mv (memb j))) (wnd 0 m) (4096 - ma (memb j)) 0 = 0 then cv (V LJ 0) (gv g) (cfg Z) (mov 0 (site (ga g + 1792)) m) else 0
  simp +contextual only [F]
  --> ⊢ … = -∑ x ∈ Ico (gs g) (gs (g + 1)), ↑(mK (memb x)) * (sgn (ceK (topc (memb x / 32))) * if see (vE (mv (memb x))) (wnd 0 m) (4096 - ma (memb x)) 0 = 0 then cv (V LJ 0) (gv g) (cfg Z) (mov 0 (site (ga g + 1792)) m) else 0)
  by_cases z : cv (V LJ 0) (gv g) (cfg Z) (mov 0 (site (ga g + 1792)) m) = 0
  --> z : cv (V LJ 0) (gv g) (cfg Z) (mov 0 (site (ga g + 1792)) m) = 0
  · simp [z]
  --> z : ¬cv (V LJ 0) (gv g) (cfg Z) (mov 0 (site (ga g + 1792)) m) = 0
  specialize M (gs g) (by simpa)
  --> M : okm k g (memb (gs g)) = 1
  obtain ⟨-, o, R, a, -⟩ := member M
  --> o : VarOk (gv g);  R : vR (gv g) = 0;  a : ga g + 1792 ∈ ql (vC (gv g))
  replace a := o.pat_of (.inr a)
  --> a : Pat (ga g + 1792)
  rw [okm, ite_one] at M
  obtain ⟨-, -, -, -, -, -, -, -, Q, C, -, A, -⟩ := M
  --> Q : vQ (gv g) = vR (mv (memb (gs g)));  C : vC (gv g) = vR (mv (memb (gs g)));  A : va (gv g) = 256
  rw [cv, (o.full R).2, A, site_mid, mov_id, Q, ← C] at z
  --> z : ¬full (V LJ 0) (cfg Z) (qs (vC (gv g))) (mov 0 (site (ga g + 1792)) m) = 0
  obtain ⟨x, y⟩ := (ite_ne_right_iff.1 z).1
  --> x : qs (vC (gv g)) ⊆ mov 0 (site (ga g + 1792)) m
  --> y : Disjoint (cfg Z) (mov 0 (site (ga g + 1792)) m \ qs (vC (gv g)))
  have s (a b) : sgn (signed a b) * (signed a b / 2 : ℕ) = a - b := by rw [signed]; split_ifs with h; /-> h : b ≤ a  ⊢ sgn (2 * (a - b)) * ↑(2 * (a - b) / 2) = ↑a - ↑b -/ exacts [by simp [sgn, h], by simp [sgn, Nat.mul_add_div, le_of_not_ge h]]
  rw [amp, if_pos ⟨(see_wnd two_pos a (by omega)).1 x, seeZ_wnd r a o.C y⟩, s, sum_Ico_eq_sum_range]
  --> ⊢ (↑(half (gs (g + 1) - gs g) (wnd 0 m) g 1) - ↑(half (gs (g + 1) - gs g) (wnd 0 m) g 0)) * … = -∑ k ∈ range (gs (g + 1) - gs g), ↑(mK (memb (gs g + k))) * (sgn (ceK (topc (memb (gs g + k) / 32))) * if see (vE (mv (memb (gs g + k)))) (wnd 0 m) (4096 - ma (memb (gs g + k))) 0 = 0 then … else 0)
  clear * -
  induction' gs (g+1) - gs g with n ih <;> unfold half
  --> ⊢ (↑(have x := memb (gs g + (0 - 1)); if 0 = 0 then 0 else half (0 - 1) (wnd 0 m) g 1 + if ceK (topc (x / 32)) % 2 = 1 ∧ see (vE (mv x)) (wnd 0 m) (4096 - ma x) 0 = 0 then mK x else 0) - ↑(have x := memb (gs g + (0 - 1)); if 0 = 0 then 0 else half (0 - 1) (wnd 0 m) g 0 + if ceK (topc (x / 32)) % 2 = 0 ∧ see (vE (mv x)) (wnd 0 m) (4096 - ma x) 0 = 0 then mK x else 0)) * … = -∑ k ∈ range 0, …
  · simp
  --> n : ℕ
  --> ih : (↑(half n (wnd 0 m) g 1) - ↑(half n (wnd 0 m) g 0)) * cv (V LJ 0) (gv g) (cfg Z) (mov 0 (site (ga g + 1792)) m) = -∑ k ∈ range n, ↑(mK (memb (gs g + k))) * (sgn (ceK (topc (memb (gs g + k) / 32))) * if see (vE (mv (memb (gs g + k)))) (wnd 0 m) (4096 - ma (memb (gs g + k))) 0 = 0 then cv (V LJ 0) (gv g) (cfg Z) (mov 0 (site (ga g + 1792)) m) else 0)
  --> ⊢ (long)
  rw [sum_range_succ, neg_add, ← ih]
  rcases Nat.mod_two_eq_zero_or_one (ceK (topc (memb (gs g + n) / 32))) with h | h <;> simp [h, sgn] <;> split <;> ring
lemma fold_par : fold n 18 % 2 = n % 2 := by rw [fold]; /-> ⊢ (if n < 18 then n else 18 + n % 2) % 2 = n % 2 -/ lia
lemma Tow.kv (T : Tow V δ md) (o : VarOk v) (h : nq (vC v) ≤ #m → fold n 12 = fold (#P + (#m - vN v)) 12) (a) :
    Wh LJ 0 (vR v) n * kv V LJ 0 v P (mov 0 a m) = cv (V LJ 0) v P (mov 0 a m) * (2^40 * 2^#P * 2^#m / 2 ^ nq (vQ v)) := by
  by_cases c : #m < nq (vC v)
  --> c : #m < nq (vC v)
  · simp [Pg.kv, o.small, c]
  --> c : ¬#m < nq (vC v)
  · simpa only [card_mov, Wh_congr rfl (h (not_lt.1 c))] using kv_eq (m := mov 0 a m) o (T.bd.cv T.fam o fa3.1.le)
lemma Tow.kv_le (T : Tow V δ md) (o : VarOk v) : Pg.sgn s * Pg.kv V LJ 0 v P m ≤ 1 := sgn_le (unit_div (T.bd.cv T.fam o fa3.1.le)).1
lemma gcode_eq (a : an < 4096) (K : k < NG) : letI c := gcode an s k g; ¬c < 2 ∧ c % 8 = 2 ∧ c / 8 % 4096 = an ∧ c / 32768 % 2 = s % 2 ∧ c / 65536 % 128 = k ∧ c / 8388608 = g := by
  have := fa6.2.1; rw [gcode]; /-> this : NG < 128  ⊢ ¬2 + 8 * (an + 4096 * (s % 2 + 2 * (k + 128 * g))) < 2 ∧ (2 + 8 * (an + 4096 * (s % 2 + 2 * (k + 128 * g)))) % 8 = 2 ∧ (2 + 8 * (an + 4096 * (s % 2 + 2 * (k + 128 * g)))) / 8 % 4096 = an ∧ (2 + 8 * (an + 4096 * (s % 2 + 2 * (k + 128 * g)))) / 32768 % 2 = s % 2 ∧ (2 + 8 * (an + 4096 * (s % 2 + 2 * (k + 128 * g)))) / 65536 % 128 = k ∧ (2 + 8 * (an + 4096 * (s % 2 + 2 * (k + 128 * g)))) / 8388608 = g -/ and_intros <;> omega
def CV (f : ℕ → ℝ) (n w an k : ℕ) : ℝ := if kd k % 2 * (n % 2) = 1 then 0 else
  glo n w k * ((∑ g ∈ Ico (gb k) (gb (k+1)), (amp w g / 2 : ℕ) * f (gcode an (amp w g) k g)) / gA w k)
def Row (mo n z : ℕ) : Prop := rn z = fold n 18 ∧ (mo = 0 → z < 20)
lemma rn_fold : rn (fold n 18) = fold n 18 ∧ fold n 18 < 20 := by rw [rn, fold]; /-> ⊢ ((if (if n < 18 then n else 18 + n % 2) < 20 then if n < 18 then n else 18 + n % 2 else (if n < 18 then n else 18 + n % 2) % 10) = if n < 18 then n else 18 + n % 2) ∧ (if n < 18 then n else 18 + n % 2) < 20 -/ lia
lemma row_ok : Row mo n (row mo n) := by rw [Row, row]; split; /-> h✝ : mo = 0 ∨ 9 < n  ⊢ rn (fold n 18) = fold n 18 ∧ (mo = 0 → fold n 18 < 20) -/ exacts [by simp [rn_fold], by rw [rn, fold]; /-> h✝ : ¬(mo = 0 ∨ 9 < n)  ⊢ ((if 10 + 10 * mo + n < 20 then 10 + 10 * mo + n else (10 + 10 * mo + n) % 10) = if n < 18 then n else 18 + n % 2) ∧ (mo = 0 → 10 + 10 * mo + n < 20) -/ lia]
lemma Row.rz (h : Row mo n (a / 4160)) : Row mo n (rz a) := by simp only [Row, rn, Pg.rz] at *; split_ifs at * <;> omega
lemma pop_fold (h : 0 ∈ m) : pop (wnd 0 m) < fold #m 18 := by
  have := pop_wnd h
  --> this : pop (wnd 0 m) < #m
  have : pop (wnd 0 m) ≤ 12 := by rw [pop]; /-> ⊢ ∑ i ∈ range 12, bit (wnd 0 m) i ≤ 12 -/ exact sum_le_card_nsmul _ _ 1 fun _ _ => by rw [bit]; /-> x✝¹ : ℕ;  x✝ : x✝¹ ∈ range 12  ⊢ wnd 0 m / p2 x✝¹ % 2 ≤ 1 -/ omega
  rw [fold]; /-> ⊢ pop (wnd 0 m) < if #m < 18 then #m else 18 + #m % 2 -/ split <;> omega
lemma ptot_le (l : a < 4160) (p : pop (yw a) < rn z) : ptot (4160 * z + a) ≤ pmax z := by
  suffices ∀ f, a < f → ptot (4160 * z + a) ≤ pmx f z from pmax.eq_1 z ▸ this _ l
  --> ⊢ ∀ (f : ℕ), a < f → ptot (4160 * z + a) ≤ pmx f z
  intro f l
  --> f : ℕ;  l : a < f
  induction' f, l using Nat.le_induction with f _ ih <;> rw [pmx] <;> simp [*]
lemma ptot_zero (h : 0 ∈ m) : ∑ k ∈ range (NG + 1 + NJ), plen (fold #m 18) (wnd 0 m) k + 1024 ≤ pmax (fold #m 18) := by
  have p := pop_fold h; have l : wnd 0 m < _ := wnd_lt
  --> p : pop (wnd 0 m) < fold (#m) 18;  l : wnd 0 m < 4096
  generalize wnd 0 m = w at *
  --> w : ℕ;  p : pop w < fold (#m) 18;  l : w < 4096
  --> ⊢ ∑ k ∈ range (NG + 1 + NJ), plen (fold (#m) 18) w k + 1024 ≤ pmax (fold (#m) 18)
  have L : w < 4160 := by omega
  grw [← ptot_le L (by simpa [yw, Nat.mod_eq_of_lt L, l, rn_fold]), ptot, add_le_add_iff_right]
  --> ⊢ ∑ k ∈ range (NG + 1 + NJ), plen (fold (#m) 18) w k ≤ pcu (4160 * fold (#m) 18 + w) (NG + 1 + NJ) / 16
  induction' NG + 1 + NJ with k ih <;> rw [pcu]
  --> ⊢ ∑ k ∈ range 0, plen (fold (#m) 18) w k ≤ (if 0 = 0 then 0 else pcu (4160 * fold (#m) 18 + w) (0 - 1) / 16 * 16 + ylen (4160 * fold (#m) 18 + w) (0 - 1)) / 16
  · simp
  --> k : ℕ;  ih : ∑ k ∈ range k, plen (fold (#m) 18) w k ≤ pcu (4160 * fold (#m) 18 + w) k / 16
  --> ⊢ ∑ k ∈ range (k + 1), plen (fold (#m) 18) w k ≤ (if k + 1 = 0 then 0 else pcu (4160 * fold (#m) 18 + w) (k + 1 - 1) / 16 * 16 + ylen (4160 * fold (#m) 18 + w) (k + 1 - 1)) / 16
  · simpa [sum_range_succ, cum_eq, ylen, tilt_eq, rz, yw, Nat.mul_add_div, Nat.mod_eq_of_lt L, Nat.div_eq_of_lt L, l, rn_fold]
def jv (V : Val) (m : Cfg) : ℝ := -2^#m / 400 * src fun Q P => orb (br (V 0 0) Q P) m

namespace Ctx
variable {X : Ctx} {F G : ℕ → Draw → ℕ}
def Leg (X : Ctx) (m : Cfg) (an : ℕ) : Prop := an < 4096 ∧ (X.A → ∃ S, X.At S ∧ an ∈ S ∧ m = mov 0 (-site an) (cfg S))
lemma Leg.ok {w0 w1} (H : X.Leg m an) (o : VarOk v) (r : Rep Z w0 w1 0 0 0 0 0) (A : a + 1792 ∈ ql (vC v))
    (e : ∀ d j, kids X.N X.h X.w0 X.w1 X.w2 X.w3 X.w4 X.w5 X.w6 c d j = kidV j #Z (hn X.h) s LJ 0 v (vW v) a an X.w0 X.w1 X.w2 X.w3 X.w4 X.w5 X.w6 w0 w1 0 0 0 0 0) : X.Ok c (sgn s * kv X.V LJ 0 v (cfg Z) (mov 0 (site (a + 1792)) m)) := by
  refine ⟨X.T.kv_le o, fun a => ?_⟩
  --> A : a✝ + 1792 ∈ ql (vC v)
  --> e : ∀ (d : Draw) (j : ℕ), … = kidV j (#Z) (hn X.h) s LJ 0 v (vW v) a✝ an X.w0 X.w1 X.w2 X.w3 X.w4 X.w5 X.w6 w0 w1 0 0 0 0 0
  --> a : X.A
  --> ⊢ Ex 5 7 (Kid (nv 0 X.V)) (kids X.N X.h X.w0 X.w1 X.w2 X.w3 X.w4 X.w5 X.w6 c) (sgn s * kv X.V LJ 0 v (cfg Z) (mov 0 (site (a✝ + 1792)) m))
  obtain ⟨S, t, m, rfl⟩ := H.2 a
  --> S : Finset ℕ;  t : X.At S;  m : an ∈ S;  H : X.Leg (mov 0 (-site an) (cfg S)) an
  --> ⊢ Ex 5 7 (Kid (nv 0 X.V)) … (sgn s * kv X.V LJ 0 v (cfg Z) (mov 0 (site (a✝ + 1792)) (mov 0 (-site an) (cfg S))))
  exact (Ex.pure (kidV_ok X.T.fam X.T.bd o t.rep r (.inl m) (.inr A) fa3.1.le s 0 (.inr ⟨rfl, m⟩))).congr (fun d => funext (t.n ▸ e d)) (by simp [sub_eq_add_neg])
lemma zn1 (H : X.Leg m an) (K : k < NG) (N : Row mo #m z) : letI n := fold #m 18; letI w := wnd 0 m
    X.Zn 1 0 (plen z w k) (pickT j n w an k) (-2^#m / 400 * J1 (X.V LJ 0) k m - CV X.cv n w an k) (plen n w k) := by
  unfold pickT
  --> ⊢ X.Zn 1 0 (plen z (wnd 0 m) k) (fun u d => if k < NG then 32 * if glo (fold (#m) 18) (wnd 0 m) k ≤ u then 1 else pickG (wnd 0 m) an k d else if k = NG then 32 * if share (Wh 0 0 0 (fold (#m) 18)) A3 0 ≤ u then 1 else 4 else pickC (jb (k - NG) - jb (k - NG - 1)) (jb (k - NG - 1)) (rz j) (wnd 0 m) an u d) … (plen (fold (#m) 18) (wnd 0 m) k)
  by_cases p : kd k % 2 * (#m % 2) = 1 <;> simp only [plen, N.1, rn_fold, J1, CV, K, fold_par, p, if_true, if_false]
  --> p : kd k % 2 * (#m % 2) = 1  ⊢ X.Zn 1 0 0 (fun u d => …) (-2 ^ #m / 400 * 0 - 0) 0
  · simpa using Zn.nil
  --> p : ¬kd k % 2 * (#m % 2) = 1  ⊢ (long)
  choose! o R A d Z r n _ using fun g G => (member ((groupOk (g := g) K G).2 (gs g) (by simp [groupOk K G]))).2
  --> o : ∀ g ∈ Ico (gb k) (gb (k + 1)), VarOk (gv g);  R : ∀ g ∈ Ico (gb k) (gb (k + 1)), vR (gv g) = 0
  --> A : ∀ g ∈ Ico (gb k) (gb (k + 1)), ga g + 1792 ∈ ql (vC (gv g))
  --> d : ∀ g ∈ Ico (gb k) (gb (k + 1)), gn g + 6 = kd k + vN (gv g);  Z : ℕ → Finset ℕ
  --> r : ∀ g ∈ Ico (gb k) (gb (k + 1)), Rep (Z g) (gt (4 * g)) (gt (4 * g + 1)) 0 0 0 0 0
  --> n : ∀ g ∈ Ico (gb k) (gb (k + 1)), #(Z g) = gn g
  --> a✝ : ∀ g ∈ Ico (gb k) (gb (k + 1)), ∀ (V : Val) (m : Cfg), Fam V → full (V LJ 0) (kp (mkey (memb (gs g)))) (qs (kQ (mkey (memb (gs g))))) (mov 0 (site (ma (memb (gs g)) + 1792)) m) = if see (vE (mv (memb (gs g)))) (wnd 0 m) (4096 - ma (memb (gs g))) 0 = 0 then Pg.cv (V LJ 0) (gv g) (cfg (Z g)) (mov 0 (site (ga g + 1792)) m) else 0
  --> ⊢ (long)
  let y (g) := sgn (amp (wnd 0 m) g % 2) * kv X.V LJ 0 (gv g) (cfg (Z g)) (mov 0 (site (ga g + 1792)) m)
  have a (w g) : acu w (g+1) / 2 = acu w g / 2 + amp w g / 2 ∧ acu w (g+1) % 2 = amp w g % 2 := by rw [acu]; simp; /-> ⊢ (acu w g / 2 * 2 + amp w g) / 2 = acu w g / 2 + amp w g / 2 -/ omega
  have f1 (n a u w) : (if n = 1 then a else fgrp n a u w) = fgrp n a u w := by simp +contextual [fgrp.eq_1 1, fgrp5, fgrpS]
  have F {R : ℕ → ℝ → Prop} (y : ℕ → ℝ) (h : ∀ g ∈ Ico (gb k) (gb (k+1)), R (gcode an (amp (wnd 0 m) g) k g) (y g)) :=
    (Finds.mk (c := (acu · · / 2)) fgrpS.eq_1 fgrp5.eq_1 fgrpR.eq_1 fgrp.eq_1 (wnd 0 m)).zone _ (fa6.2.2.2.2.1 k K).1
    fun g x y => (Zone.const fun _ => h g (mem_Ico.2 ⟨x, y⟩)).cumul (a _ g).1
  --> F : ∀ {R : ℕ → ℝ → Prop} (y : ℕ → ℝ), (∀ g ∈ Ico (gb k) (gb (k + 1)), R (gcode an (amp (wnd 0 m) g) k g) (y g)) → Zone R (acu (wnd 0 m) (gb k) / 2) (acu (wnd 0 m) (gb (k + 1)) / 2) (fun u => gcode an (amp (wnd 0 m) (fgrp (gb (k + 1) - gb k) (gb k) u (wnd 0 m))) k (fgrp (gb (k + 1) - gb k) (gb k) u (wnd 0 m))) (∑ i ∈ Ico (gb k) (gb (k + 1)), (amp (wnd 0 m) i / 2) • y i)
  --> ⊢ (long)
  refine (round2 (r := Wh 0 0 0 (fold #m 18 + kd k - 6) / 2 ^ kd k / 2^38 / 25) ((flo_scale (gA (wnd 0 m) k) (kd k) 6).share (Wh 0 0 0 (fold #m 18 + kd k - 6)) 0)
    (by rw [gA]; ring) (by positivity) (((F (R := fun _ r => r ≤ 1) y fun g G => X.T.kv_le (o g G)).bound fun _ _ h => h).trans (by simp))
    ((F (fun g => y g - X.cv (gcode an (amp (wnd 0 m) g) k g)) fun g G => ?_).le (by simp only [smul_sub, sum_sub_distrib]; rfl))).congr
    (by simp [gmass]) (by simp [glo, gmass, gA, pickG, gcode, (a _ _).2, f1]) (le_of_eq (congrArg₂ _ ?_ (by simp [glo, gmass, gA])))
  --> g : ℕ;  G : g ∈ Ico (gb k) (gb (k + 1))
  --> ⊢ X.Code (gcode an (amp (wnd 0 m) g) k g) (y g - X.cv (gcode an (amp (wnd 0 m) g) k g))
  · rw [Code, sub_add_cancel]
    --> ⊢ X.Ok (gcode an (amp (wnd 0 m) g) k g) (y g)
    exact H.ok (o g G) (r g G) (A g G) (by simp [kids, vec, kid, kidG, gn, ga, n g G, ↓gcode_eq H.1 K])
  --> ⊢ -2 ^ #m / 400 * ∑ g ∈ Ico (gb k) (gb (k + 1)), ∑ j ∈ Ico (gs g) (gs (g + 1)), ↑(mK (memb j)) * (sgn (ceK (topc (memb j / 32))) * full (X.V LJ 0) (kp (mkey (memb j))) (qs (kQ (mkey (memb j)))) (mov 0 (site (ma (memb j) + 1792)) m)) = ↑(Wh 0 0 0 (fold (#m) 18 + kd k - 6)) / 2 ^ kd k / 2 ^ 38 / 25 * ∑ i ∈ Ico (gb k) (gb (k + 1)), (amp (wnd 0 m) i / 2) • y i
  rw [mul_sum, mul_sum]
  --> ⊢ ∑ i ∈ Ico (gb k) (gb (k + 1)), -2 ^ #m / 400 * ∑ j ∈ Ico (gs i) (gs (i + 1)), … = ∑ i ∈ Ico (gb k) (gb (k + 1)), … * (amp (wnd 0 m) i / 2) • y i
  refine sum_congr rfl fun g G => ?_
  --> g : ℕ;  G : g ∈ Ico (gb k) (gb (k + 1))
  --> ⊢ -2 ^ #m / 400 * ∑ j ∈ Ico (gs g) (gs (g + 1)), … = … * (amp (wnd 0 m) g / 2) • y g
  have l := (o g G).len.2.2
  --> l : nq (vC (gv g)) = vN (gv g) + vT (gv g) ∧ nq (vQ (gv g)) = vN (gv g) + nq (vR (gv g)) ∧ vN (gv g) + vT (gv g) ≤ 6
  have := X.T.kv (n := fold #m 18 + kd k - 6) (P := cfg (Z g)) (m := m) (o g G) (by have := d g G; rw [(r g G).1.card, n g G]; clear * - this l; simp only [fold]; lia) (site (ga g + 1792))
  --> this : ↑(Wh LJ 0 (vR (gv g)) (fold (#m) 18 + kd k - 6)) * kv X.V LJ 0 (gv g) (cfg (Z g)) (mov 0 (site (ga g + 1792)) m) = Pg.cv (X.V LJ 0) (gv g) (cfg (Z g)) (mov 0 (site (ga g + 1792)) m) * (2 ^ 40 * 2 ^ #(cfg (Z g)) * 2 ^ #m / 2 ^ nq (vQ (gv g)))
  have d := congr((2 : ℝ) ^ $(d g G))
  --> d : 2 ^ (gn g + 6) = 2 ^ (kd k + vN (gv g))
  simp only [l, R g G, nq_zero, add_zero, (r g G).1.card, n g G, Wh, if_true, pow_add] at this d
  --> this : ↑(Ww (fold (fold (#m) 18 + kd k - 6) 12)) * … = … * (2 ^ 40 * 2 ^ gn g * 2 ^ #m / 2 ^ vN (gv g))
  --> d : 2 ^ gn g * 2 ^ 6 = 2 ^ kd k * 2 ^ vN (gv g)
  rw [← neg_eq_iff_eq_neg.2 (amp_ok K G X.T.fam (r g G)), eq_div_of_mul_eq (by positivity) this.symm, eq_div_of_mul_eq (by positivity) d]
  --> ⊢ -2 ^ #m / 400 * -(sgn (amp (wnd 0 m) g) * ↑(amp (wnd 0 m) g / 2) * (↑(Ww (fold (fold (#m) 18 + kd k - 6) 12)) * kv X.V LJ 0 (gv g) (cfg (Z g)) (mov 0 (site (ga g + 1792)) m) / (2 ^ 40 * (2 ^ kd k * 2 ^ vN (gv g) / 2 ^ 6) * 2 ^ #m / 2 ^ vN (gv g)))) = …
  simp only [y, Wh, if_true, sgn_mod, nsmul_eq_mul]
  --> ⊢ … = ↑(Ww (fold (fold (#m) 18 + kd k - 6) 12)) / 2 ^ kd k / 2 ^ 38 / 25 * (↑(amp (wnd 0 m) g / 2) * (sgn (amp (wnd 0 m) g) * kv X.V LJ 0 (gv g) (cfg (Z g)) (mov 0 (site (ga g + 1792)) m)))
  field_simp
  --> ⊢ … * … * … * 2 ^ 4 * 25 = 400 * sgn (amp (wnd 0 m) g) * ↑(amp (wnd 0 m) g / 2) * … * …
  ring
lemma znB (H : X.Leg m an) (V : v < 36589) (T : t < nq (vC v)) (N : Row mo #m z) (E : vord (j / 44) = v ∧ j % 44 = i) : letI n := fold #m 18
    X.Zn 1 (15 * min mo 1) (klen z j / 16) (fun u d => klen z j % 16 + 32 * pickB n v i (3 + 8 * (an + 4096 * t)) (u / p2 (klen z j % 16)) d)
    (-2^#m / 400 * (Kv (X.V LJ 0) v i (mov 0 (site (ps (vC v) t + 1792)) m) / nq (vC v))) (klen n j / 16) := by
  have I : i < 44 := by omega
  have o := varOk V
  --> o : VarOk v
  simp only [klen, Kv, fold_par, card_mov, ite_or, p2, N.1, rn_fold, E, if_true]
  generalize e : (if z < 20 then 0 else _) = k
  --> k : ℕ;  e : (if z < 20 then 0 else kio (fold (#m) 18) v i) = k  ⊢ (long)
  split_ifs with _ s
  --> _ : (i / 4 + nq (vQ v)) % 2 * (#m % 2) = 1
  --> ⊢ X.Zn 1 (15 * min mo 1) (0 / 16) (fun u d => 0 % 16 + 32 * pickB (fold (#m) 18) v i (3 + 8 * (an + 4096 * t)) (u / 2 ^ (0 % 16)) d) (-2 ^ #m / 400 * (0 / ↑(nq (vC v)))) (0 / 16)
  · simpa using Zn.nil
  --> _ : ¬(i / 4 + nq (vQ v)) % 2 * (#m % 2) = 1;  s : fold (#m) 18 < nq (vC v)
  --> ⊢ X.Zn 1 (15 * min mo 1) (0 / 16) (fun u d => 0 % 16 + 32 * pickB (fold (#m) 18) v i (3 + 8 * (an + 4096 * t)) (u / 2 ^ (0 % 16)) d) (-2 ^ #m / 400 * ((∑ c ∈ Ico (kb (qimg (vQ v) (i % 4) * 11 + i / 4)) (kb (qimg (vQ v) (i % 4) * 11 + i / 4 + 1)), ↑(ktail (min 1 (vR v)) c) * (sgn (ceK c) * (2 ^ vT v * Pg.cv (X.V LJ 0) v (kp (4 * ceI c + i % 4)) …))) / ↑(nq (vC v)))) (0 / 16)
  · simpa [o.small, show #m < nq (vC v) by have := (patOk o.C).six; rw [fold] at s; clear * - s this; lia] using Zn.nil
  --> _ : ¬(i / 4 + nq (vQ v)) % 2 * (#m % 2) = 1;  s : ¬fold (#m) 18 < nq (vC v)  ⊢ (long)
  simp only [tilt_eq, Nat.zero_mod, pow_zero, one_mul]
  refine Zn.imp (b := 0) (F := fun u d => 32 * pickB _ v i _ u d) ?_ _ (by have := N.2; /-> this : mo = 0 → z < 20  ⊢ k % 16 + 0 ≤ 15 * min mo 1 ∧ 15 * min mo 1 < 32 -/ split at e <;> omega)
  --> ⊢ X.Zn 1 0 (kmass (fold (#m) 18) v i 1 + 1) (fun u d => 32 * pickB (fold (#m) 18) v i (3 + 8 * (an + 4096 * t)) u d) (-2 ^ #m / 400 * ((∑ c ∈ Ico (kb (qimg (vQ v) (i % 4) * 11 + i / 4)) (kb (qimg (vQ v) (i % 4) * 11 + i / 4 + 1)), ↑(ktail (min 1 (vR v)) c) * (sgn (ceK c) * (2 ^ vT v * Pg.cv (X.V LJ 0) v (kp (4 * ceI c + i % 4)) …))) / ↑(nq (vC v)))) (kmass (fold (#m) 18) v i 1 + 1)
  clear e N E
  simp only [pickB, kmass]
  have Q := (qimg_ok (g := i % 4) o.Q (by omega)).1
  --> Q : qimg (vQ v) (i % 4) < 223 ∧ qimg (vQ v) 0 = vQ v ∧ qimg (qimg (vQ v) (i % 4)) (i % 4) = vQ v ∧ nq (qimg (vQ v) (i % 4)) = nq (vQ v)
  --> ⊢ (long)
  generalize e : _ * 11 + _ = b, min 1 (vR v) = z
  --> b : ℕ;  e : qimg (vQ v) (i % 4) * 11 + i / 4 = b  ⊢ (long)
  have B : b < 2453 ∧ b % 11 = i / 4 ∧ b / 11 = qimg (vQ v) (i % 4) := by omega
  have K {c} (m : c ∈ Ico (kb b) (kb (b+1))) : KeyOk (4 * ceI c + i % 4) ∧ kn (4 * ceI c + i % 4) = i / 4 :=
    have k := cellOk (bucket B.1 m).1; ⟨keyOk (by have := k.I; omega), by simp [key_mov (g := i % 4) k.I (by omega), k.n, bucket B.1 m, B]⟩
  have Z := codes (X := X) <| (Finds.mk fkcS.eq_1 fkc5.eq_1 fkcR.eq_1 fkc.eq_1 z).zone
    (fun c _ => 3 + 8 * (an + 4096 * t) + 262144 * (v + 65536 * (i % 4 + 4 * c))) (kb_up b b.zero_le B.1) fun c x y =>
    have m := mem_Ico.2 ⟨x, y⟩; (Zone.const (n := ktail z c) fun _ => ⟨H.ok (s := ceK c + 1) o (K m).1.rep ((patOk o.C).mem T) (by
      --> H : X.Leg m✝ an;  _ : ¬(i / 4 + nq (vQ v)) % 2 * (#m✝ % 2) = 1;  s : ¬fold (#m✝) 18 < nq (vC v)
      --> c : ℕ;  x : kb b ≤ c;  y : c < kb (b + 1);  m : c ∈ Ico (kb b) (kb (b + 1));  x✝ : 0 < ktail z c
      --> ⊢ ∀ (d : Draw) (j : ℕ), kids X.N X.h X.w0 X.w1 X.w2 X.w3 X.w4 X.w5 X.w6 (3 + 8 * (an + 4096 * t) + 262144 * (v + 65536 * (i % 4 + 4 * c))) d j = kidV j (#(KS (4 * ceI c + i % 4))) (hn X.h) (ceK c + 1) LJ 0 v (vW v) (ps (vC v) t) an X.w0 X.w1 X.w2 X.w3 X.w4 X.w5 X.w6 (kt (2 * (4 * ceI c + i % 4))) (kt (2 * (4 * ceI c + i % 4) + 1)) 0 0 0 0 0
      generalize e : _ + 262144 * _ = C
      --> C : ℕ;  e : 3 + 8 * (an + 4096 * t) + 262144 * (v + 65536 * (i % 4 + 4 * c)) = C
      --> ⊢ ∀ (d : Draw) (j : ℕ), kids X.N X.h X.w0 X.w1 X.w2 X.w3 X.w4 X.w5 X.w6 C d j = …
      have := H.1; have := (patOk o.C).six
      --> this✝ : an < 4096;  this : nq (vC v) ≤ 6
      simp [kids, vec, kid, kidK, (K m).1.n, K m,
        ↓show ¬C < 2 ∧ C % 8 = 3 ∧ C / 8 % 4096 = an ∧ C / 32768 % 8 = t ∧ C / 262144 % 65536 = v ∧ C / 17179869184 % 4 = i % 4 ∧ C / 68719476736 = c by and_intros <;> omega]), by omega⟩).cumul
      (by rw [kc]; /-> H : X.Leg m✝ an;  _ : ¬(i / 4 + nq (vQ v)) % 2 * (#m✝ % 2) = 1;  s : ¬fold (#m✝) 18 < nq (vC v);  c : ℕ;  x : kb b ≤ c;  y : c < kb (b + 1);  m : c ∈ Ico (kb b) (kb (b + 1))  ⊢ (if c + 1 ≤ NL then 0 else kc z (c + 1 - 1) + ktail z (c + 1 - 1)) = kc z c + ktail z c -/ simp [(bucket B.1 m).2.1.not_gt])
  have F {a x} (h : Flo a x) : Flo (a / nq (vC v)) (x / nq (vC v)) := ⟨by grw [Nat.cast_div_le, h.1], by
    --> a : ℕ;  x : ℝ;  h : Flo a x  ⊢ x / ↑(nq (vC v)) ≤ ↑(a / nq (vC v)) + 1
    grw [h.2, div_le_iff₀' (mod_cast T.pos)]; /-> ⊢ ↑a + 1 ≤ ↑(nq (vC v)) * (↑(a / nq (vC v)) + 1) -/ exact_mod_cast Nat.lt_mul_div_succ a T.pos⟩
  rw [kA]
  refine (round2 (r := Wh LJ 0 (vR v) (i / 4 + (fold #m 18 - vN v)) * 2 ^ nq (vQ v) / 2 ^ (i/4) / 25 / nq (vC v) * 2 ^ vT v / 2^44) ((F (flo_scale ..)).share _ _)
    (by simp only [B, Q]; ring) (by positivity) Z.1 Z.2).congr ⟨rfl, le_rfl⟩ (by simp) (le_of_eq ?_)
  simp only [zero_div, mul_zero, sub_zero, mul_sum, sum_div]
  refine sum_congr rfl fun c M => ?_
  --> c : ℕ;  M : c ∈ Ico (kb b) (kb (b + 1))
  --> ⊢ -2 ^ #m / 400 * (↑(ktail z c) * … / ↑(nq (vC v))) = ↑(Wh LJ 0 (vR v) (i / 4 + (fold (#m) 18 - vN v))) * 2 ^ nq (vQ v) / 2 ^ (i / 4) / 25 / ↑(nq (vC v)) * 2 ^ vT v / 2 ^ 44 * ktail z c • (sgn (ceK c + 1) * kv X.V LJ 0 v (cfg (KS (4 * ceI c + i % 4))) (mov 0 (site (ps (vC v) t + 1792)) m))
  have n := (K M).1.card.trans (K M).2
  --> n : #(kp (4 * ceI c + i % 4)) = i / 4
  have := X.T.kv (n := i / 4 + (fold #m 18 - vN v)) (P := kp (4 * ceI c + i % 4)) (m := m) o (by have := o.len.2.2; rw [n]; clear * - this; generalize i / 4 = j; simp only [fold]; split_ifs <;> omega) (site (ps (vC v) t + 1792))
  --> this : ↑(Wh LJ 0 (vR v) (i / 4 + (fold (#m) 18 - vN v))) * kv X.V LJ 0 v (kp (4 * ceI c + i % 4)) (mov 0 (site (ps (vC v) t + 1792)) m) = Pg.cv (X.V LJ 0) v (kp (4 * ceI c + i % 4)) (mov 0 (site (ps (vC v) t + 1792)) m) * (2 ^ 40 * 2 ^ #(kp (4 * ceI c + i % 4)) * 2 ^ #m / 2 ^ nq (vQ v))
  rw [eq_div_of_mul_eq (by positivity) this.symm, n, ← kp, nsmul_eq_mul, sgn_add, sgn_lit.2]
  --> ⊢ -2 ^ #m / 400 * (↑(ktail z c) * (sgn (ceK c) * (2 ^ vT v * (… * kv X.V LJ 0 v (kp (4 * ceI c + i % 4)) … / (2 ^ 40 * 2 ^ (i / 4) * 2 ^ #m / 2 ^ nq (vQ v))))) / ↑(nq (vC v))) = ↑(Wh LJ 0 (vR v) (i / 4 + (fold (#m) 18 - vN v))) * 2 ^ nq (vQ v) / 2 ^ (i / 4) / 25 / ↑(nq (vC v)) * 2 ^ vT v / 2 ^ 44 * (↑(ktail z c) * (sgn (ceK c) * -1 * kv X.V LJ 0 v (kp (4 * ceI c + i % 4)) (mov 0 (site (ps (vC v) t + 1792)) m)))
  field_simp
  --> ⊢ -(↑(ktail z c) * sgn (ceK c) * … * … * 2 ^ 4 * 25 / ↑(nq (vC v))) = -(400 * ↑(ktail z c) * sgn (ceK c) * … * … / ↑(nq (vC v)))
  ring
lemma Zn.scan (F : ℕ → ℕ → ℕ → Draw → ℕ) (L : ℕ → ℕ) {G : ℕ → ℕ → Draw → ℕ} {V : ℕ → ℝ} {M : ℕ → ℕ} (h : ∀ r < n, X.Zn 1 b (L (i + r)) (G (i + r)) (V r) (M r))
    (e : ∀ f i u d, F (f+1) i u d = if u < L i then G i u d else F f (i+1) (u - L i) d) :
    X.Zn 1 b (∑ r ∈ range n, L (i + r)) (F n i) (∑ r ∈ range n, V r) (∑ r ∈ range n, M r) :=
  (Zone.scan F L n i (fun _ _ _ => funext (by simp [e])) fun _ r l => (h r l).congr ⟨rfl, le_rfl⟩ (by simp +contextual [e]) le_rfl).le (by simp [← prod_mk_sum])
lemma znJ (H : X.Leg m an) (N : Row mo #m z) (i) : letI n := fold #m 18; X.Zn 1 (15 * min mo 1) (clen z (wnd 0 m) i)
    (pickJ z (i / 6) (3 + 8 * (an + 4096 * (i % 6)))) (-2^#m / 400 * J2 (X.V LJ 0) i m) (clen n (wnd 0 m) i) := by
  by_cases c : i < 1338 ∧ i % 6 < nq (i / 6) <;> simp only [clen, may, J2, ← and_assoc, c, true_and, false_and, if_true, if_false]
  swap
  --> c : ¬(i < 1338 ∧ i % 6 < nq (i / 6))
  --> ⊢ X.Zn 1 (15 * min mo 1) 0 (pickJ z (i / 6) (3 + 8 * (an + 4096 * (i % 6)))) (-2 ^ #m / 400 * 0) 0
  · simpa using Zn.nil
  --> c : i < 1338 ∧ i % 6 < nq (i / 6)  ⊢ (long)
  have q : i / 6 < 223 := by omega
  generalize i / 6 = C, i % 6 = t at c q
  --> C t : ℕ;  c : i < 1338 ∧ t < nq C;  q : C < 223  ⊢ (long)
  by_cases s : see (qw C) (wnd 0 m) (4096 - ps C t) 0 = 0 <;> simp only [s, if_true, if_false, one_ne_zero, mul_sum]
  swap
  --> s : ¬see (qw C) (wnd 0 m) (4096 - ps C t) 0 = 0
  --> ⊢ X.Zn 1 (15 * min mo 1) 0 (pickJ z C (3 + 8 * (an + 4096 * t))) (∑ x ∈ Ico (vb C) (vb (C + 1)), ∑ i ∈ range 44, -2 ^ #m / 400 * (Kv (X.V LJ 0) (vord x) i (mov 0 (site (ps C t + 1792)) m) / ↑(nq C))) 0
  · refine Zn.nil.congr (F := 0) (by simp) (by simp) (sum_eq_zero fun j J => sum_eq_zero fun i _ => ?_).le
    --> c : i✝ < 1338 ∧ t < nq C;  j : ℕ;  J : j ∈ Ico (vb C) (vb (C + 1));  x✝ : i ∈ range 44
    --> ⊢ -2 ^ #m / 400 * (Kv (X.V LJ 0) (vord j) i (mov 0 (site (ps C t + 1792)) m) / ↑(nq C)) = 0
    obtain ⟨o, rfl, -⟩ := ordOk q J
    --> o : vord j < 36589;  c : i✝ < 1338 ∧ t < nq (vC (vord j));  q : vC (vord j) < 223
    --> s : ¬see (qw (vC (vord j))) (wnd 0 m) (4096 - ps (vC (vord j)) t) 0 = 0
    --> J : j ∈ Ico (vb (vC (vord j))) (vb (vC (vord j) + 1))
    --> ⊢ -2 ^ #m / 400 * (Kv (X.V LJ 0) (vord j) i (mov 0 (site (ps (vC (vord j)) t + 1792)) m) / ↑(nq (vC (vord j)))) = 0
    simp [not_not.1 fun h => s ((see_wnd two_pos ((patOk q).pat _ ((patOk q).mem c.2)) (by omega)).1 (Kv_sub (W := X.V LJ 0) (i := i) (varOk o) h))]
  --> s : see (qw C) (wnd 0 m) (4096 - ps C t) 0 = 0
  --> ⊢ X.Zn 1 (15 * min mo 1) (jcu z (44 * vb (C + 1)) / 16 - jcu z (44 * vb C) / 16) (pickJ z C (3 + 8 * (an + 4096 * t))) (∑ x ∈ Ico (vb C) (vb (C + 1)), ∑ i ∈ range 44, -2 ^ #m / 400 * (Kv (X.V LJ 0) (vord x) i (mov 0 (site (ps C t + 1792)) m) / ↑(nq C))) (jcu (fold (#m) 18) (44 * vb (C + 1)) / 16 - jcu (fold (#m) 18) (44 * vb C) / 16)
  unfold pickJ
  --> ⊢ X.Zn 1 (15 * min mo 1) … (fun u d => have a := 44 * vb C; have x := jcu z a / 16 + u; have t_1 := fvar (44 * vb (C + 1) - a) a x z; have e := jcu z (t_1 + 1) % 16; e + 32 * pickB (rn z) (vord (t_1 / 44)) (t_1 % 44) (3 + 8 * (an + 4096 * t)) ((x - jcu z t_1 / 16) / p2 e) d) … …
  refine (Zn.find (Finds.mk (c := (jcu · · / 16)) fvarS.eq_1 fvar5.eq_1 fvarR.eq_1 fvar.eq_1 z) (Nat.mul_le_mul_left 44 (fa1.2.2.2.1 C q).2.2.2.1) (jcu (fold #m 18) · / 16)
    (fun j u d => letI e := jcu z (j+1) % 16; e + 32 * pickB (rn z) (vord (j / 44)) (j % 44) (3 + 8 * (an + 4096 * t)) (u / p2 e) d)
    (fun j => -2^#m / 400 * (Kv (X.V LJ 0) (vord (j / 44)) (j % 44) (mov 0 (site (ps C t + 1792)) m) / nq C)) fun j x y => ?_).congr ⟨rfl, le_rfl⟩ (fun _ _ _ => rfl) ?_
  --> j : ℕ;  x : 44 * vb C ≤ j;  y : j < 44 * vb (C + 1)
  --> ⊢ ∃ k m_1, X.Zn 1 (15 * min mo 1) k (fun u d => jcu z (j + 1) % 16 + 32 * pickB (rn z) (vord (j / 44)) (j % 44) (3 + 8 * (an + 4096 * t)) (u / p2 (jcu z (j + 1) % 16)) d) (-2 ^ #m / 400 * (Kv (X.V LJ 0) (vord (j / 44)) (j % 44) (mov 0 (site (ps C t + 1792)) m) / ↑(nq C))) m_1 ∧ jcu z (j + 1) / 16 = jcu z j / 16 + k ∧ jcu (fold (#m) 18) (j + 1) / 16 = jcu (fold (#m) 18) j / 16 + m_1
  · obtain ⟨o, rfl, -⟩ := ordOk (j := j / 44) q (mem_Ico.2 (by omega))
    --> o : vord (j / 44) < 36589;  c : i < 1338 ∧ t < nq (vC (vord (j / 44)));  q : vC (vord (j / 44)) < 223
    --> s : see (qw (vC (vord (j / 44)))) (wnd 0 m) (4096 - ps (vC (vord (j / 44))) t) 0 = 0
    --> x : 44 * vb (vC (vord (j / 44))) ≤ j;  y : j < 44 * vb (vC (vord (j / 44)) + 1)
    --> ⊢ ∃ k m_1, X.Zn 1 (15 * min mo 1) k … (-2 ^ #m / 400 * (Kv (X.V LJ 0) (vord (j / 44)) (j % 44) (mov 0 (site (ps (vC (vord (j / 44))) t + 1792)) m) / ↑(nq (vC (vord (j / 44)))))) m_1 ∧ …
    have e (z) : jcu z (j+1) = jcu z j / 16 * 16 + klen z j := by rw [jcu]; /-> ⊢ (if j + 1 = 0 then 0 else jcu z (j + 1 - 1) / 16 * 16 + klen z (j + 1 - 1)) = jcu z j / 16 * 16 + klen z j -/ simp
    simp only [e, cum_eq, N.1]
    --> ⊢ ∃ k m_1, X.Zn 1 (15 * min mo 1) k (fun u d => klen z j % 16 + 32 * pickB (fold (#m) 18) (vord (j / 44)) (j % 44) (3 + 8 * (an + 4096 * t)) (u / p2 (klen z j % 16)) d) … m_1 ∧ jcu z j / 16 + klen z j / 16 = jcu z j / 16 + k ∧ jcu (fold (#m) 18) j / 16 + klen (fold (#m) 18) j / 16 = jcu (fold (#m) 18) j / 16 + m_1
    exact ⟨_, _, znB H o c.2 N ⟨rfl, rfl⟩, rfl, rfl⟩
  --> ⊢ ∑ x ∈ Ico (vb C) (vb (C + 1)), … ≤ ∑ j ∈ Ico (44 * vb C) (44 * vb (C + 1)), -2 ^ #m / 400 * (Kv (X.V LJ 0) (vord (j / 44)) (j % 44) (mov 0 (site (ps C t + 1792)) m) / ↑(nq C))
  rw [sum_Ico_eq_sum_range, sum_Ico_eq_sum_range, ← Nat.mul_sub, mul_comm 44 (_ - _), sum_blocks]
  --> ⊢ ∑ k ∈ range (vb (C + 1) - vb C), ∑ i ∈ range 44, -2 ^ #m / 400 * (Kv (X.V LJ 0) (vord (vb C + k)) i (mov 0 (site (ps C t + 1792)) m) / ↑(nq C)) ≤ ∑ i ∈ range (vb (C + 1) - vb C), ∑ j ∈ range 44, -2 ^ #m / 400 * (Kv (X.V LJ 0) (vord ((44 * vb C + (44 * i + j)) / 44)) ((44 * vb C + (44 * i + j)) % 44) (mov 0 (site (ps C t + 1792)) m) / ↑(nq C))
  exact sum_le_sum fun j _ => sum_le_sum fun i l => by rw [mem_range] at l; /-> c : i✝ < 1338 ∧ t < nq C;  j : ℕ;  x✝ : j ∈ range (vb (C + 1) - vb C);  l : i < 44  ⊢ -2 ^ #m / 400 * (Kv (X.V LJ 0) (vord (vb C + j)) i (mov 0 (site (ps C t + 1792)) m) / ↑(nq C)) ≤ -2 ^ #m / 400 * (Kv (X.V LJ 0) (vord ((44 * vb C + (44 * j + i)) / 44)) ((44 * vb C + (44 * j + i)) % 44) (mov 0 (site (ps C t + 1792)) m) / ↑(nq C)) -/ rw [show (44 * vb C + (44*j+i)) / 44 = vb C + j by omega, show _ % 44 = i by omega]
lemma znP {V : ℕ → ℝ} {M : ℕ → ℕ} (N : Row mo s (j / 4160)) (h : ∀ k, ∃ b ≤ 15 * min mo 1, X.Zn 1 b (plen (rz j) (yw j) k) (pickT j n w an k) (V k) (M k)) :
    X.Zn 1 (30 * min mo 1) (ptot j) (fun u d => if u < ptot j - 1024 then pickP j n w an u d else 32) (∑ k ∈ range (NG + 1 + NJ), V k + 1024) (∑ k ∈ range (NG + 1 + NJ), M k + 1024) := by
  simp only [ptot, Nat.add_sub_cancel]
  --> ⊢ X.Zn 1 (30 * min mo 1) (pcu j (NG + 1 + NJ) / 16 + 1024) (fun u d => if u < pcu j (NG + 1 + NJ) / 16 then pickP j n w an u d else 32) … …
  refine Zn.ite (G := fun _ _ => 32) ?_ (by simpa using (round1 (X := X) (i := 1) (a := 0) (x := 1024) (n := 1024) (by simp) le_rfl fun _ => (ok1 le_rfl).code).imp (c := 30 * min mo 1) 0 (by omega))
  --> ⊢ X.Zn 1 (30 * min mo 1) (pcu j (NG + 1 + NJ) / 16) (pickP j n w an) (∑ k ∈ range (NG + 1 + NJ), V k) (∑ k ∈ range (NG + 1 + NJ), M k)
  have z : pcu j 0 = 0 := by rw [pcu, if_pos rfl]
  refine (Zn.find (Finds.mk (c := (pcu · · / 16)) fkindS.eq_1 fkind5.eq_1 fkindR.eq_1 fkind.eq_1 j) (NG + 1 + NJ).zero_le (∑ k ∈ range ·, M k)
    (fun k u d => letI e := pcu j (k+1) % 16; e + pickT j n w an k (u / 2^e) d) V fun k _ _ => ?_).congr (by simp [z]) (by simp [z, pickP]) (by simp)
  --> k : ℕ;  x✝¹ : 0 ≤ k;  x✝ : k < NG + 1 + NJ
  --> ⊢ ∃ k_1 m, X.Zn 1 (30 * min mo 1) k_1 (fun u d => pcu j (k + 1) % 16 + pickT j n w an k (u / 2 ^ (pcu j (k + 1) % 16)) d) (V k) m ∧ pcu j (k + 1) / 16 = pcu j k / 16 + k_1 ∧ ∑ k ∈ range (k + 1), M k = ∑ k ∈ range k, M k + m
  obtain ⟨b, l, h⟩ := h k
  --> b : ℕ;  l : b ≤ 15 * min mo 1;  h : X.Zn 1 b (plen (rz j) (yw j) k) (pickT j n w an k) (V k) (M k)
  simp only [pcu.eq_1 j (k+1), k.succ_ne_zero, if_false, cum_eq, ylen, tilt_eq, Nat.add_sub_cancel]
  --> ⊢ ∃ k_1 m, X.Zn 1 (30 * min mo 1) k_1 (fun u d => (if j / 4160 < 20 then 0 else pio j k) % 16 + pickT j n w an k (u / 2 ^ ((if j / 4160 < 20 then 0 else pio j k) % 16)) d) (V k) m ∧ pcu j k / 16 + 2 ^ ((if j / 4160 < 20 then 0 else pio j k) % 16) * plen (rz j) (yw j) k = pcu j k / 16 + k_1 ∧ …
  exact ⟨_, _, h.imp _ (by have := N.2; split <;> omega), rfl, sum_range_succ ..⟩
lemma ok4 (K : Ker X.V U m) (f : Fam U) (p : 0 < #m) (H : X.A → ∃ S, X.At S ∧ cfg S = m) : X.Ok 4 (G3 * 64 / 154618822656 * (∑ c ∈ range NCE, csum (brem U) c) / N3) := by
  have d := K.bd X.T.fam X.T.bd p
  --> d : Bd 2 U
  have b := blind one_lt_two f d
  --> b : (↑(Gz (1 + 1)) * 64 / 154618822656 * ∑ c ∈ range NCE, csum (brem U) c) / ↑(if 1 = 0 then NB else N3) < 1 ∧ Ex 0 3 (BK (1 + 1) U) (fun d j => broot 1 j d) ((↑(Gz (1 + 1)) * 64 / 154618822656 * ∑ c ∈ range NCE, csum (brem U) c) / ↑(if 1 = 0 then NB else N3))
  simp only [Gz, Nat.reduceAdd, Nat.reduceEqDiff, if_false] at b
  --> b : (↑G3 * 64 / 154618822656 * ∑ c ∈ range NCE, csum (brem U) c) / ↑N3 < 1 ∧ Ex 0 3 (BK 2 U) (fun d j => broot 1 j d) ((↑G3 * 64 / 154618822656 * ∑ c ∈ range NCE, csum (brem U) c) / ↑N3)
  refine ⟨b.1.le, fun a => ?_⟩
  --> a : X.A  ⊢ Ex 5 7 (Kid (nv 0 X.V)) (kids X.N X.h X.w0 X.w1 X.w2 X.w3 X.w4 X.w5 X.w6 4) …
  obtain ⟨S, s, rfl⟩ := H a
  --> S : Finset ℕ;  s : X.At S;  K : Ker X.V U (cfg S);  p : 0 < #(cfg S)
  --> H : X.A → ∃ S_1, X.At S_1 ∧ cfg S_1 = cfg S
  refine ((b.2.part 5).andThen (fun F d j => vec F fun eh e0 e1 e2 e3 e4 e5 e6 => if 1152921504606846976 ≤ e0 then e0 else kidA j eh e0 e1 e2 e3 e4 e5 e6 #S X.w0 X.w1 X.w2 X.w3 X.w4 X.w5 X.w6 (part d 6))
    fun F r ⟨h, w⟩ => ?_).congr (fun d => funext (by simp [kids, kid, s.n])) le_rfl
  --> F : ℕ → ℕ;  r : ℝ;  x✝ : BK 2 U F r;  h : Kid (nv 2 U) F r
  --> w : F 0 < 1152921504606846976 → wth 2 (F 7) ≠ 0
  --> ⊢ Ex (5 + 1) 7 (Kid (nv 0 X.V)) (fun d j => vec F fun eh e0 e1 e2 e3 e4 e5 e6 => if 1152921504606846976 ≤ e0 then e0 else kidA j eh e0 e1 e2 e3 e4 e5 e6 (#S) X.w0 X.w1 X.w2 X.w3 X.w4 X.w5 X.w6 (part d 6)) r
  obtain ⟨eh, e0, e1, e2, e3, e4, e5, e6, h, e⟩ := h.vec
  --> eh e0 e1 e2 e3 e4 e5 e6 : ℕ;  h : Kd (nv 2 U) r eh e0 e1 e2 e3 e4 e5 e6
  --> e : ∀ (G : ℕ → ℕ → ℕ → ℕ → ℕ → ℕ → ℕ → ℕ → ℕ), vec F G = G eh e0 e1 e2 e3 e4 e5 e6
  simp only [e]
  --> ⊢ Ex (5 + 1) 7 (Kid (nv 0 X.V)) (fun d j => …) r
  split_ifs with l
  --> l : 1152921504606846976 ≤ e0  ⊢ Ex (5 + 1) 7 (Kid (nv 0 X.V)) (fun d j => e0) r
  · exact .pure (h.pass l)
  --> l : ¬1152921504606846976 ≤ e0  ⊢ Ex (5 + 1) 7 (Kid (nv 0 X.V)) (fun d j => …) r
  rw [not_le] at l
  --> l : e0 < 1152921504606846976
  obtain ⟨A, t, L⟩ := (if_pos l).mp h
  --> A : Finset ℕ;  t : St A eh e0 e1 e2 e3 e4 e5 e6
  --> L : r ≤ sgn (hs eh) * nv 2 U (hl eh) (hk eh) (hq eh) (cfg A)
  refine (((kidA_ok K X.T.fam X.T.bd s.rep t (s.rep.1.card ▸ p)).resolve_right fun z => ?_).part 6).le L
  --> z : Wb 2 (hl eh) (hk eh) (hq eh) #A = 0  ⊢ False
  obtain rfl : F 0 = e0 := e fun _ e0 e1 e2 e3 e4 e5 e6 => e0
  obtain rfl : F 7 = eh := (if_pos l).symm.trans (e fun h e0 e1 e2 e3 e4 e5 e6 => h)
  simp [l, wth, wt, ← t.n, z] at w
lemma kinds [Exact] (p : 0 < #m) (H : X.A → ∃ S, X.At S ∧ cfg S = m) : ∃ J : Cfg → ℕ → ℝ, jv X.V m = ∑ x ∈ m, ∑ k ∈ range (NG + 1 + NJ), J (mov 0 (-x) m) k ∧
    (∀ s k, k < NG → J s k = -2^#m / 400 * J1 (X.V LJ 0) k s) ∧ ∀ s an mo j k, #s = #m → X.Leg s an → Row mo #m (rz j) → ∃ b ≤ 15 * min mo 1, letI n := fold #m 18; letI w := wnd 0 s
    X.Zn 1 b (plen (rz j) w k) (pickT j n w an k) (J s k - if k < NG then CV X.cv n w an k else 0) (plen n w k) := by
  obtain ⟨U, f, K, R⟩ := X.T.ker m
  --> U : Val;  f : Fam U;  K : Ker X.V U m;  R : ∀ l < LJ, Rc U l (ul l) 1
  have o := ok4 K f p H
  --> o : X.Ok 4 ((↑G3 * 64 / 154618822656 * ∑ c ∈ range NCE, csum (brem U) c) / ↑N3)
  have T := telescope2 f (K.bd X.T.fam X.T.bd p) R
  --> T : (src fun Q P => U 0 0 P (qs Q)) = ∑ c ∈ range NCE, csum (brem U) c + ∑ c ∈ Ico (kb 0) (kb 2453), cval U c
  generalize ∑ c ∈ range NCE, csum _ c = r at o T
  --> r : ℝ;  o : X.Ok 4 (↑G3 * 64 / 154618822656 * r / ↑N3)
  --> T : (src fun Q P => U 0 0 P (qs Q)) = r + ∑ c ∈ Ico (kb 0) (kb 2453), cval U c
  have W : Wh 0 0 0 (fold #m 18) = Wh 0 0 0 #m := Wh_congr rfl (by simp only [fold]; clear * -; /-> ⊢ (if (if #m < 18 then #m else 18 + #m % 2) < 12 then if #m < 18 then #m else 18 + #m % 2 else 12 + (if #m < 18 then #m else 18 + #m % 2) % 2) = if #m < 12 then #m else 12 + #m % 2 -/ lia)
  refine ⟨fun s k => if k < NG then -2^#m / 400 * J1 (X.V LJ 0) k s else if k = NG then Wh 0 0 0 #m * A3 * 2^0 / 2^48 * (G3 * 64 / 154618822656 * r / N3)
    else ∑ i ∈ range (jb (k - NG) - jb (k - NG - 1)), -2^#m / 400 * J2 (X.V LJ 0) (jb (k - NG - 1) + i) s, ?_, fun _ _ h => if_pos h, fun s an mo j k e H N => ?_⟩
  --> ⊢ jv X.V m = ∑ x ∈ m, ∑ k ∈ range (NG + 1 + NJ), (fun s k => if k < NG then -2 ^ #m / 400 * J1 (X.V LJ 0) k s else if k = NG then ↑(Wh 0 0 0 #m) * ↑A3 * 2 ^ 0 / 2 ^ 48 * (↑G3 * 64 / 154618822656 * r / ↑N3) else ∑ i ∈ range (jb (k - NG) - jb (k - NG - 1)), -2 ^ #m / 400 * J2 (X.V LJ 0) (jb (k - NG - 1) + i) s) (mov 0 (-x) m) k
  · have a : src (fun Q P => U 0 0 P (qs Q)) = -4 * 2^#m / #m / Wh 0 0 0 #m * src fun Q P => orb (br (X.V 0 0) Q P) m := by
      simp only [src, mul_sum]
      --> ⊢ ∑ x ∈ range 254, sgn (hP x) * (↑(hK x) * U 0 0 (kp (hsrc x)) (qs (kQ (hsrc x)))) = ∑ i ∈ range 254, … * (sgn (hP i) * (↑(hK i) * orb (br (X.V 0 0) (kQ (hsrc i)) (kp (hsrc i))) m))
      exact sum_congr rfl fun i l => by rw [K _ _ _ _ (keyOk (hsrc_lt (mem_range.1 l))).Q, if_neg (by omega)]; /-> i : ℕ;  l : i ∈ range 254  ⊢ sgn (hP i) * (↑(hK i) * (… * …)) = -4 * 2 ^ #m / ↑(#m) / ↑(Wh 0 0 0 #m) * (sgn (hP i) * (↑(hK i) * orb (br (X.V 0 0) (kQ (hsrc i)) (kp (hsrc i))) m)) -/ ring
    rewrite [a, sum_congr rfl fun c l => show cval U c = -4 * 2^#m / #m / Wh 0 0 0 #m * (cK c * orb (br (X.V LJ 0) (hq (ceH c)) (kp (4 * ceI c))) m) by
      obtain ⟨i, -, l, j, a, e⟩ := cover kb (mem_Ico.1 l).1 (mem_Ico.1 l).2
      --> i : ℕ;  l : i < 2453;  j : ℕ;  a : kb i + j < kb (i + 1);  e : c = kb i + j
      obtain ⟨a, b, -, -, e⟩ := bucket (c := c) l (by simpa [e])
      --> a : c < NCE;  b : NL ≤ c;  e : hl (ceH c) = LJ ∧ hk (ceH c) = 0
      simp [cval, b.not_gt, e, K _ _ _ _ (cellOk a).Q, mul_left_comm], ← mul_sum, ← tiers X.T.cov] at T
    --> T : (-4 * 2 ^ #m / ↑(#m) / ↑(Wh 0 0 0 #m) * src fun Q P => orb (br (X.V 0 0) Q P) m) = r + -4 * 2 ^ #m / ↑(#m) / ↑(Wh 0 0 0 #m) * ∑ x ∈ m, (∑ k ∈ range NG, J1 (X.V LJ 0) k (mov 0 (-x) m) + ∑ i ∈ range (224 * 6), J2 (X.V LJ 0) i (mov 0 (-x) m))
    have this (f : ℕ → ℝ) := Up.sum (fun k _ => fa7.2.2.2.2.2 k) NJ.zero_le f
    --> this : ∀ (f : ℕ → ℝ), ∑ i ∈ Ico 0 NJ, ∑ j ∈ Ico (jb i) (jb (i + 1)), f j = ∑ j ∈ Ico (jb 0) (jb NJ), f j
    simp only [fa7.2.2.2.1, fa7.2.2.2.2.1, sum_Ico_eq_sum_range, Nat.sub_zero, zero_add] at this
    --> this : ∀ (f : ℕ → ℝ), ∑ x ∈ range NJ, ∑ x_1 ∈ range (jb (x + 1) - jb x), f (jb x + x_1) = ∑ j ∈ range 1344, f j
    simp only [add_assoc NG, add_comm 1 NJ, sum_range_add _ NG, sum_range_succ' _ NJ, sum_ite_of_true fun _ => mem_range.1, Nat.reduceMul, ← this] at T ⊢
    --> T : … = r + … * ∑ x ∈ m, (… + ∑ x_1 ∈ range NJ, ∑ x_2 ∈ range (jb (x_1 + 1) - jb x_1), J2 (X.V LJ 0) (jb x_1 + x_2) (mov 0 (-x) m))
    --> ⊢ (long)
    clear this
    simp [← add_assoc (Finset.sum ..), sum_add_distrib, ← mul_sum] at T ⊢
    --> T : (-(4 * 2 ^ #m) / ↑(#m) / ↑(Wh 0 0 0 #m) * …) = r + -(4 * 2 ^ #m) / ↑(#m) / ↑(Wh 0 0 0 #m) * (∑ x ∈ m, … + ∑ x ∈ m, …)
    --> ⊢ jv X.V m = -2 ^ #m / 400 * ∑ i ∈ m, ∑ i_1 ∈ range NG, J1 (X.V LJ 0) i_1 (mov 0 (-i) m) + (-2 ^ #m / 400 * ∑ i ∈ m, ∑ i_1 ∈ range NJ, ∑ i_2 ∈ range (jb (i_1 + 1) - jb i_1), J2 (X.V LJ 0) (jb i_1 + i_2) (mov 0 (-i) m) + ↑(#m) * (↑(Wh 0 0 0 #m) * ↑A3 / 2 ^ 48 * (↑G3 * 64 / 154618822656 * r / ↑N3)))
    have w := Wh_pos.2 p; have := pars_pos.2.2; have := fa8.2.2.1
    --> w : 0 < Wh 0 0 0 #m;  this✝ : 0 < A3;  this : 0 < G3
    rw [jv, eq_sub_of_add_eq T.symm, show (N3 : ℝ) = A3 * 100 * G3 / 154618822656 / 2^38 by linarith only [fa8.2.2.2.2.2.2]]
    field_simp
    --> ⊢ -((src fun Q P => orb (br (X.V 0 0) Q P) m) * 2 ^ 10 * 100) = -((∑ i ∈ m, …) * 2 ^ 10 * 100) + (-((∑ i ∈ m, …) * 2 ^ 10 * 100) + 400 * 64 * 4 * ((-src fun Q P => orb (br (X.V 0 0) Q P) m) - -(∑ i ∈ m, ∑ i_1 ∈ range NG, J1 (X.V LJ 0) i_1 (mov 0 (-i) m) + ∑ i ∈ m, ∑ i_1 ∈ range NJ, ∑ i_2 ∈ range (jb (i_1 + 1) - jb i_1), J2 (X.V LJ 0) (jb i_1 + i_2) (mov 0 (-i) m))))
    ring
  --> s : Finset Pt;  an mo j k : ℕ;  e : #s = #m;  H : X.Leg s an;  N : Row mo (#m) (rz j)
  --> ⊢ ∃ b ≤ 15 * min mo 1, X.Zn 1 b (plen (rz j) (wnd 0 s) k) … ((fun s k => if k < NG then -2 ^ #m / 400 * J1 (X.V LJ 0) k s else if k = NG then ↑(Wh 0 0 0 #m) * ↑A3 * 2 ^ 0 / 2 ^ 48 * (↑G3 * 64 / 154618822656 * r / ↑N3) else ∑ i ∈ range (jb (k - NG) - jb (k - NG - 1)), -2 ^ #m / 400 * J2 (X.V LJ 0) (jb (k - NG - 1) + i) s) s k - …) (plen (fold (#m) 18) (wnd 0 s) k)
  rw [← e] at W N ⊢
  --> W : Wh 0 0 0 (fold (#s) 18) = Wh 0 0 0 #s;  N : Row mo (#s) (rz j)  ⊢ (long)
  by_cases a : k < NG
  --> a : k < NG  ⊢ (long)
  · exact ⟨0, by omega, by simpa only [a, if_true] using zn1 H a N⟩
  --> a : ¬k < NG  ⊢ (long)
  unfold pickT
  by_cases b : k = NG <;> simp only [plen, N.1, rn_fold, a, b, W, lt_irrefl, if_true, if_false, sub_zero]
  --> b : k = NG
  --> ⊢ ∃ b ≤ 15 * min mo 1, X.Zn 1 b (share (Wh 0 0 0 #s) (A3 + 1) 0 + 1) (fun u d => 32 * if share (Wh 0 0 0 #s) A3 0 ≤ u then 1 else 4) (↑(Wh 0 0 0 #s) * ↑A3 * 2 ^ 0 / 2 ^ 48 * (↑G3 * 64 / 154618822656 * r / ↑N3)) (share (Wh 0 0 0 #s) (A3 + 1) 0 + 1)
  · exact ⟨0, by omega, round1 (Flo.share ⟨le_rfl, by simp⟩ _ _) o.1 fun _ => o.code⟩
  --> b : ¬k = NG
  --> ⊢ ∃ b ≤ 15 * min mo 1, X.Zn 1 b (∑ i ∈ …, clen (rz j) (wnd 0 s) (jb (k - NG - 1) + i)) (fun u d => pickC (jb (k - NG) - jb (k - NG - 1)) (jb (k - NG - 1)) (rz j) (wnd 0 s) an u d) (∑ i ∈ range (jb (k - NG) - jb (k - NG - 1)), -2 ^ #s / 400 * …) (∑ i ∈ range (jb (k - NG) - jb (k - NG - 1)), clen (fold (#s) 18) (wnd 0 s) (jb (k - NG - 1) + i))
  · exact ⟨_, le_rfl, Zn.scan (pickC · · (rz j) _ an) (clen (rz j) _) (G := fun i => pickJ (rz j) (i / 6) (3 + 8 * (an + 4096 * (i % 6))))
      (fun _ _ => znJ H N _) fun _ _ _ _ => by rw [pickC]; /-> x✝ : Draw  ⊢ (have m := clen (rz j) (wnd 0 s) x✝²; if x✝³ + 1 = 0 then 0 else if x✝¹ < m then pickJ (rz j) (x✝² / 6) (3 + 8 * (an + 4096 * (x✝² % 6))) x✝¹ x✝ else pickC (x✝³ + 1 - 1) (x✝² + 1) (rz j) (wnd 0 s) an (x✝¹ - m) x✝) = if x✝¹ < clen (rz j) (wnd 0 s) x✝² then pickJ (rz j) (x✝² / 6) (3 + 8 * (an + 4096 * (x✝² % 6))) x✝¹ x✝ else pickC x✝³ (x✝² + 1) (rz j) (wnd 0 s) an (x✝¹ - clen (rz j) (wnd 0 s) x✝²) x✝ -/ simp⟩
lemma znR [Exact] (s : X.At S) (p : 0 < #S) (q : hq X.h = 0) : X.Zn 1 (30 * min mo 1) (tot mo X.h) (pick md mo X.h X.w0 X.w1 X.w2 X.w3 X.w4 X.w5 X.w6)
    (jv X.V (cfg S) + 1024 - ∑ i ∈ range #S, ∑ k ∈ range NG, letI a := leg i X.w0 X.w1 X.w2 X.w3 X.w4 X.w5 X.w6; CV X.cv (fold #S 18) (win 0 a X.w0 X.w1 X.w2 X.w3 X.w4 X.w5 X.w6) a k) (tot 0 X.h) := by
  have r := s.rep
  --> r : Rep S X.w0 X.w1 X.w2 X.w3 X.w4 X.w5 X.w6
  obtain ⟨J, e, -, Z⟩ := kinds (r.1.card ▸ p) fun _ => ⟨S, s, rfl⟩
  --> J : Cfg → ℕ → ℝ
  --> e : jv X.V (cfg S) = ∑ x ∈ cfg S, ∑ k ∈ range (NG + 1 + NJ), J (mov 0 (-x) (cfg S)) k
  --> Z : ∀ (s : Finset Pt) (an mo j k : ℕ), #s = #(cfg S) → X.Leg s an → Row mo (#(cfg S)) (rz j) → ∃ b ≤ 15 * min mo 1, X.Zn 1 b (plen (rz j) (wnd 0 s) k) (pickT j (fold (#(cfg S)) 18) (wnd 0 s) an k) (J s k - if k < NG then CV X.cv (fold (#(cfg S)) 18) (wnd 0 s) an k else 0) (plen (fold (#(cfg S)) 18) (wnd 0 s) k)
  rw [r.1.card] at Z
  --> Z : ∀ (s : Finset Pt) (an mo j k : ℕ), #s = #S → X.Leg s an → Row mo (#S) (rz j) → ∃ b ≤ 15 * min mo 1, X.Zn 1 b (plen (rz j) (wnd 0 s) k) (pickT j (fold (#S) 18) (wnd 0 s) an k) (J s k - if k < NG then CV X.cv (fold (#S) 18) (wnd 0 s) an k else 0) (plen (fold (#S) 18) (wnd 0 s) k)
  unfold pick
  --> ⊢ X.Zn 1 (30 * min mo 1) (tot mo X.h) (fun u d => if hq X.h = 0 then pickR (row mo (hn X.h)) X.w0 X.w1 X.w2 X.w3 X.w4 X.w5 X.w6 u d else pickL (NL - hl X.h) md (min mo 1) (fold (hn X.h) 12) (hq X.h) (hk X.h) u d) … (tot 0 X.h)
  simp only [tot, q, if_true, ← s.n]
  --> ⊢ X.Zn 1 (30 * min mo 1) (#S * pmax (row mo #S)) (fun u d => pickR (row mo #S) X.w0 X.w1 X.w2 X.w3 X.w4 X.w5 X.w6 u d) … (#S * pmax (row 0 #S))
  unfold pickR
  have N : Row mo #S _ := row_ok
  --> N : Row mo (#S) (row mo #S)  ⊢ (long)
  rw [row.eq_1 0, if_pos (.inl rfl)]
  generalize row mo #S = z at N
  --> z : ℕ;  N : Row mo (#S) z
  --> ⊢ X.Zn 1 (30 * min mo 1) (#S * pmax z) (fun u d => have m := pmax z; have an := leg (u / m) X.w0 X.w1 X.w2 X.w3 X.w4 X.w5 X.w6; have w := win 0 an X.w0 X.w1 X.w2 X.w3 X.w4 X.w5 X.w6; have y := 4160 * z + if w ≠ 0 ∨ z < 20 then w else 4096 + far an X.w0 X.w1 % 64; have t := ptot y; if u % m < t then if u % m < t - 1024 then pickP y (rn z) w an (u % m) d else 32 else 0) … (#S * pmax (fold (#S) 18))
  refine (Zone.blocks (V := fun i => (∑ k ∈ range (NG + 1 + NJ), (letI a := leg i X.w0 X.w1 X.w2 X.w3 X.w4 X.w5 X.w6; J (mov 0 (-site (dig S i)) (cfg S)) k - if k < NG then CV X.cv (fold #S 18) (win 0 a X.w0 X.w1 X.w2 X.w3 X.w4 X.w5 X.w6) a k else 0) + 1024, -(pmax (fold #S 18) : ℝ)))
    (fun i u d => letI a := leg i X.w0 X.w1 X.w2 X.w3 X.w4 X.w5 X.w6; letI w := win 0 a X.w0 X.w1 X.w2 X.w3 X.w4 X.w5 X.w6; letI y := 4160 * z + if w ≠ 0 ∨ z < 20 then w else 4096 + far a X.w0 X.w1 % 64
      if u < ptot y then if u < ptot y - 1024 then pickP y (rn z) w a u d else 32 else 0) fun i l => ?_).le ⟨?_, by simp [Prod.snd_sum]⟩
  --> i : ℕ;  l : i < #S  ⊢ (long)
  · have M := dig_mem l
    --> M : dig S i ∈ S  ⊢ (long)
    simp only [r.leg (l.trans_le r.2.1), r.wnd s.sm M two_pos, N.1]
    generalize e : mov 0 _ (cfg S) = m
    --> m : Cfg;  e : mov 0 (-site (dig S i)) (cfg S) = m  ⊢ (long)
    obtain ⟨c, o⟩ : #m = #S ∧ 0 ∈ m := e ▸ ⟨by simp [r.1.card], by simpa [mem_mov, cfg] using mem_image_of_mem site M⟩
    generalize A : (if wnd 0 m ≠ 0 ∨ z < 20 then wnd 0 m else _) = a
    --> a : ℕ;  A : (if wnd 0 m ≠ 0 ∨ z < 20 then wnd 0 m else 4096 + far (dig S i) X.w0 X.w1 % 64) = a
    --> ⊢ Zone (X.Pos 1 (30 * min mo 1)) 0 (pmax z) (fun u d => if u < ptot (4160 * z + a) then if u < ptot (4160 * z + a) - 1024 then pickP (4160 * z + a) (fold (#S) 18) (wnd 0 m) (dig S i) u d else 32 else 0) (∑ x ∈ range (NG + 1 + NJ), (J m x - if x < NG then CV X.cv (fold (#S) 18) (wnd 0 m) (dig S i) x else 0) + 1024, -↑(pmax (fold (#S) 18)))
    obtain ⟨b, x, y, w⟩ : a < 4160 ∧ (4160 * z + a) / 4160 = z ∧ yw a = wnd 0 m ∧ yw (4160 * z + a) = wnd 0 m := by
      have : wnd 0 m < _ := wnd_lt
      --> this : wnd 0 m < 4096
      clear * - this A; simp only [yw]; /-> ⊢ a < 4160 ∧ (4160 * z + a) / 4160 = z ∧ (if a % 4160 < 4096 then a % 4160 else 0) = wnd 0 m ∧ (if (4160 * z + a) % 4160 < 4096 then (4160 * z + a) % 4160 else 0) = wnd 0 m -/ lia
    have R : Row mo #S ((4160 * z + a) / 4160) := by rwa [x]
    exact (Zone.pad ((znP R fun k => by rw [w]; exact Z m _ mo _ k c ⟨r.1.lt i, fun _ => ⟨S, s, M, e.symm⟩⟩ R.rz).congr ⟨rfl, c ▸ ptot_zero o⟩ (fun _ _ _ => rfl) le_rfl)
      pos0 (ptot_le b (by rw [y, N.1, ← c]; exact pop_fold o))).shift rfl fun _ _ => funext fun _ => by simp only [ite_apply]
  --> ⊢ (jv X.V (cfg S) + 1024 - …, -↑(#S * pmax (fold (#S) 18))).1 ≤ (∑ i ∈ range #S, (∑ k ∈ range (NG + 1 + NJ), (J (mov 0 (-site (dig S i)) (cfg S)) k - if k < NG then CV X.cv (fold (#S) 18) (win 0 (leg i X.w0 X.w1 X.w2 X.w3 X.w4 X.w5 X.w6) X.w0 X.w1 X.w2 X.w3 X.w4 X.w5 X.w6) (leg i X.w0 X.w1 X.w2 X.w3 X.w4 X.w5 X.w6) k else 0) + 1024, -↑(pmax (fold (#S) 18)))).1
  dsimp only
  rw [Prod.fst_sum, e, r.1.sum, ← sum_dig]
  --> ⊢ ∑ i ∈ range #S, ∑ k ∈ range (NG + 1 + NJ), … + 1024 - ∑ i ∈ range #S, ∑ k ∈ range NG, … ≤ ∑ c ∈ range #S, (∑ k ∈ range (NG + 1 + NJ), (J (mov 0 (-site (dig S c)) (cfg S)) k - if k < NG then CV X.cv (fold (#S) 18) (win 0 (leg c X.w0 X.w1 X.w2 X.w3 X.w4 X.w5 X.w6) X.w0 X.w1 X.w2 X.w3 X.w4 X.w5 X.w6) (leg c X.w0 X.w1 X.w2 X.w3 X.w4 X.w5 X.w6) k else 0) + 1024, -↑(pmax (fold (#S) 18))).1
  simp only [sum_add_distrib, sum_sub_distrib, ← sum_filter, show {k ∈ range (NG + 1 + NJ) | k < NG} = range NG by ext; simp; omega, sum_const, card_range, nsmul_eq_mul]
  --> ⊢ … ≤ ∑ x ∈ range #S, ∑ x_1 ∈ range (NG + 1 + NJ), J (mov 0 (-site (dig S x)) (cfg S)) x_1 - ∑ x ∈ range #S, ∑ x_1 ∈ range NG, CV X.cv (fold (#S) 18) (win 0 (leg x X.w0 X.w1 X.w2 X.w3 X.w4 X.w5 X.w6) X.w0 X.w1 X.w2 X.w3 X.w4 X.w5 X.w6) (leg x X.w0 X.w1 X.w2 X.w3 X.w4 X.w5 X.w6) x_1 + ↑(#S) * 1024
  linarith only [(Nat.one_le_cast (α := ℝ)).2 p]
end Ctx

def tot0 (m : Cfg) := #m * pmax (fold #m 18)
lemma St.tot {w0 w1 w2 w3 w4 w5 w6} (s : St S h w0 w1 w2 w3 w4 w5 w6) (q : hq h = 0) : tot 0 h = tot0 (cfg S) := by simp [Pg.tot, q, tot0, s.rep.1.card, s.n, row]
lemma Dq_cast : (Dq n : ℝ) = n * (209204 * 2^40) - (n % 2 : ℕ) * OM := by
  rw [Dq, Nat.cast_sub (Nat.mul_le_mul (Nat.mod_le ..) (by have := fa7.1; omega))]; norm_num
lemma tot0_le (p : 2 ≤ #m) : (tot0 m + if #m % 2 = 1 then 128 * Wh 0 0 0 #m else #m * WM : ℝ) ≤ Dq #m * Wh 0 0 0 #m / 100 / 2^40 := by
  obtain ⟨n, e, a, b, c, d, w⟩ : ∃ n, fold #m 18 = n ∧ (2 ≤ n ∧ n < 20 ∧ min #m 18 ≤ n) ∧ 0 < n ∧ n ≤ #m ∧ n % 2 = #m % 2 ∧ fold n 12 = fold #m 12 := ⟨_, rfl, by simp only [fold]; lia⟩
  have := mul_le_mul_of_nonneg_left ((fa7.2.2.1 n a.2.1).resolve_left a.1.not_gt) (#m).cast_nonneg
  --> this : ↑(#m) * (↑(n * pmax n + if n % 2 = 1 then 128 * Wh 0 0 0 n else n * WM) * 109951162777600) ≤ ↑(#m) * (↑(Dq n) * ↑(Wh 0 0 0 n))
  simp only [Dq_cast, d, Wh_congr rfl w, tot0, e] at this ⊢
  --> this : ↑(#m) * (↑(n * pmax n + if #m % 2 = 1 then 128 * Wh 0 0 0 #m else n * WM) * 109951162777600) ≤ ↑(#m) * ((↑n * (209204 * 2 ^ 40) - ↑(#m % 2) * ↑OM) * ↑(Wh 0 0 0 #m))
  --> ⊢ ↑(#m * pmax n) + … ≤ (↑(#m) * (209204 * 2 ^ 40) - ↑(#m % 2) * ↑OM) * ↑(Wh 0 0 0 #m) / 100 / 2 ^ 40
  rify at b c
  --> b : 0 < ↑n;  c : ↑n ≤ ↑(#m)
  have w := mul_le_mul_of_nonneg_left c (Wh 0 0 0 #m).cast_nonneg
  --> w : ↑(Wh 0 0 0 #m) * ↑n ≤ ↑(Wh 0 0 0 #m) * ↑(#m)
  refine le_of_mul_le_mul_left ?_ b
  --> ⊢ ↑n * (↑(#m * pmax n) + …) ≤ ↑n * (… / 2 ^ 40)
  rcases Nat.mod_two_eq_zero_or_one #m with h | h <;> simp [h] at this ⊢ <;> linarith only [this, w, mul_le_mul_of_nonneg_left w OM.cast_nonneg]
lemma Tow.kinds [Exact] (T : Tow V δ md) (p : 0 < #m) (c : ℕ → Prop) [DecidablePred c] (h : ∀ x ∈ m, ∀ k < NG, c k → J1 (V LJ 0) k (mov 0 (-x) m) = 0) :
    jv V m ≤ (∑ x ∈ m, ∑ k ∈ range (NG + 1 + NJ), if k < NG ∧ c k then 0 else plen (fold #m 18) (wnd 0 (mov 0 (-x) m)) k : ℕ) := by
  obtain ⟨J, e, a, Z⟩ := T.ctx.kinds p False.elim
  --> J : Cfg → ℕ → ℝ;  e : jv T.ctx.V m = ∑ x ∈ m, ∑ k ∈ range (NG + 1 + NJ), J (mov 0 (-x) m) k
  --> a : ∀ (s : Cfg), ∀ k < NG, J s k = -2 ^ #m / 400 * J1 (T.ctx.V LJ 0) k s
  --> Z : ∀ (s : Finset Pt) (an mo j k : ℕ), #s = #m → T.ctx.Leg s an → Row mo (#m) (rz j) → ∃ b ≤ 15 * min mo 1, T.ctx.Zn 1 b (plen (rz j) (wnd 0 s) k) (pickT j (fold (#m) 18) (wnd 0 s) an k) (J s k - if k < NG then CV T.ctx.cv (fold (#m) 18) (wnd 0 s) an k else 0) (plen (fold (#m) 18) (wnd 0 s) k)
  push_cast
  --> ⊢ jv V m ≤ ∑ x ∈ m, ∑ x_1 ∈ range (NG + 1 + NJ), if x_1 < NG ∧ c x_1 then 0 else ↑(plen (fold (#m) 18) (wnd 0 (mov 0 (-x) m)) x_1)
  refine e.trans_le (sum_le_sum fun x X => sum_le_sum fun k _ => ?_)
  --> x : Pt;  X : x ∈ m;  k : ℕ;  x✝ : k ∈ range (NG + 1 + NJ)
  --> ⊢ J (mov 0 (-x) m) k ≤ if k < NG ∧ c k then 0 else ↑(plen (fold (#m) 18) (wnd 0 (mov 0 (-x) m)) k)
  split_ifs with c
  --> h : ∀ x ∈ m, ∀ k < NG, c✝ k → J1 (V LJ 0) k (mov 0 (-x) m) = 0;  c : k < NG ∧ c✝ k
  --> ⊢ J (mov 0 (-x) m) k ≤ 0
  · simp [a _ k c.1, Tow.ctx, h x X k c.1 c.2]
  --> h : ∀ x ∈ m, ∀ k < NG, c✝ k → J1 (V LJ 0) k (mov 0 (-x) m) = 0;  c : ¬(k < NG ∧ c✝ k)
  --> ⊢ J (mov 0 (-x) m) k ≤ ↑(plen (fold (#m) 18) (wnd 0 (mov 0 (-x) m)) k)
  obtain ⟨_, -, Z⟩ := Z (mov 0 (-x) m) 0 0 (4160 * fold #m 18) k card_mov ⟨by omega, False.elim⟩ (by simp [Row, rz, rn_fold])
  --> Z : T.ctx.Zn 1 w✝ (plen (rz (4160 * fold (#m) 18)) (wnd 0 (mov 0 (-x) m)) k) (pickT (4160 * fold (#m) 18) (fold (#m) 18) (wnd 0 (mov 0 (-x) m)) 0 k) (J (mov 0 (-x) m) k - if k < NG then CV T.ctx.cv (fold (#m) 18) (wnd 0 (mov 0 (-x) m)) 0 k else 0) (plen (fold (#m) 18) (wnd 0 (mov 0 (-x) m)) k)
  simpa [rz, rn_fold, Tow.ctx, CV] using (Ctx.mass_le Z).1
lemma Tow.sup [Exact] (T : Tow V δ md) (p : 0 < #m) : jv V m ≤ tot0 m := by
  refine (T.kinds p (fun _ => False) (by simp)).trans (Nat.cast_le.2 (sum_le_card_nsmul _ _ _ fun x h => ?_))
  --> x : Pt;  h : x ∈ m
  --> ⊢ (∑ k ∈ range (NG + 1 + NJ), if k < NG ∧ False then 0 else plen (fold (#m) 18) (wnd 0 (mov 0 (-x) m)) k) ≤ pmax (fold (#m) 18)
  simpa using le_of_add_le_left (ptot_zero (m := mov 0 (-x) m) (by simpa [mem_mov]))
lemma Tow.one [Exact] (T : Tow V δ md) (z : ∀ m : Cfg, #m = 1 → V 0 0 m ∅ = 0) : jv V {0} ≤ (263882790666240 : ℕ) := by
  refine (T.kinds (by simp) (kd · = 6) fun x _ k K e => ?_).trans (Nat.cast_le.2 ?_)
  --> x : Pt;  x✝ : x ∈ {0};  k : ℕ;  K : k < NG;  e : kd k = 6  ⊢ J1 (V LJ 0) k (mov 0 (-x) {0}) = 0
  · refine ite_eq_left_iff.2 fun _ => sum_eq_zero fun g G => sum_eq_zero fun j J => ?_
    --> x✝ : ¬kd k % 2 * (#(mov 0 (-x) {0}) % 2) = 1;  g : ℕ;  G : g ∈ Ico (gb k) (gb (k + 1));  j : ℕ
    --> J : j ∈ Ico (gs g) (gs (g + 1))
    --> ⊢ ↑(mK (memb j)) * (Pg.sgn (ceK (topc (memb j / 32))) * full (V LJ 0) (kp (mkey (memb j))) (qs (kQ (mkey (memb j)))) (mov 0 (site (ma (memb j) + 1792)) (mov 0 (-x) {0}))) = 0
    obtain ⟨-, o, R, -, d, Z, r, n, F⟩ := member ((groupOk K G).2 j J)
    --> o : VarOk (gv g);  R : vR (gv g) = 0;  d : gn g + 6 = kd k + vN (gv g);  Z : Finset ℕ
    --> r : Rep Z (gt (4 * g)) (gt (4 * g + 1)) 0 0 0 0 0;  n : #Z = gn g
    --> F : ∀ (V : Val) (m : Cfg), Fam V → full (V LJ 0) (kp (mkey (memb j))) (qs (kQ (mkey (memb j)))) (mov 0 (site (ma (memb j) + 1792)) m) = if see (vE (mv (memb j))) (wnd 0 m) (4096 - ma (memb j)) 0 = 0 then cv (V LJ 0) (gv g) (cfg Z) (mov 0 (site (ga g + 1792)) m) else 0
    rw [F V _ T.fam, abs_nonpos_iff.1 (o.bound T.fam le_rfl fun s a b => ?_)]
    --> ⊢ ↑(mK (memb j)) * (Pg.sgn (ceK (topc (memb j / 32))) * if see (vE (mv (memb j))) (wnd 0 (mov 0 (-x) {0})) (4096 - ma (memb j)) 0 = 0 then 0 else 0) = 0
    · simp
    --> s : Cfg;  a : #s = #(cfg Z) + (#(mov 0 (site (ga g + 1792)) (mov 0 (-x) {0})) - vN (gv g))
    --> b : nq (vC (gv g)) ≤ #(mov 0 (site (ga g + 1792)) (mov 0 (-x) {0}))
    --> ⊢ |V LJ 0 s (qs (vR (gv g)))| ≤ 0
    simp only [card_mov, card_singleton, r.1.card, o.len] at a b
    --> a : #s = #Z + (1 - vN (gv g));  b : vN (gv g) + vT (gv g) ≤ 1
    simp [R, T.fam.pure LJ, z s (by omega)]
  --> ⊢ (∑ x ∈ {0}, ∑ k ∈ range (NG + 1 + NJ), if k < NG ∧ kd k = 6 then 0 else plen (fold (#{0}) 18) (wnd 0 (mov 0 (-x) {0})) k) ≤ 263882790666240
  · simpa [fold, show wnd 0 {0} = 0 by simp +contextual [wnd, off_ne]] using fa7.2.1

end Pg
end
end

section -- G.Nest


noncomputable section
namespace Pg
open Chance Finset
variable [Given] [Torus] [Exact] {S : Finset ℕ} {c f h i j k l md mo n s Q w0 w1 w2 w3 w4 w5 w6 : ℕ} {m : Cfg} {δ g γ Y : Vec} {r : ℝ}

lemma jv_eq (d : Inv δ) (y : Inv Y) : jv (TV Y δ (k+1)) m = -(Y ⬝ᵥ Mo.jac δ k (ket m)) * 2^#m * 2^50 := by rw [jv, jac_src d y]; /-> ⊢ (-2 ^ #m / 400 * src fun Q P => orb (br (TV Y δ (k + 1) 0 0) Q P) m) = -((src fun Q P => orb (br (TV Y δ (k + 1) 0 0) Q P) m) / 400 / 2 ^ 50) * 2 ^ #m * 2 ^ 50 -/ ring
lemma W_eq : Mo.W n = Wh 0 0 0 n / 2^n / 2^40 := by simp [Mo, wt, Wb]
lemma W_one : Mo.W 1 = 1 := by norm_num [W_eq, Wh, fold, fa4.1]
lemma unit_sgn (u : Mo.Unit Y) (s) : Mo.Unit (sgn s • Y) := ⟨u.1.smul _, by simpa using u.2⟩
lemma sup_le (b : Mo.Ball δ) (u : Mo.Unit Y) (p : 2 ≤ #m) : Y ⬝ᵥ Mo.jac δ k (ket m) + Mo.slack #m ≤ Mo.D #m * Mo.W #m := by
  have a := (tower b (unit_sgn u 1) (k+1)).sup (m := m) (by omega)
  --> a : jv (TV (sgn 1 • Y) δ (k + 1)) m ≤ ↑(tot0 m)
  have c := tot0_le p
  --> c : ↑(tot0 m) + ↑(if #m % 2 = 1 then 128 * Wh 0 0 0 #m else #m * WM) ≤ ↑(Dq #m) * ↑(Wh 0 0 0 #m) / 100 / 2 ^ 40
  simp only [jv_eq b.1 (u.1.smul _), smul_dotProduct, sgn_lit, smul_eq_mul] at a
  --> a : -(-1 * Y ⬝ᵥ Mo.jac δ k (ket m)) * 2 ^ #m * 2 ^ 50 ≤ ↑(tot0 m)
  rw [Model.slack, W_eq, D_eq, show Mo.WM = WM / 2^50 from rfl]
  --> ⊢ (Y ⬝ᵥ Mo.jac δ k (ket m) + if #m % 2 = 1 then ↑(Wh 0 0 0 #m) / 2 ^ #m / 2 ^ 40 / 8 else ↑(#m) * (↑WM / 2 ^ 50) / 2 ^ #m) ≤ ↑(Dq #m) / 100 / 2 ^ 50 * (↑(Wh 0 0 0 #m) / 2 ^ #m / 2 ^ 40)
  split_ifs at c ⊢ <;> push_cast at c <;> field_simp <;> linarith only [a, c]
theorem Mo_ok : Mo.Ok where
  frame := ⟨_, frame htab_ok⟩
  inv := .sum fun _ h => ul_inv (mem_range.1 h)
  pos := by
    --> ⊢ 0 ≤ Mo.u {0}
    simp only [Mo, ul, Finset.sum_apply, smul_sum]
    --> ⊢ 0 ≤ ∑ x ∈ range NL, ∑ x ∈ Ico (cs (lc x)) (cs (lc (x + 1))), ∑ c, (cU x • ket (mov 0 c (kp (ck x)))) {0}
    refine sum_nonneg fun l L => sum_nonneg fun i m => sum_nonneg fun a _ => ?_
    --> l : ℕ;  L : l ∈ range NL;  i : ℕ;  m : i ∈ Ico (cs (lc l)) (cs (lc (l + 1)));  a : Pt;  x✝ : a ∈ univ
    --> ⊢ 0 ≤ (cU i • ket (mov 0 a (kp (ck i)))) {0}
    obtain ⟨a, b⟩ := clOk (mem_range.1 L).le m
    --> x✝ : a✝ ∈ univ;  a : #(kp (ck i)) = ldeg l;  b : ldeg l = 1 → 0 ≤ cU i
    --> ⊢ 0 ≤ (cU i • ket (mov 0 a✝ (kp (ck i)))) {0}
    simp only [Pi.smul_apply, ket_apply]
    --> ⊢ 0 ≤ cU i • if {0} = mov 0 a✝ (kp (ck i)) then 1 else 0
    split_ifs with h
    --> h : {0} = mov 0 a✝ (kp (ck i))  ⊢ 0 ≤ cU i • 1
    exacts [by simpa using b (by simpa [a] using congr(#$h.symm)), by simp]
  W0 := by simpa [W_eq] using @Wh_pos _ _ 0
  Wpos h := by have := Wh_pos.2 h; rw [W_eq]; /-> this : 0 < Wh 0 0 0 n✝  ⊢ 0 < ↑(Wh 0 0 0 n✝) / 2 ^ n✝ / 2 ^ 40 -/ positivity
  WM := by have := pars_pos.2.1; rw [Mo]; /-> this : 0 < WM  ⊢ 0 < { H1 := (100 * 2 ^ 50)⁻¹ • ∑ a, pev a htab, u := ∑ l ∈ range NL, ul l, d := 209204 / 102400, ω := ↑OM / (100 * 2 ^ 50), WM := ↑WM / 2 ^ 50, R := ↑WM / 2 ^ 50 * (↑(Fintype.card Pt) * ↑AD / 2 ^ 58), W := wt 0 0 0 0 }.WM -/ positivity
  sup _ := sup_le
  one b u z := by
    --> ⊢ Y✝ ⬝ᵥ Mo.jac δ✝ 0 (ket {0}) ≤ 15 / 128 * Mo.W 1
    have := (tower b (unit_sgn u 1) (0+1)).one fun m h => by simp [u.1.single h, z]
    --> this : jv (TV (sgn 1 • Y✝) δ✝ (0 + 1)) {0} ≤ ↑263882790666240
    rw [jv_eq b.1 (u.1.smul _)] at this
    --> this : -(sgn 1 • Y✝ ⬝ᵥ Mo.jac δ✝ 0 (ket {0})) * 2 ^ #{0} * 2 ^ 50 ≤ ↑263882790666240
    simp at this
    --> this : Y✝ ⬝ᵥ Mo.jac δ✝ 0 (ket {0}) * 2 * 2 ^ 50 ≤ 263882790666240
    linarith only [this, W_one]
  rem u p := (div_lt_one R_pos).1 (even_root (δ := 0) ⟨fun _ _ _ => rfl, fun _ _ => rfl, rfl, by simpa [Model.nrm] using R_pos.le⟩ u p).1
lemma Mn_le (n) : Dq n * Wh 0 0 0 n / 100 / 2^40 ≤ (1024 * Mn n : ℝ) ∧ (1024 * Mn n : ℝ) ≤ Dq n * Wh 0 0 0 n / 100 / 2^40 + 1024 := by
  rw [Mn, mulq_eq, Nat.div_div_eq_div_mul]
  --> ⊢ … ≤ 1024 * ↑(Dq n * (1024 * Wh 0 0 0 n) / (2 ^ 58 * 400) + 1) ∧ 1024 * ↑(Dq n * (1024 * Wh 0 0 0 n) / (2 ^ 58 * 400) + 1) ≤ …
  obtain ⟨a, b⟩ := flo_div (Dq n * (1024 * Wh 0 0 0 n)) (2^58 * 400)
  --> a : ↑(Dq n * (1024 * Wh 0 0 0 n) / (2 ^ 58 * 400)) ≤ ↑(Dq n * (1024 * Wh 0 0 0 n)) / ↑(2 ^ 58 * 400)
  --> b : ↑(Dq n * (1024 * Wh 0 0 0 n)) / ↑(2 ^ 58 * 400) ≤ ↑(Dq n * (1024 * Wh 0 0 0 n) / (2 ^ 58 * 400)) + 1
  push_cast at *
  --> a : ↑(Dq n * (1024 * Wh 0 0 0 n) / 115292150460684697600) ≤ ↑(Dq n) * (1024 * ↑(Wh 0 0 0 n)) / 115292150460684697600
  --> b : ↑(Dq n) * (1024 * ↑(Wh 0 0 0 n)) / 115292150460684697600 ≤ ↑(Dq n * (1024 * Wh 0 0 0 n) / 115292150460684697600) + 1
  --> ⊢ … ≤ 1024 * (↑(Dq n * (1024 * Wh 0 0 0 n) / 115292150460684697600) + 1) ∧ 1024 * (↑(Dq n * (1024 * Wh 0 0 0 n) / 115292150460684697600) + 1) ≤ …
  constructor <;> linarith
lemma St.span (s : St S h w0 w1 w2 w3 w4 w5 w6) (p : hq h = 0 → 2 ≤ #S) : 0 < span h ∧ Pg.tot 0 h + (if hq h = 0 ∧ #S % 2 ≠ 1 then #S * WM else 0) ≤ 1024 * span h := by
  by_cases q : hq h = 0 <;> simp only [Pg.span, q, if_true, if_false, true_and, false_and]
  --> q : hq h = 0  ⊢ 0 < Mn (hn h) ∧ (Pg.tot 0 h + if #S % 2 ≠ 1 then #S * WM else 0) ≤ 1024 * Mn (hn h)
  · refine ⟨by simp [Mn], ?_⟩
    --> ⊢ (Pg.tot 0 h + if #S % 2 ≠ 1 then #S * WM else 0) ≤ 1024 * Mn (hn h)
    have := (tot0_le (s.rep.1.card ▸ p q)).trans (Mn_le _).1
    --> this : ↑(tot0 (cfg S)) + ↑(if #(cfg S) % 2 = 1 then 128 * Wh 0 0 0 #(cfg S) else #(cfg S) * WM) ≤ 1024 * ↑(Mn #(cfg S))
    rw [s.tot q, ← s.n, ← s.rep.1.card]
    --> ⊢ (tot0 (cfg S) + if #(cfg S) % 2 ≠ 1 then #(cfg S) * WM else 0) ≤ 1024 * Mn #(cfg S)
    norm_cast at this
    --> this : (tot0 (cfg S) + if #(cfg S) % 2 = 1 then 128 * Wh 0 0 0 #(cfg S) else #(cfg S) * WM) ≤ 1024 * Mn #(cfg S)
    clear * - this; lia
  --> q : ¬hq h = 0
  --> ⊢ 0 < Wh (hl h) (hk h) (hq h) (hn h) ∧ Pg.tot 0 h + 0 ≤ 1024 * Wh (hl h) (hk h) (hq h) (hn h)
  · have := ltot_le (n := hn h) (k := hk h) s.l s.Q q
    --> this : ltot 0 (fold (hn h) 12) (hq h) (NL - hl h) (hk h) < 1024 * Wh (hl h) (hk h) (hq h) (hn h)
    rw [Pg.tot, if_neg q, Nat.zero_min]; /-> ⊢ 0 < Wh (hl h) (hk h) (hq h) (hn h) ∧ ltot 0 (fold (hn h) 12) (hq h) (NL - hl h) (hk h) + 0 ≤ … -/ omega
def CVs (f : ℕ → ℝ) (n w0 w1 w2 w3 w4 w5 w6 : ℕ) : ℝ := ∑ i ∈ range n, ∑ k ∈ range NG, CV f (fold n 18) (win 0 (leg i w0 w1 w2 w3 w4 w5 w6) w0 w1 w2 w3 w4 w5 w6) (leg i w0 w1 w2 w3 w4 w5 w6) k
lemma Ctx.step (X : Ctx) (u : Mo.Unit Y) (o : Mo.Solves X.δ Y g) (V : X.V = TV Y X.δ X.md) (M : X.md = mode md X.h) (s : X.At S) (p : hq X.h = 0 → 2 ≤ #S) (mo) :
    X.Zn 1 (30 * min mo 1) (tot mo X.h) (pick md mo X.h X.w0 X.w1 X.w2 X.w3 X.w4 X.w5 X.w6) (1024 * span X.h * nv 0 (TV Y X.δ md) (hl X.h) (hk X.h) (hq X.h) (cfg S)
      - if hq X.h = 0 then g (cfg S) * 2^#S * 2^50 + CVs X.cv #S X.w0 X.w1 X.w2 X.w3 X.w4 X.w5 X.w6 else 0) (tot 0 X.h) := by
  by_cases q : hq X.h = 0 <;> simp only [span, mode, q, if_true, if_false, nv, wt, Wb, ← s.n, s.rep.1.card] at M ⊢
  --> q : hq X.h = 0;  M : X.md = 2 - #S % 2
  --> ⊢ X.Zn 1 (30 * min mo 1) (tot mo X.h) … (1024 * ↑(Mn #S) * (TV Y X.δ md (hl X.h) (hk X.h) (cfg S) (qs 0) / (↑(Wh (hl X.h) (hk X.h) 0 #S) * 2 ^ nq 0 / 2 ^ #S / 2 ^ 40)) - (g (cfg S) * 2 ^ #S * 2 ^ 50 + …)) (tot 0 X.h)
  · specialize p q
    --> p : 2 ≤ #S
    refine (znR s (by omega) q).congr ⟨rfl, le_rfl⟩ (fun _ _ _ => rfl) ?_
    --> ⊢ … - … ≤ jv X.V (cfg S) + 1024 - ∑ i ∈ range #S, ∑ k ∈ range NG, CV X.cv (fold (#S) 18) (win 0 (leg i X.w0 X.w1 X.w2 X.w3 X.w4 X.w5 X.w6) X.w0 X.w1 X.w2 X.w3 X.w4 X.w5 X.w6) (leg i X.w0 X.w1 X.w2 X.w3 X.w4 X.w5 X.w6) k
    have w := Wh_pos.2 (two_pos.trans_le p)
    --> w : 0 < Wh 0 0 0 #S
    obtain ⟨a, b⟩ := Mn_le #S
    --> a : ↑(Dq #S) * ↑(Wh 0 0 0 #S) / 100 / 2 ^ 40 ≤ 1024 * ↑(Mn #S)
    --> b : 1024 * ↑(Mn #S) ≤ ↑(Dq #S) * ↑(Wh 0 0 0 #S) / 100 / 2 ^ 40 + 1024
    obtain ⟨c, e⟩ := unit_div (u.2 (cfg S))
    --> c : |Y (cfg S) / Mo.W #(cfg S)| ≤ 1;  e : Y (cfg S) / Mo.W #(cfg S) * Mo.W #(cfg S) = Y (cfg S)
    rw [V, M, show 2 - #S % 2 = 1 - #S % 2 + 1 by omega, jv_eq X.T.inv u.1, ← o _ (s.rep.1.card ▸ p), ← sub_sub, CVs, sub_le_sub_iff_right, qs_zero, TV_pure,
      show Wh _ _ 0 #S = Wh 0 0 0 #S by simp [Wh]]
    --> ⊢ 1024 * ↑(Mn #S) * (Y (cfg S) / (↑(Wh 0 0 0 #S) * 2 ^ nq 0 / 2 ^ #S / 2 ^ 40)) - (Mo.D #(cfg S) * Y (cfg S) + Y ⬝ᵥ Mo.jac X.δ (1 - #(cfg S) % 2) (ket (cfg S))) * 2 ^ #S * 2 ^ 50 ≤ -(Y ⬝ᵥ Mo.jac X.δ (1 - #S % 2) (ket (cfg S))) * 2 ^ #(cfg S) * 2 ^ 50 + 1024
    generalize Y _ / _ = y at c e
    --> y : ℝ;  c : |y| ≤ 1;  e : y * Mo.W #(cfg S) = Y (cfg S)
    simp only [← e, s.rep.1.card, W_eq, D_eq, nq_zero]
    --> ⊢ 1024 * ↑(Mn #S) * (y * (↑(Wh 0 0 0 #S) / 2 ^ #S / 2 ^ 40) / (↑(Wh 0 0 0 #S) * 2 ^ 0 / 2 ^ #S / 2 ^ 40)) - (↑(Dq #S) / 100 / 2 ^ 50 * (y * (↑(Wh 0 0 0 #S) / 2 ^ #S / 2 ^ 40)) + Y ⬝ᵥ …) * 2 ^ #S * 2 ^ 50 ≤ -(Y ⬝ᵥ Mo.jac X.δ (1 - #S % 2) (ket (cfg S))) * 2 ^ #S * 2 ^ 50 + 1024
    field_simp
    --> ⊢ 1024 * ↑(Mn #S) * y * 2 ^ 40 * 100 - (y * ↑(Wh 0 0 0 #S) * ↑(Dq #S) + 2 ^ #S * 2 ^ 90 * 100 * …) ≤ 2 ^ 40 * 100 * (-(2 ^ #S * 2 ^ 50 * Y ⬝ᵥ …) + 1024)
    nlinarith only [a, b, le_of_abs_le c]
  --> q : ¬hq X.h = 0;  M : X.md = md
  --> ⊢ X.Zn 1 (30 * min mo 1) (tot mo X.h) … (1024 * ↑(Wh (hl X.h) (hk X.h) (hq X.h) #S) * (TV Y X.δ md (hl X.h) (hk X.h) (cfg S) (qs (hq X.h)) / (↑(Wh (hl X.h) (hk X.h) (hq X.h) #S) * 2 ^ nq (hq X.h) / 2 ^ #S / 2 ^ 40)) - 0) (tot 0 X.h)
  unfold pick
  --> ⊢ X.Zn 1 (30 * min mo 1) (tot mo X.h) (fun u d => if hq X.h = 0 then pickR (row mo (hn X.h)) X.w0 X.w1 X.w2 X.w3 X.w4 X.w5 X.w6 u d else pickL (NL - hl X.h) md (min mo 1) (fold (hn X.h) 12) (hq X.h) (hk X.h) u d) … (tot 0 X.h)
  simp only [tot, q, Nat.zero_min, if_false, ← s.n, ← s.rep.1.card, ← M, ← V]
  refine Zn.congr (by simpa only [min_assoc, min_self] using znL s.Q q (fun _ => ⟨S, s, rfl⟩) (Nat.add_sub_cancel' s.l) (fun _ _ _ _ a b _ => X.T.bd _ _ _ _ a b) (min mo 1) (hk X.h)) ⟨rfl, le_rfl⟩ (fun _ _ _ => rfl) (le_of_eq ?_)
  --> ⊢ 1024 * ↑(Wh (hl X.h) (hk X.h) (hq X.h) #(cfg S)) * (X.V (hl X.h) (hk X.h) (cfg S) (qs (hq X.h)) / (↑(Wh (hl X.h) (hk X.h) (hq X.h) #(cfg S)) * 2 ^ nq (hq X.h) / 2 ^ #(cfg S) / 2 ^ 40)) - 0 = X.V (hl X.h) (hk X.h) (cfg S) (qs (hq X.h)) * (2 ^ 50 * 2 ^ #(cfg S) / 2 ^ nq (hq X.h))
  have := Nat.pos_of_lt_mul_left (ltot_le (n := #(cfg S)) (k := hk X.h) s.l s.Q q)
  --> this : 0 < Wh (hl X.h) (hk X.h) (hq X.h) #(cfg S)
  field_simp
  --> ⊢ 1024 * … * 2 ^ #(cfg S) * 2 ^ 40 - 2 ^ nq (hq X.h) * 0 = … * 2 ^ #(cfg S) * 2 ^ 50
  ring
lemma nv_smul : nv 0 (TV (r • Y) δ md) l k Q m = r * nv 0 (TV Y δ md) l k Q m := by simp [nv, TV_smul, mul_div_assoc]
lemma unit_vac (u : Mo.Unit Y) : Y ∅ = 0 := by simpa [Mo_ok.W0] using u.2 ∅
def Nest (δ : Vec) (N : (j md sg h w0 w1 w2 w3 w4 w5 w6 : ℕ) → Draw → ℕ) : Prop := Samp δ (fun d j => N j 3 0 0 0 0 0 0 0 0 0 d) ∧
  ∀ {γ Y : Vec} {md sg h w0 w1 w2 w3 w4 w5 w6 r}, Mo.Unit Y → Par 0 Y → Mo.Solves δ Y (eps 1 (dg Mo.slack γ)) → md < 3 → Kd (nv 0 (TV (sgn sg • Y) δ md)) r h w0 w1 w2 w3 w4 w5 w6 →
    Ex 0 9 (Kid fun _ _ _ => γ) (fun d j => N j md sg h w0 w1 w2 w3 w4 w5 w6 d) r
theorem nest_ok (b : Mo.Ball δ) (z : ∀ m, #m % 2 = 0 → 2 ≤ #m → Mo.res δ m = 0) (f) : Nest δ (nest f) := by
  induction' f using Nat.strong_induction_on with f ih
  --> ih : ∀ m < f, Nest δ (nest m)
  obtain ⟨N, ⟨A, B⟩, E⟩ : ∃ N, Nest δ N ∧ ∀ j md sg h w0 w1 w2 w3 w4 w5 w6 d, (if f = 0 then 1152921504606846977 else nest (f-1) j md sg h w0 w1 w2 w3 w4 w5 w6 d) = N j md sg h w0 w1 w2 w3 w4 w5 w6 d := by
    refine ⟨_, ?_, by intros; /-> d✝ : Draw  ⊢ (if f = 0 then 1152921504606846977 else nest (f - 1) j✝ md✝ sg✝ h✝ w0✝ w1✝ w2✝ w3✝ w4✝ w5✝ w6✝ d✝) = ?m.77 j✝ md✝ sg✝ h✝ w0✝ w1✝ w2✝ w3✝ w4✝ w5✝ w6✝ d✝ -/ rfl⟩
    --> ⊢ Nest δ fun j md sg h w0 w1 w2 w3 w4 w5 w6 d => if f = 0 then 1152921504606846977 else …
    split
    --> h✝ : f = 0  ⊢ Nest δ fun j md sg h w0 w1 w2 w3 w4 w5 w6 d => 1152921504606846977
    · exact ⟨fun γ _ h => .pure (.fail rfl ((tower b Mo_ok.unit0 0).ball γ h)), fun {_ _ _ _ h w0 w1 w2 w3 w4 w5 w6 _} u _ _ _ k =>
        .pure (.fail rfl (Kid.le (F := ([w0, w1, w2, w3, w4, w5, w6].getD · h)) k (tower b (unit_sgn u _) _).bd))⟩
    --> h✝ : ¬f = 0
    --> ⊢ Nest δ fun j md sg h w0 w1 w2 w3 w4 w5 w6 d => nest (f - 1) j md sg h w0 w1 w2 w3 w4 w5 w6 d
    · exact ih _ (by omega)
  clear ih
  refine ⟨fun γ i l => ?_, fun {γ Y md sg h w0 w1 w2 w3 w4 w5 w6 r} u p o M k => ?_⟩
  --> γ : Vec;  i : Inv γ;  l : ∀ (m : Cfg), |γ m| ≤ 1
  --> ⊢ Ex 0 9 (Kid fun x x_1 x_2 m => -γ m) (fun d j => nest f j 3 0 0 0 0 0 0 0 0 0 d) (dm δ γ)
  · obtain ⟨Y, u, p, o⟩ := Mo_ok.even (g := eps 1 (dg Mo.slack fun m => -γ m)) b (.dg (.dg (fun g a m => by rw [i]) _) _) (by simp [par_iff, eps_eps]) fun m => by
      --> m : Cfg  ⊢ |(eps 1) ((dg Mo.slack) fun m => -γ m) m| ≤ Mo.slack #m
      have := Mo_ok.slack_nonneg (n := #m)
      --> this : 0 ≤ Mo.slack #m
      rw [eps_apply, dg_apply]; split
      --> h✝ : #m % 2 = 1  ⊢ |0| ≤ Mo.slack #m
      exacts [by simpa, by grw [abs_mul, abs_neg, l, abs_of_nonneg this, mul_one]]
    --> Y : Vec;  u : Mo.Unit Y;  p : Par 0 Y;  o : Mo.Solves δ Y ((eps 1) ((dg Mo.slack) fun m => -γ m))
    refine (((even_root b u p).2.part 0).andThen (fun F d j => vec F fun h w0 w1 w2 w3 w4 w5 w6 => N j 0 0 h w0 w1 w2 w3 w4 w5 w6 (part d 1)) fun F r h => ?_).congr
      (fun d => funext fun j => by rw [nest, if_pos rfl]; simp only [E, vec]) ?_
    --> F : ℕ → ℕ;  r : ℝ;  h : Kid (nv 0 (TV Y δ 0)) F r
    --> ⊢ Ex (0 + 1) 9 (Kid fun x x_1 x_2 m => -γ m) (fun d j => vec F fun h w0 w1 w2 w3 w4 w5 w6 => N j 0 0 h w0 w1 w2 w3 w4 w5 w6 (part d 1)) r
    · obtain ⟨_, _, _, _, _, _, _, _, h, e⟩ := h.vec
      --> h : Kd (nv 0 (TV Y δ 0)) r w✝⁷ w✝⁶ w✝⁵ w✝⁴ w✝³ w✝² w✝¹ w✝
      --> e : ∀ (G : ℕ → ℕ → ℕ → ℕ → ℕ → ℕ → ℕ → ℕ → ℕ), vec F G = G w✝⁷ w✝⁶ w✝⁵ w✝⁴ w✝³ w✝² w✝¹ w✝
      simpa only [e] using ((B (sg := 0) u p o three_pos (by simpa using h)).part 1).wide (i' := 1) (j' := 9)
    --> ⊢ dm δ γ ≤ Y ⬝ᵥ Mo.res 0 / Mo.R
    have := Model.secant b o
    --> this : Y ⬝ᵥ Mo.res δ = Y ⬝ᵥ Mo.res 0 + (eps 1) ((dg Mo.slack) fun m => -γ m) ⬝ᵥ δ
    rw [dotProduct, sum_eq_zero fun m _ => ?_] at this
    --> this : 0 = Y ⬝ᵥ Mo.res 0 + (eps 1) ((dg Mo.slack) fun m => -γ m) ⬝ᵥ δ
    · rw [dm_eq b.2.1, eq_neg_of_add_eq_zero_left this.symm, eps_dot, (par_iff two_pos).1 b.2.1]
      --> ⊢ (∑ m, Mo.slack #m * γ m * δ m) / Mo.R ≤ -(((dg Mo.slack) fun m => -γ m) ⬝ᵥ (1 - ↑0) • δ) / Mo.R
      simp [dotProduct, dg_apply]
    --> this : ∑ i, Y i * Mo.res δ i = Y ⬝ᵥ Mo.res 0 + (eps 1) ((dg Mo.slack) fun m => -γ m) ⬝ᵥ δ;  m : Cfg
    --> x✝ : m ∈ univ  ⊢ Y m * Mo.res δ m = 0
    obtain c | c | c : #m % 2 ≠ 0 ∨ #m = 0 ∨ 2 ≤ #m ∧ #m % 2 = 0 := by omega
    exacts [by simp [p m c], by simp [card_eq_zero.1 c, unit_vac u], by simp [z, c]]
  --> γ Y : Vec;  md sg h w0 w1 w2 w3 w4 w5 w6 : ℕ;  r : ℝ;  u : Mo.Unit Y;  p : Par 0 Y
  --> o : Mo.Solves δ Y ((eps 1) ((dg Mo.slack) γ));  M : md < 3
  --> k : Kd (nv 0 (TV (sgn sg • Y) δ md)) r h w0 w1 w2 w3 w4 w5 w6
  --> ⊢ Ex 0 9 (Kid fun x x_1 x_2 => γ) (fun d j => nest f j md sg h w0 w1 w2 w3 w4 w5 w6 d) r
  refine Ex.congr (X := if 1152921504606846976 ≤ w0 then fun _ _ => w0 else if (hn h + nq (hq h)) % 2 = 1 ∨ hn h + hq h = 0 then fun _ _ => 1152921504606846976 else fun d =>
    (fun u d j => if hq h = 0 ∧ 1024 * span h ≤ u + hn h * WM then
      if j = 0 then w0 else if j = 1 then w1 else if j = 2 then w2 else if j = 3 then w3 else if j = 4 then w4 else if j = 5 then w5 else if j = 6 then w6 else mkh (hn h) 0 (sg + hs h) 0 0
      else vec (kids (fun d j => N j 3 0 0 0 0 0 0 0 0 0 d) h w0 w1 w2 w3 w4 w5 w6 ((if u < tot 0 h then pick md 0 h w0 w1 w2 w3 w4 w5 w6 u d else 0) / 32) d) fun kh k0 k1 k2 k3 k4 k5 k6 => N j (mode md h) (sg + hs h) kh k0 k1 k2 k3 k4 k5 k6 (part d 7))
      (randint d 0 (1024 * span h)) d) ?_ (fun d => funext fun j => by rw [nest, if_neg M.ne]; simp only [ite_apply, E, vec, kids]) le_rfl
  by_cases c : 1152921504606846976 ≤ w0
  --> c : 1152921504606846976 ≤ w0  ⊢ (long)
  · rw [if_pos c]; /-> ⊢ Ex 0 9 (Kid fun x x_1 x_2 => γ) (fun x x_1 => w0) r -/ exact .pure (k.pass c)
  --> c : ¬1152921504606846976 ≤ w0  ⊢ (long)
  obtain ⟨S, s, l⟩ := (if_pos (not_le.1 c)).mp k
  --> S : Finset ℕ;  s : St S h w0 w1 w2 w3 w4 w5 w6
  --> l : r ≤ sgn (hs h) * nv 0 (TV (sgn sg • Y) δ md) (hl h) (hk h) (hq h) (cfg S)  ⊢ (long)
  rw [← nv_smul, smul_smul, mul_comm, ← sgn_add] at l
  --> l : r ≤ nv 0 (TV (sgn (sg + hs h) • Y) δ md) (hl h) (hk h) (hq h) (cfg S)  ⊢ (long)
  have n := s.rep.1.card.trans s.n; have q := patOk s.Q
  --> n : #(cfg S) = hn h;  q : PatOk (hq h)  ⊢ (long)
  rw [if_neg c]
  refine .le ?_ l
  clear l k c
  by_cases c : (hn h + nq (hq h)) % 2 = 1 ∨ hn h + hq h = 0
  --> c : (hn h + nq (hq h)) % 2 = 1 ∨ hn h + hq h = 0  ⊢ (long)
  · rw [if_pos c, nv_smul, nv, show TV Y _ _ _ _ _ _ = 0 from ?_]
    --> ⊢ Ex 0 9 (Kid fun x x_1 x_2 => γ) (fun x x_1 => 1152921504606846976) (sgn (sg + hs h) * (0 / wt 0 (hl h) (hk h) (hq h) #(cfg S)))
    · exact .pure (.dead rfl (by simp))
    --> ⊢ TV Y δ md (hl h) (hk h) (cfg S) (qs (hq h)) = 0
    obtain c | c := c
    --> c : (hn h + nq (hq h)) % 2 = 1
    · exact TV_odd p (by rwa [n, qs, sites, List.toFinset_card_of_nodup (nodup_site q.nd q.pat), List.length_map, q.len])
    --> c : hn h + hq h = 0
    · simp [← n] at c; /-> c : cfg S = ∅ ∧ hq h = 0 -/ simp [c, unit_vac u]
  --> c : ¬((hn h + nq (hq h)) % 2 = 1 ∨ hn h + hq h = 0)  ⊢ (long)
  rw [if_neg c]
  have P (z : hq h = 0) : 2 ≤ #S ∧ #S % 2 = 0 := by have := q.zero; have := s.n; /-> this✝ : nq (hq h) = 0 ↔ hq h = 0;  this : #S = hn h -/ omega
  have U := unit_sgn u (sg + hs h); have T := tower b U (mode md h)
  --> U : Mo.Unit (sgn (sg + hs h) • Y);  T : Tow (TV (sgn (sg + hs h) • Y) δ (mode md h)) δ (mode md h)
  --> ⊢ (long)
  let X : Ctx := ⟨True, _, δ, _, _, h, w0, w1, w2, w3, w4, w5, w6, 0, 1, T, fun _ => ⟨T.bd, A⟩, by simp, by simp⟩
  obtain ⟨x, y⟩ := s.span (P · |>.1)
  --> x : 0 < span h;  y : (tot 0 h + if hq h = 0 ∧ #S % 2 ≠ 1 then #S * WM else 0) ≤ 1024 * span h
  --> ⊢ (long)
  obtain ⟨t, e⟩ := Nat.exists_eq_add_of_le' (le_of_add_le_right y)
  --> t : ℕ;  e : 1024 * span h = t + if hq h = 0 ∧ #S % 2 ≠ 1 then #S * WM else 0  ⊢ (long)
  have Z := (Zone.pad (n := t) (X.step (g := sgn (sg + hs h) • eps 1 (dg Mo.slack γ)) U (fun m l => by simp [← o m l, X]; ring) rfl rfl s (P · |>.1) 0) X.pos0 (by dsimp only [X]; omega)).hom
    (.fst ℝ ℝ) monotone_fst fun _ _ h => h.1
  replace Z := (Z.map (S := Ex 1 9 (Kid fun _ _ _ => γ)) (G := fun u d j => vec (kids X.N h w0 w1 w2 w3 w4 w5 w6 ((if u < tot 0 h then pick md 0 h w0 w1 w2 w3 w4 w5 w6 u else fun _ => 0) d / 32) d) fun kh k0 k1 k2 k3 k4 k5 k6 => N j (mode md h) (sg + hs h) kh k0 k1 k2 k3 k4 k5 k6 (part d 7)) rfl fun _ _ _ H => H.andThen
    (fun c d j => vec (kids X.N h w0 w1 w2 w3 w4 w5 w6 (c / 32) d) fun kh k0 k1 k2 k3 k4 k5 k6 => N j (mode md h) (sg + hs h) kh k0 k1 k2 k3 k4 k5 k6 (part d 7)) fun c r ⟨e, k⟩ =>
    ((k.2 trivial).wide (i' := 3) (j' := 7) |>.andThen (fun F d j => vec F fun kh k0 k1 k2 k3 k4 k5 k6 => N j (mode md h) (sg + hs h) kh k0 k1 k2 k3 k4 k5 k6 (part d 7)) fun F r h => by
      --> s : St S h✝ w0 w1 w2 w3 w4 w5 w6;  n : #(cfg S) = hn h✝;  q : PatOk (hq h✝)
      --> c✝ : ¬((hn h✝ + nq (hq h✝)) % 2 = 1 ∨ hn h✝ + hq h✝ = 0);  P : hq h✝ = 0 → 2 ≤ #S ∧ #S % 2 = 0
      --> U : Mo.Unit (sgn (sg + hs h✝) • Y);  T : Tow (TV (sgn (sg + hs h✝) • Y) δ (mode md h✝)) δ (mode md h✝)
      --> x : 0 < span h✝;  y : (tot 0 h✝ + if hq h✝ = 0 ∧ #S % 2 ≠ 1 then #S * WM else 0) ≤ 1024 * span h✝
      --> e✝ : 1024 * span h✝ = t + if hq h✝ = 0 ∧ #S % 2 ≠ 1 then #S * WM else 0;  x✝¹ : 0 + x✝³ < t
      --> H : Ex 1 3 (X.Sc (30 * min 0 1)) (if 0 + x✝³ < tot 0 X.h then pick md 0 X.h X.w0 X.w1 X.w2 X.w3 X.w4 X.w5 X.w6 (0 + x✝³) else fun x => 0) x✝²
      --> c : ℕ;  x✝ : X.Sc (30 * min 0 1) c r✝;  e : c % 32 ≤ 30 * min 0 1
      --> k : X.Code (c / 32) (r✝ * 2 ^ (c % 32));  F : ℕ → ℕ;  h : Kid (nv 0 X.V) F r
      --> ⊢ Ex 7 9 (Kid fun x x_1 x_2 => γ) (fun d j => vec F fun kh k0 k1 k2 k3 k4 k5 k6 => N j (mode md h✝) (sg + hs h✝) kh k0 k1 k2 k3 k4 k5 k6 (part d 7)) r
      obtain ⟨_, _, _, _, _, _, _, _, h, e⟩ := h.vec
      --> s : St S h✝¹ w0 w1 w2 w3 w4 w5 w6;  n : #(cfg S) = hn h✝¹;  q : PatOk (hq h✝¹)
      --> c✝ : ¬((hn h✝¹ + nq (hq h✝¹)) % 2 = 1 ∨ hn h✝¹ + hq h✝¹ = 0);  P : hq h✝¹ = 0 → 2 ≤ #S ∧ #S % 2 = 0
      --> U : Mo.Unit (sgn (sg + hs h✝¹) • Y)
      --> T : Tow (TV (sgn (sg + hs h✝¹) • Y) δ (mode md h✝¹)) δ (mode md h✝¹);  x : 0 < span h✝¹
      --> y : (tot 0 h✝¹ + if hq h✝¹ = 0 ∧ #S % 2 ≠ 1 then #S * WM else 0) ≤ 1024 * span h✝¹
      --> e✝¹ : 1024 * span h✝¹ = t + if hq h✝¹ = 0 ∧ #S % 2 ≠ 1 then #S * WM else 0
      --> h : Kd (nv 0 X.V) r w✝⁷ w✝⁶ w✝⁵ w✝⁴ w✝³ w✝² w✝¹ w✝
      --> e : ∀ (G : ℕ → ℕ → ℕ → ℕ → ℕ → ℕ → ℕ → ℕ → ℕ), vec F G = G w✝⁷ w✝⁶ w✝⁵ w✝⁴ w✝³ w✝² w✝¹ w✝
      --> ⊢ Ex 7 9 (Kid fun x x_1 x_2 => γ) (fun d j => vec F fun kh k0 k1 k2 k3 k4 k5 k6 => N j (mode md h✝¹) (sg + hs h✝¹) kh k0 k1 k2 k3 k4 k5 k6 (part d 7)) r
      simpa only [e] using ((B u p o (by rw [mode]; clear * - M; lia) h).part 7).wide (i' := 7) (j' := 9)).le (by simp [X, show c % 32 = 0 by omega]))
  refine ((Z.ite (.const (n := if hq h = 0 ∧ #S % 2 ≠ 1 then #S * WM else 0) (x := sgn (sg + hs h) * γ (cfg S)) (z := fun _ j => if j = 0 then w0 else if j = 1 then w1 else if j = 2 then w2 else
    if j = 3 then w3 else if j = 4 then w4 else if j = 5 then w5 else if j = 6 then w6 else mkh (hn h) 0 (sg + hs h) 0 0) fun _ => .pure ?_)).run (e ▸ by positivity)).congr (fun d => funext fun j => ?_) ?_
  --> x✝ : 0 < if hq h = 0 ∧ #S % 2 ≠ 1 then #S * WM else 0
  --> ⊢ Kid (fun x x_1 x_2 => γ) (fun j => if j = 0 then w0 else if j = 1 then w1 else if j = 2 then w2 else if j = 3 then w3 else if j = 4 then w4 else if j = 5 then w5 else if j = 6 then w6 else mkh (hn h) 0 (sg + hs h) 0 0) (sgn (sg + hs h) * γ (cfg S))
  · obtain ⟨a, b, c, d, -⟩ := hd_mkh (n := hn h) (Q := 0) (s := sg + hs h) (s.n ▸ s.rep.2.1.trans_lt (by simp)) (by simp) NL.zero_le
    --> a : hn (mkh (hn h) 0 (sg + hs h) 0 ?m.2115) = hn h;  b : hq (mkh (hn h) 0 (sg + hs h) 0 ?m.2115) = 0
    --> c : sgn (hs (mkh (hn h) 0 (sg + hs h) 0 ?m.2115)) = sgn (sg + hs h)
    --> d : hl (mkh (hn h) 0 (sg + hs h) 0 ?m.2115) ≤ NL
    exact (if_pos s.rep.lt).mpr ⟨S, ⟨s.rep, s.sm, s.n.trans a.symm, b.trans_lt (by simp), d⟩, c ▸ le_rfl⟩
  --> d : Draw;  j : ℕ  ⊢ (long)
  · have := randint_lt d 0 (n := 1024 * span h) (by positivity)
    --> this : randint d 0 (1024 * span h) < 1024 * span h  ⊢ (long)
    simp only [← e, ite_apply, X]
    refine (ite_not ..).symm.trans (if_congr ?_ rfl rfl)
    --> ⊢ ¬(hq h = 0 ∧ 1024 * span h ≤ randint d 0 (1024 * span h) + hn h * WM) ↔ randint d 0 (1024 * span h) < t
    rw [← s.n]; clear * - this e P; /-> ⊢ ¬(hq h = 0 ∧ 1024 * span h ≤ randint d 0 (1024 * span h) + #S * WM) ↔ randint d 0 (1024 * span h) < t -/ lia
  rw [← e, le_div_iff₀' (by positivity)]
  by_cases q : hq h = 0
  --> q : hq h = 0  ⊢ (long)
  · simp [X, q, P, CVs, CV, eps_apply, dg_apply, s.rep.1.card, slack_even]
    --> ⊢ 1024 * ↑(span h) * nv 0 (TV ((sgn sg * sgn (hs h)) • Y) δ md) (hl h) (hk h) 0 (cfg S) ≤ 1024 * ↑(span h) * nv 0 (TV ((sgn sg * sgn (hs h)) • Y) δ md) (hl h) (hk h) 0 (cfg S) - sgn sg * sgn (hs h) * (↑(#S) / 2 ^ #S * ↑WM / 2 ^ 50 * γ (cfg S)) * 2 ^ #S * 2 ^ 50 + ↑(#S) * ↑WM * (sgn sg * sgn (hs h) * γ (cfg S))
    field_simp; /-> ⊢ … ≤ … - sgn sg * sgn (hs h) * ↑(#S) * ↑WM * γ (cfg S) + sgn sg * sgn (hs h) * ↑(#S) * ↑WM * γ (cfg S) -/ simp
  --> q : ¬hq h = 0  ⊢ (long)
  · simp [X, q]

end Pg
end
end

section -- G.Bet

noncomputable section
namespace Pg
open Chance Finset
variable [Given] [Torus] {S B : Finset ℕ} {a b c e h i j k l m n q s v w be K w0 w1 : ℕ} {r x y : ℝ} {X Z : Draw → ℝ}
def Wl (a : ℕ) (r : ℝ) : Prop := r ≤ -a
def Lo (a : ℕ) (r : ℝ) : Prop := Real.exp ((2^38 - a) / 2^38) ≤ 1 - r / 2^38
lemma lo0 : Ex i j Lo (fun _ => 274877906944) 0 := .pure (by norm_num [Lo])
lemma Ex.lo {F} (h : Ex i j Lo F x) (l : i ≤ j := by omega) : Ex i j Ep (2^38 - F ·) (x / 2^38 - 1) :=
  h.map (fun a : ℕ => (2^38 - a : ℝ)) (2^38)⁻¹ (-1) (by positivity) (by linarith only) fun _ _ (h : _ ≤ _) => by rw [Ep]; /-> ⊢ (2 ^ 38)⁻¹ * x✝ + -1 ≤ -Real.exp ((2 ^ 38 - ↑x✝¹) / 2 ^ 38) -/ linarith only [h]
def MG (X : Draw → ℝ) (v : ℝ) : Prop := ∃ j, Mg 0 j X v
lemma MG.part (h : MG X x) (j) : Mg j (j+1) (fun d => X (part d j)) x := Ex.part h.choose_spec j
lemma MG.congr (h : MG X x) (f : ∀ d, Z d = X d) (e : y = x) : MG Z y := funext f ▸ e ▸ h
lemma MG.sum {X : ℕ → Draw → ℝ} {V : ℕ → ℝ} (h : ∀ i < n, MG (X i) (V i)) : MG (fun d => ∑ i ∈ range n, X i (Chance.part d i)) (∑ i ∈ range n, V i) :=
  ⟨n, .sum id monotone_id fun i l => (h i l).part i⟩
def bets (m q : ℕ) (F : ℕ → Draw → ℕ) (d : Draw) : ℕ := 72057594037927936 + (∑ i ∈ range ((m + q - 1) / q),
  if i * q + randint d (2*i) q < m then F (i * q + randint d (2*i) q) (part d (2*i+1)) else 274877906944) - (m + q - 1) / q * 274877906944
lemma Zone.bets {F} (h : Zone (Ex 0 9 Lo) a e F (q * x)) (p : 0 < q) : MG (fun d => 72057594037927936 - bets (e - a) q (fun u => F (a + u)) d) x := by
  obtain ⟨-, r, h, s⟩ := h.strata lo0 p
  --> r : ℕ → ℝ
  --> h : ∀ (u : ℕ), 0 ≤ u → u < (e - a + q - 1) / q → Zone (Ex 0 9 Lo) 0 q ((fun i u => if i * q + u < e - a then F (a + (i * q + u)) else fun x => 274877906944) u) (r u)
  --> s : ↑q * x ≤ ∑ u ∈ Ico 0 ((e - a + q - 1) / q), r u
  unfold Pg.bets
  --> ⊢ MG (fun d => 72057594037927936 - ↑((72057594037927936 + ∑ i ∈ range ((e - a + q - 1) / q), if i * q + randint d (2 * i) q < e - a then F (a + (i * q + randint d (2 * i) q)) (part d (2 * i + 1)) else 274877906944) - (e - a + q - 1) / q * 274877906944)) x
  generalize _ / q = n at h s ⊢
  --> n : ℕ;  h : ∀ (u : ℕ), 0 ≤ u → u < n → …;  s : ↑q * x ≤ ∑ u ∈ Ico 0 n, r u
  --> ⊢ MG (fun d => 72057594037927936 - ↑((72057594037927936 + ∑ i ∈ range n, …) - n * 274877906944)) x
  have := Mg.sum (n := n) (V := (r · / q)) (2 * ·) (fun _ _ => by simp) fun i l =>
    (((h i i.zero_le l).draw (2*i) p).andThen (fun X d => X (part d (2*i+1))) fun _ _ h => h.part (2*i+1)).lo.le
      (by linarith only [Real.add_one_le_exp (-(r i / q) / 2^38)])
  --> this : Mg (2 * 0) (2 * n) (fun d => ∑ i ∈ range n, (2 ^ 38 - ↑((fun i u => if i * q + u < e - a then F (a + (i * q + u)) else fun x => 274877906944) i (randint d (2 * i) q) (part d (2 * i + 1))))) (∑ i ∈ range n, r i / ↑q)
  refine ⟨2 * n, (Ex.map (this.le (w := x) ?_) (min (72057594037927936 : ℝ)) 1 0 zero_le_one le_rfl fun _ _ (h : _ ≤ _) => by grw [Ep, min_le_right, h]; simp).congr (fun d => ?_) (by simp)⟩
  --> ⊢ x ≤ ∑ i ∈ range n, r i / ↑q
  · rwa [← sum_div, le_div_iff₀' (mod_cast p), range_eq_Ico]
  --> d : Draw
  --> ⊢ … = min 72057594037927936 (∑ i ∈ range n, (2 ^ 38 - ↑((fun i u => if i * q + u < e - a then F (a + (i * q + u)) else fun x => 274877906944) i (randint d (2 * i) q) (part d (2 * i + 1)))))
  simp only [sum_sub_distrib, ← Nat.cast_sum, ite_apply, sum_const, card_range, nsmul_eq_mul]
  --> ⊢ … = min 72057594037927936 (↑n * 2 ^ 38 - ↑(∑ i ∈ range n, if i * q + randint d (2 * i) q < e - a then F (a + (i * q + randint d (2 * i) q)) (part d (2 * i + 1)) else 274877906944))
  have this (a b c : ℕ) : (a - (a + b - c : ℕ) : ℝ) = min (a : ℝ) (c - b) := by simpa using congr((($(show (a - (a + b - c : ℕ) : ℤ) = min (a : ℤ) (c - b) by omega) : ℤ) : ℝ))
  convert this 72057594037927936 _ (n * 274877906944) using 3 <;> norm_num
def rχ (d : Draw) (i : ℕ) : ℝ := randint d i 1073741824
@[simp] lemma rχ_zero : rχ 0 = 0 := by ext; /-> x✝ : ℕ  ⊢ rχ 0 x✝ = 0 x✝ -/ simp [rχ, randint, uniform]
def hone (h K w w0 w1 v e u : ℕ) (d : Draw) : ℕ := letI a := tclaim h K w0 w1 v e
  letI m := mass h w (adiff (mulq K (cl (4 * (e / 4096) + 2) / 2)) a) (tslot h w0 w1 v e) (key 0 h w0 w1 v e) (if 5 < hn h then key 1 h w0 w1 v e else 0)
  if u < m then if 128 < m then hbets h K w w0 w1 v e a m d else 72057319160020992 + hbet h K w w0 w1 v e a m d else 72057594037927936
def hall (X : ℕ → ℕ → Draw → ℝ) : ℕ → ℕ → Draw → ℝ
  | 0, _, _ => 0
  | f+1, u, d => X f (u % 128) (part d (255 - 2*f)) + hall X f (if f % 8 = 0 then randint d (256 - 2*f) 72057594037927936 else u / 128) d
lemma group_lin (l d dx) : group n j h K w w0 w1 v d dx = (∑ i ∈ range (n+1), lin (rχ dx) h K w0 w1 v (pl (vC v) l (j + i))) * 2^50
    + hall (fun i u d => 72057594037927936 - hone h K w w0 w1 v (pl (vC v) l (j + i)) u d) (n+1) (randint d 0 72057594037927936) d := by
  have C (e) : tclaim h K w0 w1 v e < 576460752303423488 := by rw [tclaim, claim]; /-> ⊢ (if tslot h w0 w1 v e = 0 then 0 else min (approx (vC v) h (mulq K (cl (4 * (e / 4096) + 2) / 2)) (tslot h w0 w1 v e) e % 576460752303423488) (if vC v = 0 then 576460752303423488 else 2 * mulq K (cl (4 * (e / 4096) + 2) / 2))) < 576460752303423488 -/ split <;> omega
  have P (o a b) : (if ht (4*o+4) < 1048576 then 0 else probe h o a b) = probe h o a b := ite_eq_right_iff.2 fun h => by rw [probe, look]; /-> C : ∀ (e : ℕ), tclaim h✝ K w0 w1 v e < 576460752303423488;  o a b : ℕ;  h : ht (4 * o + 4) < 1048576  ⊢ 0 = if hn h✝ ≤ 10 ∧ a < 1152921504606846976 then have t := ht (4 * o + 4); if 99 = 0 ∨ t < 1048576 then 0 else if ht (4 * o + 2) = a ∧ ht (4 * o + 3) = b ∧ t % 512 = hq h✝ then 4 * o + 4 else look (99 - 1) (o + 1) (hq h✝) a b else 0 -/ simp [h]
  have k (j e) (z : j ≠ 7) := ((key.eq_1 j h w0 w1 v e).trans (if_neg z)).symm
  --> k : ∀ (j e : ℕ), j ≠ 7 → join (vE v) j (hn h) (va v) (vt v) (e % 4096) (cl (4 * (e / 4096))) (cl (4 * (e / 4096) + 1)) 0 0 0 0 0 w0 w1 0 0 0 0 0 = key j h w0 w1 v e
  have L (j) : pl (vC v) 0 j = pl (vC v) l j := by simp only [pl]
  have O (s x a : ℕ) (l : a < 1073741824) : (offs s (x % 1073741824 * a) : ℝ) = 2^60 + sgn s * ((x % 1073741824 : ℕ) * a) := by
    have := Nat.mul_le_mul (x.mod_lt l.pos).le l.le
    --> this : x % 1073741824 * a ≤ 1073741824 * 1073741824
    rw [offs, sgn]
    --> ⊢ ↑(1152921504606846976 + x % 1073741824 * a - s % 2 * 2 * (x % 1073741824 * a)) = 2 ^ 60 + (if s % 2 = 1 then -1 else 1) * (↑(x % 1073741824) * ↑a)
    rcases Nat.mod_two_eq_zero_or_one s with h | h <;> rw [h, Nat.cast_sub (by omega)] <;> norm_num; ring
  have D (a : ℕ) : ((a % 1073741824 : ℕ) : ℝ) = a - 2^30 * (a / 1073741824 : ℕ) := eq_sub_of_add_eq (mod_cast a.mod_add_div _)
  suffices ∀ u a b c z : ℕ, letI e := pl (vC v) l (j + n); letI k0 := key 0 h w0 w1 v e; letI k1 := if 5 < hn h then key 1 h w0 w1 v e else 0; letI o := home (hq h) k0 k1
      heads n j h K w w0 w1 v (vC v) (vE v) (va v) (vt v) e (cl (4 * (e / 4096) + 2)) k0 k1 o (ht (4*o+4)) u a b c z d dx = c * 2^110 + b * 2^80 + a * 2^50 - z + (n+1) * (2^140 + 2^110 - 2^56) +
      (∑ i ∈ range (n+1), lin (rχ dx) h K w0 w1 v (pl (vC v) l (j + i))) * 2^50 + hall (fun i u d => 72057594037927936 - hone h K w w0 w1 v (pl (vC v) l (j + i)) u d) (n+1) u d by
    simp only [group, L, this]; push_cast; /-> ⊢ 0 * 2 ^ 110 + 0 * 2 ^ 80 + 0 * 2 ^ 50 - 0 + (↑n + 1) * (2 ^ 140 + 2 ^ 110 - 2 ^ 56) + … + … - (↑n + 1) * 1393796576206238160979689227115552638500864 = (∑ i ∈ range (n + 1), lin (rχ dx) h K w0 w1 v (pl (vC v) l (j + i))) * 2 ^ 50 + hall (fun i u d => 72057594037927936 - ↑(hone h K w w0 w1 v (pl (vC v) l (j + i)) u d)) (n + 1) (randint d 0 72057594037927936) d -/ ring
  induction' n using Nat.strong_induction_on with n ih
  intro u a b c z
  --> u a b c z : ℕ
  rewrite [heads, hall, sum_range_succ]
  simp only [↓P, L, k 0 _ (by omega), k 1 _ (by omega), ← slot.eq_1, ← tslot.eq_1, ← tclaim.eq_1, Nat.mod_eq_of_lt (C _), add_zero, ← hone.eq_1]
  generalize pl (vC v) l (j + n) = e
  --> e : ℕ  ⊢ (long)
  have E : lin (rχ dx) h K w0 w1 v e = sgn (hs h + cl (4 * (e / 4096) + 2)) * (tclaim h K w0 w1 v e * (chi h (tclaim h K w0 w1 v e) (tslot h w0 w1 v e) dx % 1073741824 : ℕ)) := by
    rw [lin, chi]; split_ifs with z; /-> z : tclaim h K w0 w1 v e = 0  ⊢ … * (↑(tclaim h K w0 w1 v e) * rχ dx (ht (tslot h w0 w1 v e) / 1048576 * 4096 + h / 65536)) = sgn (hs h + cl (4 * (e / 4096) + 2)) * (↑(tclaim h K w0 w1 v e) * ↑(0 % 1073741824)) -/ exacts [by simp [z], by rw [Nat.mod_eq_of_lt (randint_lt _ _ (by omega)), rχ]]
  specialize C e
  --> C : tclaim h K w0 w1 v e < 576460752303423488  ⊢ (long)
  rewrite [E]
  generalize chi .. = x, hone .. = y, hs h + _ = s
  --> x y s : ℕ  ⊢ (long)
  generalize tclaim .. = t at C
  --> t : ℕ;  C : t < 576460752303423488  ⊢ (long)
  replace O := And.intro (O s x (t % 1073741824) (by omega)) (O s x (t / 1073741824) (by omega))
  --> O : ↑(offs s (x % 1073741824 * (t % 1073741824))) = 2 ^ 60 + sgn s * (↑(x % 1073741824) * ↑(t % 1073741824)) ∧ ↑(offs s (x % 1073741824 * (t / 1073741824))) = 2 ^ 60 + sgn s * (↑(x % 1073741824) * ↑(t / 1073741824))
  --> ⊢ (long)
  obtain _ | n := n
  · simp only [if_true, Nat.cast_add, O, D, hall, sum_range_zero]; push_cast; ring
  · simp only [n.succ_ne_zero, if_false, Nat.add_sub_cancel, ih n n.lt_succ_self, Nat.cast_add, O, D]; push_cast; ring
lemma sum128 (f : ℕ → ℝ) : ∑ i ∈ range ((e - a + 127) / 128), ∑ j ∈ range (min 127 (e - a - 128 * i - 1) + 1), f (a + 128 * i + j) = ∑ t ∈ Ico a e, f t := by
  trans ∑ i ∈ range ((e - a + 127) / 128 * 128), if i < e - a then f (a + i) else 0
  --> ⊢ … = ∑ i ∈ range ((e - a + 127) / 128 * 128), if i < e - a then f (a + i) else 0
  · rw [sum_blocks]
    --> ⊢ … = ∑ i ∈ range ((e - a + 127) / 128), ∑ j ∈ range 128, if 128 * i + j < e - a then f (a + (128 * i + j)) else 0
    refine sum_congr rfl fun i l => ?_
    --> i : ℕ;  l : i ∈ range ((e - a + 127) / 128)
    --> ⊢ ∑ j ∈ range (min 127 (e - a - 128 * i - 1) + 1), f (a + 128 * i + j) = ∑ j ∈ range 128, if 128 * i + j < e - a then f (a + (128 * i + j)) else 0
    simp only [← sum_filter, add_assoc]
    --> ⊢ ∑ x ∈ …, f (a + (128 * i + x)) = ∑ a_1 ∈ range 128 with 128 * i + a_1 < e - a, f (a + (128 * i + a_1))
    congr 1; ext; simp at l ⊢; /-> l : i < (e - a + 127) / 128  ⊢ a✝ ≤ 127 ∧ a✝ ≤ e - a - 128 * i - 1 ↔ a✝ < 128 ∧ 128 * i + a✝ < e - a -/ omega
  --> ⊢ (∑ i ∈ range ((e - a + 127) / 128 * 128), if i < e - a then f (a + i) else 0) = ∑ t ∈ Ico a e, f t
  rw [← sum_filter, sum_Ico_eq_sum_range]
  --> ⊢ ∑ a_1 ∈ range ((e - a + 127) / 128 * 128) with a_1 < e - a, f (a + a_1) = ∑ k ∈ range (e - a), f (a + k)
  congr; ext; simp; /-> ⊢ a✝ < e - a → a✝ < (e - a + 127) / 128 * 128 -/ omega
lemma sum_lanes (f : ℕ → ℝ) : ∑ a ∈ range 1000, ∑ i ∈ range (LW (a+1) - LW a), f (LW a + i) = ∑ c ∈ range NCE, f c ∧ Up LW 0 1000 :=
  have u : Up LW 0 1000 := fun i _ l => (fa10.2.2 i (by omega)).2.resolve_left l.not_ge
  ⟨by simpa [sum_Ico_eq_sum_range, fa10.1, fa10.2.1] using u.sum (by omega) f, u⟩
lemma total_lin (d dx) : total d dx = total d 0 + Lin (rχ dx) * 2^50 := by
  have g (l h K w w0 w1 v j n d) : group n j h K w w0 w1 v d dx = group n j h K w w0 w1 v d 0 + _ := (group_lin l d dx).trans <| (add_comm ..).trans
    (congrArg (· + _) (by simp [group_lin l, lin]))
  --> g : ∀ (l h K w w0 w1 v j n : ℕ) (d : Draw), group n j h K w w0 w1 v d dx = group n j h K w w0 w1 v d 0 + (∑ i ∈ range (n + 1), lin (rχ dx) h K w0 w1 v (pl (vC v) l (j + i))) * 2 ^ 50
  have c (c d) : cell c d dx = cell c d 0 + csum (blin (rχ dx)) c * 2^50 := by
    simp only [cell, csum, sum_mul, ← sum_add_distrib, blin]
    refine sum_congr rfl fun i _ => ?_
    --> i : ℕ;  x✝ : i ∈ range (nvar (ceH c))  ⊢ (long)
    split_ifs
    --> h✝ : live c (vs (hq (ceH c)) + i) = 0  ⊢ 0 = 0 + 0 * 2 ^ 50
    · simp
    --> h✝ : ¬live c (vs (hq (ceH c)) + i) = 0  ⊢ (long)
    simp only [block, g (blev (ceH c) (vs (hq (ceH c)) + i)), sum_add_distrib, ← sum_mul, ← sum128, bc1, add_assoc]
  have z (i) : (randint 0 i 1073741824 : ℝ) = 0 := congrFun rχ_zero i
  simp only [total, lane, c, sum_add_distrib, ← sum_mul, sum_lanes, Lin, z, mul_zero, sum_const_zero, ite_self, mul_assoc]
  simp only [rχ]
  ring

variable {V : Val}
def Runs (V : Val) : Prop := Fam V ∧ Bd 0 V ∧ ∀ {S h w0 w1 w2 w3 w4 w5 w6} (sg x room : ℕ), St S h w0 w1 w2 w3 w4 w5 w6 →
  Ex 0 9 Wl (go 3000 0 (side + sg) h w0 w1 w2 w3 w4 w5 w6 x 0 0 0 room) (x * (sgn sg * nv 0 V (hl h) (hk h) (hq h) (cfg S)) - x - room)
lemma Blk.bet (b : Blk B v l h K w0 w1) (R : Runs V) (E : Ent (vC v) l e) (D : ℝ) (Y : y = D * (Gz 0 * wth 0 h * 2^40) / 2^34) (L : a ≤ y ∧ y ≤ a + c) (M : y ≤ 154618822656) :
    Ex 0 9 Lo (bet s h w0 w1 v e a c) (64 * Gz 0 * (sgn s * D * tv V B v h e)) := by
  unfold Pg.bet
  obtain ⟨z, -⟩ | ⟨S, r, m, n, k⟩ := b.res E rfl
  --> z : (fun x => key x h w0 w1 v e) 0 = 1152921504606846976  ⊢ (long)
  · simpa [b.dead E z, z] using lo0
  --> S : Finset ℕ
  --> r : Rep S ((fun x => key x h w0 w1 v e) 0) ((fun x => key x h w0 w1 v e) 1) ((fun x => key x h w0 w1 v e) 2) ((fun x => key x h w0 w1 v e) 3) ((fun x => key x h w0 w1 v e) 4) ((fun x => key x h w0 w1 v e) 5) ((fun x => key x h w0 w1 v e) 6)
  --> m : Sm S;  n : #S = hn h
  --> k : ∀ (V : Val), Fam V → ∀ (l k : ℕ), cv (V l k) v (cfg B) (ep e) = sgn (vT v) * V l k (cfg S) (qs (vR v))
  --> ⊢ (long)
  obtain ⟨u, U⟩ := unit_div (b.bound R.1 R.2.1 E)
  --> u : |tv V B v h e / wth 0 h| ≤ 1;  U : tv V B v h e / wth 0 h * wth 0 h = tv V B v h e  ⊢ (long)
  have e : nv 0 V (Pg.hl h) (hk h) (hq h) (cfg S) = tv V B v h e / wth 0 h := by simp [nv, tv, k V R.1, wth, b.Q, r.1.card, n]
  rw [← e] at u U
  --> u : |nv 0 V (Pg.hl h) (hk h) (hq h) (cfg S)| ≤ 1
  --> U : nv 0 V (Pg.hl h) (hk h) (hq h) (cfg S) * wth 0 h = tv V B v h e✝  ⊢ (long)
  replace u := sgn_le (s := s) u
  --> u : sgn s * nv 0 V (Pg.hl h) (hk h) (hq h) (cfg S) ≤ 1  ⊢ (long)
  refine .le (v := y * (sgn s * nv 0 V (Pg.hl h) (hk h) (hq h) (cfg S))) ?_ (by rw [← U, Y]; /-> ⊢ 64 * ↑(Gz 0) * (sgn s * D * (nv 0 V (Pg.hl h) (hk h) (hq h) (cfg S) * wth 0 h)) ≤ D * (↑(Gz 0) * wth 0 h * 2 ^ 40) / 2 ^ 34 * (sgn s * nv 0 V (Pg.hl h) (hk h) (hq h) (cfg S)) -/ linarith only)
  simp only [r.lt.ne, r.lt, if_true, if_false, Nat.reduceEqDiff]
  by_cases p : 270582939648 < a + c <;> simp only [p, if_true, if_false]
  --> p : 270582939648 < a + c
  --> ⊢ Ex 0 9 Lo (fun d => loss 0) (y * (sgn s * nv 0 V (Pg.hl h) (hk h) (hq h) (cfg S)))
  · exact .pure ((loss_le 0).trans (by push_cast; /-> ⊢ (0 + 2 ^ 32) / 2 ^ 38 ≤ 1 - y * (sgn s * nv 0 V (Pg.hl h) (hk h) (hq h) (cfg S)) / 2 ^ 38 -/ nlinarith only [M, u, a.cast_nonneg.trans L.1]))
  --> p : ¬270582939648 < a + c  ⊢ (long)
  refine (R.2.2 s a _ ⟨?_, m, n, b.Q ▸ b.o.R, b.hl⟩).map loss 1 270582939648 zero_le_one ?_ fun _ _ h => (loss_le _).trans (by rw [Wl] at h; linarith only [h])
  --> ⊢ Rep S (key 0 h w0 w1 v e✝) (if 5 < hn h then key 1 h w0 w1 v e✝ else 0) (if 10 < hn h then key 2 h w0 w1 v e✝ else 0) (if 15 < hn h then key 3 h w0 w1 v e✝ else 0) (if 20 < hn h then key 4 h w0 w1 v e✝ else 0) (if 25 < hn h then key 5 h w0 w1 v e✝ else 0) (if 30 < hn h then key 6 h w0 w1 v e✝ else 0)
  · obtain ⟨a, b, c⟩ := r
    --> L : ↑a✝ ≤ y ∧ y ≤ ↑a✝ + ↑c✝;  p : ¬270582939648 < a✝ + c✝;  a : Dg S;  b : #S ≤ 35
    --> c : (fun x => key x h w0 w1 v e✝) 0 = wd S 0 ∧ (fun x => key x h w0 w1 v e✝) 1 = wd S 1 ∧ (fun x => key x h w0 w1 v e✝) 2 = wd S 2 ∧ (fun x => key x h w0 w1 v e✝) 3 = wd S 3 ∧ (fun x => key x h w0 w1 v e✝) 4 = wd S 4 ∧ (fun x => key x h w0 w1 v e✝) 5 = wd S 5 ∧ (fun x => key x h w0 w1 v e✝) 6 = wd S 6
    simp [Rep, a, b, c, ← n, eq_comm (a := 0), a.wd]
  --> ⊢ y * (sgn s * nv 0 V (Pg.hl h) (hk h) (hq h) (cfg S)) ≤ 1 * (↑a * (sgn s * nv 0 V (Pg.hl h) (hk h) (hq h) (cfg S)) - ↑a - ↑(270582939648 - (a + c))) + 270582939648
  · push_cast [not_lt.1 p]
    --> ⊢ … ≤ 1 * (… - (270582939648 - (↑a + ↑c))) + 270582939648
    nlinarith only [L.1, L.2, u]
lemma Blk.tails (b : Blk B v l h K w0 w1) (R : Runs V) (x : lc l ≤ c) (y : c ≤ lc (l+1)) :
    MG (fun d => 72057594037927936 - tails l h K (Wq 0 h) w0 w1 v be c d) (∑ t ∈ Ico (ls (vC v) c) (ls (vC v) (lc (l+1))), 64 * Gz 0 * term V B v l h K w0 w1 (ls (vC v) c) t) := by
  obtain ⟨W, w⟩ := b.wq three_pos
  --> W : Flo (Wq 0 h) (↑(Gz 0) * wth 0 h * 2 ^ 40);  w : Wq 0 h < 2 ^ 64
  obtain ⟨p, s⟩ := step_ok W w b.K be
  --> p : 0 < bstep K (Wq 0 h) be
  --> s : ↑K * ↑(bstep K (Wq 0 h) be) / 2 ^ 58 * (↑(Gz 0) * wth 0 h * 2 ^ 40) / 2 ^ 34 ≤ 154618822656
  simp only [Pg.tails, tbet]
  generalize bstep .. = q at p s
  --> q : ℕ;  p : 0 < q;  s : ↑K * ↑q / 2 ^ 58 * (↑(Gz 0) * wth 0 h * 2 ^ 40) / 2 ^ 34 ≤ 154618822656
  --> ⊢ (long)
  refine ((list_zone b.L b.o.C x y (fun _ t u => letI e := pl (vC v) l t; letI s := cl (4 * (e / 4096) + 2)
    if u < s / 2 then Pg.bet (hs h + s) h w0 w1 v e (crude K q 0 (Wq 0 h)) (cerr K q 0) else fun _ => 274877906944) _ fun m t n E u _ => ?_).le (mul_sum ..).le).bets p |>.congr
    (fun d => by simp only [bets, ite_apply]) rfl
  --> m t : ℕ;  n : ls (vC v) c ≤ t;  E : Ent (vC v) l (pl (vC v) l t)
  --> u : cl (4 * (pl (vC v) l t / 4096) + 2) / 2 < m;  x✝ : c < lc (l + 1)
  --> ⊢ Zone (Ex 0 9 Lo) 0 m (fun u => if u < cl (4 * (pl (vC v) l t / 4096) + 2) / 2 then Pg.bet (hs h + cl (4 * (pl (vC v) l t / 4096) + 2)) h w0 w1 v (pl (vC v) l t) (crude K q 0 (Wq 0 h)) (cerr K q 0) else fun x => 274877906944) (↑q * (64 * ↑(Gz 0) * …))
  refine (Zone.first (fun _ => b.bet R E _ rfl (by simpa [abs_div] using W.crude w K q 0) s) lo0).le ?_
  --> ⊢ ↑q * … ≤ ↑(min (cl (4 * (pl (vC v) l t / 4096) + 2) / 2) m) * (64 * ↑(Gz 0) * (sgn (hs h + cl (4 * (pl (vC v) l t / 4096) + 2)) * (↑K * ↑q / 2 ^ 58) * tv V B v h (pl (vC v) l t)))
  simp only [term, n.not_gt, if_false, dif, min_eq_left u.le, Nat.cast_zero]
  --> ⊢ ↑q * (64 * ↑(Gz 0) * (… * (↑K * ↑(cl (4 * (pl (vC v) l t / 4096) + 2) / 2) / 2 ^ 58 - 0) * tv V B v h (pl (vC v) l t))) ≤ ↑(cl (4 * (pl (vC v) l t / 4096) + 2) / 2) * (64 * ↑(Gz 0) * (sgn (hs h + cl (4 * (pl (vC v) l t / 4096) + 2)) * (↑K * ↑q / 2 ^ 58) * tv V B v h (pl (vC v) l t)))
  linarith only
lemma Blk.hbet (b : Blk B v l h K w0 w1) (R : Runs V) (E : Ent (vC v) l e) (P : 0 < m) (p : (adiff (mulq K (cl (4 * (e / 4096) + 2) / 2)) a + 1) * (Wq 0 h + 1) ≤ m * 9 * 2^61) :
    Ex 0 9 Lo (hbet h K (Wq 0 h) w0 w1 v e a m) (128 * (64 * Gz 0 * (dif h K e a * tv V B v h e)) / m) := by
  obtain ⟨W, w⟩ := b.wq three_pos
  --> W : Flo (Wq 0 h) (↑(Gz 0) * wth 0 h * 2 ^ 40);  w : Wq 0 h < 2 ^ 64
  unfold Pg.hbet dif; dsimp only
  --> ⊢ Ex 0 9 Lo (fun d => Pg.bet (hs h + cl (4 * (e / 4096) + 2) + if a ≤ mulq K (cl (4 * (e / 4096) + 2) / 2) then 0 else 1) h w0 w1 v e (crude K (cl (4 * (e / 4096) + 2) / 2) a (Wq 0 h) * 128 / m) (cerr K (cl (4 * (e / 4096) + 2) / 2) a * 128 / m + 2) d) (128 * (64 * ↑(Gz 0) * (sgn (hs h + cl (4 * (e / 4096) + 2)) * (↑K * ↑(cl (4 * (e / 4096) + 2) / 2) / 2 ^ 58 - ↑a) * tv V B v h e)) / ↑m)
  generalize cl _ / 2 = u at p
  --> u : ℕ;  p : (adiff (mulq K u) a + 1) * (Wq 0 h + 1) ≤ m * 9 * 2 ^ 61
  --> ⊢ Ex 0 9 Lo (fun d => Pg.bet (hs h + cl (4 * (e / 4096) + 2) + if a ≤ mulq K u then 0 else 1) h w0 w1 v e (crude K u a (Wq 0 h) * 128 / m) (cerr K u a * 128 / m + 2) d) (128 * (64 * ↑(Gz 0) * (… * (↑K * ↑u / 2 ^ 58 - ↑a) * tv V B v h e)) / ↑m)
  refine (b.bet (y := |(K * u / 2^58 - a : ℝ)| * (Gz 0 * wth 0 h * 2^40) / 2^34 * 128 / m) R E (|(K * u / 2^58 - a : ℝ)| * 128 / m) (by ring) ⟨?_, ?_⟩ ?_).le ?_
  --> ⊢ ↑(crude K u a (Wq 0 h) * 128 / m) ≤ |↑K * ↑u / 2 ^ 58 - ↑a| * (↑(Gz 0) * wth 0 h * 2 ^ 40) / 2 ^ 34 * 128 / ↑m
  · grw [Nat.cast_div_le, ← (W.crude w K u a).1]; /-> ⊢ ↑(crude K u a (Wq 0 h) * 128) / ↑m ≤ ↑(crude K u a (Wq 0 h)) * 128 / ↑m -/ simp
  --> ⊢ |↑K * ↑u / 2 ^ 58 - ↑a| * (↑(Gz 0) * wth 0 h * 2 ^ 40) / 2 ^ 34 * 128 / ↑m ≤ ↑(crude K u a (Wq 0 h) * 128 / m) + ↑(cerr K u a * 128 / m + 2)
  · grw [(W.crude w K u a).2]
    --> ⊢ (↑(crude K u a (Wq 0 h)) + ↑(cerr K u a)) * 128 / ↑m ≤ …
    linear_combination (norm := (push_cast; ring_nf; rfl)) (flo_div (crude K u a (Wq 0 h) * 128) m).2 + (flo_div (cerr K u a * 128) m).2
  --> ⊢ |↑K * ↑u / 2 ^ 58 - ↑a| * (↑(Gz 0) * wth 0 h * 2 ^ 40) / 2 ^ 34 * 128 / ↑m ≤ 154618822656
  · have : 0 ≤ wth 0 h := wt_nonneg
    grw [diff_le, W.2, div_le_iff₀ (by positivity)]
    --> ⊢ (↑(adiff (mulq K u) a) + 1) * (↑(Wq 0 h) + 1) / 2 ^ 34 * 128 ≤ 154618822656 * ↑m
    rify at p; /-> p : (↑(adiff (mulq K u) a) + 1) * (↑(Wq 0 h) + 1) ≤ ↑m * 9 * 2 ^ 61 -/ linarith only [p]
  --> ⊢ … / ↑m ≤ 64 * ↑(Gz 0) * (sgn (hs h + cl (4 * (e / 4096) + 2) + if a ≤ mulq K u then 0 else 1) * (|↑K * ↑u / 2 ^ 58 - ↑a| * 128 / ↑m) * tv V B v h e)
  have : a ≤ mulq K u ↔ 0 ≤ (K * u / 2^58 - a : ℝ) := by rw [mulq_eq, Nat.le_div_iff_mul_le, sub_nonneg, le_div_iff₀] <;> norm_cast
  simp only [this, sgn_add]
  --> ⊢ 128 * (64 * ↑(Gz 0) * (sgn (hs h) * sgn (cl (4 * (e / 4096) + 2)) * (↑K * ↑u / 2 ^ 58 - ↑a) * tv V B v h e)) / ↑m ≤ 64 * ↑(Gz 0) * (sgn (hs h) * sgn (cl (4 * (e / 4096) + 2)) * sgn (if 0 ≤ ↑K * ↑u / 2 ^ 58 - ↑a then 0 else 1) * … * tv V B v h e)
  split_ifs with c
  --> c : 0 ≤ ↑K * ↑u / 2 ^ 58 - ↑a  ⊢ … ≤ 64 * ↑(Gz 0) * (… * sgn 0 * … * tv V B v h e)
  · rw [abs_of_nonneg c, sgn_lit.1]; /-> ⊢ … ≤ 64 * ↑(Gz 0) * (… * 1 * ((↑K * ↑u / 2 ^ 58 - ↑a) * 128 / ↑m) * tv V B v h e) -/ exact le_of_eq (by ring)
  --> c : ¬0 ≤ ↑K * ↑u / 2 ^ 58 - ↑a  ⊢ … ≤ 64 * ↑(Gz 0) * (… * sgn 1 * … * tv V B v h e)
  · rw [abs_of_neg (not_le.1 c), sgn_lit.2]; /-> ⊢ … ≤ 64 * ↑(Gz 0) * (… * -1 * (-(↑K * ↑u / 2 ^ 58 - ↑a) * 128 / ↑m) * tv V B v h e) -/ exact le_of_eq (by ring)
lemma mass_ok (z : w0 ≠ 1152921504606846976) : (a + 1) * (w + 1) ≤ mass h w a s w0 w1 * 9 * 2^61 := by
  grw [mass, if_neg z, ← le_max_left]
  --> ⊢ (a + 1) * (w + 1) ≤ ((if a < 1073741824 then (a + 1) * (w / 19327352832 + 1) / 1073741824 else most (a + 0) 0 w / 1207959552) + 1) * 9 * 2 ^ 61
  split
  --> h✝ : a < 1073741824
  --> ⊢ (a + 1) * (w + 1) ≤ ((a + 1) * (w / 19327352832 + 1) / 1073741824 + 1) * 9 * 2 ^ 61
  · grw [show w + 1 ≤ (w / 19327352832 + 1) * 19327352832 by omega, ← mul_assoc]; /-> ⊢ (a + 1) * (w / 19327352832 + 1) * 19327352832 ≤ … -/ omega
  --> h✝ : ¬a < 1073741824  ⊢ (a + 1) * (w + 1) ≤ (most (a + 0) 0 w / 1207959552 + 1) * 9 * 2 ^ 61
  · simp [most, muls_eq, adiff]; /-> ⊢ (a + 1) * (w + 1) ≤ ((a + 1) * (w + 1) / 17179869184 / 1207959552 + 1) * 9 * 2305843009213693952 -/ omega
lemma Blk.hone (b : Blk B v l h K w0 w1) (R : Runs V) (E : Ent (vC v) l e) (j) :
    Av j (j+1) 128 (fun u d => 72057594037927936 - hone h K (Wq 0 h) w0 w1 v e u (part d j)) (64 * Gz 0 * (dif h K e (tclaim h K w0 w1 v e) * tv V B v h e)) := by
  unfold Pg.hone
  generalize M : mass .. = m
  --> m : ℕ
  --> M : mass h (Wq 0 h) (adiff (mulq K (cl (4 * (e / 4096) + 2) / 2)) (tclaim h K w0 w1 v e)) (tslot h w0 w1 v e) (key 0 h w0 w1 v e) (if 5 < hn h then key 1 h w0 w1 v e else 0) = m
  --> ⊢ Av j (j + 1) 128 (fun u d => 72057594037927936 - ↑(if u < m then if 128 < m then hbets h K (Wq 0 h) w0 w1 v e (tclaim h K w0 w1 v e) m (part d j) else 72057319160020992 + Pg.hbet h K (Wq 0 h) w0 w1 v e (tclaim h K w0 w1 v e) m (part d j) else 72057594037927936)) …
  by_cases z : key 0 h w0 w1 v e = 1152921504606846976
  --> z : key 0 h w0 w1 v e = 1152921504606846976
  · simp only [← M, mass, z, if_true, Nat.not_lt_zero, if_false]
    --> ⊢ Av j (j + 1) 128 (fun u d => 72057594037927936 - ↑72057594037927936) …
    exact .const fun _ => .pure (by simp [Ep, b.dead E z])
  --> z : ¬key 0 h w0 w1 v e = 1152921504606846976
  have p := M ▸ mass_ok z
  --> p : (adiff (mulq K (cl (4 * (e / 4096) + 2) / 2)) (tclaim h K w0 w1 v e) + 1) * (Wq 0 h + 1) ≤ m * 9 * 2 ^ 61
  have P : 0 < m := Nat.pos_of_ne_zero fun h => by simp [h] at p
  have H := b.hbet R E P p
  --> H : Ex 0 9 Lo (Pg.hbet h K (Wq 0 h) w0 w1 v e (tclaim h K w0 w1 v e) m) (128 * (64 * ↑(Gz 0) * (dif h K e (tclaim h K w0 w1 v e) * tv V B v h e)) / ↑m)
  generalize (64 * Gz 0 * _ : ℝ) = x at H
  --> x : ℝ;  H : Ex 0 9 Lo (Pg.hbet h K (Wq 0 h) w0 w1 v e (tclaim h K w0 w1 v e) m) (128 * x / ↑m)
  --> ⊢ Av j (j + 1) 128 … x
  by_cases c : 128 < m
  --> c : 128 < m
  · refine (Zone.const (R := Ex _ _ Ep) fun _ => ((Zone.rep H P fun _ _ => rfl).bets (q := 128) (by omega)).part j).shift rfl fun u l => by simp only [l.trans c, c, if_true, hbets, bets, Nat.sub_zero]
  --> c : ¬128 < m
  refine (((Zone.const (R := Ex _ _ Ep) (n := m) fun _ => (H.part j).lo).ite (.const (n := 128 - m) fun _ => Mg.zero)).shift (by omega) fun u _ => funext fun d => ?_).le ?_
  --> u : ℕ;  x✝ : 0 + u < m + (128 - m);  d : Draw
  --> ⊢ 72057594037927936 - ↑(if 0 + u < m then … else 72057594037927936) = (if 0 + u < m then fun x => 2 ^ 38 - ↑(Pg.hbet h K (Wq 0 h) w0 w1 v e (tclaim h K w0 w1 v e) m (part x j)) else fun x => 0) d
  · simp only [c, if_false]; split <;> norm_num; /-> h✝ : 0 + u < m  ⊢ 72057594037927936 - (72057319160020992 + ↑(Pg.hbet h K (Wq 0 h) w0 w1 v e (tclaim h K w0 w1 v e) m (part d j))) = 274877906944 - ↑(Pg.hbet h K (Wq 0 h) w0 w1 v e (tclaim h K w0 w1 v e) m (part d j)) -/ ring
  --> ⊢ 128 • -Real.exp (-x / 2 ^ 38) ≤ m • (128 * x / ↑m / 2 ^ 38 - 1) + (128 - m) • -Real.exp (-0 / 2 ^ 38)
  · simp [not_lt.1 c, mul_sub, mul_div_assoc', mul_div_cancel₀, P.ne', -neg_le_sub_iff_le_add]
    --> ⊢ -(128 * Real.exp (-x / 2 ^ 38)) ≤ 128 * x / 2 ^ 38 - 128
    linarith only [Real.add_one_le_exp (-x / 2^38)]
lemma hall_av {X} {V : ℕ → ℝ} (H : ∀ i < n, ∀ j, Av j (j+1) 128 (fun u d => X i u (part d j)) (V i)) (l : i + 2 * n = 257 ∧ (n + 7) % 8 < k) :
    Av i 257 (128^k) (hall X n) (∑ i ∈ range n, V i) := by
  induction' n with n ih generalizing i k
  --> H : ∀ i < 0, ∀ (j : ℕ), Av j (j + 1) 128 (fun u d => X i u (part d j)) (V i)
  --> l : i + 2 * 0 = 257 ∧ (0 + 7) % 8 < k  ⊢ Av i 257 (128 ^ k) (hall X 0) (∑ i ∈ range 0, V i)
  · exact .const fun _ => Mg.zero
  --> ih : ∀ {i k : ℕ}, (∀ i < n, ∀ (j : ℕ), Av j (j + 1) 128 (fun u d => X i u (part d j)) (V i)) → i + 2 * n = 257 ∧ (n + 7) % 8 < k → Av i 257 (128 ^ k) (hall X n) (∑ i ∈ range n, V i)
  --> H : ∀ i < n + 1, ∀ (j : ℕ), Av j (j + 1) 128 (fun u d => X i u (part d j)) (V i)
  --> l : i + 2 * (n + 1) = 257 ∧ (n + 1 + 7) % 8 < k
  --> ⊢ Av i 257 (128 ^ k) (hall X (n + 1)) (∑ i ∈ range (n + 1), V i)
  obtain _ | k := k
  --> l : i + 2 * (n + 1) = 257 ∧ (n + 1 + 7) % 8 < 0
  --> ⊢ Av i 257 (128 ^ 0) (hall X (n + 1)) (∑ i ∈ range (n + 1), V i)
  · omega
  --> l : i + 2 * (n + 1) = 257 ∧ (n + 1 + 7) % 8 < k + 1
  --> ⊢ Av i 257 (128 ^ (k + 1)) (hall X (n + 1)) (∑ i ∈ range (n + 1), V i)
  replace ih (i k) := @ih i k fun i l => H i (by omega)
  --> ih : ∀ (i k : ℕ), i + 2 * n = 257 ∧ (n + 7) % 8 < k → Av i 257 (128 ^ k) (hall X n) (∑ i ∈ range n, V i)
  show Av _ _ _ (fun u d => X n (u % 128) (part d (255 - 2*n)) + _) _
  --> ⊢ Av i 257 (128 ^ (k + 1)) (fun u d => X n (u % 128) (part d (255 - 2 * n)) + hall X n (if n % 8 = 0 then randint d (256 - 2 * n) 72057594037927936 else u / 128) d) (∑ i ∈ range (n + 1), V i)
  rw [sum_range_succ_comm, show 255 - 2 * n = i by omega]
  --> ⊢ Av i 257 (128 ^ (k + 1)) (fun u d => X n (u % 128) (part d i) + …) (V n + ∑ x ∈ range n, V x)
  refine (H n (by omega) i).add (n := 128^k) (Y := fun u d => hall X n (if n % 8 = 0 then randint d (256 - 2*n) 72057594037927936 else u) d) ?_ (by omega)
  --> ⊢ Av (i + 1) 257 (128 ^ k) (fun u d => hall X n (if n % 8 = 0 then … else u) d) (∑ x ∈ range n, V x)
  split_ifs
  --> h✝ : n % 8 = 0
  --> ⊢ Av (i + 1) 257 (128 ^ k) (fun u d => hall X n (randint d (256 - 2 * n) 72057594037927936) d) (∑ x ∈ range n, V x)
  · exact .const fun _ => ((Zone.run (ih (256 - 2*n + 1) 8 (by omega)) (by simp)).le (by simp [neg_div])).wide
  --> h✝ : ¬n % 8 = 0  ⊢ Av (i + 1) 257 (128 ^ k) (fun u d => hall X n u d) (∑ x ∈ range n, V x)
  · exact Zone.map (ih (i+2) k (by omega)) rfl fun _ _ _ h => h.wide
lemma Blk.group (b : Blk B v l h K w0 w1) (R : Runs V) (L : n ≤ 127) (E : ∀ i < n + 1, Ent (vC v) l (pl (vC v) l (j + i)) ∧ j + i < m) :
    MG (group n j h K (Wq 0 h) w0 w1 v · 0) (∑ i ∈ range (n+1), 64 * Gz 0 * term V B v l h K w0 w1 m (j + i)) := by
  rw [sum_congr rfl fun i l => by rw [term, if_pos (E i (mem_range.1 l)).2]]
  --> ⊢ MG … (∑ i ∈ range (n + 1), 64 * ↑(Gz 0) * (dif h K (pl (vC v) l (j + i)) (tclaim h K w0 w1 v (pl (vC v) l (j + i))) * tv V B v h (pl (vC v) l (j + i))))
  exact ⟨257, ((Zone.run (j := 0) (Zone.map (hall_av (X := fun i u d => 72057594037927936 - Pg.hone h K _ w0 w1 v (pl (vC v) l (j + i)) u d) (i := 255 - 2*n) (k := 8) (fun i l => b.hone R (E i l).1) (by omega)) rfl
    fun _ _ _ h => h.wide (j' := 257)) (by simp)).congr (fun d => (group_lin l d 0).trans (add_eq_right.2 (by simp [Pg.lin]))) (by simp [neg_div]))⟩
lemma cell_mg (l : c < NCE) (R : Runs V) : MG (cell c · 0) (64 * Gz 0 * csum (brem V) c) := by
  simp only [cell, csum, mul_sum]
  --> ⊢ MG (fun x => ∑ i ∈ range (nvar (ceH c)), if live c (vs (hq (ceH c)) + i) = 0 then 0 else block c (vs (hq (ceH c)) + i) (part x i) 0) (∑ i ∈ range (nvar (ceH c)), 64 * ↑(Gz 0) * brem V c (vs (hq (ceH c)) + i))
  refine .sum (X := fun i d => if live c (_ + i) = 0 then 0 else block c (_ + i) d 0) fun i I => ?_
  --> i : ℕ;  I : i < nvar (ceH c)
  --> ⊢ MG (fun d => if live c (vs (hq (ceH c)) + i) = 0 then 0 else block c (vs (hq (ceH c)) + i) d 0) (64 * ↑(Gz 0) * brem V c (vs (hq (ceH c)) + i))
  have b := ((cellOk l).blk I rfl).1
  --> b : Blk (KS (4 * ceI c)) (vs (hq (ceH c)) + i) (blev (ceH c) (vs (hq (ceH c)) + i)) (bhd c (vs (hq (ceH c)) + i)) (bK c (vs (hq (ceH c)) + i)) (kt (8 * ceI c)) (kt (8 * ceI c + 1))
  generalize _ + i = v at b
  --> v : ℕ
  --> b : Blk (KS (4 * ceI c)) v (blev (ceH c) v) (bhd c v) (bK c v) (kt (8 * ceI c)) (kt (8 * ceI c + 1))
  --> ⊢ MG (fun d => if live c v = 0 then 0 else block c v d 0) (64 * ↑(Gz 0) * brem V c v)
  rw [brem]
  --> ⊢ MG … (64 * ↑(Gz 0) * if live c v = 0 then 0 else ∑ t ∈ Ico (ls (vC v) (lc (blev (ceH c) v))) (ls (vC v) (lc (blev (ceH c) v + 1))), term V (KS (4 * ceI c)) v (blev (ceH c) v) (bhd c v) (bK c v) (kt (8 * ceI c)) (kt (8 * ceI c + 1)) (ls (vC v) (bc1 c v)) t)
  split_ifs
  --> h✝ : live c v = 0  ⊢ MG (fun d => 0) (64 * ↑(Gz 0) * 0)
  · exact ⟨0, Mg.zero.le (by simp)⟩
  --> h✝ : ¬live c v = 0  ⊢ MG (fun d => block c v d 0) (64 * ↑(Gz 0) * …)
  obtain ⟨x, y, -⟩ : _ ≤ bc1 c v ∧ bc1 c v ≤ _ ∧ _ := bhead_ok _ _ b.L
  --> x : lc (blev (ceH c) v) ≤ bc1 c v;  y : bc1 c v ≤ lc (blev (ceH c) v + 1)
  have U := ls_up b.L b.o.C
  --> U : Up (ls (vC v)) (lc (blev (ceH c) v)) (lc (blev (ceH c) v + 1))
  have L := U.le _ _ ⟨x, y, le_rfl⟩
  --> L : ls (vC v) (bc1 c v) ≤ ls (vC v) (lc (blev (ceH c) v + 1))
  simp only [block, ← bc1.eq_1]
  rewrite [mul_sum, ← sum_Ico_consecutive _ (U.le _ _ ⟨le_rfl, x, y⟩) L, ← sum128, add_comm (G := ℝ)]
  refine ⟨_, .add (j := 1) ?_ (.sum (· + 1) (fun _ _ => by simp) fun i _ => (b.group R (min_le_left ..) fun j l => ⟨ent_of b.L b.o.C (by rw [mem_Ico]; omega), by omega⟩).part (i+1)) (by omega) (by simp)⟩
  split_ifs with e
  --> e : bc1 c v = lc (blev (ceH c) v + 1)
  --> ⊢ Mg 0 1 (fun d => 0) (∑ i ∈ Ico (ls (vC v) (bc1 c v)) …, 64 * ↑(Gz 0) * term V (KS (4 * ceI c)) v (blev (ceH c) v) (bhd c v) (bK c v) (kt (8 * ceI c)) (kt (8 * ceI c + 1)) (ls (vC v) (bc1 c v)) i)
  exacts [Mg.zero.le (by simp [e]), (b.tails R x y).part 0]
theorem total_mg (R : Runs V) : MG (total · 0) (64 * GS * (∑ c ∈ range NCE, csum (brem V) c + (GOAL - 1125899906842624) * sgn side)) := by
  obtain ⟨e, U⟩ := sum_lanes (64 * Gz 0 * csum (brem V) ·)
  --> e : ∑ a ∈ range 1000, ∑ i ∈ range (LW (a + 1) - LW a), 64 * ↑(Gz 0) * csum (brem V) (LW a + i) = ∑ c ∈ range NCE, 64 * ↑(Gz 0) * csum (brem V) c
  --> U : Up LW 0 1000
  obtain ⟨j, h⟩ := MG.sum (n := 1000) fun a l => MG.sum (n := LW (a+1) - LW a) fun i l => cell_mg (c := LW a + i) (by have := U.le (a+1) 1000; have := fa10.2.1; omega) R
  --> j : ℕ
  --> h : Mg 0 j (fun d => ∑ i ∈ range 1000, ∑ i_1 ∈ range (LW (i + 1) - LW i), cell (LW i + i_1) (part (part d i) i_1) 0) (∑ i ∈ range 1000, ∑ i_1 ∈ range (LW (i + 1) - LW i), 64 * ↑(Gz 0) * csum (brem V) (LW i + i_1))
  refine MG.congr ⟨j, h.add (w := sgn side * (GOAL - 1125899906842624) * 64 * GS) (k := j) (Ex.pure le_rfl)⟩ (by simp [total, lane, randint, uniform, sub_eq_add_neg]) ?_
  --> ⊢ 64 * ↑GS * … = ∑ i ∈ range 1000, ∑ i_1 ∈ range (LW (i + 1) - LW i), 64 * ↑(Gz 0) * csum (brem V) (LW i + i_1) + sgn side * (↑GOAL - 1125899906842624) * 64 * ↑GS
  rw [e, ← mul_sum, Gz, if_pos rfl]
  --> ⊢ … = 64 * ↑GS * ∑ i ∈ range NCE, csum (brem V) i + …
  ring

end Pg
end
end

section -- G.Go


noncomputable section
namespace Pg
open Chance Finset
variable [Given] [Torus] [Exact] {S : Finset ℕ} {a b c f h k l md mo n q s sg w an w0 w1 w2 w3 w4 w5 w6 : ℕ} {δ Y : Vec} {r : ℝ}

lemma flipv_le : flipv s a ≤ 576460752303423488 := by rw [flipv]; /-> ⊢ (if s % 2 = 1 then 576460752303423488 - a else min 576460752303423488 a) ≤ 576460752303423488 -/ split <;> omega
lemma flipv_eq (l : a ≤ 576460752303423488) : (flipv s a : ℝ) = 2^58 + sgn s * (a - 2^58) := by rw [flipv, sgn]; split <;> simp [l]; /-> h✝ : s % 2 = 1  ⊢ 576460752303423488 - ↑a = 2 ^ 58 + (2 ^ 58 - ↑a) -/ ring
lemma Yk_le : Yk h w0 w1 ≤ 576460752303423488 := by rw [Yk]; split; /-> h✝ : 1152921504606846976 ≤ w0  ⊢ 288230376151711744 ≤ 576460752303423488 -/ exacts [by omega, flipv_le]
def cvf (sg mo n w0 w1 w2 w3 w4 w5 w6 c : ℕ) : ℝ := if c % 8 = 2 ∧ inner mo (c / 65536 % 128) = 1 then sgn sg * ((vec (kidG · n w0 w1 w2 w3 w4 w5 w6 c) fun h k0 k1 k2 k3 k4 k5 k6 => Yk h k0 k1) / 2^58 - 1) else 0
def ph (mo : ℕ) := if mo < 2 then 1 else 2
lemma cvf_zero (l : mo < 2) : cvf sg mo n w0 w1 w2 w3 w4 w5 w6 c = 0 := by simp [cvf, inner, l.not_ge]
lemma cvf_le (c) : |cvf sg mo n w0 w1 w2 w3 w4 w5 w6 c| ≤ ph mo - 1 := by
  rw [ph]
  --> ⊢ |cvf sg mo n w0 w1 w2 w3 w4 w5 w6 c| ≤ ↑(if mo < 2 then 1 else 2) - 1
  split_ifs with l
  --> l : mo < 2  ⊢ |cvf sg mo n w0 w1 w2 w3 w4 w5 w6 c| ≤ ↑1 - 1
  · simp [cvf_zero l]
  --> l : ¬mo < 2  ⊢ |cvf sg mo n w0 w1 w2 w3 w4 w5 w6 c| ≤ ↑2 - 1
  rw [cvf]
  --> ⊢ |if c % 8 = 2 ∧ inner mo (c / 65536 % 128) = 1 then sgn sg * (↑(vec (fun x => kidG x n w0 w1 w2 w3 w4 w5 w6 c) fun h k0 k1 k2 k3 k4 k5 k6 => Yk h k0 k1) / 2 ^ 58 - 1) else 0| ≤ ↑2 - 1
  split <;> norm_num [abs_le]
  --> h✝ : c % 8 = 2 ∧ inner mo (c / 65536 % 128) = 1
  --> ⊢ 0 ≤ … / 288230376151711744 ∧ ↑(vec (fun x => kidG x n w0 w1 w2 w3 w4 w5 w6 c) fun h k0 k1 k2 k3 k4 k5 k6 => Yk h k0 k1) / 288230376151711744 ≤ 2
  exact ⟨by positivity, by grw [vec, Yk_le]; /-> ⊢ ↑576460752303423488 / 288230376151711744 ≤ 2 -/ norm_num⟩
def Start (Y δ : Vec) (f : ℕ) : Prop := ∀ {S h w0 w1 w2 w3 w4 w5 w6} (md sg x room : ℕ), St S h w0 w1 w2 w3 w4 w5 w6 →
  Ex 0 9 Wl (go f md sg h w0 w1 w2 w3 w4 w5 w6 x 0 0 0 room) (x * (sgn sg * nv 0 (TV Y δ md) (hl h) (hk h) (hq h) (cfg S)) - x - room)
structure Job (Y : Vec) (md sg mo : ℕ) (S : Finset ℕ) (X : Ctx) : Prop where
  A : X.A
  V : X.V = TV (sgn sg • Y) X.δ (mode md X.h)
  N : X.N = fun d j => nest 999 j 3 0 0 0 0 0 0 0 0 0 d
  cv : X.cv = cvf sg mo (hn X.h) X.w0 X.w1 X.w2 X.w3 X.w4 X.w5 X.w6
  ph : X.ph = ph mo
  s : X.At S
  p : hq X.h = 0 → 2 ≤ #S
variable {X : Ctx}
def after (f md sg mo c y r h k0 k1 k2 k3 k4 k5 k6 : ℕ) (d : Draw) : ℕ := if k0 = 1152921504606846976 then r else if 1152921504606846976 < k0 then r - (y + 4) else
  go f md (sg + hs h) h k0 k1 k2 k3 k4 k5 k6 y 0 0 0 (r - ((if c % 8 = 2 ∧ inner mo (c / 65536 % 128) = 1 then mulq y (flipv (sg + 1) (Yk h k0 k1)) else y) + 4)) (part d 7)
lemma kidF_eq {j d} (r : Rep S w0 w1 w2 w3 w4 w5 w6) : kidF j h w0 w1 w2 w3 w4 w5 w6 c d = kids (fun d j => nest 999 j 3 0 0 0 0 0 0 0 0 0 d) h w0 w1 w2 w3 w4 w5 w6 c d j := by
  rw [kidF]
  have z (e : w2 = 0) : w3 = 0 ∧ w4 = 0 ∧ w5 = 0 ∧ w6 = 0 := by have := r.2.2; have := (r.two (e ▸ r).ten).2.2; omega
  iterate 9 refine iteInduction (motive := (· = _)) (fun e => by
    simp only [kidG0, kidG1, kidG7, kidL0, kidL1, kidL7, kidK0, kidK1, kidK7, kids, vec, kid, e, z e.2.1, show ¬c < 2 by omega, ↓reduceIte, Nat.reduceEqDiff]) fun h => (?_ : _)
  --> h✝⁷ : ¬(j = 0 ∧ w2 = 0 ∧ c % 8 = 2);  h✝⁶ : ¬(j = 0 ∧ w2 = 0 ∧ c % 8 = 5)
  --> h✝⁵ : ¬(j = 0 ∧ w2 = 0 ∧ c % 8 = 3);  h✝⁴ : ¬(j = 1 ∧ w2 = 0 ∧ c % 8 = 2)
  --> h✝³ : ¬(j = 1 ∧ w2 = 0 ∧ c % 8 = 5);  h✝² : ¬(j = 1 ∧ w2 = 0 ∧ c % 8 = 3)
  --> h✝¹ : ¬(j = 7 ∧ w2 = 0 ∧ c % 8 = 2);  h✝ : ¬(j = 7 ∧ w2 = 0 ∧ c % 8 = 5)
  --> h : ¬(j = 7 ∧ w2 = 0 ∧ c % 8 = 3)
  --> ⊢ kidS (j + 0) h✝⁸ w0 w1 w2 w3 w4 w5 w6 c d = kids … h✝⁸ w0 w1 w2 w3 w4 w5 w6 c d j
  simp only [kidS, kids, vec, add_zero]
lemma dual_zero : dual 0 a n = 0 := by simp [dual]
lemma go_start (e : dslot h w0 w1 = s) (p : hq h ≠ 0 ∨ 1 < hn h) : go f md sg h w0 w1 w2 w3 w4 w5 w6 a 0 0 0 n = letI m := dual s a n; letI b := ht s / 1048576; letI q := want h s w0 w1 a m + 1
    if m < 2 then go f md sg h w0 w1 w2 w3 w4 w5 w6 a (plain h a q n % 2) 0 q n else go f md sg h (du (4*b)) (du (4*b+1)) w2 w3 w4 w5 w6 a m 0 q (n - toll sg b a) := by
  ext d
  --> d : Draw  ⊢ go f md sg h w0 w1 w2 w3 w4 w5 w6 a 0 0 0 n d = (if dual s a n < 2 then … else …) d
  split_ifs with c <;> rewrite [go, go.eq_1 f] <;> simp only [p, e, c, ↓reduceIte, Nat.succ_ne_zero, dual_zero, Nat.zero_lt_two]
def child (X : Ctx) (f md sg mo c y r : ℕ) (d : Draw) : ℕ := vec (kids X.N X.h X.w0 X.w1 X.w2 X.w3 X.w4 X.w5 X.w6 c d) fun h k0 k1 k2 k3 k4 k5 k6 => after f (mode md X.h) sg mo c y r h k0 k1 k2 k3 k4 k5 k6 d
lemma Job.child (J : Job Y md sg mo S X) (G : Start Y X.δ f) (C : X.Code c r) {y} (F : Flo a y) (L : Pg.ph mo * a + 4 ≤ n) : Ex 5 8 Wl (child X f md sg mo c a n) (y * r - n) := by
  have p := a.cast_nonneg.trans F.1
  --> p : 0 ≤ y
  refine ((C.2 J.A).mono (q := fun F r => Kid (nv 0 X.V) F r ∧ X.cv c = if c % 8 = 2 ∧ inner mo (c / 65536 % 128) = 1 then sgn sg * ((vec F fun h k0 k1 k2 k3 k4 k5 k6 => Yk h k0 k1) / 2^58 - 1) else 0)
    fun d _ h => ⟨h, ?_⟩).bind (fun F d => vec F fun h k0 k1 k2 k3 k4 k5 k6 => after f (mode md X.h) sg mo c a n h k0 k1 k2 k3 k4 k5 k6 d) y (-y * X.cv c - n) p (by linarith only) fun F r ⟨K, E⟩ => ?_
  --> d : Draw;  h : Kid (nv 0 X.V) (kids X.N X.h X.w0 X.w1 X.w2 X.w3 X.w4 X.w5 X.w6 c d) x✝
  --> ⊢ X.cv c = if c % 8 = 2 ∧ inner mo (c / 65536 % 128) = 1 then sgn sg * (↑(vec (kids X.N X.h X.w0 X.w1 X.w2 X.w3 X.w4 X.w5 X.w6 c d) fun h k0 k1 k2 k3 k4 k5 k6 => Yk h k0 k1) / 2 ^ 58 - 1) else 0
  · rw [J.cv, cvf]
    --> ⊢ (if … then sgn sg * (↑(vec (fun x => kidG x (hn X.h) X.w0 X.w1 X.w2 X.w3 X.w4 X.w5 X.w6 c) …) / 2 ^ 58 - 1) else 0) = if c % 8 = 2 ∧ inner mo (c / 65536 % 128) = 1 then sgn sg * (↑(vec (kids X.N X.h X.w0 X.w1 X.w2 X.w3 X.w4 X.w5 X.w6 c d) fun h k0 k1 k2 k3 k4 k5 k6 => Yk h k0 k1) / 2 ^ 58 - 1) else 0
    refine ite_congr rfl (fun h => ?_) fun _ => rfl
    --> h : c % 8 = 2 ∧ inner mo (c / 65536 % 128) = 1
    --> ⊢ sgn sg * (↑(vec (fun x => kidG x (hn X.h) X.w0 X.w1 X.w2 X.w3 X.w4 X.w5 X.w6 c) fun h k0 k1 k2 k3 k4 k5 k6 => Yk h k0 k1) / 2 ^ 58 - 1) = sgn sg * (↑(vec (kids X.N X.h X.w0 X.w1 X.w2 X.w3 X.w4 X.w5 X.w6 c d) fun h k0 k1 k2 k3 k4 k5 k6 => Yk h k0 k1) / 2 ^ 58 - 1)
    rw [show kids X.N X.h X.w0 X.w1 X.w2 X.w3 X.w4 X.w5 X.w6 c d = (kidG · (hn X.h) X.w0 X.w1 X.w2 X.w3 X.w4 X.w5 X.w6 c) by ext; /-> h✝ : Kid (nv 0 X.V) (kids X.N X.h X.w0 X.w1 X.w2 X.w3 X.w4 X.w5 X.w6 c d) x✝¹  ⊢ kids X.N X.h X.w0 X.w1 X.w2 X.w3 X.w4 X.w5 X.w6 c d x✝ = kidG x✝ (hn X.h) X.w0 X.w1 X.w2 X.w3 X.w4 X.w5 X.w6 c -/ simp only [kids, vec, kid, h, if_true, if_false, show ¬c < 2 by omega]]
  --> C : X.Code c r✝;  F : ℕ → ℕ
  --> x✝ : Kid (nv 0 X.V) F r ∧ X.cv c = if c % 8 = 2 ∧ inner mo (c / 65536 % 128) = 1 then sgn sg * (↑(vec F fun h k0 k1 k2 k3 k4 k5 k6 => Yk h k0 k1) / 2 ^ 58 - 1) else 0
  --> K : Kid (nv 0 X.V) F r
  --> E : X.cv c = if c % 8 = 2 ∧ inner mo (c / 65536 % 128) = 1 then sgn sg * (↑(vec F fun h k0 k1 k2 k3 k4 k5 k6 => Yk h k0 k1) / 2 ^ 58 - 1) else 0
  --> ⊢ Ex 7 8 Wl (fun d => vec F fun h k0 k1 k2 k3 k4 k5 k6 => after f (mode md X.h) sg mo c a n h k0 k1 k2 k3 k4 k5 k6 d) (y * r + (-y * X.cv c - ↑n))
  have u := K.le X.T.bd
  --> u : r ≤ 1
  obtain ⟨h, k0, k1, k2, k3, k4, k5, k6, K, e⟩ := K.vec
  --> h k0 k1 k2 k3 k4 k5 k6 : ℕ;  K : Kd (nv 0 X.V) r h k0 k1 k2 k3 k4 k5 k6
  --> e : ∀ (G : ℕ → ℕ → ℕ → ℕ → ℕ → ℕ → ℕ → ℕ → ℕ), vec F G = G h k0 k1 k2 k3 k4 k5 k6
  simp only [e, after] at E ⊢
  --> E : X.cv c = if c % 8 = 2 ∧ inner mo (c / 65536 % 128) = 1 then sgn sg * (↑(Yk h k0 k1) / 2 ^ 58 - 1) else 0
  --> ⊢ Ex 7 8 Wl (fun d => if k0 = 1152921504606846976 then n else if 1152921504606846976 < k0 then n - (a + 4) else go f (mode md X.h) (sg + hs h) h k0 k1 k2 k3 k4 k5 k6 a 0 0 0 (n - ((if c % 8 = 2 ∧ inner mo (c / 65536 % 128) = 1 then mulq a (flipv (sg + 1) (Yk h k0 k1)) else a) + 4)) (part d 7)) (y * r + (-y * X.cv c - ↑n))
  obtain l | rfl | l := lt_trichotomy 1152921504606846976 k0
  --> l : 1152921504606846976 < k0
  · have : a + 4 ≤ n := by rw [Pg.ph] at L; /-> L : (if mo < 2 then 1 else 2) * a + 4 ≤ n -/ split at L <;> omega
    simp only [l.ne', l, if_true, if_false]
    --> ⊢ Ex 7 8 Wl (fun d => n - (a + 4)) (y * r + (-y * X.cv c - ↑n))
    exact .pure (by norm_num [Wl, this, E, Yk, l.le]; /-> ⊢ y * r ≤ ↑a + 4 -/ nlinarith only [p, u, ‹Flo a y›.2])
  --> K : Kd (nv 0 X.V) r h 1152921504606846976 k1 k2 k3 k4 k5 k6
  --> e : ∀ (G : ℕ → ℕ → ℕ → ℕ → ℕ → ℕ → ℕ → ℕ → ℕ), vec F G = G h 1152921504606846976 k1 k2 k3 k4 k5 k6
  --> E : X.cv c = if … then sgn sg * (↑(Yk h 1152921504606846976 k1) / 2 ^ 58 - 1) else 0
  --> ⊢ Ex 7 8 Wl (fun d => if 1152921504606846976 = 1152921504606846976 then n else if 1152921504606846976 < 1152921504606846976 then n - (a + 4) else go f (mode md X.h) (sg + hs h) h 1152921504606846976 k1 k2 k3 k4 k5 k6 a 0 0 0 (n - ((if … then mulq a (flipv (sg + 1) (Yk h 1152921504606846976 k1)) else a) + 4)) (part d 7)) (y * r + (-y * X.cv c - ↑n))
  · exact .pure (x := n) (by norm_num [Wl, E, Yk, Kd] at K ⊢; /-> K : r ≤ 0  ⊢ y * r ≤ 0 -/ nlinarith only [p, K])
  --> l : k0 < 1152921504606846976
  obtain ⟨S, s, K⟩ := (if_pos l).mp K
  --> J : Job Y md sg mo S✝ X;  s : St S h k0 k1 k2 k3 k4 k5 k6
  --> K : r ≤ sgn (hs h) * nv 0 X.V (hl h) (hk h) (hq h) (cfg S)
  simp only [l.ne, l.not_gt, if_false]
  --> ⊢ Ex 7 8 Wl (fun d => …) (y * r + (-y * X.cv c - ↑n))
  obtain ⟨b, e, x, z⟩ : ∃ b, (if c % 8 = 2 ∧ inner mo (c / 65536 % 128) = 1 then mulq a (flipv (sg + 1) (Yk h k0 k1)) else a) = b ∧ Flo b (a * (1 - X.cv c)) := ⟨_, rfl, by
    --> ⊢ Flo … (↑a * (1 - X.cv c))
    rw [E]; split
    --> h✝ : c % 8 = 2 ∧ inner mo (c / 65536 % 128) = 1
    --> ⊢ Flo (mulq a (flipv (sg + 1) (Yk h k0 k1))) (↑a * (1 - sgn sg * (↑(Yk h k0 k1) / 2 ^ 58 - 1)))
    exacts [by convert flo_mulq _ _ using 1; simp [flipv_eq Yk_le]; ring, by simp [Flo]]⟩
  obtain ⟨v, -⟩ := abs_le.1 (J.ph ▸ X.le c)
  --> v : -(↑(Pg.ph mo) - 1) ≤ X.cv c
  have t : Pg.ph mo ≤ 2 := by rw [Pg.ph]; /-> ⊢ (if mo < 2 then 1 else 2) ≤ 2 -/ split <;> omega
  rify at L t
  --> L : ↑(Pg.ph mo) * ↑a + 4 ≤ ↑n;  t : ↑(Pg.ph mo) ≤ 2
  refine ((G _ _ _ _ s).part 7).le ?_
  --> ⊢ y * r + (-y * X.cv c - ↑n) ≤ ↑a * (sgn (sg + hs h) * nv 0 (TV Y X.δ (mode md X.h)) (hl h) (hk h) (hq h) (cfg S)) - ↑a - ↑…
  rw [J.V, nv_smul, ← mul_assoc, ← sgn_add, add_comm] at K
  --> K : r ≤ sgn (sg + hs h) * nv 0 (TV Y X.δ (mode md X.h)) (hl h) (hk h) (hq h) (cfg S)
  grw [← K, e, Nat.cast_sub (by rify; /-> ⊢ ↑b + 4 ≤ ↑n -/ nlinarith only [L, x, v, a.cast_nonneg (α := ℝ)])]
  --> ⊢ y * r + (-y * X.cv c - ↑n) ≤ ↑a * r - ↑a - (↑n - ↑(b + 4))
  push_cast
  --> ⊢ y * r + (-y * X.cv c - ↑n) ≤ ↑a * r - ↑a - (↑n - (↑b + 4))
  nlinarith only [z, ‹Flo a y›.1, ‹Flo a y›.2, u, v, t]
def trial (X : Ctx) (f md sg mo x r c : ℕ) (d : Draw) : ℕ := letI t := thin (c / 32) (ph mo * (x / 1024)) r; letI t := if 1 < t ∧ ph mo * (x * t / 1024) + 4 ≤ r then t else 1
  if c < 32 ∨ randint d 4 t ≠ 0 then r else child X f md sg mo (c / 32) (x * t / 1024 / 2 ^ (c % 32)) r d
lemma Job.trial (J : Job Y md sg mo S X) (G : Start Y X.δ f) (C : X.Sc b c r) (L : Pg.ph mo * (a / 1024) + 4 ≤ n) : Ex 3 8 Wl (trial X f md sg mo a n c) (a / 1024 * r + -n) := by
  unfold Pg.trial
  by_cases l : c < 32 <;> simp only [l, true_or, false_or, if_true]
  --> l : c < 32  ⊢ Ex 3 8 Wl (fun d => n) (↑a / 1024 * r + -↑n)
  · have := (C.2.2 J.A).mono (q := fun _ r => r ≤ 0) (by simp [Nat.div_eq_of_lt l, Kid, Kd, kids, vec, kid]) |>.bound fun _ _ h => h
    --> this : r * 2 ^ (c % 32) + X.cv (c / 32) ≤ 0
    rw [X.cv0 _ (by omega), add_zero] at this
    --> this : r * 2 ^ (c % 32) ≤ 0
    exact .pure (by grw [Wl, nonpos_of_mul_nonpos_left this (by positivity)]; /-> ⊢ ↑a / 1024 * 0 + -↑n ≤ -↑n -/ simp)
  --> l : ¬c < 32  ⊢ (long)
  generalize e : @ite ℕ (1 < thin _ _ _ ∧ _) (_) _ _ = t
  --> t : ℕ
  --> e : (if 1 < thin (c / 32) (Pg.ph mo * (a / 1024)) n ∧ Pg.ph mo * (a * thin (c / 32) (Pg.ph mo * (a / 1024)) n / 1024) + 4 ≤ n then thin (c / 32) (Pg.ph mo * (a / 1024)) n else 1) = t
  --> ⊢ Ex 3 8 Wl (fun d => if randint d 4 t ≠ 0 then n else Pg.child X f md sg mo (c / 32) (a * t / 1024 / 2 ^ (c % 32)) n d) (↑a / 1024 * r + -↑n)
  obtain ⟨p, L⟩ : 0 < t ∧ Pg.ph mo * (a * t / 1024) + 4 ≤ n := by subst e; split; /-> h✝ : 1 < thin (c / 32) (Pg.ph mo * (a / 1024)) n ∧ Pg.ph mo * (a * thin (c / 32) (Pg.ph mo * (a / 1024)) n / 1024) + 4 ≤ n  ⊢ 0 < thin (c / 32) (Pg.ph mo * (a / 1024)) n ∧ Pg.ph mo * (a * thin (c / 32) (Pg.ph mo * (a / 1024)) n / 1024) + 4 ≤ n -/ exacts [by omega, by simpa]
  refine ((((Zone.const (n := 1) fun _ => J.child (n := n) G C.2 (flo_div (a * t) (1024 * 2 ^ (c % 32))) (by grw [← Nat.div_div_eq_div_mul, Nat.div_le_self (_ / 1024), L])).ite
    (.const (n := t - 1) fun _ => .pure (x := n) le_rfl)).run (j := 4) (by omega)).wide (i' := 3) (j' := 8)).congr (by simp [Nat.add_sub_cancel' p, ite_apply, Nat.div_div_eq_div_mul]) (le_of_eq ?_)
  --> ⊢ ↑a / 1024 * r + -↑n = (1 • (↑(a * t) / ↑(1024 * 2 ^ (c % 32)) * (r * 2 ^ (c % 32)) - ↑n) + (t - 1) • -↑n) / ↑(1 + (t - 1))
  simp [p]
  --> ⊢ ↑a / 1024 * r + -↑n = (↑a * ↑t / (1024 * 2 ^ (c % 32)) * (r * 2 ^ (c % 32)) - ↑n + -((↑t - 1) * ↑n)) / ↑t
  field_simp
  --> ⊢ (↑a * r + -(1024 * ↑n)) * ↑t = ↑a * r * ↑t - 1024 * ↑n + -(1024 * ↑n * (↑t - 1))
  ring
lemma Job.run (J : Job Y md sg mo S X) (G : ∀ g < f, Start Y X.δ g) {A : ℕ → ℝ} (U : ∀ u, A u ≤ Pg.ph mo * (1024 * span X.h)) (Z : ∀ u, tot mo X.h ≤ u → A u = 0)
    (H : ∀ u, Ex 1 3 (X.Sc b) (fun d => if u < tot mo X.h then pick md mo X.h X.w0 X.w1 X.w2 X.w3 X.w4 X.w5 X.w6 u d else 0) (A u - A (u+1))) :
    Ex 0 9 Wl (go f md sg X.h X.w0 X.w1 X.w2 X.w3 X.w4 X.w5 X.w6 a mo l (q+1) n) (a * (A (l * span X.h) / (1024 * span X.h) - Pg.ph mo) - n) := by
  have p := (J.s.span J.p).1
  --> p : 0 < span X.h
  have P : hq X.h ≠ 0 ∨ 1 < hn X.h := by have := J.p; have := J.s.n; /-> this✝ : hq X.h = 0 → 2 ≤ #S;  this : #S = hn X.h -/ omega
  have quit {u n} : Ex 0 9 Wl (fun _ => n) (a * (A u / (1024 * span X.h) - Pg.ph mo) - n) := .pure (by grw [Wl, U]; /-> u : ℕ  ⊢ ↑a * (↑(Pg.ph mo) * (1024 * ↑(span X.h)) / (1024 * ↑(span X.h)) - ↑(Pg.ph mo)) - ↑n ≤ -↑n -/ simp [p.ne'])
  --> quit : ∀ {u n : ℕ}, Ex 0 9 Wl (fun x => n) (↑a * (A u / (1024 * ↑(span X.h)) - ↑(Pg.ph mo)) - ↑n)
  induction' f with f ih generalizing l n
  --> G : ∀ g < 0, Start Y X.δ g
  --> ⊢ Ex 0 9 Wl (go 0 md sg X.h X.w0 X.w1 X.w2 X.w3 X.w4 X.w5 X.w6 a mo l (q + 1) n) …
  · exact quit.congr (fun _ => by rw [go]; simp only [↓if_pos P, Nat.succ_ne_zero, true_or, ↓reduceIte, dual_zero, Nat.zero_lt_two]) le_rfl
  --> ih : ∀ {l n : ℕ}, (∀ g < f, Start Y X.δ g) → Ex 0 9 Wl (go f md sg X.h X.w0 X.w1 X.w2 X.w3 X.w4 X.w5 X.w6 a mo l (q + 1) n) (↑a * (A (l * span X.h) / (1024 * ↑(span X.h)) - ↑(Pg.ph mo)) - ↑n)
  --> G : ∀ g < f + 1, Start Y X.δ g
  --> ⊢ Ex 0 9 Wl (go (f + 1) md sg X.h X.w0 X.w1 X.w2 X.w3 X.w4 X.w5 X.w6 a mo l (q + 1) n) …
  obtain ⟨k, e, K⟩ : ∃ k, stride (Pg.ph mo * a) (tot mo X.h / span X.h - l) mo (q+1) n + 1 = k ∧ 0 < k := ⟨_, rfl, by omega⟩
  have E (d) : go (f+1) md sg X.h X.w0 X.w1 X.w2 X.w3 X.w4 X.w5 X.w6 a mo l (q+1) n d = if n + (if tot mo X.h ≤ (l + k) * span X.h then Pg.ph mo * a else 0) < Pg.ph mo * (a * k / 1024) + 4 then n else letI u := l * span X.h + randint d 0 (k * span X.h)
      letI r := Pg.trial X f md sg mo (a * k) (n + if tot mo X.h ≤ (l + k) * span X.h then Pg.ph mo * a else 0) (if u < tot mo X.h then pick md mo X.h X.w0 X.w1 X.w2 X.w3 X.w4 X.w5 X.w6 u d else 0) d
      if tot mo X.h ≤ (l + k) * span X.h then r else go f md sg X.h X.w0 X.w1 X.w2 X.w3 X.w4 X.w5 X.w6 a mo (l + k) (q+1) r (part d 8) := by
    rewrite [go]
    by_cases c : n + (if tot mo X.h ≤ (l + k) * span X.h then Pg.ph mo * a else 0) < Pg.ph mo * (a * k / 1024) + 4 <;> simp only [↓if_pos P, ↓reduceIte, dual_zero, Nat.zero_lt_two, kidF_eq J.s.rep, ← ph.eq_1, e, c, Nat.succ_ne_zero, false_or, if_true, if_false, Nat.add_sub_cancel,
      Pg.trial, Pg.child, J.N, vec, kids, after, rnd_eq, p2]
  by_cases c : n + (if tot mo X.h ≤ (l + k) * span X.h then Pg.ph mo * a else 0) < Pg.ph mo * (a * k / 1024) + 4
  --> c : (n + if tot mo X.h ≤ (l + k) * span X.h then Pg.ph mo * a else 0) < Pg.ph mo * (a * k / 1024) + 4
  · exact quit.congr (fun d => (E d).trans (if_pos c)) le_rfl
  --> c : ¬(n + if tot mo X.h ≤ (l + k) * span X.h then Pg.ph mo * a else 0) < Pg.ph mo * (a * k / 1024) + 4
  have R := ((Zone.of (n := k * span X.h) _ (fun u _ => H (l * span X.h + u)) (sum_range_sub' (fun u => A (l * span X.h + u)) _).ge).run (j := 0) (by positivity)).bind _ (_ / 1024) _ (by positivity) le_rfl
    fun _ _ h => J.trial (a := a * k) (n := n + if tot mo X.h ≤ (l + k) * span X.h then Pg.ph mo * a else 0) (G f f.lt_succ_self) h (by omega)
  by_cases t : tot mo X.h ≤ (l + k) * span X.h <;> simp only [↓if_neg c, if_true, if_false] at E <;> simp only [t, if_true, if_false] at E R
  --> t : tot mo X.h ≤ (l + k) * span X.h
  --> E : ∀ (d : Draw), … = Pg.trial X f md sg mo (a * k) (n + Pg.ph mo * a) … d
  --> R : Ex 0 8 Wl (fun d => Pg.trial X f md sg mo (a * k) (n + Pg.ph mo * a) (if l * span X.h + randint d 0 (k * span X.h) < tot mo X.h then pick md mo X.h X.w0 X.w1 X.w2 X.w3 X.w4 X.w5 X.w6 (l * span X.h + randint d 0 (k * span X.h)) d else 0) d) (↑(a * k) / 1024 * ((A (l * span X.h + 0) - A (l * span X.h + k * span X.h)) / ↑(k * span X.h)) + -↑(n + Pg.ph mo * a))
  on_goal 1 => refine (R.congr E (le_of_eq ?_)).wide; rw [← add_mul, Z _ t]
  on_goal 2 => refine (R.bind _ 1 (a * (A ((l + k) * span X.h) / (1024 * span X.h) - Pg.ph mo)) zero_le_one (le_of_eq ?_) fun n r h =>
    ((@ih (l + k) n fun g h => G g (by omega)).part 8).le (by rw [Wl] at h; linarith only [h])).congr E le_rfl
  --> ⊢ … - ↑n = ↑(a * k) / 1024 * ((A (l * span X.h + 0) - 0) / ↑(k * span X.h)) + -↑(n + Pg.ph mo * a)
  all_goals simp only [add_mul, add_zero]; push_cast; field_simp; ring
lemma Job.launch (J : Job Y md sg mo S X) (M : X.md = mode md X.h) (u : Mo.Unit Y) (o : Mo.Solves X.δ Y 0) (G : ∀ g < f, Start Y X.δ g) :
    Ex 0 9 Wl (go f md sg X.h X.w0 X.w1 X.w2 X.w3 X.w4 X.w5 X.w6 a mo 0 (q+1) n)
    (a * (sgn sg * nv 0 (TV Y X.δ md) (hl X.h) (hk X.h) (hq X.h) (cfg S) - (if hq X.h = 0 then CVs X.cv #S X.w0 X.w1 X.w2 X.w3 X.w4 X.w5 X.w6 else 0) / (1024 * span X.h) - Pg.ph mo) - n) := by
  obtain ⟨-, r, h, x, y⟩ := X.step (g := 0) (unit_sgn u sg) (fun m l => by have := o m l; simp at this ⊢; linear_combination sgn sg * this) (M ▸ J.V) M J.s J.p mo
  --> r : ℕ → ℝ × ℝ
  --> h : ∀ (u : ℕ), 0 ≤ u → u < tot mo X.h → X.Pos 1 (30 * min mo 1) (pick md mo X.h X.w0 X.w1 X.w2 X.w3 X.w4 X.w5 X.w6 u) (r u)
  --> x : (1024 * ↑(span X.h) * nv 0 (TV (sgn sg • Y) X.δ md) (hl X.h) (hk X.h) (hq X.h) (cfg S) - if hq X.h = 0 then 0 (cfg S) * 2 ^ #S * 2 ^ 50 + CVs X.cv (#S) X.w0 X.w1 X.w2 X.w3 X.w4 X.w5 X.w6 else 0, -↑(tot 0 X.h)).1 ≤ (∑ u ∈ Ico 0 (tot mo X.h), r u).1
  --> y : (1024 * ↑(span X.h) * nv 0 (TV (sgn sg • Y) X.δ md) (hl X.h) (hk X.h) (hq X.h) (cfg S) - if hq X.h = 0 then 0 (cfg S) * 2 ^ #S * 2 ^ 50 + CVs X.cv (#S) X.w0 X.w1 X.w2 X.w3 X.w4 X.w5 X.w6 else 0, -↑(tot 0 X.h)).2 ≤ (∑ u ∈ Ico 0 (tot mo X.h), r u).2
  obtain ⟨p, l⟩ := J.s.span J.p
  --> p : 0 < span X.h;  l : (tot 0 X.h + if hq X.h = 0 ∧ #S % 2 ≠ 1 then #S * WM else 0) ≤ 1024 * span X.h
  replace l := le_of_add_le_left l
  --> l : tot 0 X.h ≤ 1024 * span X.h
  simp only [Prod.fst_sum, Prod.snd_sum, Pi.zero_apply, zero_mul, zero_add, nv_smul] at x y
  --> x : (1024 * ↑(span X.h) * (sgn sg * nv 0 (TV Y X.δ md) (hl X.h) (hk X.h) (hq X.h) (cfg S)) - if hq X.h = 0 then … else 0) ≤ ∑ c ∈ Ico 0 (tot mo X.h), (r c).1
  --> y : -↑(tot 0 X.h) ≤ ∑ c ∈ Ico 0 (tot mo X.h), (r c).2
  refine (J.run G (b := 30 * min mo 1) (A := (∑ i ∈ Ico · (tot mo X.h), (r i).1)) (fun u => ?_) (by simp +contextual) fun u => ?_).le ?_
  --> u : ℕ  ⊢ ∑ i ∈ Ico u (tot mo X.h), (r i).1 ≤ ↑(Pg.ph mo) * (1024 * ↑(span X.h))
  · rify at l
    --> l : ↑(tot 0 X.h) ≤ 1024 * ↑(span X.h)
    grw [← l, ← neg_le.1 y, ← sum_neg_distrib, ← sum_le_sum_of_subset_of_nonneg (Ico_subset_Ico_left u.zero_le) (fun i m _ => neg_nonneg.2 (h i i.zero_le (mem_Ico.1 m).2).2.2), mul_sum, ← J.ph]
    --> ⊢ ∑ i ∈ Ico u (tot mo X.h), (r i).1 ≤ ∑ i ∈ Ico u (tot mo X.h), X.ph * -(r i).2
    exact sum_le_sum fun i m => by linarith only [(h i i.zero_le (mem_Ico.1 m).2).2.1]
  --> u : ℕ
  --> ⊢ Ex 1 3 (X.Sc (30 * min mo 1)) (fun d => if u < tot mo X.h then pick md mo X.h X.w0 X.w1 X.w2 X.w3 X.w4 X.w5 X.w6 u d else 0) (∑ i ∈ Ico u (tot mo X.h), (r i).1 - ∑ i ∈ Ico (u + 1) (tot mo X.h), (r i).1)
  · split_ifs with l
    --> l : u < tot mo X.h  ⊢ Ex 1 3 (X.Sc (30 * min mo 1)) (fun d => …) …
    exacts [(h u u.zero_le l).1.le (by simp [sum_eq_sum_Ico_succ_bot l]), X.pos0.1.le (by simp [not_lt.1 l, show tot mo X.h ≤ u + 1 by omega])]
  --> ⊢ … - ↑n ≤ ↑a * ((∑ i ∈ Ico (0 * span X.h) (tot mo X.h), (r i).1) / (1024 * ↑(span X.h)) - ↑(Pg.ph mo)) - ↑n
  grw [zero_mul, ← x, sub_div, mul_div_cancel_left₀ _ (by positivity)]
lemma cvs_le (r : Rep S w0 w1 0 0 0 0 0) (s : Sm S) : CVs (cvf sg mo #S w0 w1 0 0 0 0 0) #S w0 w1 0 0 0 0 0 ≤ sgn sg * ylegs #S mo #S w0 w1 + #S * (2 * gb NG) := by
  have t := r.ten
  --> t : #S ≤ 10
  have A (i) (l : i < #S) : leg i w0 w1 0 0 0 0 0 < 4096 := r.leg (l.trans_le r.2.1) ▸ r.1.lt i
  generalize N : #S = n at t A
  --> n : ℕ;  N : #S = n;  t : n ≤ 10;  A : ∀ i < n, leg i w0 w1 0 0 0 0 0 < 4096
  --> ⊢ CVs (cvf sg mo n w0 w1 0 0 0 0 0) n w0 w1 0 0 0 0 0 ≤ sgn sg * ylegs n mo n w0 w1 + ↑n * (2 * ↑(gb NG))
  have this (i) : ylegs i mo n w0 w1 = ∑ i ∈ range i, yleg NG mo n w0 w1 (leg i w0 w1 0 0 0 0 0) (win 0 (leg i w0 w1 0 0 0 0 0) w0 w1 0 0 0 0 0) := by
    induction i <;> rw [ylegs] <;> simp [sum_range_succ, *]
  rw [CVs, fold, if_pos (by omega), this, mul_sum, ← sub_le_iff_le_add', ← sum_sub_distrib]
  --> ⊢ ∑ x ∈ range n, (∑ k ∈ range NG, CV (cvf sg mo n w0 w1 0 0 0 0 0) n (win 0 (leg x w0 w1 0 0 0 0 0) w0 w1 0 0 0 0 0) (leg x w0 w1 0 0 0 0 0) k - sgn sg * yleg NG mo n w0 w1 (leg x w0 w1 0 0 0 0 0) (win 0 (leg x w0 w1 0 0 0 0 0) w0 w1 0 0 0 0 0)) ≤ ↑n * (2 * ↑(gb NG))
  refine (sum_le_card_nsmul _ _ (2 * gb NG : ℝ) fun i l => ?_).trans (by simp)
  --> i : ℕ;  l : i ∈ range n
  --> ⊢ ∑ k ∈ range NG, CV (cvf sg mo n w0 w1 0 0 0 0 0) n (win 0 (leg i w0 w1 0 0 0 0 0) w0 w1 0 0 0 0 0) (leg i w0 w1 0 0 0 0 0) k - sgn sg * yleg NG mo n w0 w1 (leg i w0 w1 0 0 0 0 0) (win 0 (leg i w0 w1 0 0 0 0 0) w0 w1 0 0 0 0 0) ≤ 2 * ↑(gb NG)
  specialize A i (mem_range.1 l)
  --> A : leg i w0 w1 0 0 0 0 0 < 4096
  have W := (r.wnd s (dig_mem (mem_range.1 (N ▸ l))) two_pos).trans_lt wnd_lt
  --> W : win 0 (dig S i) w0 w1 0 0 0 0 0 < 4096
  rw [← r.leg (by simp at l; omega)] at W
  --> W : win 0 (leg i w0 w1 0 0 0 0 0) w0 w1 0 0 0 0 0 < 4096
  generalize leg .. = an, win .. = w at A W ⊢
  --> an w : ℕ;  A : an < 4096;  W : w < 4096
  --> ⊢ ∑ k ∈ range NG, CV (cvf sg mo n w0 w1 0 0 0 0 0) n w an k - sgn sg * yleg NG mo n w0 w1 an w ≤ 2 * ↑(gb NG)
  clear * - t A W
  suffices ∀ k ≤ NG, ∑ k ∈ range k, CV (cvf sg mo n w0 w1 0 0 0 0 0) n w an k - sgn sg * yleg k mo n w0 w1 an w ≤ 2 * gb k from this _ le_rfl
  --> ⊢ ∀ k ≤ NG, ∑ k ∈ range k, … - sgn sg * yleg k mo n w0 w1 an w ≤ 2 * ↑(gb k)
  intro k K
  --> k : ℕ;  K : k ≤ NG
  induction' k with k ih <;> rw [yleg]
  --> K : 0 ≤ NG
  --> ⊢ (∑ k ∈ range 0, … - sgn sg * if 0 = 0 then 0 else if inner mo (0 - 1) = 0 ∨ kd (0 - 1) % 2 * (n % 2) = 1 ∨ gA w (0 - 1) = 0 then yleg (0 - 1) mo n w0 w1 an w else yleg (0 - 1) mo n w0 w1 an w + ykind n w0 w1 an w (0 - 1) * ↑(glo n w (0 - 1)) / ↑(gA w (0 - 1))) ≤ 2 * ↑(gb 0)
  · simp
  --> ih : k ≤ NG → ∑ k ∈ range k, CV (cvf sg mo n w0 w1 0 0 0 0 0) n w an k - sgn sg * yleg k mo n w0 w1 an w ≤ 2 * ↑(gb k)
  --> K : k + 1 ≤ NG
  --> ⊢ (∑ k ∈ range (k + 1), … - sgn sg * if k + 1 = 0 then 0 else if inner mo (k + 1 - 1) = 0 ∨ kd (k + 1 - 1) % 2 * (n % 2) = 1 ∨ gA w (k + 1 - 1) = 0 then yleg (k + 1 - 1) mo n w0 w1 an w else yleg (k + 1 - 1) mo n w0 w1 an w + ykind n w0 w1 an w (k + 1 - 1) * ↑(glo n w (k + 1 - 1)) / ↑(gA w (k + 1 - 1))) ≤ 2 * ↑(gb (k + 1))
  specialize ih (by omega)
  --> ih : ∑ k ∈ range k, CV (cvf sg mo n w0 w1 0 0 0 0 0) n w an k - sgn sg * yleg k mo n w0 w1 an w ≤ 2 * ↑(gb k)
  obtain ⟨m, e⟩ := Nat.exists_eq_add_of_le (fa6.2.2.2.2.1 k K).1
  --> m : ℕ;  e : gb (k + 1) = gb k + m
  rw [sum_range_succ, if_neg k.succ_ne_zero, Nat.add_sub_cancel, e, Nat.cast_add]
  --> ⊢ (∑ x ∈ range k, CV (cvf sg mo n w0 w1 0 0 0 0 0) n w an x + … - sgn sg * if inner mo k = 0 ∨ kd k % 2 * (n % 2) = 1 ∨ gA w k = 0 then yleg k mo n w0 w1 an w else yleg k mo n w0 w1 an w + ykind n w0 w1 an w k * ↑(glo n w k) / ↑(gA w k)) ≤ 2 * (↑(gb k) + ↑m)
  have c (s g) : cvf sg mo n w0 w1 0 0 0 0 0 (gcode an s k g) = if inner mo k = 0 then 0 else sgn sg * (ykid n w0 w1 (gcode an s k g) / 2^58 - 1) := by
    simp only [cvf, gcode_eq A K, ykid, kidG0, kidG1, kidG7, show hn n = n by rw [hn]; omega, vec, inner, ite_one, true_and, ite_eq_right_iff, one_ne_zero, imp_false, ite_not]
  split_ifs with z
  --> z : inner mo k = 0 ∨ kd k % 2 * (n % 2) = 1 ∨ gA w k = 0
  --> ⊢ … - sgn sg * yleg k mo n w0 w1 an w ≤ 2 * (↑(gb k) + ↑m)
  · have : CV (cvf sg mo n w0 w1 0 0 0 0 0) n w an k = 0 := by obtain z | z | z := z <;> simp [CV, c, z]
    linarith only [ih, this, m.cast_nonneg (α := ℝ)]
  --> z : ¬(inner mo k = 0 ∨ kd k % 2 * (n % 2) = 1 ∨ gA w k = 0)
  --> ⊢ … - sgn sg * (yleg k mo n w0 w1 an w + …) ≤ 2 * (↑(gb k) + ↑m)
  simp only [not_or] at z
  --> z : ¬inner mo k = 0 ∧ ¬kd k % 2 * (n % 2) = 1 ∧ ¬gA w k = 0
  have a (a m) : acu w (a + m) / 2 = acu w a / 2 + ∑ g ∈ range m, amp w (a + g) / 2 := by
    induction m; /-> e : gb (k + 1) = gb k + m  ⊢ acu w (a + 0) / 2 = acu w a / 2 + ∑ g ∈ range 0, amp w (a + g) / 2 -/ exacts [by simp, by rw [acu, sum_range_succ]; simp; /-> a✝ : acu w (a + n✝) / 2 = acu w a / 2 + ∑ g ∈ range n✝, amp w (a + g) / 2  ⊢ (acu w (a + n✝) / 2 * 2 + amp w (a + n✝)) / 2 = acu w a / 2 + (∑ x ∈ range n✝, amp w (a + x) / 2 + amp w (a + n✝) / 2) -/ omega]
  have b : ∑ g ∈ Ico (gb k) (gb (k+1)), (amp w g / 2 : ℕ) * cvf sg mo n w0 w1 0 0 0 0 0 (gcode an (amp w g) k g) - sgn sg * ykind n w0 w1 an w k ≤ m := by
    simp only [sum_Ico_eq_sum_range, ykind, yone, gA, e, a (gb k), Nat.add_sub_cancel_left, Nat.cast_sum, ← sum_sub_distrib, mul_sum, c, z, if_false]
    --> ⊢ ∑ x ∈ range m, (↑(amp w (gb k + x) / 2) * (sgn sg * (↑(ykid n w0 w1 (gcode an (amp w (gb k + x)) k (gb k + x))) / 2 ^ 58 - 1)) - sgn sg * (↑(if amp w (gb k + x) < 2 then 0 else mulq (amp w (gb k + x) / 2) (ykid n w0 w1 (gcode an (amp w (gb k + x)) k (gb k + x)))) - ↑(amp w (gb k + x) / 2))) ≤ ↑m
    refine (sum_le_card_nsmul _ _ 1 fun g _ => ?_).trans (by simp)
    --> g : ℕ;  x✝ : g ∈ range m
    --> ⊢ ↑(amp w (gb k + g) / 2) * (sgn sg * (↑(ykid n w0 w1 (gcode an (amp w (gb k + g)) k (gb k + g))) / 2 ^ 58 - 1)) - sgn sg * (↑(if amp w (gb k + g) < 2 then 0 else mulq (amp w (gb k + g) / 2) (ykid n w0 w1 (gcode an (amp w (gb k + g)) k (gb k + g)))) - ↑(amp w (gb k + g) / 2)) ≤ 1
    generalize amp .. = a, ykid .. = y
    --> a y : ℕ
    --> ⊢ ↑(a / 2) * (sgn sg * (↑y / 2 ^ 58 - 1)) - sgn sg * (↑(if a < 2 then 0 else mulq (a / 2) y) - ↑(a / 2)) ≤ 1
    split_ifs with l
    --> l : a < 2  ⊢ ↑(a / 2) * (sgn sg * (↑y / 2 ^ 58 - 1)) - sgn sg * (↑0 - ↑(a / 2)) ≤ 1
    · simp [Nat.div_eq_of_lt l]
    --> l : ¬a < 2  ⊢ ↑(a / 2) * (sgn sg * (↑y / 2 ^ 58 - 1)) - sgn sg * (↑(mulq (a / 2) y) - ↑(a / 2)) ≤ 1
    obtain ⟨a, b⟩ := flo_mulq (a / 2) y
    --> l : ¬a✝ < 2;  a : ↑(mulq (a✝ / 2) y) ≤ ↑(a✝ / 2) * ↑y / 2 ^ 58
    --> b : ↑(a✝ / 2) * ↑y / 2 ^ 58 ≤ ↑(mulq (a✝ / 2) y) + 1
    --> ⊢ ↑(a✝ / 2) * (sgn sg * (↑y / 2 ^ 58 - 1)) - sgn sg * (↑(mulq (a✝ / 2) y) - ↑(a✝ / 2)) ≤ 1
    rw [sgn]; /-> ⊢ ↑(a✝ / 2) * ((if sg % 2 = 1 then -1 else 1) * (↑y / 2 ^ 58 - 1)) - (if sg % 2 = 1 then -1 else 1) * (↑(mulq (a✝ / 2) y) - ↑(a✝ / 2)) ≤ 1 -/ split <;> linarith only [a, b]
  have g : (glo n w k / gA w k : ℝ) ≤ 2 := div_le_of_le_mul₀ (by simp) (by simp) (mod_cast (fa9.2 n (by omega)).2 k K w ‹_›)
  grw [CV, if_neg z.2.1, sub_le_iff_le_add.1 b]
  --> ⊢ … + ↑(glo n w k) * ((↑m + sgn sg * ykind n w0 w1 an w k) / ↑(gA w k)) - … ≤ 2 * (↑(gb k) + ↑m)
  linear_combination ih + (m : ℝ) * g
lemma toll_ok (l : a < NA) (t : 2 ≤ thr a) (r : Rep S (kt (8*a)) (kt (8*a+1)) 0 0 0 0 0) (s : Sm S) (e : #S = kn (4*a)) :
    n * (1 + CVs (cvf sg (thr a) #S (kt (8*a)) (kt (8*a+1)) 0 0 0 0 0) #S (kt (8*a)) (kt (8*a+1)) 0 0 0 0 0 / (1024 * Mn #S)) ≤ toll sg a n := by
  have x := sgn_le (s := sg + 1) ((fa9.1 a l).resolve_left t.not_gt)
  --> x : sgn (sg + 1) * (↑(du (4 * a + 2)) - ynum a) ≤ 1
  have y : (#S * (2 * gb NG) / (1024 * Mn #S) : ℝ) ≤ 1 / 2^28 := div_le_of_le_mul₀ (by simp) (by simp) (by
    --> ⊢ ↑(#S) * (2 * ↑(gb NG)) ≤ 1 / 2 ^ 28 * (1024 * ↑(Mn #S))
    have := (fa9.2 _ (Nat.lt_succ_of_le r.ten)).1; rify at this; /-> this : ↑(#S) * ↑(gb NG) * 524288 ≤ ↑(Mn #S) -/ linarith only [this])
  have z := add_le_add (flo_mulq n (flipv sg (du (4*a+2) * 1073741824))).2 (flo_div n 134217728).2
  --> z : ↑n * ↑(flipv sg (du (4 * a + 2) * 1073741824)) / 2 ^ 58 + ↑n / ↑134217728 ≤ ↑(mulq n (flipv sg (du (4 * a + 2) * 1073741824))) + 1 + (↑(n / 134217728) + 1)
  rw [flipv_eq (by grw [show du (4*a+2) ≤ 536870912 by rw [du]; split_ifs <;> omega])] at z
  --> z : ↑n * (2 ^ 58 + sgn sg * (↑(du (4 * a + 2) * 1073741824) - 2 ^ 58)) / 2 ^ 58 + ↑n / ↑134217728 ≤ …
  rw [ynum, if_neg t.not_gt, ← e, sgn_add, sgn_lit.2] at x
  --> x : sgn sg * -1 * (↑(du (4 * a + 2)) - (ylegs (#S) (thr a) (#S) (kt (8 * a)) (kt (8 * a + 1)) / ↑(1024 * Mn #S) + 1) * 268435456) ≤ 1
  grw [cvs_le r s, add_div, y, toll]
  --> ⊢ ↑n * (1 + (sgn sg * ylegs (#S) (thr a) (#S) (kt (8 * a)) (kt (8 * a + 1)) / (1024 * ↑(Mn #S)) + 1 / 2 ^ 28)) ≤ ↑(mulq n (flipv sg (du (4 * a + 2) * 1073741824)) + n / 134217728 + 2)
  push_cast at x z ⊢
  --> x : sgn sg * -1 * (↑(du (4 * a + 2)) - (… / (1024 * ↑(Mn #S)) + 1) * 268435456) ≤ 1
  --> z : ↑n * (2 ^ 58 + sgn sg * (↑(du (4 * a + 2)) * 1073741824 - 2 ^ 58)) / 2 ^ 58 + ↑n / 134217728 ≤ …
  --> ⊢ … ≤ ↑(mulq n …) + ↑(n / 134217728) + 2
  linear_combination z + n / 2^28 * x
theorem go_ok (b : Mo.Ball δ) (z : ∀ m, #m % 2 = 0 → 2 ≤ #m → Mo.res δ m = 0) (u : Mo.Unit Y) (one : Y {0} = 1) (o : Mo.Solves δ Y 0) (f) : Start Y δ f := by
  induction' f using Nat.strong_induction_on with f ih
  --> ih : ∀ m < f, Start Y δ m
  intro S h w0 w1 w2 w3 w4 w5 w6 md sg x n s
  --> S : Finset ℕ;  h w0 w1 w2 w3 w4 w5 w6 md sg x n : ℕ;  s : St S h w0 w1 w2 w3 w4 w5 w6
  --> ⊢ Ex 0 9 Wl (go f md sg h w0 w1 w2 w3 w4 w5 w6 x 0 0 0 n) (↑x * (sgn sg * nv 0 (TV Y δ md) (hl h) (hk h) (hq h) (cfg S)) - ↑x - ↑n)
  have T := tower b (unit_sgn u sg) (mode md h)
  --> T : Tow (TV (sgn sg • Y) δ (mode md h)) δ (mode md h)
  have L {S w0 w1 w2 w3 w4 w5 w6} (s : St S h w0 w1 w2 w3 w4 w5 w6) (p : hq h = 0 → 2 ≤ #S) (mo q n : ℕ) :=
    Job.launch (X := ⟨True, _, δ, _, _, h, w0, w1, w2, w3, w4, w5, w6, cvf sg mo (hn h) w0 w1 w2 w3 w4 w5 w6, _, T, fun _ => ⟨T.bd, (nest_ok b z 999).1⟩, cvf_le, by simp +contextual [cvf]⟩)
      (f := f) (a := x) (q := q) (n := n) ⟨trivial, rfl, rfl, rfl, rfl, s, p⟩ rfl u o ih
  dsimp only at L
  --> L : ∀ {S : Finset ℕ} {w0 w1 w2 w3 w4 w5 w6 : ℕ}, St S h w0 w1 w2 w3 w4 w5 w6 → (hq h = 0 → 2 ≤ #S) → ∀ (mo q n : ℕ), Ex 0 9 Wl (go f md sg h w0 w1 w2 w3 w4 w5 w6 x mo 0 (q + 1) n) (↑x * (sgn sg * nv 0 (TV Y δ md) (hl h) (hk h) (hq h) (cfg S) - (if hq h = 0 then CVs (cvf sg mo (hn h) w0 w1 w2 w3 w4 w5 w6) (#S) w0 w1 w2 w3 w4 w5 w6 else 0) / (1024 * ↑(span h)) - ↑(ph mo)) - ↑n)
  by_cases p : hq h = 0 ∧ hn h < 2
  --> p : hq h = 0 ∧ hn h < 2
  · refine .congr ?_ (fun _ => (go.eq_1 ..).trans (if_neg (by omega))) le_rfl
    --> ⊢ Ex 0 9 Wl (fun x_1 => if hn h = 0 then n + x else n + sg % 2 * 2 * x) …
    have e := s.rep.1.card.trans s.n
    --> e : #(cfg S) = hn h
    obtain c | c : hn h = 0 ∨ hn h = 1 := by omega
    all_goals simp only [p, c, if_true, if_false, ne_eq, not_true, one_ne_zero] at e ⊢; refine .pure ?_
    --> e : #(cfg S) = 0  ⊢ Wl (n + x) (↑x * (sgn sg * nv 0 (TV Y δ md) (hl h) (hk h) 0 (cfg S)) - ↑x - ↑n)
    · simp [Wl, nv, card_eq_zero.1 e, unit_vac u]
    --> c : hn h = 1;  e : #(cfg S) = 1
    --> ⊢ Wl (n + sg % 2 * 2 * x) (↑x * (sgn sg * nv 0 (TV Y δ md) (hl h) (hk h) 0 (cfg S)) - ↑x - ↑n)
    · rcases Nat.mod_two_eq_zero_or_one sg with h | h <;> norm_num [Wl, nv, u.1.single e, e, one, wt, Wb, Wh, fold, fa4.1, sgn, h]; linarith only
  --> p : ¬(hq h = 0 ∧ hn h < 2)
  obtain ⟨t, e⟩ : ∃ t, dslot h w0 w1 = t := ⟨_, rfl⟩
  rw [go_start e (by omega)]
  --> ⊢ Ex 0 9 Wl (if dual t x n < 2 then go f md sg h w0 w1 w2 w3 w4 w5 w6 x (plain h x (want h t w0 w1 x (dual t x n) + 1) n % 2) 0 (want h t w0 w1 x (dual t x n) + 1) n else go f md sg h (du (4 * (ht t / 1048576))) (du (4 * (ht t / 1048576) + 1)) w2 w3 w4 w5 w6 x (dual t x n) 0 (want h t w0 w1 x (dual t x n) + 1) (n - toll sg (ht t / 1048576) x)) …
  rw [dslot] at e
  --> e : (if hq h = 0 ∧ hn h ≤ ND then slot h w0 w1 else 0) = t
  have N := s.n
  --> N : #S = hn h
  split_ifs with c
  --> c : dual t x n < 2
  --> ⊢ Ex 0 9 Wl (go f md sg h w0 w1 w2 w3 w4 w5 w6 x … 0 (want h t w0 w1 x (dual t x n) + 1) n) …
  · exact (L s (by omega) _ _ _).le (by simp [CVs, CV, cvf_zero, ph, Nat.mod_lt, mul_sub, -Order.lt_two_iff])
  --> c : ¬dual t x n < 2
  --> ⊢ Ex 0 9 Wl (go f md sg h (du (4 * (ht t / 1048576))) (du (4 * (ht t / 1048576) + 1)) w2 w3 w4 w5 w6 x (dual t x n) 0 (want h t w0 w1 x (dual t x n) + 1) (n - toll sg (ht t / 1048576) x)) …
  obtain ⟨Z, l, R⟩ := (ite_ne_right_iff.1 ((dual.eq_1 t x n).symm.trans_ne (by omega))).1
  --> Z : t ≠ 0;  l : ht t / 1048576 < NA;  R : 3 * x + 4096 ≤ n
  obtain ⟨q, D⟩ := (ite_ne_right_iff.1 (e.trans_ne Z)).1
  --> q : hq h = 0;  D : hn h ≤ ND
  obtain ⟨-, ⟨I, K⟩, E⟩ := slot_ok (by simpa [q, D] using e) Z
  --> E : ∀ {S : Finset ℕ} {w w2 w3 w4 w5 w6 : ℕ}, Rep S w0 w w2 w3 w4 w5 w6 → #S = hn h → (w1 = w ∨ w1 = if 5 < hn h then w else 0) → ∃ g o, cfg S = mov g o (kp (4 * (ht t / 1048576))) ∧ qs (hq h) = mov g o (qs (kQ (4 * (ht t / 1048576))))
  --> I : ht t / 1048576 < NI;  K : ht (t + 1) = kmask (ht t / 1048576)
  obtain ⟨g, o, E, -⟩ := E s.rep N (.inl rfl)
  --> g : ℕ;  o : Pt;  E : cfg S = mov g o (kp (4 * (ht t / 1048576)))
  rw [dual, if_pos ⟨Z, l, R⟩, K, ← thr] at c ⊢
  --> c : ¬thr (ht t / 1048576) < 2
  --> ⊢ Ex 0 9 Wl (go f md sg h (du (4 * (ht t / 1048576))) (du (4 * (ht t / 1048576) + 1)) w2 w3 w4 w5 w6 x (thr (ht t / 1048576)) 0 (want h t w0 w1 x (thr (ht t / 1048576)) + 1) (n - toll sg (ht t / 1048576) x)) …
  generalize ht t / _ = a at c l I E ⊢
  --> a : ℕ;  c : ¬thr a < 2;  l : a < NA;  I : a < NI;  E : cfg S = mov g o (kp (4 * a))
  --> ⊢ Ex 0 9 Wl (go f md sg h (du (4 * a)) (du (4 * a + 1)) w2 w3 w4 w5 w6 x (thr a) 0 (want h t w0 w1 x (thr a) + 1) (n - toll sg a x)) …
  have k := @keyOk _ _ (4*a) (by omega); have r := k.rep
  --> k : KeyOk (4 * a);  r : Rep (KS (4 * a)) (kt (2 * (4 * a))) (kt (2 * (4 * a) + 1)) 0 0 0 0 0
  have M : #(KS (4*a)) = #S := by rw [← s.rep.1.card, E, card_mov, k.card, k.n]
  obtain ⟨rfl, rfl, rfl, rfl, rfl⟩ : w2 = 0 ∧ w3 = 0 ∧ w4 = 0 ∧ w5 = 0 ∧ w6 = 0 := by have := s.rep.2.2; have := (s.rep.two (M ▸ r.ten)).2.2; omega
  --> ⊢ Ex 0 9 Wl (go f md sg h (du (4 * a)) (du (4 * a + 1)) 0 0 0 0 0 x (thr a) 0 (want h t w0 w1 x (thr a) + 1) (n - toll sg a x)) …
  rw [show 2 * (4*a) = 8*a by omega] at r
  --> r : Rep (KS (4 * a)) (kt (8 * a)) (kt (8 * a + 1)) 0 0 0 0 0
  simp only [show du (4*a) = kt (8*a) ∧ du (4*a+1) = kt (8*a+1) by simp [du, Nat.mul_add_div, mul_comm a]]
  --> ⊢ Ex 0 9 Wl (go f md sg h (kt (8 * a)) (kt (8 * a + 1)) 0 0 0 0 0 x (thr a) 0 (want h t w0 w1 x (thr a) + 1) (n - toll sg a x)) …
  have m : Sm (KS (4*a)) := fun a m => by have := (k.ex.mid (.inl m)).2.2; /-> c : ¬thr a✝ < 2;  l : a✝ < NA;  I : a✝ < NI;  E : cfg S = mov g o (kp (4 * a✝));  k : KeyOk (4 * a✝);  r : Rep (KS (4 * a✝)) (kt (8 * a✝)) (kt (8 * a✝ + 1)) 0 0 0 0 0;  M : #(KS (4 * a✝)) = #S;  m : a ∈ KS (4 * a✝);  this : 64 * ((a + 32) % 64) ≤ 64 * ((2048 + 32) % 64) + 991 ∧ 64 * ((2048 + 32) % 64) ≤ 64 * ((a + 32) % 64) + 991  ⊢ (a + 30) % 64 ≤ 60 -/ omega
  refine (L ⟨r, m, M.trans N, s.Q, s.l⟩ (by omega) _ _ _).le ?_
  --> ⊢ … - ↑n ≤ ↑x * (sgn sg * nv 0 (TV Y δ md) (hl h) (hk h) (hq h) (cfg (KS (4 * a))) - (if hq h = 0 then CVs (cvf sg (thr a) (hn h) (kt (8 * a)) (kt (8 * a + 1)) 0 0 0 0 0) (#(KS (4 * a))) (kt (8 * a)) (kt (8 * a + 1)) 0 0 0 0 0 else 0) / (1024 * ↑(span h)) - ↑(ph (thr a))) - ↑(n - toll sg a x)
  have := toll_ok (sg := sg) (n := x) l (not_lt.1 c) r m k.n
  --> this : ↑x * (1 + CVs (cvf sg (thr a) (#(KS (4 * a))) (kt (8 * a)) (kt (8 * a + 1)) 0 0 0 0 0) (#(KS (4 * a))) (kt (8 * a)) (kt (8 * a + 1)) 0 0 0 0 0 / (1024 * ↑(Mn #(KS (4 * a))))) ≤ ↑(toll sg a x)
  rw [Nat.cast_sub (by grw [toll, mulq_eq, flipv_le]; /-> ⊢ x * 576460752303423488 / 2 ^ 58 + x / 134217728 + 2 ≤ n -/ omega)]
  --> ⊢ … ≤ … - (↑n - ↑(toll sg a x))
  simp only [q, ph, c, span, if_true, if_false, nv, qs_zero, TV_pure, E, u.1 g, card_mov, ← N, ← M, kp, Nat.cast_ofNat]
  --> ⊢ ↑x * (sgn sg * (Y (cfg (KS (4 * a))) / wt 0 (hl h) (hk h) 0 #(cfg (KS (4 * a))))) - ↑x - ↑n ≤ ↑x * (sgn sg * (Y (cfg (KS (4 * a))) / wt 0 (hl h) (hk h) 0 #(cfg (KS (4 * a)))) - CVs (cvf sg (thr a) (#(KS (4 * a))) (kt (8 * a)) (kt (8 * a + 1)) 0 0 0 0 0) (#(KS (4 * a))) (kt (8 * a)) (kt (8 * a + 1)) 0 0 0 0 0 / (1024 * ↑(Mn #(KS (4 * a)))) - 2) - (↑n - ↑(toll sg a x))
  linarith only [this]

end Pg
end
end

section -- G.Sim

noncomputable section
namespace Pg
open Chance Finset
/-! The result depends on finitely many random choices, whether or not the tables are right. -/
variable {α β : Type}
class Sim (X : Draw → α) : Prop where out : ∃ j, Simple 0 j X
lemma Sim.const (x : α) : Sim fun _ => x := ⟨0, .const x⟩
lemma Sim.bind (X : Draw → α) (F : α → Draw → β) (h : Sim X) (g : ∀ x, Sim (F x)) : Sim fun d => F (X d) d := by
  obtain ⟨i, h⟩ := h
  --> i : ℕ;  h : Simple 0 i X
  choose j g using fun x => (g x).1
  --> j : α → ℕ;  g : ∀ (x : α), Simple 0 (j x) (F x)
  obtain ⟨k, l⟩ := (h.map j).fin.bddAbove
  --> k : ℕ;  l : k ∈ upperBounds (Set.range fun d => j (X d))
  have := (h.wide le_rfl (i.le_add_right k)).bind (F := fun x d => if j x ≤ k then F x d else F x 0) fun x => by
    --> x : α  ⊢ Simple 0 (i + k) fun d => if j x ≤ k then F x d else F x 0
    split_ifs; /-> h✝ : j x ≤ k  ⊢ Simple 0 (i + k) fun d => F x d -/ exacts [(g x).wide le_rfl (by omega), .const _]
  --> this : Simple 0 (i + k) fun d => if j (X d) ≤ k then F (X d) d else F (X d) 0
  exact ⟨i + k, by simpa [fun d => l ⟨d, rfl⟩] using this⟩
lemma Sim.cases (c : Draw → Prop) (i : DecidablePred c) (X Y : Draw → α) (h : Sim c) (x : Sim X) (y : Sim Y) : Sim fun d => if c d then X d else Y d := by
  convert h.bind _ (fun c d => @ite _ c (Classical.dec c) (X d) (Y d)) fun c => by split_ifs <;> assumption
lemma Sim.part (j) (X : Draw → α) (h : Sim X) : Sim fun d => X (part d j) := ⟨_, h.1.choose_spec.part.wide j.zero_le le_rfl⟩
lemma Sim.sum [AddCommMonoid α] (s : Finset ℕ) (X : Draw → ℕ → α) (h : ∀ i, Sim (X · i)) : Sim fun d => s.sum (X d) := by
  induction' s using Finset.induction with i s n ih
  --> ⊢ Sim fun d => ∅.sum (X d)
  exacts [.const 0, by simpa [n] using (h i).bind _ _ fun x => ih.bind _ _ fun y => .const (x + y)]
instance rand_sim (j n) : Sim fun d => randint d j n := ⟨_, Simple.rand.wide j.zero_le le_rfl⟩
open Lean Meta in
def simProof (d : Expr) : ℕ → Expr → MetaM Expr
  | 0, _ => failure
  | n+1, e => do
    let e := e.consumeMData.headBeta.headBeta
    let t ← inferType e
    let lam (e : Expr) := Expr.lam `d (mkConst ``Draw) (e.abstract #[d]) .default
    let bind (v : Expr) (k : Expr → Expr) : MetaM Expr := do
      let s ← inferType v
      withLocalDeclD `x s fun x => do
        let fn (e : Expr) := Expr.lam `x s (e.abstract #[x]) .default
        return mkAppN (mkConst ``Sim.bind) #[s, t, lam v, fn (lam (k x)), ← simProof d n v, fn (← simProof d n (k x))]
    if !e.containsFVar d.fvarId! then return mkApp2 (mkConst ``Sim.const) t e
    if let .letE _ s v b _ := e then return ← if s.isForall then simProof d n (b.instantiate1 v) else bind v b.instantiate1
    let a := e.getAppArgs
    if e.isAppOf ``ite then
      return mkAppN (mkConst ``Sim.cases) (#[t] ++ (a.drop 1).map lam ++ (← #[a[1]!, a[3]!, a[4]!].mapM (simProof d n)))
    let i := a.findIdx (·.containsFVar d.fvarId!)
    let v := a[i]!
    let k x := mkAppN e.getAppFn (a.set! i x)
    if v.isLambda then
      return mkAppN (mkConst ``Sim.sum) #[t, a[2]!, a[3]!, lam v, ← withLocalDeclD `i (mkConst ``Nat) fun i => do mkLambdaFVars #[i] (← simProof d n (v.app i))]
    if v == d then return ← synthInstance (mkApp2 (mkConst ``Sim) t (lam e))
    if v.isAppOf ``Chance.part then return mkApp4 (mkConst ``Sim.part) t v.appArg! (lam (k d)) (← simProof d n (k d))
    bind v k
open Lean Meta in
elab "sim" : tactic => Elab.Tactic.liftMetaFinishingTactic fun g => withLocalDeclD `d (mkConst ``Draw) fun d => do
  g.assign (← simProof d 999 ((← instantiateMVars (← g.getType)).consumeMData.appArg!.app d))
variable [Given] [Torus]
instance rnd_sim (j n) : Sim fun d => rnd d j n := by unfold rnd; /-> ⊢ Sim fun d => if n = 1 then 0 else randint d j n -/ sim
instance pickW_sim (n l k v u) : Sim fun d => pickW n l k v u d := by unfold pickW; /-> ⊢ Sim fun d => have C := vC v; have a := cC C (lc l); if share (vw l n v) (LM l C) (vT v) ≤ u then 1 else if 16 ≤ k then 1 else if l = LJ then 6 + 8 * (k + 16 * v) else pickE l k v C (a + randint d 2 (cC C (lc (l + 1)) - a)) -/ sim
instance pickV_sim (z n Q l k u) : Sim fun d => pickV z n Q l k u d := by unfold pickV; /-> ⊢ Sim fun d => have y := 28 * l + 2 * n + z; have v := fvc (vs (Q + 1) - 1 - vs Q) (vs Q) u y; have e := vc y (v + 1) % 16; if u < lsum z n Q l then e + 32 * pickW n l k (v + 1) ((u - vc y v / 16) / p2 e) d else 0 -/ sim
instance pickL_sim (f md z n Q k u) : Sim fun d => pickL f md z n Q k u d := by induction f generalizing md z n Q k u <;> unfold pickL <;> simp -zeta only [if_true, true_or, Nat.add_sub_cancel] <;> sim
instance pickB_sim (n v i c u) : Sim fun d => pickB n v i c u d := by unfold pickB; /-> ⊢ Sim fun d => have z := min 1 (vR v); have b := qimg (vQ v) (i % 4) * 11 + i / 4; have x := kb b; have y := kb (b + 1); have a := kc z x; if kmass n v i 0 ≤ u then 1 else c + 262144 * (v + 65536 * (i % 4 + 4 * fkc (y - x) x (a + randint d 1 (kc z y - a)) z)) -/ sim
instance pickJ_sim (z C c u) : Sim fun d => pickJ z C c u d := by unfold pickJ; /-> ⊢ Sim fun d => have a := 44 * vb C; have x := jcu z a / 16 + u; have t := fvar (44 * vb (C + 1) - a) a x z; have e := jcu z (t + 1) % 16; e + 32 * pickB (rn z) (vord (t / 44)) (t % 44) c ((x - jcu z t / 16) / p2 e) d -/ sim
instance pickC_sim (f i z w an u) : Sim fun d => pickC f i z w an u d := by induction f generalizing i z w an u <;> unfold pickC <;> simp -zeta only [if_true, true_or, Nat.add_sub_cancel] <;> sim
instance pickG_sim (w an k) : Sim fun d => pickG w an k d := by unfold pickG; /-> ⊢ Sim fun d => have a := gb k; have n := gb (k + 1) - a; have g := if n = 1 then a else fgrp n a (acu w a / 2 + randint d 1 (gA w k)) w; gcode an (acu w (g + 1)) k g -/ sim
instance pickT_sim (z n w an k u) : Sim fun d => pickT z n w an k u d := by unfold pickT; /-> ⊢ Sim fun d => if k < NG then 32 * if glo n w k ≤ u then 1 else pickG w an k d else if k = NG then 32 * if share (Wh 0 0 0 n) A3 0 ≤ u then 1 else 4 else pickC (jb (k - NG) - jb (k - NG - 1)) (jb (k - NG - 1)) (rz z) w an u d -/ sim
instance pickP_sim (mo n w an u) : Sim fun d => pickP mo n w an u d := by unfold pickP; /-> ⊢ Sim fun d => have k := fkind (NG + 1 + NJ) 0 u mo; have e := pcu mo (k + 1) % 16; e + pickT mo n w an k ((u - pcu mo k / 16) / p2 e) d -/ sim
instance pickR_sim (z w0 w1 w2 w3 w4 w5 w6 u) : Sim fun d => pickR z w0 w1 w2 w3 w4 w5 w6 u d := by unfold pickR; /-> ⊢ Sim fun d => have m := pmax z; have an := leg (u / m) w0 w1 w2 w3 w4 w5 w6; have w := win 0 an w0 w1 w2 w3 w4 w5 w6; have y := 4160 * z + if w ≠ 0 ∨ z < 20 then w else 4096 + far an w0 w1 % 64; have t := ptot y; if u % m < t then if u % m < t - 1024 then pickP y (rn z) w an (u % m) d else 32 else 0 -/ sim
instance pick_sim (md mo h w0 w1 w2 w3 w4 w5 w6 u) : Sim fun d => pick md mo h w0 w1 w2 w3 w4 w5 w6 u d := by unfold pick; /-> ⊢ Sim fun d => if hq h = 0 then pickR (row mo (hn h)) w0 w1 w2 w3 w4 w5 w6 u d else pickL (NL - hl h) md (min mo 1) (fold (hn h) 12) (hq h) (hk h) u d -/ sim
instance kidD_sim (j p w0 w1 w2 w3 w4 w5 w6 n e0 e1 e2 e3 e4 e5 e6 sg k v) : Sim fun d => kidD j p w0 w1 w2 w3 w4 w5 w6 n e0 e1 e2 e3 e4 e5 e6 sg k v d := by unfold kidD; /-> ⊢ Sim fun d => if nq (vC v) ≤ n ∧ randint d 0 (vw LJ (fold p 12) v) < Wh LJ 1 (vR v) (p + (n - vN v)) then kidI j p w0 w1 w2 w3 w4 w5 w6 n e0 e1 e2 e3 e4 e5 e6 sg LJ (k + 1) v (randint d 1 4) (randint d 2 n) else 1152921504606846976 -/ sim
instance kidB_sim (f v j h w0 w1 w2 w3 w4 w5 w6 n e0 e1 e2 e3 e4 e5 e6 u) : Sim fun d => kidB f v j h w0 w1 w2 w3 w4 w5 w6 n e0 e1 e2 e3 e4 e5 e6 u d := by induction f generalizing v j h w0 w1 w2 w3 w4 w5 w6 n e0 e1 e2 e3 e4 e5 e6 u <;> unfold kidB <;> simp -zeta only [if_true, true_or, Nat.add_sub_cancel] <;> sim
instance kidA_sim (j h w0 w1 w2 w3 w4 w5 w6 n e0 e1 e2 e3 e4 e5 e6) : Sim fun d => kidA j h w0 w1 w2 w3 w4 w5 w6 n e0 e1 e2 e3 e4 e5 e6 d := by unfold kidA; /-> ⊢ Sim fun d => if (hn h + nq (hq h)) % 2 * (n % 2) = 1 then 1152921504606846976 else kidB (3 ^ nq (hq h) - 1) (vs (hq h) + 1) j h w0 w1 w2 w3 w4 w5 w6 n e0 e1 e2 e3 e4 e5 e6 (randint d 0 (Wb 2 (hl h) (hk h) (hq h) (hn h) * Wh 0 0 0 n)) d -/ sim
instance kid_sim (j h w0 w1 w2 w3 w4 w5 w6 c eh e0 e1 e2 e3 e4 e5 e6) : Sim fun d => kid j h w0 w1 w2 w3 w4 w5 w6 c eh e0 e1 e2 e3 e4 e5 e6 d := by unfold kid; sim
instance bblock_sim (z j c v i m u) : Sim fun d => bblock z j c v i m u d := by unfold bblock; sim
instance bscan_sim (f v z j c i m u) : Sim fun d => bscan f v z j c i m u d := by induction f generalizing v z j c i m u <;> unfold bscan <;> simp -zeta only [if_true, true_or, Nat.add_sub_cancel] <;> sim
instance broot_sim (z j) : Sim fun d => broot z j d := by unfold broot; /-> ⊢ Sim fun d => have u := randint d 0 (if z = 0 then NB else N3); have x := fitem (cumi z NCE) 0 u z; have c := fcell NCE 0 x z; if u < cumb z (cumi z NCE) then bscan (nsel z (ceH c)) (vs (hq (ceH c))) z j c (x - cumi z c) (nit z c - 1) (u - cumb z x) d else 1152921504606846976 -/ sim
instance nest_sim (f j md sg h w0 w1 w2 w3 w4 w5 w6) : Sim fun d => nest f j md sg h w0 w1 w2 w3 w4 w5 w6 d := by induction f generalizing j md sg h w0 w1 w2 w3 w4 w5 w6 <;> unfold nest <;> simp -zeta only [if_true, true_or, Nat.add_sub_cancel] <;> sim
instance kidS_sim (j h w0 w1 w2 w3 w4 w5 w6 c) : Sim fun d => kidS j h w0 w1 w2 w3 w4 w5 w6 c d := by unfold kidS; sim
instance kidF_sim (j h w0 w1 w2 w3 w4 w5 w6 c) : Sim fun d => kidF j h w0 w1 w2 w3 w4 w5 w6 c d := by unfold kidF; sim
instance go_sim (f md sg h w0 w1 w2 w3 w4 w5 w6 x mo lo q0 room) : Sim fun d => go f md sg h w0 w1 w2 w3 w4 w5 w6 x mo lo q0 room d := by induction f generalizing md sg h w0 w1 w2 w3 w4 w5 w6 x mo lo q0 room <;> unfold go <;> simp -zeta only [if_true, true_or, Nat.add_sub_cancel] <;> sim
instance bet_sim (sg h w0 w1 v e y er) : Sim fun d => bet sg h w0 w1 v e y er d := by unfold bet; sim
instance tbet_sim (l h K w w0 w1 v c1 q u i) : Sim fun d => tbet l h K w w0 w1 v c1 q u i d := by unfold tbet; /-> ⊢ Sim fun d => have C := vC v; have c := fcl (lc (l + 1) - c1) c1 u C; have x := u - cC C c; have m := mx c; have e := pl C l (ls C c + x / m); have su := cl (4 * (e / 4096) + 2); if x % m < su / 2 then bet (hs h + su) h w0 w1 v e (crude K q 0 w) (cerr K q 0) (part d (2 * i + 1)) else 274877906944 -/ sim
instance tails_sim (l h K w w0 w1 v be c1) : Sim fun d => tails l h K w w0 w1 v be c1 d := by unfold tails; /-> ⊢ Sim fun d => have q := bstep K w be; have a := cC (vC v) c1; have m := cC (vC v) (lc (l + 1)) - a; have one := fun u i => if u < m then tbet l h K w w0 w1 v c1 q (a + u) i d else 274877906944; 72057594037927936 + ∑ i ∈ range ((m + q - 1) / q), one (i * q + randint d (2 * i) q) i - (m + q - 1) / q * 274877906944 -/ sim
instance hbet_sim (h K w w0 w1 v e a m) : Sim fun d => hbet h K w w0 w1 v e a m d := by unfold hbet; /-> ⊢ Sim fun d => have su := cl (4 * (e / 4096) + 2); bet (hs h + su + if a ≤ mulq K (su / 2) then 0 else 1) h w0 w1 v e (crude K (su / 2) a w * 128 / m) (cerr K (su / 2) a * 128 / m + 2) d -/ sim
instance hbets_sim (h K w w0 w1 v e a m) : Sim fun d => hbets h K w w0 w1 v e a m d := by unfold hbets; /-> ⊢ Sim fun d => (72057594037927936 + ∑ i ∈ range ((m + 128 - 1) / 128), if i * 128 + randint d (2 * i) 128 < m then hbet h K w w0 w1 v e a m (part d (2 * i + 1)) else 274877906944) - (m + 128 - 1) / 128 * 274877906944 -/ sim
instance hone_sim (h K w w0 w1 v e u) : Sim fun d => hone h K w w0 w1 v e u d := by unfold hone; sim
instance hall_sim (X) [∀ i u, Sim (X i u)] (f u) : Sim fun d => hall X f u d := by induction f generalizing u <;> unfold hall <;> sim
instance group_sim (n j h K w w0 w1 v) : Sim fun d => group n j h K w w0 w1 v d 0 := by
  have this (e u) : Sim fun d => (72057594037927936 - hone h K w w0 w1 v e u d : ℝ) := by sim
  simp only [group_lin 0]; /-> ⊢ Sim fun d => (∑ i ∈ range (n + 1), lin (rχ 0) h K w0 w1 v (pl (vC v) 0 (j + i))) * 2 ^ 50 + hall (fun i u d => 72057594037927936 - ↑(hone h K w w0 w1 v (pl (vC v) 0 (j + i)) u d)) (n + 1) (randint d 0 72057594037927936) d -/ sim
instance block_sim (c v) : Sim fun d => block c v d 0 := by unfold block; sim
instance cell_sim (c) : Sim fun d => cell c d 0 := by unfold cell; /-> ⊢ Sim fun d => have v := vs (hq (ceH c)); ∑ i ∈ range (nvar (ceH c)), if live c (v + i) = 0 then 0 else block c (v + i) (part d i) 0 -/ sim
instance lane_sim (a) : Sim fun d => lane a d 0 := by unfold lane; /-> ⊢ Sim fun d => ∑ i ∈ range (LW (a + 1) - LW a), cell (LW a + i) (part d i) 0 -/ sim
instance total_sim : Sim fun d => total d 0 := by unfold total; sim

end Pg
end
end

section -- G.Main


noncomputable section
namespace Pg
open Chance Finset
section
variable [F : Given] [Torus]
lemma likely {s} (h : ∀ d, game d = 1 → d ∈ s) : 1 / 10^9 < law.real s :=
  F.1.2.2.2.2.2.2.2.2.2.2.1.trans_le (MeasureTheory.measureReal_mono fun d p => h d ((Passes.eq_1 d).mp p).1)
lemma inside {v} (h : Ex 0 2 (fun x r => r ≤ 0 ∧ (|x| < 562949953421312 → r ≤ -1)) (fun d => total (part d 0) (part d 1)) v) : 1 / 10^9 < -v := by
  refine (likely fun d w => ?_).trans_le ((one_mul _).ge.trans (h.prob (|·| < _) zero_le_one fun _ _ h => h))
  --> d : Draw;  w : game d = 1  ⊢ d ∈ {d | |total (part d 0) (part d 1)| < 562949953421312}
  exact (not_le (α := ℝ)).1 fun c => by simp only [game, if_pos c, zero_ne_one] at w
omit F [Torus] in
lemma markov {X} (h : Mg 0 3 X 0) (a : ℕ) : 10^9 * law.real {d | won (X d) a (randint d 3 1024) = 1} ≤ -(-a / 1024) := by
  refine (Ex.bind (k := 4) (p := fun y r => r ≤ 0 ∧ (y = 1 → r ≤ -10^9)) h (fun x d => won x a (randint d 3 1024)) (a / 1024) 0
    (by positivity) (by simp [neg_div]) fun x r (l : _ ≤ _) => ?_).prob (· = 1) (by simp) fun _ _ h => h
  --> x r : ℝ;  l : r ≤ -Real.exp (x / 2 ^ 38)
  --> ⊢ Ex 3 4 (fun y r => r ≤ 0 ∧ (y = 1 → r ≤ -10 ^ 9)) (fun d => won x a (randint d 3 1024)) (↑a / 1024 * r + 0)
  refine (Zone.draw (v := a * r) (F := won x a) (.of (fun u => -if won x a u = 1 then 10^9 else 0) (by intros; split <;> simp [*]) ?_) 3 (by omega)).le (by push_cast; /-> ⊢ ↑a / 1024 * r + 0 ≤ ↑a * r / 1024 -/ linarith only)
  --> ⊢ ↑a * r ≤ ∑ u ∈ range 1024, -if won x a u = 1 then 10 ^ 9 else 0
  have H (n) : ∑ u ∈ range n, (if won x a u = 1 then 10^9 else 0 : ℝ) ≤ min (a * Real.exp (x / 2^38)) (n * 10^9) := by
    induction' n with n ih
    --> ⊢ (∑ u ∈ range 0, if won x a u = 1 then 10 ^ 9 else 0) ≤ min (↑a * Real.exp (x / 2 ^ 38)) (↑0 * 10 ^ 9)
    · rw [sum_range_zero]; /-> ⊢ 0 ≤ min (↑a * Real.exp (x / 2 ^ 38)) (↑0 * 10 ^ 9) -/ positivity
    --> ih : (∑ u ∈ range n, if won x a u = 1 then 10 ^ 9 else 0) ≤ min (↑a * Real.exp (x / 2 ^ 38)) (↑n * 10 ^ 9)
    --> ⊢ (∑ u ∈ range (n + 1), if won x a u = 1 then 10 ^ 9 else 0) ≤ min (↑a * Real.exp (x / 2 ^ 38)) (↑(n + 1) * 10 ^ 9)
    rw [sum_range_succ, le_min_iff] at *
    --> ih : … ≤ ↑a * Real.exp (x / 2 ^ 38) ∧ (∑ u ∈ range n, if won x a u = 1 then 10 ^ 9 else 0) ≤ ↑n * 10 ^ 9
    --> ⊢ ((∑ x_1 ∈ range n, if won x a x_1 = 1 then 10 ^ 9 else 0) + if won x a n = 1 then 10 ^ 9 else 0) ≤ ↑a * Real.exp (x / 2 ^ 38) ∧ ((∑ x_1 ∈ range n, if won x a x_1 = 1 then 10 ^ 9 else 0) + if won x a n = 1 then 10 ^ 9 else 0) ≤ ↑(n + 1) * 10 ^ 9
    split <;> rename_i c <;> rw [won, ite_one] at c <;> norm_num only [Nat.cast_mul, Nat.cast_add] at c ih ⊢ <;> constructor <;> linarith only [c, ih.1, ih.2]
  grw [sum_neg_distrib, H, min_le_left, l, mul_neg]
instance exact_ok : Exact := by
  refine ⟨congrFun (g := (0 : (ℕ → ℝ) → ℝ)) (not_not.1 fun z => ?_)⟩
  --> z : ¬Lin = 0  ⊢ False
  have X (i) : (· i) ∈ IntLin := AddSubgroup.subset_closure ⟨i, rfl⟩
  have N {f} (n : ℕ) (h : f ∈ IntLin) : (n * f ·) ∈ IntLin := by convert nsmul_mem h n; /-> x✝ : ℕ → ℝ  ⊢ ↑n * f x✝ = (n • f) x✝ -/ simp
  have G {f} (n) (h : f ∈ IntLin) : (sgn n * f ·) ∈ IntLin := by convert zsmul_mem h ((-1)^n); /-> x✝ : ℕ → ℝ  ⊢ sgn n * f x✝ = ((-1) ^ n • f) x✝ -/ simp [sgn_eq]
  have S {s} {f : _ → ℕ → ℝ} (h : ∀ i, (f · i) ∈ IntLin) : (∑ i ∈ s, f · i) ∈ IntLin := by convert sum_mem (t := s) fun i _ => h i; /-> x✝ : ℕ → ℝ  ⊢ ∑ i ∈ s, f x✝ i = (∑ c ∈ s, fun x => f x c) x✝ -/ simp
  have I {f c} [Decidable c] (h : f ∈ IntLin) : (if c then 0 else f ·) ∈ IntLin := by split_ifs; /-> h✝ : c  ⊢ (fun x => 0) ∈ IntLin -/ exacts [zero_mem _, h]
  have A {a b c d} {x y : ℕ} (p : a ∈ IntLin) (q : b ∈ IntLin) (r : c ∈ IntLin) (s : d ∈ IntLin) : (fun χ => a χ + (b χ - c χ - (x - y) * d χ)) ∈ IntLin := by
    simp only [sub_mul]; /-> ⊢ (fun χ => a χ + (b χ - c χ - (↑x * d χ - ↑y * d χ))) ∈ IntLin -/ exact add_mem p (sub_mem (sub_mem q r) (sub_mem (N x s) (N y s)))
  have L : Lin ∈ IntLin := by
    unfold Lin csum blin lin
    rw [← Nat.cast_ofNat (R := ℝ)]
    exact A (S fun _ => S fun _ => I <| S fun _ => G _ <| N _ <| X _) (S fun _ => G _ <| N _ <| X _) (S fun _ => I <| G _ <| N _ <| X _) (X _)
  have s : Ex 0 1 (fun _ r => r = -1 / 2^30) _ (-1 / 2^30) := ⟨total_sim.1.choose_spec.part, _, .const _, fun _ => rfl, by simp⟩
  --> s : Ex 0 1 (fun x r => r = -1 / 2 ^ 30) (fun d => total (part d 0) 0) (-1 / 2 ^ 30)
  refine absurd (inside ((s.andThen (fun x d => x + Lin (rχ (part d 1)) * 2^50) ?_).congr (fun _ => total_lin ..) le_rfl)) (by norm_num)
  --> ⊢ ∀ (x r : ℝ), r = -1 / 2 ^ 30 → Ex 1 2 (fun x r => r ≤ 0 ∧ (|x| < 562949953421312 → r ≤ -1)) (fun d => x + Lin (rχ (part d 1)) * 2 ^ 50) r
  rintro x _ rfl
  --> x : ℝ  ⊢ Ex 1 2 … … (-1 / 2 ^ 30)
  obtain ⟨j, h⟩ := freivalds L z (fun y => |x + y * 2^50| < 562949953421312) fun _ _ a b => by linarith only [(abs_lt.1 a).2, (abs_lt.1 b).1]
  --> j : ℕ
  --> h : Ex 0 j (fun x_1 r => r ≤ 0 ∧ (|x + x_1 * 2 ^ 50| < 562949953421312 → r ≤ -1)) (fun d => Lin fun i => ↑(randint d i (2 ^ 30))) (-1 / 2 ^ 30)
  exact (h.part 1).map (x + · * 2^50) 1 0 zero_le_one (by simp) (by simp +contextual)
omit F [Torus] in
lemma both {a b : ℝ} (x : 10^9 * a ≤ -(-(1023 : ℕ) / 1024)) (y : 10^9 * b ≤ -(-(1 : ℕ) / 1024)) : a + b ≤ 1 / 10^9 := by
  push_cast at x y; /-> x : 10 ^ 9 * a ≤ -(-1023 / 1024);  y : 10 ^ 9 * b ≤ -(-1 / 1024) -/ linarith
lemma gap_ok : (side = 0 → low 1 - low 0 ≤ Mo.ω) ∧ (side = 1 → Mo.ω ≤ low 1 - low 0) := by
  obtain ⟨δ, b, z⟩ := Mo_ok.root
  --> δ : Vec;  b : Mo.Ball δ;  z : ∀ (m : Finset Pt), #m % 2 = 0 → 2 ≤ #m → Mo.res δ m = 0
  obtain ⟨Y, u, one, o, x, y⟩ := Mo_ok.gap b z
  --> Y : Vec;  u : Mo.Unit Y;  one : Y {0} = Mo.W 1;  o : Mo.Solves δ Y 0
  --> x : Y ⬝ᵥ Mo.res 0 < 0 → low 1 - low 0 ≤ Mo.ω;  y : 0 < Y ⬝ᵥ Mo.res 0 → Mo.ω ≤ low 1 - low 0
  suffices sgn side * (Y ⬝ᵥ Mo.res 0) < 0 from ⟨fun h => x (by simpa [h] using this), fun h => y (by simpa [h] using this)⟩
  rw [W_one] at one
  --> one : Y {0} = 1
  have T := tower b (unit_sgn u side) 0
  --> T : Tow (TV (sgn side • Y) δ 0) δ 0
  have M := total_mg ⟨T.fam, T.bd, fun sg x n s => (go_ok b z u one o _ _ _ _ _ s).le (by rw [nv_smul, sgn_add]; /-> S✝ : Finset ℕ;  h✝ w0✝ w1✝ w2✝ w3✝ w4✝ w5✝ w6✝ sg x n : ℕ;  s : St S✝ h✝ w0✝ w1✝ w2✝ w3✝ w4✝ w5✝ w6✝  ⊢ ↑x * (sgn sg * (sgn side * nv 0 (TV Y δ 0) (hl h✝) (hk h✝) (hq h✝) (cfg S✝))) - ↑x - ↑n ≤ ↑x * (sgn side * sgn sg * nv 0 (TV Y δ 0) (hl h✝) (hk h✝) (hq h✝) (cfg S✝)) - ↑x - ↑n -/ linarith only)⟩
  --> M : MG (fun x => total x 0) (64 * ↑GS * (∑ c ∈ range NCE, csum (brem (TV (sgn side • Y) δ 0)) c + (↑GOAL - 1125899906842624) * sgn side))
  have e (d dx) : total d dx = total d 0 := by rw [total_lin, Exact.out]; /-> ⊢ total d 0 + 0 * 2 ^ 50 = total d 0 -/ simp
  have K {v} (M : MG (total · 0) v) : v < 0 := not_le.1 fun p => by
    --> v : ℝ;  M : MG (fun x => total x 0) v;  p : 0 ≤ v  ⊢ False
    have a := markov (Ex.wide ((M.part 0).le p)) 1023
    --> a : 10 ^ 9 * law.real {d | won (total (part d 0) 0) 1023 (randint d 3 1024) = 1} ≤ -(-↑1023 / 1024)
    have b := markov ((Mg.add (Ex.wide (j' := 2) (M.part 0)) (M.part 2)).le (add_nonneg p p)) 1
    --> b : 10 ^ 9 * law.real {d | won (total (part d 0) 0 + total (part d 2) 0) 1 (randint d 3 1024) = 1} ≤ -(-↑1 / 1024)
    refine ((MeasureTheory.measureReal_union_le ..).trans (both a b)).not_gt (likely ?_)
    --> ⊢ ∀ (d : Draw), game d = 1 → d ∈ {d | won (total (part d 0) 0) 1023 (randint d 3 1024) = 1} ∪ {d | won (total (part d 0) 0 + total (part d 2) 0) 1 (randint d 3 1024) = 1}
    intro d w
    --> d : Draw;  w : game d = 1
    simp only [game, e _ (part d 1)] at w
    --> w : (if 562949953421312 ≤ |total (part d 0) 0| then 0 else if won (total (part d 0) 0) 1023 (randint d 3 1024) = 1 then 1 else won (total (part d 0) 0 + total (part d 2) 0) 1 (randint d 3 1024)) = 1
    split_ifs at w with _ c
    --> _ : ¬562949953421312 ≤ |total (part d 0) 0|;  c : won (total (part d 0) 0) 1023 (randint d 3 1024) = 1
    --> w : 1 = 1
    exacts [.inl c, .inr w]
  rw [← smul_eq_mul, ← smul_dotProduct, res_eq T (u.1.smul _)]
  --> ⊢ ↑(Fintype.card Pt) / (100 * 2 ^ 50) * (∑ c ∈ range NCE, csum (brem (TV (sgn side • Y) δ 0)) c + (↑GOAL - 1125899906842624) * (sgn side • Y) {0}) < 0
  refine mul_neg_of_pos_of_neg (by have := Fintype.card_pos (α := Pt); positivity) ?_
  --> ⊢ ∑ c ∈ range NCE, csum (brem (TV (sgn side • Y) δ 0)) c + (↑GOAL - 1125899906842624) * (sgn side • Y) {0} < 0
  simpa [one] using neg_of_mul_neg_right (a := (64 * GS : ℝ)) (by simpa using K M) (by simp)
end
lemma gap_le [Torus] : low 1 - low 0 ≤ 2 := by
  obtain ⟨u, p, n, e⟩ := (minimizer two_pos).2
  --> u : Vec;  p : Par 0 u;  n : u ⬝ᵥ u = 1;  e : u ⬝ᵥ H0 u = low 0
  have c (m) : #(tog 0 m) = #m + 1 ∨ #(tog 0 m) + 1 = #m := by rw [tog_eq]; split; /-> h✝ : 0 ∈ m  ⊢ #(erase m 0) = #m + 1 ∨ #(erase m 0) + 1 = #m -/ exacts [.inr (card_erase_add_one ‹_›), .inl (card_insert_of_notMem ‹_›)]
  have h := (minimizer one_lt_two).1 (fun m => u (tog 0 m)) fun m _ => p _ (by have := c m; /-> m : Finset Pt;  x✝ : #m % 2 ≠ 1;  this : #((tog 0) m) = #m + 1 ∨ #((tog 0) m) + 1 = #m  ⊢ #((tog 0) m) % 2 ≠ 0 -/ omega)
  --> h : (low 1 * (fun m => u ((tog 0) m)) ⬝ᵥ fun m => u ((tog 0) m)) ≤ (fun m => u ((tog 0) m)) ⬝ᵥ H0 fun m => u ((tog 0) m)
  have t (x y) := (tog 0).sum_comp fun m => u m * u (tog y (tog x m))
  --> t : ∀ (x y : Pt), ∑ i, u ((tog 0) i) * u ((tog y) ((tog x) ((tog 0) i))) = ∑ i, u i * u ((tog y) ((tog x) i))
  simp only [tog_comm (y := 0)] at t
  --> t : ∀ (x y : Pt), ∑ x_1, u ((tog 0) x_1) * u ((tog 0) ((tog y) ((tog x) x_1))) = ∑ i, u i * u ((tog y) ((tog x) i))
  rw [H0_dot, dotProduct, (tog 0).sum_comp fun m => u m * u m, ← dotProduct, n, ← (tog 0).sum_comp] at h
  --> h : low 1 * 1 ≤ ∑ i, 2 * ↑(#((tog 0) i)) * (u ((tog 0) ((tog 0) i)) * u ((tog 0) ((tog 0) i))) - ∑ o ∈ range 2, ∑ x, ↑(cJ o) / 100 * ∑ m, u ((tog 0) m) * u ((tog 0) ((tog (x + dir o)) ((tog x) m)))
  simp only [t, tog_tog, H0_dot] at h e
  --> h : low 1 * 1 ≤ ∑ x, 2 * ↑(#((tog 0) x)) * (u x * u x) - ∑ x ∈ range 2, ∑ x_1, ↑(cJ x) / 100 * ∑ i, u i * u ((tog (x_1 + dir x)) ((tog x_1) i))
  --> e : ∑ m, 2 * ↑(#m) * (u m * u m) - ∑ o ∈ range 2, ∑ x, ↑(cJ o) / 100 * ∑ m, u m * u ((tog (x + dir o)) ((tog x) m)) = low 0
  grw [show ∀ m, #(tog 0 m) ≤ #m + 1 from fun m => by have := c m; omega] at h
  --> h : low 1 * 1 ≤ ∑ x, 2 * ↑(#x + 1) * (u x * u x) - …
  simp only [Nat.cast_succ, mul_add_one, add_mul, sum_add_distrib] at h
  --> h : low 1 * 1 ≤ ∑ x, 2 * ↑(#x) * (u x * u x) + ∑ x, 2 * (u x * u x) - …
  rw [← mul_sum, ← dotProduct.eq_1 u u, n] at h
  --> h : low 1 * 1 ≤ ∑ x, 2 * ↑(#x) * (u x * u x) + 2 * 1 - …
  exacts [by linarith only [h, e], mul_self_nonneg _]
open Filter in
lemma bounds (F : Facts) : (side = 0 → value ≤ OM / (100 * 2^50)) ∧ (side = 1 → OM / (100 * 2^50) ≤ value) := by
  have : Given := ⟨F⟩
  unfold value
  --> ⊢ (side = 0 → limsup (fun n => Problem.lowest (n + 1) (-1) - Problem.lowest (n + 1) 1) atTop ≤ ↑OM / (100 * 2 ^ 50)) ∧ (side = 1 → ↑OM / (100 * 2 ^ 50) ≤ limsup (fun n => Problem.lowest (n + 1) (-1) - Problem.lowest (n + 1) 1) atTop)
  generalize e : (fun n : ℕ => Problem.lowest (n + 1) (-1) - _) = f
  --> f : ℕ → ℝ;  e : (fun n => Problem.lowest (n + 1) (-1) - Problem.lowest (n + 1) 1) = f
  --> ⊢ (side = 0 → limsup f atTop ≤ ↑OM / (100 * 2 ^ 50)) ∧ (side = 1 → ↑OM / (100 * 2 ^ 50) ≤ limsup f atTop)
  have h (p : ℝ → Prop) (h : ∀ [Torus], p (low 1 - low 0)) : ∀ᶠ n in atTop, p (f n) :=
    eventually_atTop.2 ⟨999, fun n l => by simpa [low, ← e] using @h ⟨n + 1, by omega⟩⟩
  refine ⟨fun s => ?_, fun s => le_limsup_of_frequently_le (h (_ ≤ ·) (gap_ok.2 s)).frequently ⟨2, h (· ≤ 2) gap_le⟩⟩
  --> s : side = 0  ⊢ limsup f atTop ≤ ↑OM / (100 * 2 ^ 50)
  by_cases c : IsCoboundedUnder (· ≤ ·) atTop f
  --> c : IsCoboundedUnder (fun x1 x2 => x1 ≤ x2) atTop f
  · exact limsup_le_of_le c (h (· ≤ _) (gap_ok.1 s))
  --> c : ¬IsCoboundedUnder (fun x1 x2 => x1 ≤ x2) atTop f
  · rw [Real.limsup_of_not_isCoboundedUnder c]; /-> ⊢ 0 ≤ ↑OM / (100 * 2 ^ 50) -/ positivity

end Pg
end
end

theorem main : Facts → Lower (1.085204973679999991276190) :=
  fun F => ((Pg.bounds (Pg.Facts.eq.mp F)).2 (Pg.side.eq.symm.trans Numerics.side.eq_1)).trans' (by rw [← Pg.OM.eq, Numerics.OM]; /-> ⊢ 1.085204973679999991276190 ≤ ↑122183217877146422 / (100 * 2 ^ 50) -/ norm_num)
```

## Numerical facts for the upper bound

The proof assumes some finite numerical facts, as the proposition `Facts`, with their definitions in the namespace `Numerics`. They were checked in ball arithmetic by a generated program, which isn't shown.

Some assertions are random. `Passes d` says that those hold for a draw `d` of independent uniform numbers, whose law is `Chance.law`. Of them, `Facts` says only that they hold with probability above 10⁻⁹.

## Proof for the upper bound

What is the same as in the lower bound's proof, or nearly so, is left out.

```lean
-- Left out here: 872 repetitive declarations (zigzag, unflat, flat2, …, bounds).

theorem main : Facts → Upper (1.085204974059999996072179) :=
  fun F => ((Pg.bounds (Pg.Facts.eq.mp F)).1 (Pg.side.eq.symm.trans Numerics.side.eq_1)).trans (by rw [← Pg.OM.eq, Numerics.OM]; /-> ⊢ ↑122183217919930619 / (100 * 2 ^ 50) ≤ 1.085204974059999996072179 -/ norm_num)
```
